# Free energy of an integer-valued surface in its rough phase: bounds proved in Lean

## Problem

In the discrete Gaussian model, each site of an L by L square of the square lattice carries an integer height h, and the heights outside the square are 0. Let Z(L) be the sum, over all heights, of exp(−(11/20) Σ (h(x) − h(y))²), where the inner sum is over the bonds. The number is the limit of log Z(L) / L².

## Result

The exact value is between 0.288741277892158 and 0.288741277988000. The gap is 3.3e-10 of its size. The upper bound is probabilistic: some of the numerical facts use random numbers, and the proof shows that the chance of a false bound passing is at most 10⁻⁹.

## The claim in Lean 4

```lean
import Mathlib

namespace Problem

noncomputable section

abbrev Site := ℤ × ℤ

def box (n : ℕ) : Finset Site := Finset.Icc (-(n : ℤ)) n ×ˢ Finset.Icc (-(n : ℤ)) n

def height {n : ℕ} (h : box n → ℤ) (x : Site) : ℝ := if hx : x ∈ box n then h ⟨x, hx⟩ else 0

/-- The sum includes every bond that touches `box n`. -/
def energy (n : ℕ) (h : box n → ℤ) : ℝ :=
  ∑ x ∈ box (n + 1),
    ((height h (x + (1, 0)) - height h x) ^ 2 + (height h (x + (0, 1)) - height h x) ^ 2)

def partition (n : ℕ) : ℝ := ∑' h : box n → ℤ, Real.exp (-(11 / 20) * energy n h)

end

end Problem

noncomputable def value : ℝ :=
  Filter.limsup (fun n : ℕ => Real.log (Problem.partition n) / (2 * (n : ℝ) + 1) ^ 2) Filter.atTop

def Lower (b : ℝ) : Prop := b ≤ value

def Upper (b : ℝ) : Prop := value ≤ b
```

## Numerical facts for the lower bound

The proof assumes some finite numerical facts, as the proposition `Facts`, with their definitions in the namespace `Numerics`. They were checked in ball arithmetic by a generated program, which isn't shown.

## Proof for the lower bound

Comments that start with `-->` or `/->` are Lean's own output: what is new in the first goal and its hypotheses before the next tactic, apart from very long entries. In them, … is a subterm that hasn't changed since that goal or hypothesis was last shown.

```lean
section -- Tac

open Lean Meta Elab Tactic in
/-- `rfl`, with the comparison left to the kernel. -/
elab "kernel_rfl" : tactic => withMainContext do
  let g ← getMainGoal
  let some (_, a, _) := (← instantiateMVars (← g.getType)).eq? | throwError "not an equation"
  g.assign (← mkEqRefl a)
macro "pos" : term => `(by positivity)

macro "lin" : term => `(by linarith)
macro "nn" : term => `(by norm_num)
macro "fp" : term => `(by fun_prop)
macro "rg" : term => `(by ring)
macro "sp" : term => `(by simp)
/-- `§n` is the numeral 2ⁿ. -/
macro:max "§" n:num : term => pure (Lean.Syntax.mkNumLit (toString (2 ^ n.getNat)))
macro "scongr " x:ident h:ident : tactic => `(tactic| refine Finset.sum_congr rfl fun $x $h => ?_)
macro "sle " x:ident h:ident : tactic => `(tactic| refine Finset.sum_le_sum fun $x $h => ?_)
namespace Omega2
open Lean Meta Elab Tactic Omega
theorem iteCases {c : Prop} (d : Decidable c) (x y : ℕ) : c ∧ ite c x y = x ∨ ¬c ∧ ite c x y = y := by by_cases c <;> simp [*]
def macros := "fcl fk fn fng fq frb fsl flev fen fte ftt dlo dhi dX dj px py zx zy pdeg psc sf scl sr zn tlen pmu dst flp mksel mkz fam seg slot index half negw vrest".splitOn " " |>.map (Name.str `Numerics)
def fact (a : Expr) : MetaM (Option Expr) := do
  let_expr Nat.cast _ _ e := a | return none
  let (f, x) := e.getAppFnArgs
  if f == ``ite then return mkAppN (mkConst ``iteCases) (x.drop 1)
  unless macros.contains f do return none
  return (← getUnfoldEqnFor? f true).map fun n => mkAppN (mkConst n) x
/-- `omega`'s search, with backjumping.  It unfolds bit fields and `if` as a last resort. -/
def search : ℕ → MetaProblem → ℕ → OmegaM Expr
  | 0, _, _ => throwError "omega: too deep"
  | k + 1, m, n => do
    let (m, _) ← m.processFacts
    let p ← if m.problem.possible then m.problem.elimination else pure m.problem
    if let some prf := p.proveFalse? then return ← instantiateMVars (← prf)
    let h :: t := m.disjunctions | do
      let a ← atoms
      let f ← (a.toList.drop n).filterMapM (fact ·)
      if f.isEmpty then throwError "omega failed"
      search k { m with facts := f } a.size
    let_expr Or a b := ← whnfD (← inferType h) | throwError "omega: not a disjunction"
    let go (a : Expr) : OmegaM Expr := Omega.withoutModifyingState <| withLocalDeclD `h a fun x => do
      mkLambdaFVars #[x] (← search k { m with facts := [x], disjunctions := t } n)
    let u ← go a
    unless u.bindingBody!.hasLooseBVars do return u.bindingBody!
    let v ← go b
    unless v.bindingBody!.hasLooseBVars do return v.bindingBody!
    return mkApp6 (mkConst ``Or.elim) a b (mkConst ``False) h u v
/-- Hides an atom behind a variable, so that the kernel does not evaluate it. -/
def hide (e : Expr) : Option Expr := do
  let (p, _) ← e.app2? ``id
  let (t, a, b) ← p.eq?
  guard (b.isAppOf ``Lean.Omega.Coeffs.get)
  let (_, l) ← b.appFn!.appArg!.appArg!.listLit?
  let l := (l.set (← b.appArg!.nat?) (.bvar 0)).foldr (mkApp3 (mkConst ``List.cons [0]) t) (.app (mkConst ``List.nil [0]) t)
  return .app (.lam `x t (mkExpectedPropHint (mkApp2 (mkConst ``Eq.refl [1]) t (.bvar 0)) (mkIntEq (.bvar 0) (mkApp2 b.getAppFn l b.appArg!))) .default) a
elab (priority := high) "omega" : tactic => liftMetaFinishingTactic fun g0 => do
  let some g ← g0.falseOrByContra | return ()
  g.withContext do
    let e ← try (search 200 { facts := (← getLocalHyps).toList } 0).run {} catch _ => throwError "omega failed: {← g0.getType}"
    g.assign (← mkAuxTheorem (← g.getType) (e.replace hide) (zetaDelta := true))
end Omega2
macro "om" : term => `(by omega)

end

section -- L.Rows

/-! The eigenvalues of the row transfer matrix are bounded in terms of `value`. -/
noncomputable section
open Real Finset Matrix Problem Filter
namespace Low
variable {σ : Type} [Fintype σ] [DecidableEq σ] {K : Matrix σ σ ℝ} {r μ : ℝ} {w : σ → ℝ} {m n N : ℕ}
def Rad (K : Matrix σ σ ℝ) (r : ℝ) := ∀ μ w, w ≠ 0 → K *ᵥ w = μ • w → |μ| ≤ r
lemma dot_symm (s : Kᵀ = K) (x y) : x ⬝ᵥ K *ᵥ y = K *ᵥ x ⬝ᵥ y := by rw [dotProduct_mulVec, ← mulVec_transpose, s]
lemma Rad.le (h : Rad K r) (s : K.IsHermitian) (x y) : |x ⬝ᵥ K *ᵥ y| ≤ r / 2 * (x ⬝ᵥ x + y ⬝ᵥ y) := by
  have P (x y : σ → ℝ) : x ⬝ᵥ y = ∑ i, (s.eigenvectorBasis i ⬝ᵥ x) * (s.eigenvectorBasis i ⬝ᵥ y) := by
    simpa [EuclideanSpace.inner_eq_star_dotProduct, dotProduct_comm] using (s.eigenvectorBasis.sum_inner_mul_inner (.toLp 2 x) (.toLp 2 y)).symm
  grw [P x, P x, P y, abs_sum_le_sum_abs, ← sum_add_distrib, Finset.mul_sum]; sle i hi
  --> i : σ;  hi : i ∈ univ
  --> ⊢ |(s.eigenvectorBasis i).ofLp ⬝ᵥ x * (s.eigenvectorBasis i).ofLp ⬝ᵥ K *ᵥ y| ≤ r / 2 * ((s.eigenvectorBasis i).ofLp ⬝ᵥ x * (s.eigenvectorBasis i).ofLp ⬝ᵥ x + (s.eigenvectorBasis i).ofLp ⬝ᵥ y * (s.eigenvectorBasis i).ofLp ⬝ᵥ y)
  have e := s.mulVec_eigenvectorBasis i
  --> e : K *ᵥ (s.eigenvectorBasis i).ofLp = s.eigenvalues i • (s.eigenvectorBasis i).ofLp
  rw [dot_symm (K := K) s, e, smul_dotProduct, smul_eq_mul, abs_mul, abs_mul]; generalize _ ⬝ᵥ x = a, _ ⬝ᵥ y = b
  --> a b : ℝ  ⊢ |a| * (|s.eigenvalues i| * |b|) ≤ r / 2 * (a * a + b * b)
  grw [← sq, ← sq, ← h _ _ (by simpa using s.eigenvectorBasis.orthonormal.ne_zero i) e, ← sq_abs a, ← sq_abs b, ← two_mul_le_add_sq]; /-> ⊢ |a| * (|s.eigenvalues i| * |b|) ≤ |s.eigenvalues i| / 2 * (2 * |a| * |b|) -/ linarith
lemma rad_of {C : σ → σ → ℝ} (hr : 0 < r) (h : ∀ᶠ n in atTop, ∀ i j, |(K ^ (2 * n)) i j| ≤ r ^ (2 * n) * C i j) : Rad K r := fun μ w w0 e => by
  --> ⊢ |μ| ≤ r
  obtain ⟨i, hi : w i ≠ 0⟩ := Function.ne_iff.1 w0
  --> i : σ;  hi : w i ≠ 0
  have p (n : ℕ) : K ^ n *ᵥ w = μ ^ n • w := by induction n <;> simp [pow_succ', ← mulVec_mulVec, mulVec_smul, smul_smul, mul_comm, *]
  by_contra! l
  --> l : r < |μ|  ⊢ False
  obtain ⟨n, a, b⟩ := (h.and ((tendsto_pow_atTop_atTop_of_one_lt (one_lt_pow₀ ((one_lt_div hr).2 l) two_ne_zero)).eventually_gt_atTop ((∑ j, C i j * |w j|) / |w i|))).exists
  --> n : ℕ;  a : ∀ (i j : σ), |(K ^ (2 * n)) i j| ≤ r ^ (2 * n) * C i j
  --> b : (∑ j, C i j * |w j|) / |w i| < ((|μ| / r) ^ 2) ^ n
  rw [← pow_mul, div_pow, div_lt_div_iff₀ pos pos, ← abs_pow, ← abs_mul, ← show ∑ j, (K ^ (2 * n)) i j * w j = μ ^ (2 * n) * w i from congrFun (p _) i, Finset.sum_mul] at b
  --> b : ∑ i_1, C i i_1 * |w i_1| * r ^ (2 * n) < |∑ j, (K ^ (2 * n)) i j * w j|
  exact b.not_ge (norm_sum_le_of_le (E := ℝ) _ fun j _ => by grw [norm_eq_abs, abs_mul, a]; /-> j : σ;  x✝ : j ∈ univ  ⊢ r ^ (2 * n) * C i j * |w j| ≤ C i j * |w j| * r ^ (2 * n) -/ linarith)
def ch (K : σ → σ → ℝ) (c : Fin (m + 1) → σ) := ∏ y : Fin m, K (c y.castSucc) (c y.succ)
lemma ch_succ (K) (c : Fin (m + 2) → σ) : ch K c = K (c 0) (c 1) * ch K (Fin.tail c) := Fin.prod_univ_succ _
lemma sum_tup (f : (Fin (m + 1) → σ) → ℝ) : ∑ c, f c = ∑ s, ∑ c, f (Fin.cons s c) := ((Fin.consEquiv _).sum_comp f).symm.trans (Fintype.sum_prod_type _)
lemma chain_ge {K : σ → σ → ℝ} (h : ∀ i j, 0 ≤ K i j) (w0 : w ≠ 0) (e : ∀ i, ∑ j, K i j * w j = μ * w i) (m) : |μ| ^ m ≤ ∑ c : Fin (m + 1) → σ, ch K c := by
  have p (s) : μ ^ m * w s = ∑ c : Fin m → σ, ch K (Fin.cons s c) * w (Fin.cons (α := fun _ => σ) s c (.last m)) := by
    induction m generalizing s with
    --> ⊢ μ ^ 0 * w s = ∑ c, ch K (Fin.cons s c) * w (Fin.cons s c (Fin.last 0))
    | zero => simp [ch]
    --> ih : ∀ (s : σ), μ ^ m * w s = ∑ c, ch K (Fin.cons s c) * w (Fin.cons s c (Fin.last m))
    --> ⊢ μ ^ (m + 1) * w s = ∑ c, ch K (Fin.cons s c) * w (Fin.cons s c (Fin.last (m + 1)))
    | succ m ih => simp only [pow_succ, mul_assoc, ← e, Finset.mul_sum, mul_left_comm (μ ^ m), ih, sum_tup, ch_succ]; /-> ⊢ ∑ x, ∑ i, K s x * (ch K (Fin.cons x i) * w (Fin.cons x i (Fin.last m))) = ∑ s_1, ∑ c, K (Fin.cons s (Fin.cons s_1 c) 0) (Fin.cons s (Fin.cons s_1 c) 1) * (ch K (Fin.tail (Fin.cons s (Fin.cons s_1 c))) * w (Fin.cons s (Fin.cons s_1 c) (Fin.last (m + 1)))) -/ simp
  obtain ⟨i, hi : w i ≠ 0⟩ := Function.ne_iff.1 w0
  --> i : σ;  hi : w i ≠ 0
  obtain ⟨s, k⟩ := @Finite.exists_max _ _ _ ⟨i⟩ _ (|w ·|)
  --> s : σ;  k : ∀ (x : σ), |w x| ≤ |w s|
  have c0 (c : Fin (m + 1) → σ) : 0 ≤ ch K c := prod_nonneg fun _ _ => h ..
  rw [sum_tup]; refine le_trans (le_of_mul_le_mul_right ?_ ((abs_pos.2 hi).trans_le (k i))) (single_le_sum (fun _ _ => sum_nonneg fun _ _ => c0 _) (mem_univ s))
  --> ⊢ |μ| ^ m * |w s| ≤ (∑ i, ch K (Fin.cons s i)) * |w s|
  grw [← abs_pow, ← abs_mul, p, abs_sum_le_sum_abs, Finset.sum_mul]; sle c h
  --> c : Fin m → σ;  h : c ∈ univ
  --> ⊢ |ch K (Fin.cons s c) * w (Fin.cons s c (Fin.last m))| ≤ ch K (Fin.cons s c) * |w s|
  have := c0 (Fin.cons s c); /-> this : 0 ≤ ch K (Fin.cons s c) -/ grw [abs_mul, abs_of_nonneg this, k]
lemma card_box (n) : #(Problem.box n) = (2 * n + 1) ^ 2 := by simp only [Problem.box, card_product, Int.card_Icc, sq]; congr <;> omega
def θ := ∑' k : ℤ, exp (-(11 / 20) * k ^ 2)
lemma crude (A : Finset (Problem.box n → ℤ)) : ∑ h ∈ A, exp (-(11 / 20) * energy n h) ≤ θ ^ (2 * n + 1) ^ 2 := by
  have S : Summable fun k : ℕ => exp (-(11 / 20) * k ^ 2) := summable_exp_nat_mul_of_ge nn fun i => mod_cast Nat.le_self_pow om i
  let z (h : Problem.box n → ℤ) (x) := if l : x ∈ Problem.box n then h ⟨x, l⟩ else 0
  let d (h) (x : Problem.box n) := z h (x.1 + (1, 0)) - z h x
  have I : d.Injective := fun a b e => by
    --> a b : ↥(Problem.box n) → ℤ;  e : d a = d b  ⊢ a = b
    have H (k : ℕ) (x : Site) (h : n < x.1 + k) : z a x = z b x := by
      induction k generalizing x with (by_cases l : x ∈ Problem.box n; swap; simp [z, l])
      --> h : ↑n < x.1 + ↑0;  l : x ∈ Problem.box n
      | zero => simp only [Problem.box, mem_product, mem_Icc] at l; /-> l : (-↑n ≤ x.1 ∧ x.1 ≤ ↑n) ∧ -↑n ≤ x.2 ∧ x.2 ≤ ↑n -/ omega
      --> ih : ∀ (x : Site), ↑n < x.1 + ↑k → z a x = z b x;  h : ↑n < x.1 + ↑(k + 1);  l : x ∈ Problem.box n
      | succ k ih => have := ih (x + (1, 0)) (by simp; omega); have : z a _ - z a x = z b _ - z b x := congrFun e ⟨x, l⟩; /-> this✝ : z a (x + (1, 0)) = z b (x + (1, 0));  this : z a (↑⟨x, l⟩ + (1, 0)) - z a x = z b (↑⟨x, l⟩ + (1, 0)) - z b x -/ simp_all
    ext x; /-> x : ↥(Problem.box n)  ⊢ a x = b x -/ simpa [z] using H ((n - x.1.1).toNat + 1) x om
  trans ∑ h ∈ A.image d, ∏ x, exp (-(11 / 20) * h x ^ 2)
  --> ⊢ ∑ h ∈ A, rexp (-(11 / 20) * energy n h) ≤ ∑ h ∈ image d A, ∏ x, rexp (-(11 / 20) * ↑(h x) ^ 2)
  · rw [sum_image I.injOn]; sle h l
    --> h : ↥(Problem.box n) → ℤ;  l : h ∈ A
    --> ⊢ rexp (-(11 / 20) * energy n h) ≤ ∏ x, rexp (-(11 / 20) * ↑(d h x) ^ 2)
    rw [← exp_sum, ← Finset.mul_sum, exp_le_exp, mul_le_mul_left_of_neg nn]
    --> ⊢ ∑ i, ↑(d h i) ^ 2 ≤ energy n h
    refine le_trans ?_ (sum_le_sum_of_subset_of_nonneg (s := Problem.box n) (by unfold Problem.box; gcongr <;> omega) fun _ _ _ => pos)
    --> ⊢ ∑ i, ↑(d h i) ^ 2 ≤ ∑ i ∈ Problem.box n, ((height h (i + (1, 0)) - height h i) ^ 2 + (height h (i + (0, 1)) - height h i) ^ 2)
    rw [← sum_coe_sort (Problem.box n)]; sle x l; /-> x : ↥(Problem.box n);  l : x ∈ univ  ⊢ ↑(d h x) ^ 2 ≤ (height h (↑x + (1, 0)) - height h ↑x) ^ 2 + (height h (↑x + (0, 1)) - height h ↑x) ^ 2 -/ simp [d, show ∀ x, height h x = z h x by simp [height, z, apply_dite Int.cast], sq_nonneg]
  --> ⊢ ∑ h ∈ image d A, ∏ x, rexp (-(11 / 20) * ↑(h x) ^ 2) ≤ θ ^ (2 * n + 1) ^ 2
  refine (sum_le_sum_of_subset_of_nonneg (t := Fintype.piFinset fun x => A.image (d · x)) (by simp [subset_iff, -Subtype.forall]; grind) fun _ _ _ => pos).trans ?_
  --> ⊢ ∑ i ∈ Fintype.piFinset fun x => image (fun x_1 => d x_1 x) A, ∏ x, rexp (-(11 / 20) * ↑(i x) ^ 2) ≤ θ ^ (2 * n + 1) ^ 2
  rw [← prod_univ_sum _ fun _ (k : ℤ) => exp (-(11 / 20) * k ^ 2), ← card_box, ← Fintype.card_coe, ← card_univ, ← prod_const]
  --> ⊢ ∏ i, ∑ j ∈ image (fun x => d x i) A, rexp (-(11 / 20) * ↑j ^ 2) ≤ ∏ _x, θ
  exact prod_le_prod (fun _ _ => pos) fun _ _ => Summable.sum_le_tsum _ (fun _ _ => pos) (.of_nat_of_neg S (by simpa using S))
lemma part_ge (A : Finset (Problem.box n → ℤ)) : ∑ h ∈ A, exp (-(11 / 20) * energy n h) ≤ partition n := (summable_of_sum_le (fun _ => exp_nonneg _) crude).sum_le_tsum _ fun _ _ => pos
lemma part_lt (h : value < r) : ∀ᶠ n in atTop, partition n ≤ exp (r * (2 * n + 1) ^ 2) := by
  have p (n) : 0 < partition n := lt_of_lt_of_le (by simp [exp_pos]) (part_ge {0})
  refine (eventually_lt_of_limsup_lt h (isBoundedUnder_of ⟨log θ, fun n => ?_⟩)).mono fun n h => (log_le_iff_le_exp (p n)).1 ((div_le_iff₀ pos).1 h.le)
  --> n : ℕ  ⊢ log (partition n) / (2 * ↑n + 1) ^ 2 ≤ log θ
  exact (div_le_iff₀' pos).2 ((log_le_log (p n) (Real.tsum_le_of_sum_le (fun _ => exp_nonneg _) crude)).trans sp)
def gw (a b : Fin N) := exp (-(11 / 40) * (a - b : ℝ) ^ 2)
def VV (v : σ → σ → ℝ) (m) : Matrix (Fin m → σ) (Fin m → σ) ℝ := of fun s t => ∏ x, v (s x) (t x) ^ 2
def TT (u v : σ → σ → ℝ) (m) := of fun s t => ch u s * VV v (m + 1) s t * ch u t
lemma chain_le : ∑ c : Fin (2 * n + 1) → Fin (2 * n + 1) → Fin N, ch (fun s t => ch gw s ^ 2 * VV gw _ s t) c ≤ exp ((15 * n + 11) * N ^ 2) * partition n := by
  let d (c : Fin (2 * n + 1) → Fin (2 * n + 1) → Fin N) (x : Problem.box n) : ℤ := c (.ofNat _ (x.1.2 + n).toNat) (.ofNat _ (x.1.1 + n).toNat)
  have H (c y x) : (c y x : Fin N) = height (d c) (x.1 - n, y.1 - n) := by rw [height, dif_pos (by simp only [Problem.box, mem_product, mem_Icc]; omega)]; /-> ⊢ ↑↑(c y x) = ↑(d c ⟨(↑↑x - ↑n, ↑↑y - ↑n), ⋯⟩) -/ simp [d]
  have B (c x y) : (height (d c) x - height (d c) y) ^ 2 ≤ N ^ 2 := by
    have b (x) : 0 ≤ height (d c) x ∧ height (d c) x ≤ N := by unfold height; /-> ⊢ (0 ≤ if hx : x ∈ Problem.box n then ↑(d c ⟨x, hx⟩) else 0) ∧ (if hx : x ∈ Problem.box n then ↑(d c ⟨x, hx⟩) else 0) ≤ ↑N -/ split_ifs <;> simp [d]
    apply sq_le_sq' <;> linarith [b x, b y]
  grw [← part_ge (univ.image d), sum_image fun a _ b _ e => by ext y x; rify; rw [H, H, e], Finset.mul_sum]; sle c h
  --> c : Fin (2 * n + 1) → Fin (2 * n + 1) → Fin N;  h : c ∈ univ
  --> ⊢ … ≤ rexp ((15 * ↑n + 11) * ↑N ^ 2) * rexp (-(11 / 20) * energy n (d c))
  simp only [ch, VV, of_apply, gw, ← exp_sum, ← exp_nat_mul, ← exp_add, exp_le_exp, ← Finset.mul_sum, sum_add_distrib, Fin.sum_univ_castSucc, H c]
  let f (p : Fin (2 * n) × Fin (2 * n)) : Site := (p.2.1 - n, p.1.1 - n)
  have I : f.Injective := fun a b => by simp +contextual [f, Prod.ext_iff, Fin.ext_iff]
  have S : univ.image f ⊆ Problem.box (n + 1) := image_subset_iff.2 fun p _ => by simp only [f, Problem.box, mem_product, mem_Icc]; /-> p : Fin (2 * n) × Fin (2 * n);  x✝ : p ∈ univ  ⊢ (-↑(n + 1) ≤ ↑↑p.2 - ↑n ∧ ↑↑p.2 - ↑n ≤ ↑(n + 1)) ∧ -↑(n + 1) ≤ ↑↑p.1 - ↑n ∧ ↑↑p.1 - ↑n ≤ ↑(n + 1) -/ omega
  have a := sum_le_card_nsmul (Problem.box (n + 1) \ univ.image f) _ _ fun x _ => add_le_add (B c (x + (1, 0)) x) (B c (x + (0, 1)) x)
  --> a : ∑ x ∈ Problem.box (n + 1) \ image f univ, ((height (d c) (x + (1, 0)) - height (d c) x) ^ 2 + (height (d c) (x + (0, 1)) - height (d c) x) ^ 2) ≤ #(Problem.box (n + 1) \ image f univ) • (↑N ^ 2 + ↑N ^ 2)
  --> ⊢ (long)
  rw [sum_sdiff_eq_sub S, ← energy, card_sdiff_of_subset S, card_image_of_injective _ I, sum_image I.injOn, card_box, Nat.sub_eq_of_eq_add (c := 12 * n + 9) (by simp; ring)] at a
  --> a : energy n (d c) - ∑ x, ((height (d c) (f x + (1, 0)) - height (d c) (f x)) ^ 2 + (height (d c) (f x + (0, 1)) - height (d c) (f x)) ^ 2) ≤ (12 * n + 9) • (↑N ^ 2 + ↑N ^ 2)
  --> ⊢ (long)
  have b : 0 ≤ ∑ y : Fin (2 * n), (height (d c) (2 * n - n, y.1 - n) - height (d c) (2 * n - n, y.1 + 1 - n)) ^ 2 := pos
  simp only [sub_sq_comm _ (height _ (f _))] at a
  --> a : energy n (d c) - ∑ x, ((height (d c) (f x) - height (d c) (f x + (1, 0))) ^ 2 + (height (d c) (f x) - height (d c) (f x + (0, 1))) ^ 2) ≤ (12 * n + 9) • (↑N ^ 2 + ↑N ^ 2)
  --> ⊢ (long)
  simp [f, Fintype.sum_prod_type, sum_add_distrib, sub_add_eq_add_sub, ← Finset.mul_sum] at a b ⊢
  --> a : energy n (d c) ≤ (12 * ↑n + 9) * ↑N ^ 2 + (12 * ↑n + 9) * ↑N ^ 2 + (∑ x, ∑ x_1, (height (d c) (↑↑x_1 - ↑n, ↑↑x - ↑n) - height (d c) (↑↑x_1 + 1 - ↑n, ↑↑x - ↑n)) ^ 2 + ∑ x, ∑ x_1, (height (d c) (↑↑x_1 - ↑n, ↑↑x - ↑n) - height (d c) (↑↑x_1 - ↑n, ↑↑x + 1 - ↑n)) ^ 2)
  --> ⊢ -(2 * (11 / 40 * ∑ x, ∑ x_1, (height (d c) (↑↑x_1 - ↑n, ↑↑x - ↑n) - height (d c) (↑↑x_1 + 1 - ↑n, ↑↑x - ↑n)) ^ 2)) + -(2 * (11 / 40 * (∑ x, ∑ x_1, (height (d c) (↑↑x_1 - ↑n, ↑↑x - ↑n) - height (d c) (↑↑x_1 - ↑n, ↑↑x + 1 - ↑n)) ^ 2 + ∑ x, (height (d c) (2 * ↑n - ↑n, ↑↑x - ↑n) - height (d c) (2 * ↑n - ↑n, ↑↑x + 1 - ↑n)) ^ 2))) + 11 / 20 * energy n (d c) ≤ (15 * ↑n + 11) * ↑N ^ 2
  linarith [(pos : (0 : ℝ) ≤ n * N ^ 2), sq_nonneg (N : ℝ)]
def Grow (u v : σ → σ → ℝ) (r : ℝ) := 0 < r ∧ (∀ a b, u a b = u b a ∧ v a b = v b a) ∧ ∃ C, ∀ᶠ n in atTop, Rad (TT u v (2 * n)) (exp C * r ^ (2 * n))
lemma grow_gw (h : value < r) : Grow (gw (N := N)) gw (exp r) := by
  refine ⟨pos, by simp [gw, sub_sq_comm], 3 * |r| + 13 * N ^ 2, ?_⟩
  --> ⊢ ∀ᶠ (n : ℕ) in atTop, Rad (TT gw gw (2 * n)) (rexp (3 * |r| + 13 * ↑N ^ 2) * rexp r ^ (2 * n))
  filter_upwards [part_lt h, eventually_ge_atTop 1] with n h n1 μ w w0 e
  --> n : ℕ;  h : partition n ≤ rexp (r * (2 * ↑n + 1) ^ 2);  n1 : 1 ≤ n;  μ : ℝ
  --> w : (Fin (2 * n + 1) → Fin N) → ℝ;  w0 : w ≠ 0;  e : TT gw gw (2 * n) *ᵥ w = μ • w
  --> ⊢ |μ| ≤ rexp (3 * |r| + 13 * ↑N ^ 2) * rexp r ^ (2 * n)
  have p (s : Fin (2 * n + 1) → Fin N) : 0 < ch gw s := prod_pos fun _ _ => exp_pos _
  refine le_of_pow_le_pow_left₀ (n := 2 * n) om pos (((chain_ge (w := fun s => ch gw s * w s) (fun _ _ => by dsimp [VV]; positivity) ?_ (fun s => ?_) _).trans chain_le).trans ?_)
  --> ⊢ (fun s => ch gw s * w s) ≠ 0
  · simpa [funext_iff, (p _).ne'] using w0
  --> s : Fin (2 * n + 1) → Fin N
  --> ⊢ ∑ j, ch gw s ^ 2 * VV gw (2 * n + 1) s j * (ch gw j * w j) = μ * (ch gw s * w s)
  · rw [mul_left_comm, ← show ∑ t, TT gw gw _ s t * w t = μ * w s from congrFun e s, Finset.mul_sum]; scongr t h; dsimp [TT]; /-> t : Fin (2 * n + 1) → Fin N;  h : t ∈ univ  ⊢ ch gw s ^ 2 * VV gw (2 * n + 1) s t * (ch gw t * w t) = ch gw s * (ch gw s * VV gw (2 * n + 1) s t * ch gw t * w t) -/ ring
  --> ⊢ rexp ((15 * ↑n + 11) * ↑N ^ 2) * partition n ≤ (rexp (3 * |r| + 13 * ↑N ^ 2) * rexp r ^ (2 * n)) ^ (2 * n)
  grw [h]; simp only [← exp_nat_mul, ← exp_add, exp_le_exp]; push_cast; rify at n1
  --> n1 : 1 ≤ ↑n
  --> ⊢ (15 * ↑n + 11) * ↑N ^ 2 + r * (2 * ↑n + 1) ^ 2 ≤ 2 * ↑n * (3 * |r| + 13 * ↑N ^ 2 + 2 * ↑n * r)
  linear_combination (4 * n + 1 : ℝ) * le_abs_self r + (|r| + 11 * N ^ 2 : ℝ) * n1 + (n : ℝ) * abs_nonneg r
def dl (a b : σ) : ℝ := if a = b then 1 else 0
lemma grow_dl : Grow (fun _ _ : σ => 1) dl 1 := by
  refine ⟨pos, by simp [dl, eq_comm], 0, .of_forall fun n μ w w0 e => ?_⟩
  --> n : ℕ;  μ : ℝ;  w : (Fin (2 * n + 1) → σ) → ℝ;  w0 : w ≠ 0
  --> e : TT (fun x x_1 => 1) dl (2 * n) *ᵥ w = μ • w  ⊢ |μ| ≤ rexp 0 * 1 ^ (2 * n)
  rw [show TT _ _ _ = 1 by ext; simp [TT, ch, VV, dl, one_apply, prod_boole, funext_iff], one_mulVec] at e
  --> e : w = μ • w
  simp [← smul_left_injective ℝ w0 ((one_smul ..).trans e)]

end Low
end
end

section -- L.State

/-! The variational bound from a matrix product state. -/
noncomputable section
open Real Finset Matrix
namespace Low
variable {ι : Type} [Fintype ι] [DecidableEq ι] {N : ℕ} (ℓ : ι → Fin N) {F C W X Z : Matrix ι ι ℝ} {u v : Fin N → Fin N → ℝ} {r : ℝ} {d : ι → ℝ}
def hat (u : Fin N → Fin N → ℝ) (F : Matrix ι ι ℝ) := of fun i j => u (ℓ i) (ℓ j) * F i j
def pj (a) (x : ι → ℝ) (i) := if ℓ i = a then x i else 0
def Ψ (F : Matrix ι ι ℝ) (j : ι) : ∀ m, (Fin (m + 1) → Fin N) → ι → ℝ
  | 0, s => pj ℓ (s 0) (Pi.single j 1)
  | m + 1, s => pj ℓ (s 0) (F *ᵥ Ψ F j m (Fin.tail s))
def KK (v : Fin N → Fin N → ℝ) (F : Matrix ι ι ℝ) := of fun p q : ι × ι => v (ℓ p.1) (ℓ p.2) * (F p.1 q.1 * F p.2 q.2) * v (ℓ q.1) (ℓ q.2)
def qf (F : Matrix ι ι ℝ) (x) := x ⬝ᵥ F *ᵥ x
def BD (C : Matrix ι ι ℝ) := Commute C (diagonal fun i => ℓ i)
def Bdd (F : Matrix ι ι ℝ) := ∀ j i, ∃ c, ∀ m, (Ψ ℓ F j m · i) ⬝ᵥ (Ψ ℓ F j m · i) ≤ c
variable {ℓ}
lemma bd_iff : BD ℓ C ↔ ∀ i j, ℓ j = ℓ i ∨ C i j = 0 := by simp [BD, commute_iff_eq, ← Matrix.ext_iff, mul_comm _ (C _ _), Fin.ext_iff]
lemma BD.hat (h : BD ℓ C) (u X) : hat ℓ u (C * X * C) = C * hat ℓ u X * C := by
  rw [bd_iff] at h; ext i l; simp only [Low.hat, of_apply, mul_apply, Finset.sum_mul, Finset.mul_sum]; scongr k a; scongr j b; /-> h : ∀ (i j : ι), ℓ j = ℓ i ∨ C i j = 0;  i l k : ι;  a : k ∈ univ;  j : ι;  b : j ∈ univ  ⊢ u (ℓ i) (ℓ l) * (C i j * X j k * C k l) = C i j * (u (ℓ j) (ℓ k) * X j k) * C k l -/ grind [h i j, h k l]
lemma BD.dl (h : BD ℓ C) : Low.hat ℓ dl C = C := by ext i j; /-> i j : ι  ⊢ Low.hat ℓ Low.dl C i j = C i j -/ rcases bd_iff.1 h i j with h | h <;> simp [Low.hat, Low.dl, h]
lemma Ψ_hat (j m s) : Ψ ℓ (hat ℓ u F) j m s = ch u s • Ψ ℓ F j m s := by
  induction m with
  --> s : Fin (0 + 1) → Fin N  ⊢ Ψ ℓ (hat ℓ u F) j 0 s = ch u s • Ψ ℓ F j 0 s
  | zero => simp [Ψ, ch]
  | succ m ih =>
    --> ih : ∀ (s : Fin (m + 1) → Fin N), Ψ ℓ (hat ℓ u F) j m s = ch u s • Ψ ℓ F j m s
    --> s : Fin (m + 1 + 1) → Fin N  ⊢ Ψ ℓ (hat ℓ u F) j (m + 1) s = ch u s • Ψ ℓ F j (m + 1) s
    ext i; simp only [Ψ, ih, pj, Pi.smul_apply, smul_eq_mul, ch_succ]; split_ifs with e; swap; /-> i : ι;  e : ¬ℓ i = s 0  ⊢ 0 = u (s 0) (s 1) * ch u (Fin.tail s) * 0 -/ simp
    --> i : ι;  e : ℓ i = s 0
    --> ⊢ (hat ℓ u F *ᵥ ch u (Fin.tail s) • Ψ ℓ F j m (Fin.tail s)) i = u (s 0) (s 1) * ch u (Fin.tail s) * (F *ᵥ Ψ ℓ F j m (Fin.tail s)) i
    simp only [mulVec, dotProduct, Finset.mul_sum]; scongr k h
    --> k : ι;  h : k ∈ univ
    --> ⊢ hat ℓ u F i k * (ch u (Fin.tail s) • Ψ ℓ F j m (Fin.tail s)) k = u (s 0) (s 1) * ch u (Fin.tail s) * (F i k * Ψ ℓ F j m (Fin.tail s) k)
    by_cases c : ℓ k = s 1; simp [hat, e, c]; ring; /-> c : ¬ℓ k = s 1 -/ cases m <;> simp [Ψ, pj, Fin.tail, c]
lemma Ψ_VV (j l m i k) : ∑ s, ∑ t, Ψ ℓ F j m s i * VV v _ s t * Ψ ℓ F l m t k = v (ℓ i) (ℓ k) * (KK ℓ v F ^ m) (i, k) (j, l) * v (ℓ j) (ℓ l) := by
  have P {m} (x y : (Fin m → Fin N) → ι → ℝ) : ∑ s, ∑ t, pj ℓ (s 0) (x (Fin.tail s)) i * VV v (m + 1) s t * pj ℓ (t 0) (y (Fin.tail t)) k = ∑ s, ∑ t, x s i * (v (ℓ i) (ℓ k) ^ 2 * VV v m s t) * y t k := by
    simp [sum_tup, pj, VV, Fin.prod_univ_succ]
  match m with
  --> ⊢ ∑ s, ∑ t, Ψ ℓ F j 0 s i * VV v (0 + 1) s t * Ψ ℓ F l 0 t k = v (ℓ i) (ℓ k) * (KK ℓ v F ^ 0) (i, k) (j, l) * v (ℓ j) (ℓ l)
  | 0 => refine (P (fun _ => _) fun _ => _).trans ?_; simp [VV, one_apply]; /-> ⊢ Pi.single j 1 i * v (ℓ i) (ℓ k) ^ 2 * Pi.single l 1 k = if i = j ∧ k = l then v (ℓ i) (ℓ k) * v (ℓ j) (ℓ l) else 0 -/ grind
  | m + 1 =>
    --> ⊢ ∑ s, ∑ t, Ψ ℓ F j (m + 1) s i * VV v (m + 1 + 1) s t * Ψ ℓ F l (m + 1) t k = v (ℓ i) (ℓ k) * (KK ℓ v F ^ (m + 1)) (i, k) (j, l) * v (ℓ j) (ℓ l)
    refine (P (F *ᵥ Ψ ℓ F j m ·) (F *ᵥ Ψ ℓ F l m ·)).trans (.trans (b := ∑ p : ι × ι, v (ℓ i) (ℓ k) ^ 2 * F i p.1 * F k p.2 * ∑ s, ∑ t, Ψ ℓ F j m s p.1 * VV v _ s t * Ψ ℓ F l m t p.2) ?_ ?_)
    --> ⊢ ∑ s, ∑ t, (F *ᵥ Ψ ℓ F j m s) i * (v (ℓ i) (ℓ k) ^ 2 * VV v (m + 1) s t) * (F *ᵥ Ψ ℓ F l m t) k = ∑ p, v (ℓ i) (ℓ k) ^ 2 * F i p.1 * F k p.2 * ∑ s, ∑ t, Ψ ℓ F j m s p.1 * VV v (m + 1) s t * Ψ ℓ F l m t p.2
    · simp only [Finset.mul_sum, sum_comm (γ := ι × ι)]; scongr s h; scongr t h
      --> s : Fin (m + 1) → Fin N;  h✝ : s ∈ univ;  t : Fin (m + 1) → Fin N;  h : t ∈ univ
      --> ⊢ … = ∑ x, v (ℓ i) (ℓ k) ^ 2 * F i x.1 * F k x.2 * (Ψ ℓ F j m s x.1 * VV v (m + 1) s t * Ψ ℓ F l m t x.2)
      simp only [mulVec, dotProduct, Finset.sum_mul, Fintype.sum_prod_type]; scongr a h; rw [Finset.mul_sum]; scongr b h; /-> a : ι;  h✝ : a ∈ univ;  b : ι;  h : b ∈ univ  ⊢ F i a * Ψ ℓ F j m s a * … * (F k b * Ψ ℓ F l m t b) = v (ℓ i) (ℓ k) ^ 2 * F i a * F k b * (Ψ ℓ F j m s a * VV v (m + 1) s t * Ψ ℓ F l m t b) -/ ring
    --> ⊢ ∑ p, v (ℓ i) (ℓ k) ^ 2 * F i p.1 * F k p.2 * ∑ s, ∑ t, Ψ ℓ F j m s p.1 * VV v (m + 1) s t * Ψ ℓ F l m t p.2 = …
    simp only [Ψ_VV j l m, pow_succ' _ m, mul_apply, Finset.mul_sum, Finset.sum_mul]; scongr p h; dsimp [KK]; /-> p : ι × ι;  h : p ∈ univ  ⊢ … * (v (ℓ p.1) (ℓ p.2) * ((of fun p q => v (ℓ p.1) (ℓ p.2) * (F p.1 q.1 * F p.2 q.2) * v (ℓ q.1) (ℓ q.2)) ^ m) (p.1, p.2) (j, l) * v (ℓ j) (ℓ l)) = v (ℓ i) (ℓ k) * (v (ℓ i) (ℓ k) * (F i p.1 * F k p.2) * v (ℓ p.1) (ℓ p.2) * ((of fun p q => v (ℓ p.1) (ℓ p.2) * (F p.1 q.1 * F p.2 q.2) * v (ℓ q.1) (ℓ q.2)) ^ m) p (j, l)) * v (ℓ j) (ℓ l) -/ ring
lemma qf_conj (h : Fᵀ = F) (X x) : qf (F * X * F) x = qf X (F *ᵥ x) := by simp only [qf, ← mulVec_mulVec, dot_symm h]
lemma qf_pj (X x) : ∑ a, qf X (pj ℓ a x) = qf (hat ℓ dl X) x := by
  simp [qf, dotProduct, sum_comm (γ := Fin N), pj, mulVec, hat, dl]; /-> ⊢ (∑ x_1, x x_1 * ∑ i, if ℓ i = ℓ x_1 then X x_1 i * x i else 0) = ∑ x_1, x x_1 * ∑ x_2, if ℓ x_1 = ℓ x_2 then X x_1 x_2 * x x_2 else 0 -/ simp only [eq_comm]
lemma bdd_of (s : Fᵀ = F) (b : BD ℓ Z) (h : ∀ x, qf (hat ℓ dl (F * Z * F)) x ≤ qf Z x) (p : ∀ j, ∃ c ≥ 0, ∀ x, x j ^ 2 ≤ c * qf Z x) : Bdd ℓ F := fun j i => by
  --> ⊢ ∃ c, ∀ (m : ℕ), ((fun x => Ψ ℓ F j m x i) ⬝ᵥ fun x => Ψ ℓ F j m x i) ≤ c
  obtain ⟨c, c0, p⟩ := p j
  --> c : ℝ;  c0 : c ≥ 0;  p : ∀ (x : ι → ℝ), x j ^ 2 ≤ c * qf Z x
  have e (a x y) : x ⬝ᵥ pj ℓ a y = pj ℓ a x ⬝ᵥ y := by simp [dotProduct, pj]
  suffices ∀ m x, ∑ s, (x ⬝ᵥ Ψ ℓ F j m s) ^ 2 ≤ c * qf Z x from ⟨_, fun m => by simpa [sq, dotProduct.eq_1 (m := Fin _ → _)] using this m (Pi.single i 1)⟩
  --> ⊢ ∀ (m : ℕ) (x : ι → ℝ), ∑ s, (x ⬝ᵥ Ψ ℓ F j m s) ^ 2 ≤ c * qf Z x
  intro m; induction m with (intro x; rw [sum_tup]; simp only [Ψ, e, Fin.cons_zero, Fin.tail_cons, dot_symm s])
  --> x : ι → ℝ  ⊢ ∑ x_1, ∑ x_2, (pj ℓ x_1 x ⬝ᵥ Pi.single j 1) ^ 2 ≤ c * qf Z x
  | zero => rw [← b.dl, ← qf_pj, Finset.mul_sum]; sle a h; /-> a : Fin N;  h : a ∈ univ  ⊢ ∑ x_1, (pj ℓ a x ⬝ᵥ Pi.single j 1) ^ 2 ≤ c * qf Z (pj ℓ a x) -/ simpa using p _
  --> m : ℕ;  ih : ∀ (x : ι → ℝ), ∑ s, (x ⬝ᵥ Ψ ℓ F j m s) ^ 2 ≤ c * qf Z x;  x : ι → ℝ
  --> ⊢ ∑ x_1, ∑ x_2, (F *ᵥ pj ℓ x_1 x ⬝ᵥ Ψ ℓ F j m x_2) ^ 2 ≤ c * qf Z x
  | succ m ih => grw [← h, ← qf_pj, Finset.mul_sum]; sle a h; /-> a : Fin N;  h : a ∈ univ  ⊢ ∑ x_1, (F *ᵥ pj ℓ a x ⬝ᵥ Ψ ℓ F j m x_1) ^ 2 ≤ c * qf (F * Z * F) (pj ℓ a x) -/ grw [ih, qf_conj s]
def t2 (X Z : Matrix ι ι ℝ) := trace (X * Z * X * Z)
lemma Grow.ray (g : Grow u v r) (s : Fᵀ = F) (b : Bdd ℓ F) (t : Xᵀ = X) : t2 (hat ℓ v X) (hat ℓ u F) ≤ r * trace (X * X) := by
  obtain ⟨r0, y, C, h⟩ := g
  --> r0 : 0 < r;  y : ∀ (a b : Fin N), u a b = u b a ∧ v a b = v b a;  C : ℝ
  --> h : ∀ᶠ (n : ℕ) in Filter.atTop, Rad (TT u v (2 * n)) (rexp C * r ^ (2 * n))
  choose c b using b
  --> c : ι → ι → ℝ;  b : ∀ (j i : ι) (m : ℕ), ((fun x => Ψ ℓ F j m x i) ⬝ᵥ fun x => Ψ ℓ F j m x i) ≤ c j i
  have S := IsSymm.apply s; have T := IsSymm.apply t
  --> S : ∀ (i j : ι), F j i = F i j;  T : ∀ (i j : ι), X j i = X i j
  have R : Rad (KK ℓ v (hat ℓ u F)) r := by
    refine rad_of (C := fun p q => exp C / 2 * (c q.1 p.1 + c q.2 p.2) / |v (ℓ p.1) (ℓ p.2)| / |v (ℓ q.1) (ℓ q.2)|) r0 ?_
    --> ⊢ ∀ᶠ (n : ℕ) in Filter.atTop, ∀ (i j : ι × ι), |(KK ℓ v (hat ℓ u F) ^ (2 * n)) i j| ≤ r ^ (2 * n) * (rexp C / 2 * (c j.1 i.1 + c j.2 i.2) / |v (ℓ i.1) (ℓ i.2)| / |v (ℓ j.1) (ℓ j.2)|)
    filter_upwards [h, Filter.eventually_ge_atTop 1] with n h n1 ⟨i, k⟩ ⟨j, l⟩
    --> n : ℕ;  h : Rad (TT u v (2 * n)) (rexp C * r ^ (2 * n));  n1 : 1 ≤ n;  i k j l : ι
    --> ⊢ |(KK ℓ v (hat ℓ u F) ^ (2 * n)) (i, k) (j, l)| ≤ r ^ (2 * n) * (rexp C / 2 * (c (j, l).1 (i, k).1 + c (j, l).2 (i, k).2) / |v (ℓ (i, k).1) (ℓ (i, k).2)| / |v (ℓ (j, l).1) (ℓ (j, l).2)|)
    have e : 2 * n = 2 * n - 1 + 1 := om
    by_cases c1 : v (ℓ i) (ℓ k) = 0; rw [e, pow_succ']; /-> c1 : v (ℓ i) (ℓ k) = 0  ⊢ |(KK ℓ v (hat ℓ u F) * KK ℓ v (hat ℓ u F) ^ (2 * n - 1)) (i, k) (j, l)| ≤ r ^ (2 * n - 1 + 1) * … -/ simp [mul_apply, KK, c1]
    --> c1 : ¬v (ℓ i) (ℓ k) = 0
    by_cases c2 : v (ℓ j) (ℓ l) = 0; rw [e, pow_succ]; /-> c2 : v (ℓ j) (ℓ l) = 0  ⊢ |(KK ℓ v (hat ℓ u F) ^ (2 * n - 1) * KK ℓ v (hat ℓ u F)) (i, k) (j, l)| ≤ r ^ (2 * n - 1 + 1) * … -/ simp [mul_apply, KK, c2]
    --> c2 : ¬v (ℓ j) (ℓ l) = 0
    have := h.le (.ext fun s t => by simp [TT, VV, y (t _)]; ring) (Ψ ℓ F j _ · i) (Ψ ℓ F l _ · k)
    --> this : |(fun x => Ψ ℓ F j (2 * n) x i) ⬝ᵥ TT u v (2 * n) *ᵥ fun x => Ψ ℓ F l (2 * n) x k| ≤ rexp C * r ^ (2 * n) / 2 * (((fun x => Ψ ℓ F j (2 * n) x i) ⬝ᵥ fun x => Ψ ℓ F j (2 * n) x i) + (fun x => Ψ ℓ F l (2 * n) x k) ⬝ᵥ fun x => Ψ ℓ F l (2 * n) x k)
    grw [b, b, Eq.trans (a := _ ⬝ᵥ _) ?_ (Ψ_VV (F := hat ℓ u F) (ℓ := ℓ) (v := v) j l (2 * n) i k), abs_mul, abs_mul] at this
    --> this : |v (ℓ i) (ℓ k)| * |(KK ℓ v (hat ℓ u F) ^ (2 * n)) (i, k) (j, l)| * |v (ℓ j) (ℓ l)| ≤ rexp C * r ^ (2 * n) / 2 * (c j i + c l k)
    · field_simp; /-> ⊢ … * 2 * |v (ℓ i) (ℓ k)| * |v (ℓ j) (ℓ l)| ≤ r ^ (2 * n) * rexp C * (c j i + c l k) -/ linarith only [this]
    --> this : … ≤ rexp C * r ^ (2 * n) / 2 * (c j i + c l k)
    --> ⊢ ((fun x => Ψ ℓ F j (2 * n) x i) ⬝ᵥ TT u v (2 * n) *ᵥ fun x => Ψ ℓ F l (2 * n) x k) = ∑ s, ∑ t, Ψ ℓ (hat ℓ u F) j (2 * n) s i * VV v (2 * n + 1) s t * Ψ ℓ (hat ℓ u F) l (2 * n) t k
    scongr s h; rw [mulVec, dotProduct, Finset.mul_sum]; scongr t h; simp [Ψ_hat, TT]; /-> s : Fin (2 * n + 1) → Fin N;  h✝ : s ∈ univ;  t : Fin (2 * n + 1) → Fin N;  h : t ∈ univ  ⊢ Ψ ℓ F j (2 * n) s i * (ch u s * VV v (2 * n + 1) s t * ch u t * Ψ ℓ F l (2 * n) t k) = ch u s * Ψ ℓ F j (2 * n) s i * VV v (2 * n + 1) s t * (ch u t * Ψ ℓ F l (2 * n) t k) -/ ring
  have := le_of_abs_le (R.le (.ext fun p q => by simp [KK, hat, S p.1, S p.2, y (ℓ q.1) (ℓ p.1), y (ℓ q.2) (ℓ p.2)]; ring) (fun p => X p.1 p.2) fun p => X p.1 p.2)
  --> this : ((fun p => X p.1 p.2) ⬝ᵥ KK ℓ v (hat ℓ u F) *ᵥ fun p => X p.1 p.2) ≤ r / 2 * (((fun p => X p.1 p.2) ⬝ᵥ fun p => X p.1 p.2) + (fun p => X p.1 p.2) ⬝ᵥ fun p => X p.1 p.2)
  refine le_trans ?_ (this.trans ?_) <;> simp only [t2, trace, diag_apply, mul_apply, dotProduct, mulVec, Fintype.sum_prod_type, Finset.sum_mul, Finset.mul_sum, ← sum_add_distrib] <;> sle i h
  --> i : ι;  h : i ∈ univ
  --> ⊢ ∑ x, ∑ x_1, ∑ i_1, hat ℓ v X i i_1 * hat ℓ u F i_1 x_1 * hat ℓ v X x_1 x * hat ℓ u F x i ≤ ∑ x, ∑ x_1, ∑ x_2, X i x * (KK ℓ v (hat ℓ u F) (i, x) (x_1, x_2) * X x_1 x_2)
  · rw [sum_congr rfl fun _ _ => sum_comm, sum_comm]; sle k h; sle j h; sle l h; simp [KK, hat, S i, T j l, y (ℓ l) (ℓ j), y (ℓ j) (ℓ i)]; /-> k : ι;  h✝¹ : k ∈ univ;  j : ι;  h✝ : j ∈ univ;  l : ι;  h : l ∈ univ  ⊢ v (ℓ i) (ℓ k) * X i k * (u (ℓ k) (ℓ l) * F k l) * (v (ℓ j) (ℓ l) * X j l) * (u (ℓ i) (ℓ j) * F i j) ≤ X i k * (v (ℓ i) (ℓ k) * (u (ℓ i) (ℓ j) * F i j * (u (ℓ k) (ℓ l) * F k l)) * v (ℓ j) (ℓ l) * X j l) -/ linarith only
  --> i : ι;  h : i ∈ univ
  --> ⊢ ∑ i_1, r / 2 * (X i i_1 * X i i_1 + X i i_1 * X i i_1) ≤ ∑ i_1, r * (X i i_1 * X i_1 i)
  sle k h; rw [T i]; /-> k : ι;  h : k ∈ univ  ⊢ r / 2 * (X i k * X i k + X i k * X i k) ≤ r * (X i k * X i k) -/ linarith only
lemma qf_diag (x) : qf (diagonal d) x = ∑ i, d i * x i ^ 2 := by scongr i h; rw [mulVec_diagonal]; ring
lemma Grow.main (g : Grow u v r) (p : W.PosDef) (b : BD ℓ W) (s : Xᵀ = X) (t : Zᵀ = Z) (d0 : ∀ i, 0 < d i) (h : ∀ x, qf (hat ℓ dl (X * diagonal d * X)) x ≤ qf (W * diagonal d * W) x) :
    t2 (hat ℓ v Z) (hat ℓ u X) ≤ r * t2 Z W := by
  have m (f g : ℝ → ℝ) := (cfc_mul f g W (W.finite_real_spectrum.continuousOn _) (W.finite_real_spectrum.continuousOn _)).symm
  --> m : ∀ (f g : ℝ → ℝ), cfc f W * cfc g W = cfc (fun x => f x * g x) W
  have k (f : ℝ → ℝ) : (cfc f W)ᵀ = cfc f W ∧ BD ℓ (cfc f W) := ⟨cfc_predicate f W, b.cfc_real f⟩
  obtain ⟨C, B, ⟨c1, c2⟩, ⟨b1, b2⟩, e, f⟩ : ∃ C B, (Cᵀ = C ∧ BD ℓ C) ∧ (Bᵀ = B ∧ BD ℓ B) ∧ C * C = W ∧ C * B = 1 := by
    refine ⟨_, _, k (√·), k (√·)⁻¹, (m ..).trans ((cfc_congr ?_).trans (cfc_id ℝ W p.1)), (m ..).trans ((cfc_congr ?_).trans (cfc_one ℝ W p.1))⟩ <;>
      simp [p.1.spectrum_real_eq_range_eigenvalues, funext_iff, (p.eigenvalues_pos _).le, (p.eigenvalues_pos _).ne']
  have f' := mul_eq_one_comm.1 f
  --> f' : B * C = 1
  have A {X Y Z : Matrix ι ι ℝ} (h : X * Y = Z) (M : Matrix ι ι ℝ) : M * X * Y = M * Z := by rw [mul_assoc, h]
  have S : (B * X * B)ᵀ = B * X * B := by simp [b1, s, mul_assoc]
  have := g.ray (X := C * Z * C) S (bdd_of (Z := C * diagonal d * C) S ((c2.mul_left (commute_diagonal ..)).mul_left c2) (fun x => ?_) fun j => ?_) (by simp [c1, t, mul_assoc])
  --> this : t2 (hat ℓ v (C * Z * C)) (hat ℓ u (B * X * B)) ≤ r * (C * Z * C * (C * Z * C)).trace
  · simp only [t2, c2.hat, b2.hat, ← mul_assoc, A f, A f', A e, mul_one] at this ⊢
    --> this : (C * hat ℓ v Z * hat ℓ u X * hat ℓ v Z * hat ℓ u X * B).trace ≤ r * (C * Z * W * Z * C).trace
    --> ⊢ (hat ℓ v Z * hat ℓ u X * hat ℓ v Z * hat ℓ u X).trace ≤ r * (Z * W * Z * W).trace
    rw [trace_mul_comm, trace_mul_comm _ C] at this; simp only [← mul_assoc, f', e, one_mul] at this
    --> this : (hat ℓ v Z * hat ℓ u X * hat ℓ v Z * hat ℓ u X).trace ≤ r * (W * Z * W * Z).trace
    rw [trace_mul_comm _ W]; /-> ⊢ (hat ℓ v Z * hat ℓ u X * hat ℓ v Z * hat ℓ u X).trace ≤ r * (W * (Z * W * Z)).trace -/ simpa only [← mul_assoc]
  --> x : ι → ℝ
  --> ⊢ qf (hat ℓ dl (B * X * B * (C * diagonal d * C) * (B * X * B))) x ≤ qf (C * diagonal d * C) x
  · simpa only [← qf_conj b1, ← b2.hat, ← e, ← mul_assoc, A f, A f', f', one_mul, mul_one] using h (B *ᵥ x)
  --> j : ι  ⊢ ∃ c ≥ 0, ∀ (x : ι → ℝ), x j ^ 2 ≤ c * qf (C * diagonal d * C) x
  have (i) (_ : i ∈ univ) : 0 ≤ B j i ^ 2 / d i := div_nonneg pos (d0 i).le
  refine ⟨_, sum_nonneg this, fun x => ?_⟩
  --> x : ι → ℝ  ⊢ x j ^ 2 ≤ (∑ i, B j i ^ 2 / d i) * qf (C * diagonal d * C) x
  rw [qf_conj c1, qf_diag, show x j = (B *ᵥ C *ᵥ x) j by simp [f']]
  --> ⊢ (B *ᵥ C *ᵥ x) j ^ 2 ≤ (∑ i, B j i ^ 2 / d i) * ∑ i, d i * (C *ᵥ x) i ^ 2
  exact sum_sq_le_sum_mul_sum_of_sq_eq_mul _ this (fun i _ => mul_nonneg (d0 i).le pos) fun i _ => by have := d0 i; /-> i : ι;  x✝ : i ∈ univ;  this : 0 < d i  ⊢ ((fun j_1 => B j j_1) i * (C *ᵥ x) i) ^ 2 = B j i ^ 2 / d i * (d i * (C *ᵥ x) i ^ 2) -/ field_simp
lemma bound (v : value < r) (w : Wᵀ = W) (b : BD ℓ W) (s : Xᵀ = X) (d0 : ∀ i, 0 < d i)
    (h : ∀ x, qf (hat ℓ dl (X * diagonal d * X)) x ≤ ∑ i, (2 * d i ^ 2 * x i * (W *ᵥ x) i - d i ^ 3 * x i ^ 2)) : t2 (hat ℓ gw X) (hat ℓ gw X) ≤ exp r * t2 W W := by
  have H : W.IsHermitian := w
  have p : W.PosDef := H.posDef_iff_eigenvalues_pos.2 fun j => by
    --> j : ι  ⊢ 0 < H.eigenvalues j
    by_contra! l
    --> l : H.eigenvalues j ≤ 0  ⊢ False
    have a := h (H.eigenvectorBasis j)
    --> a : qf (hat ℓ dl (X * diagonal d * X)) (H.eigenvectorBasis j).ofLp ≤ ∑ i, (2 * d i ^ 2 * (H.eigenvectorBasis j).ofLp i * (W *ᵥ (H.eigenvectorBasis j).ofLp) i - d i ^ 3 * (H.eigenvectorBasis j).ofLp i ^ 2)
    obtain ⟨i, hi : _ ≠ (0 : ℝ)⟩ := Function.ne_iff.1 (by simpa using H.eigenvectorBasis.orthonormal.ne_zero j : ⇑(H.eigenvectorBasis j) ≠ 0)
    --> i : ι;  hi : (H.eigenvectorBasis j).ofLp i ≠ 0
    simp only [H.mulVec_eigenvectorBasis, ← qf_pj, qf_conj s, qf_diag, Pi.smul_apply, smul_eq_mul] at a
    --> a : ∑ x, ∑ i, d i * (X *ᵥ pj ℓ x (H.eigenvectorBasis j).ofLp) i ^ 2 ≤ ∑ x, (2 * d x ^ 2 * (H.eigenvectorBasis j).ofLp x * (H.eigenvalues j * (H.eigenvectorBasis j).ofLp x) - d x ^ 3 * (H.eigenvectorBasis j).ofLp x ^ 2)
    generalize (H.eigenvectorBasis j).ofLp = x at *
    --> x : (i : ι) → (fun x => ℝ) i;  hi : x i ≠ 0
    --> a : ∑ x_1, ∑ i, d i * (X *ᵥ pj ℓ x_1 x) i ^ 2 ≤ ∑ x_1, (2 * d x_1 ^ 2 * x x_1 * (H.eigenvalues j * x x_1) - d x_1 ^ 3 * x x_1 ^ 2)
    refine a.not_gt (lt_of_lt_of_le (sum_neg' (fun i _ => ?_) ⟨i, sp, ?_⟩) (sum_nonneg fun _ _ => sum_nonneg fun i _ => mul_nonneg (d0 i).le pos)) <;> have := d0 i
    --> hi : x i✝ ≠ 0;  x✝ : i ∈ univ;  this : 0 < d i
    --> ⊢ 2 * d i ^ 2 * x i * (H.eigenvalues j * x i) - d i ^ 3 * x i ^ 2 ≤ 0
    · linear_combination 2 * d i ^ 2 * x i ^ 2 * l + (pos : 0 ≤ d i ^ 3 * x i ^ 2)
    --> this : 0 < d i  ⊢ 2 * d i ^ 2 * x i * (H.eigenvalues j * x i) - d i ^ 3 * x i ^ 2 < 0
    · linear_combination 2 * d i ^ 2 * x i ^ 2 * l + (pos : 0 < d i ^ 3 * x i ^ 2)
  replace h (x) : _ ≤ qf (W * diagonal d * W) x := (h x).trans (by rw [qf_conj w, qf_diag]; sle i h; have := d0 i; /-> x : ι → ℝ;  i : ι;  h : i ∈ univ;  this : 0 < d i  ⊢ 2 * d i ^ 2 * x i * (W *ᵥ x) i - d i ^ 3 * x i ^ 2 ≤ d i * (W *ᵥ x) i ^ 2 -/ linear_combination d i * sq_nonneg ((W *ᵥ x) i - d i * x i))
  --> h : ∀ (x : ι → ℝ), qf (hat ℓ dl (X * diagonal d * X)) x ≤ qf (W * diagonal d * W) x
  have := grow_dl.main p b s w d0 h
  --> this : t2 (hat ℓ dl W) (hat ℓ (fun x x_1 => 1) X) ≤ 1 * t2 W W
  rw [b.dl, one_mul, show hat ℓ _ X = X by ext; simp [hat]] at this
  --> this : t2 W X ≤ t2 W W
  grw [(grow_gw v).main p b s s d0 h, ← this, t2, t2, trace_mul_comm]; /-> ⊢ rexp r * (W * (X * W * X)).trace ≤ rexp r * (W * X * W * X).trace -/ simp only [mul_assoc, le_refl]
lemma t2_sq (s : Xᵀ = X) : t2 X X = ∑ i, ∑ k, (∑ j, X i j * X k j) ^ 2 := by
  rw [t2, mul_assoc (X * X)]; scongr i h; scongr k h; rw [sq]; /-> i : ι;  h✝ : i ∈ univ;  k : ι;  h : k ∈ univ  ⊢ (fun j => (X * X) i j) k * (fun j => (X * X) j i) k = (∑ j, X i j * X k j) * ∑ j, X i j * X k j -/ congr 1 <;> scongr j h <;> simp [IsSymm.apply s _ j, mul_comm]

end Low
end
end

section -- L.Link


/-! The program bounds the two traces. -/
noncomputable section
open Real Finset Matrix Low
namespace Numerics
variable {a i b j c k n p : ℕ}
lemma sum_dm (m n) (F : ℕ → ℝ) : ∑ v ∈ range (m * n), F v = ∑ i ∈ range m, ∑ j ∈ range n, F (i * n + j) := by
  induction m <;> simp [Nat.succ_mul, sum_range_add, *]
def dg (T : ℕ → ℕ) (x j : ℕ) := half (T (x + j / 2)) (j % 2)
structure Prog (T : ℕ → ℕ) (E UN ER : ℕ → ℕ → ℕ → ℕ → ℝ) (CS : ℕ → ℕ → ℕ → ℕ → ℕ) (skip dot : ℕ → ℕ → ℕ → ℕ) (part slack : ℕ → ℕ → ℕ → ℕ → ℕ → ℕ → ℝ) : Prop where
  er a i b p : skip a i b ≠ 1 → √(∑ j ∈ range (sz b), (E a i b j - ∑ l ∈ range p, UN a i b l * (dg T («at» a i b l) j - HALF)) ^ 2) ≤ ER a i b p
  dt x y n : (dot x y n : ℝ) = ∑ j ∈ range (n * 8), (dg T x j * dg T y j : ℝ)
  cs a i b l : i < sz a → CS a i b l = ∑ j ∈ range (sz b), dg T («at» a i b l) j
  pt : part = fun a i c k b p => ∑ l ∈ range (p * p), UN a i b (l / p) * UN c k b (l % p) * (dot («at» a i b (l / p)) («at» c k b (l % p)) (tl b) - ((CS a i b (l / p) + CS c k b (l % p) : ℕ) - (sz b * §26 : ℕ)) * HALF)
  sl : slack = fun a i c k b p => if p = 0 then ER a i b 0 * ER c k b 0 else ER a i b p * (ER c k b 0 + ER c k b p) + ER a i b 0 * ER c k b p
lemma Prog.ok {T E UN ER CS skip dot part slack} (P : Prog T E UN ER CS skip dot part slack) (hi : i < sz a) (hk : k < sz c) (h : ¬(skip a i b = 1 ∨ skip c k b = 1)) (p) :
    |∑ j ∈ range (sz b), E a i b j * E c k b j - part a i c k b p| ≤ slack a i c k b p := by
  have C {f g : ℕ → ℝ} {x y} (u : √(∑ j ∈ range (sz b), f j ^ 2) ≤ x) (v : √(∑ j ∈ range (sz b), g j ^ 2) ≤ y) : |∑ j ∈ range (sz b), f j * g j| ≤ x * y :=
    (abs_le_sqrt (sum_mul_sq_le_sq_mul_sq ..)).trans ((sqrt_mul pos _).trans_le (mul_le_mul u v pos (le_trans pos u)))
  have K (p q) := C (P.er a i b p om) (P.er c k b q om)
  --> K : ∀ (p q : ℕ), |∑ j ∈ range (sz b), (E a i b j - ∑ l ∈ range p, UN a i b l * (↑(dg T («at» a i b l) j) - HALF)) * (E c k b j - ∑ l ∈ range q, UN c k b l * (↑(dg T («at» c k b l) j) - HALF))| ≤ ER a i b p * ER c k b q
  simp only [P.sl, P.pt]; split_ifs with e; /-> e : p = 0  ⊢ |… - ∑ l ∈ range (p * p), UN a i b (l / p) * UN c k b (l % p) * (↑(dot («at» a i b (l / p)) («at» c k b (l % p)) (tl b)) - (↑(CS a i b (l / p) + CS c k b (l % p)) - ↑(sz b * 67108864)) * HALF)| ≤ ER a i b 0 * ER c k b 0 -/ simpa [e] using K 0 0
  --> e : ¬p = 0
  --> ⊢ |… - ∑ l ∈ range (p * p), UN a i b (l / p) * UN c k b (l % p) * (↑(dot («at» a i b (l / p)) («at» c k b (l % p)) (tl b)) - (↑(CS a i b (l / p) + CS c k b (l % p)) - ↑(sz b * 67108864)) * HALF)| ≤ ER a i b p * (ER c k b 0 + ER c k b p) + ER a i b 0 * ER c k b p
  grw [mul_add, add_right_comm, ← K, ← K, ← K, ← abs_add_le, ← abs_sub]; refine le_of_eq (congrArg _ (sub_eq_of_eq_add' (eq_add_of_sub_eq ?_)))
  trans ∑ j ∈ range (sz b), (∑ l ∈ range p, UN a i b l * (dg T («at» a i b l) j - HALF)) * ∑ l ∈ range p, UN c k b l * (dg T («at» c k b l) j - HALF)
  · simp only [← sum_add_distrib, ← sum_sub_distrib, sum_range_zero]; scongr j h; /-> j : ℕ;  h : j ∈ range (sz b)  ⊢ (long) -/ ring
  --> ⊢ ∑ j ∈ range (sz b), (∑ l ∈ range p, UN a i b l * (↑(dg T («at» a i b l) j) - HALF)) * ∑ l ∈ range p, UN c k b l * (↑(dg T («at» c k b l) j) - HALF) = …
  simp only [sum_mul_sum, sum_comm (s := range (sz b)), sum_dm, P.cs _ _ _ _ hi, P.cs _ _ _ _ hk]; scongr l h; scongr m h; rw [mem_range] at h
  --> l : ℕ;  h✝ : l ∈ range p;  m : ℕ;  h : m < p
  --> ⊢ ∑ x ∈ range (sz b), UN a i b l * (↑(dg T («at» a i b l) x) - HALF) * (UN c k b m * (↑(dg T («at» c k b m) x) - HALF)) = UN a i b ((l * p + m) / p) * UN c k b ((l * p + m) % p) * (↑(dot («at» a i b ((l * p + m) / p)) («at» c k b ((l * p + m) % p)) (tl b)) - (↑(∑ j ∈ range (sz b), dg T («at» a i b ((l * p + m) / p)) j + ∑ j ∈ range (sz b), dg T («at» c k b ((l * p + m) % p)) j) - ↑(sz b * 67108864)) * HALF)
  rw [Nat.mul_add_mod_of_lt h, mul_comm l, Nat.mul_add_div om, Nat.div_eq_of_lt h, P.dt, ← sz, (sp : sz b * §26 = ∑ j ∈ range (sz b), §26)]
  --> ⊢ … = UN a i b (l + 0) * UN c k b m * (∑ j ∈ range (sz b), ↑(dg T («at» a i b (l + 0)) j) * ↑(dg T («at» c k b m) j) - (↑(∑ j ∈ range (sz b), dg T («at» a i b (l + 0)) j + ∑ j ∈ range (sz b), dg T («at» c k b m) j) - ↑(∑ j ∈ range (sz b), 67108864)) * HALF)
  simp only [← sum_add_distrib, Nat.cast_sum, ← sum_sub_distrib, Finset.sum_mul, Finset.mul_sum, HALF, add_zero]; scongr j h; push_cast; /-> j : ℕ;  h : j ∈ range (sz b)  ⊢ UN a i b l * (↑(dg T («at» a i b l) j) - 67108864) * (UN c k b m * (↑(dg T («at» c k b m) j) - 67108864)) = UN a i b l * UN c k b m * (↑(dg T («at» a i b l) j) * ↑(dg T («at» c k b m) j) - (↑(dg T («at» a i b l) j) + ↑(dg T («at» c k b m) j) - 67108864) * 67108864) -/ ring
macro "prog" e:ident d:ident : term => `(⟨fun a i b p h => by unfold $e dg; rw [if_neg h]; exact sqrt_le_sqrt lin,
  fun x y n => by unfold $d dg; rw [sum_dm, Nat.cast_sum]; scongr j h; simp [sum_range_succ, half, show ∀ r, (j * 8 + r) / 2 = j * 4 + r / 2 ∧ (j * 8 + r) % 2 = r % 2 by omega, add_assoc], fun _ _ _ _ h => if_pos h, rfl, rfl⟩)
lemma prog0 : Prog T0 E0 UN0 ER0 CS0 skip0 dot0 part0 slack0 := prog ER0 dot0
lemma prog1 : Prog T1 E1 UN1 ER1 CS1 skip1 dot1 part1 slack1 := prog ER1 dot1
lemma prog2 : Prog T2 E2 UN2 ER2 CS2 skip2 dot2 part2 slack2 := prog ER2 dot2
abbrev ι := Σ a : Fin NS, Fin (sz a)
lemma sum_ι (f : ℕ → ℕ → ℝ) : ∑ x : ι, f x.1 x.2 = ∑ a ∈ range NS, ∑ i ∈ range (sz a), f a i := by simp only [Fintype.sum_sigma, sum_range]
lemma X_out (h : out a i b = 1) (j) : X a i b j = 0 := by simp [X, XI, h, OFF]
lemma near {f : ℕ → ℕ → ℝ} {g e : ℕ → ℝ} (h : ∀ b, |∑ j ∈ range (sz b), f b j - g b| ≤ e b) : |∑ x : ι, f x.1 x.2 - ∑ b ∈ range NS, g b| ≤ ∑ b ∈ range NS, e b := by
  grw [sum_ι, ← sum_sub_distrib, abs_sum_le_sum_abs]; sle b l; /-> b : ℕ;  l : b ∈ range NS  ⊢ |∑ i ∈ range (sz b), f b i - g b| ≤ e b -/ exact h b
lemma gram0_ok (hi : i < sz a) (hk : k < sz c) : |∑ x : ι, E0 a i x.1 x.2 * E0 c k x.1 x.2 - gram0 a i c k| ≤ err0 a i c k := near (f := fun b j => E0 a i b j * E0 c k b j) fun b => by
  --> ⊢ |∑ j ∈ range (sz b), E0 a i b j * E0 c k b j - if out a i b = 1 ∨ out c k b = 1 then 0 else part0 a i c k b (lev0 a i c k b)| ≤ if out a i b = 1 ∨ out c k b = 1 then 0 else slack0 a i c k b (lev0 a i c k b)
  split_ifs with h; rcases h with h | h <;> simp [E0, X_out h]; /-> h : ¬(out a i b = 1 ∨ out c k b = 1)  ⊢ |… - part0 a i c k b (lev0 a i c k b)| ≤ slack0 a i c k b (lev0 a i c k b) -/ exact prog0.ok hi hk h _
def G (a i k) := ∑ x : ι, E1 a i x.1 x.2 * E1 a k x.1 x.2
lemma gram1_ok (l : H ≤ a) (hi : i < sz a) (hk : k < sz a) : |G a i k - GT (a - H) (max i k / 8) (min i k) (max i k % 8)| ≤ err1 a (max i k) a (min i k) := by
  wlog e : k ≤ i; /-> this : ∀ {a i k : ℕ}, H ≤ a → i < sz a → k < sz a → k ≤ i → |G a i k - GT (a - H) (max i k / 8) (min i k) (max i k % 8)| ≤ err1 a (max i k) a (min i k);  e : ¬k ≤ i -/ simpa only [G, mul_comm, max_comm, min_comm] using this l hk hi om
  --> e : k ≤ i
  simp only [GT, Nat.div_add_mod', Nat.add_sub_cancel' l, max_eq_left e, min_eq_right e, hi, e, and_self, if_true]
  --> ⊢ |G a i k - gram1 a i a k| ≤ err1 a i a k
  refine near (f := fun b j => E1 a i b j * E1 a k b j) fun b => ?_
  --> b : ℕ
  --> ⊢ |∑ j ∈ range (sz b), E1 a i b j * E1 a k b j - if out a i b = 1 ∨ out a k b = 1 then 0 else part1 a i a k b (lev1 a i a k b)| ≤ if out a i b = 1 ∨ out a k b = 1 then 0 else slack1 a i a k b (lev1 a i a k b)
  split_ifs with h; rcases h with h | h <;> simp [E1, X_out h]; /-> h : ¬(out a i b = 1 ∨ out a k b = 1)  ⊢ |… - part1 a i a k b (lev1 a i a k b)| ≤ slack1 a i a k b (lev1 a i a k b) -/ exact prog1.ok hi hk (by simpa only [skip1, l.not_gt, if_false]) _
lemma NS_eq : NS = 2 * H + 1 := rfl
lemma up_ok (h : a < NS) : up (2 * H - a) = up a ∧ up (up a) = up a ∧ H ≤ up a := by rw [NS_eq] at h; unfold up; /-> h : a < 2 * H + 1  ⊢ max (2 * H - a) (2 * H - (2 * H - a)) = max a (2 * H - a) ∧ max (max a (2 * H - a)) (2 * H - max a (2 * H - a)) = max a (2 * H - a) ∧ H ≤ max a (2 * H - a) -/ omega
def σ (x : ι) : ι := ⟨⟨2 * H - x.1, have := NS_eq; om⟩, x.2, by simpa only [sz, tl, up_ok x.1.2] using x.2.2⟩
lemma σσ : σ.Involutive := fun x => have := NS_eq; have e : (σ (σ x)).1 = x.1 := Fin.ext (by dsimp [σ]; omega); Sigma.ext e ((Fin.heq_ext_iff (by rw [e])).2 rfl)
def sgn (x : ι) : ℝ := (-1) ^ par x.1 x.2
lemma sgn_sq (x) : sgn x ^ 2 = 1 := by simp [sgn, pow_right_comm _ _ 2]
def XM : Matrix ι ι ℝ := of fun x y => X x.1 x.2 y.1 y.2
def WM : Matrix ι ι ℝ := of fun x y => if x.1 = y.1 then W (up x.1) x.2 y.2 else 0
lemma XM_ok (F : Facts) (x y) : XM y x = XM x y ∧ XM (σ x) (σ y) = sgn x * sgn y * XM x y := by
  have := F.1 _ x.1.2 _ x.2.2 _ y.1.2 _ y.2.2
  --> this : symm ↑x.fst ↑x.snd ↑y.fst ↑y.snd = 1
  have p (x : ι) : par x.1 x.2 = 0 ∨ par x.1 x.2 = 1 := by unfold par; /-> ⊢ (if ↑x.fst = H then PS ↑x.snd % 2 else 0) = 0 ∨ (if ↑x.fst = H then PS ↑x.snd % 2 else 0) = 1 -/ omega
  obtain ⟨u, v⟩ := one_ne_zero.ite_eq_left_iff.1 this
  --> u : XI ↑y.fst ↑y.snd ↑x.fst ↑x.snd = XI ↑x.fst ↑x.snd ↑y.fst ↑y.snd
  --> v : if par ↑x.fst ↑x.snd = par ↑y.fst ↑y.snd then XI (2 * H - ↑x.fst) (↑x.snd) (2 * H - ↑y.fst) ↑y.snd = XI ↑x.fst ↑x.snd ↑y.fst ↑y.snd else XI (2 * H - ↑x.fst) (↑x.snd) (2 * H - ↑y.fst) ↑y.snd + XI ↑x.fst ↑x.snd ↑y.fst ↑y.snd = 9223372036854775808
  simp only [XM, of_apply, X, u, σ, sgn, OFF, true_and]
  --> ⊢ ↑(XI (2 * H - ↑x.fst) (↑x.snd) (2 * H - ↑y.fst) ↑y.snd) - 4611686018427387904 = (-1) ^ par ↑x.fst ↑x.snd * (-1) ^ par ↑y.fst ↑y.snd * (↑(XI ↑x.fst ↑x.snd ↑y.fst ↑y.snd) - 4611686018427387904)
  rcases p x with h | h <;> rcases p y with k | k <;> simp [h, k] at v ⊢ <;> rify at v ⊢ <;> linarith only [v]
lemma tri_add (a b) : tri a b + tri b a = 2 := by unfold tri; /-> ⊢ ((if b < a then 2 else if b = a then 1 else 0) + if a < b then 2 else if a = b then 1 else 0) = 2 -/ omega
lemma sum_tri {α} [Fintype α] (w : α → ℕ) (f : α → ℝ) (e : α ≃ α) (h : ∀ x, w x + w (e x) = 2) (k : ∀ x, f (e x) = f x) : ∑ x, f x = ∑ x, w x * f x := by
  rify at h; have := e.sum_comp fun x => w x * f x
  --> h : ∀ (x : α), ↑(w x) + ↑(w (e x)) = 2;  this : ∑ i, ↑(w (e i)) * f (e i) = ∑ i, ↑(w i) * f i
  simp only [k, fun x => eq_sub_of_add_eq' (h x), sub_mul, sum_sub_distrib, ← Finset.mul_sum] at this; /-> this : 2 * ∑ i, f i - ∑ x, ↑(w x) * f x = ∑ i, ↑(w i) * f i -/ linarith
lemma num_le (F : Facts) : NUM ≤ t2 (hat (·.1) gw XM) (hat (·.1) gw XM) := by
  have N := NS_eq
  --> N : NS = 2 * H + 1
  rw [t2_sq (Matrix.ext fun x y => by simp [hat, XM_ok F x, gw, sub_sq_comm]), ← Fintype.sum_prod_type']
  --> ⊢ NUM ≤ ∑ x, (∑ j, hat (fun x => x.fst) gw XM x.1 j * hat (fun x => x.fst) gw XM x.2 j) ^ 2
  set A := hat _ _ XM
  --> ⊢ NUM ≤ ∑ x, (∑ j, A x.1 j * A x.2 j) ^ 2
  have e (x y) : A (σ x) (σ y) = sgn x * sgn y * A x y := by
    simp only [A, hat, of_apply, (XM_ok F _ _).2]; simp only [gw, σ]; rw [Nat.cast_sub om, Nat.cast_sub om]; /-> ⊢ rexp (-(11 / 40) * (↑(2 * H) - ↑↑x.fst - (↑(2 * H) - ↑↑y.fst)) ^ 2) * (sgn x * sgn y * XM x y) = sgn x * sgn y * (rexp (-(11 / 40) * (↑↑x.fst - ↑↑y.fst) ^ 2) * XM x y) -/ ring_nf
  rw [sum_tri (fun p => if up p.1.1 = up p.2.1 then tri p.1.2 p.2.2 else tri (up p.1.1) (up p.2.1)) _ (.prodComm ι ι) (fun p => by dsimp; grind [tri_add]) (by simp [mul_comm]),
    sum_tri (tri ·.1.1 H) _ (σσ.toPerm.prodCongr σσ.toPerm) (fun p => by simp [σ, tri]; omega) fun (x, y) => ?_, Fintype.sum_prod_type]; swap
  --> x✝ : ι × ι;  x y : ι  ⊢ (long)
  · refine congrArg₂ _ (by simp [σ, up_ok]; rfl) ?_
    --> ⊢ (∑ j, A ((Equiv.prodCongr (Function.Involutive.toPerm σ σσ) (Function.Involutive.toPerm σ σσ)) (x, y)).1 j * A ((Equiv.prodCongr (Function.Involutive.toPerm σ σσ) (Function.Involutive.toPerm σ σσ)) (x, y)).2 j) ^ 2 = (∑ j, A (x, y).1 j * A (x, y).2 j) ^ 2
    rw [← σσ.bijective.sum_comp]; /-> ⊢ (∑ i, A … (σ i) * A … (σ i)) ^ 2 = … -/ simp [e, mul_mul_mul_comm _ (A ..), mul_mul_mul_comm (sgn x) _ (sgn y), ← sq, sgn_sq, ← Finset.mul_sum, mul_pow]
  --> ⊢ NUM ≤ ∑ x, ∑ y, ↑(tri (↑(x, y).1.fst) H) * (↑(if up ↑(x, y).1.fst = up ↑(x, y).2.fst then tri ↑(x, y).1.snd ↑(x, y).2.snd else tri (up ↑(x, y).1.fst) (up ↑(x, y).2.fst)) * (∑ j, A (x, y).1 j * A (x, y).2 j) ^ 2)
  trans ∑ x : ι, ∑ y : ι, num x.1 x.2 y.1 y.2
  --> ⊢ NUM ≤ ∑ x, ∑ y, num ↑x.fst ↑x.snd ↑y.fst ↑y.snd
  · rw [sum_ι fun a i => ∑ y : ι, num a i y.1 y.2]; apply le_of_eq; scongr a h
    --> a : ℕ;  h : a ∈ range NS
    --> ⊢ ∑ c ∈ range NS, ∑ t ∈ range (tl a), NU t a c = ∑ i ∈ range (sz a), ∑ y, num a i ↑y.fst ↑y.snd
    simp only [sum_ι]; symm; rw [sum_comm]; scongr c h; rw [sz, sum_dm]; scongr t h; /-> c : ℕ;  h✝ : c ∈ range NS;  t : ℕ;  h : t ∈ range (tl a)  ⊢ ∑ j ∈ range 8, ∑ i ∈ range (sz c), num a (t * 8 + j) c i = NU t a c -/ rw [NU, if_pos (mem_range.1 h), sum_comm]
  --> ⊢ ∑ x, ∑ y, num ↑x.fst ↑x.snd ↑y.fst ↑y.snd ≤ …
  sle x h; sle y h; rw [← mul_assoc, ← Nat.cast_mul, ← wgt, num]; split_ifs; /-> x : ι;  h✝¹ : x ∈ univ;  y : ι;  h : y ∈ univ;  h✝ : wgt ↑x.fst ↑x.snd ↑y.fst ↑y.snd = 0  ⊢ 0 ≤ ↑(wgt ↑(x, y).1.fst ↑(x, y).1.snd ↑(x, y).2.fst ↑(x, y).2.snd) * (∑ j, A (x, y).1 j * A (x, y).2 j) ^ 2 -/ positivity
  --> x : ι;  h✝¹ : x ∈ univ;  y : ι;  h : y ∈ univ;  h✝ : ¬wgt ↑x.fst ↑x.snd ↑y.fst ↑y.snd = 0
  --> ⊢ ↑(wgt ↑x.fst ↑x.snd ↑y.fst ↑y.snd) * max 0 (|gram0 ↑x.fst ↑x.snd ↑y.fst ↑y.snd| - err0 ↑x.fst ↑x.snd ↑y.fst ↑y.snd) ^ 2 ≤ ↑(wgt ↑(x, y).1.fst ↑(x, y).1.snd ↑(x, y).2.fst ↑(x, y).2.snd) * …
  have := gram0_ok x.2.2 y.2.2
  --> this : |∑ x_1, E0 ↑x.fst ↑x.snd ↑x_1.fst ↑x_1.snd * E0 ↑y.fst ↑y.snd ↑x_1.fst ↑x_1.snd - gram0 ↑x.fst ↑x.snd ↑y.fst ↑y.snd| ≤ err0 ↑x.fst ↑x.snd ↑y.fst ↑y.snd
  rw [← sq_abs (∑ _, _)]; gcongr; /-> ⊢ … ≤ |∑ x_1, A (x, y).1 x_1 * A (x, y).2 x_1| -/ exact max_le pos (sub_le_comm.1 ((abs_sub_abs_le_abs_sub ..).trans ((abs_sub_comm ..).trans_le this)))
lemma W_symm (a i k) : W a i k = W a k i := by rcases eq_or_ne i k with rfl | h; rfl; /-> h : i ≠ k -/ simp [W, h, h.symm, max_comm, min_comm, add_comm]
lemma WM_symm : WMᵀ = WM := by ext x y; by_cases h : x.1 = y.1; simp [WM, h, W_symm _ x.2]; /-> x y : ι;  h : ¬x.fst = y.fst  ⊢ WMᵀ x y = WM x y -/ simp [WM, h, Ne.symm h]
lemma le_den : t2 WM WM ≤ DEN := by
  rw [t2_sq WM_symm, DEN, sum_range, Fintype.sum_sigma]; sle a h
  --> a : Fin NS;  h : a ∈ univ
  --> ⊢ ∑ y, ∑ k, (∑ j, WM ⟨a, y⟩ j * WM k j) ^ 2 ≤ ∑ t ∈ range (tl ↑a), DE t (up ↑a)
  obtain ⟨-, u, v⟩ := up_ok a.2
  --> u : up (up ↑a) = up ↑a;  v : H ≤ up ↑a
  have e : tl (up a) = tl a := congrArg TL u; have s : sz (up a) = sz a := congrArg (· * 8) e
  trans ∑ p : Fin (sz a) × Fin (sz a), (∑ j ∈ range (sz a), W (up a) p.1 j * W (up a) p.2 j) ^ 2
  --> ⊢ … ≤ ∑ p, (∑ j ∈ range (sz ↑a), W (up ↑a) (↑p.1) j * W (up ↑a) (↑p.2) j) ^ 2
  · simp only [Fintype.sum_prod_type, Fintype.sum_sigma, WM, of_apply, ite_mul, zero_mul, sum_ite_irrel, sum_const_zero, Fintype.sum_ite_eq]; /-> ⊢ ∑ x, ∑ x_1, ∑ x_2, (∑ x_3, W (up ↑a) ↑x ↑x_3 * if x_1 = a then W (up ↑x_1) ↑x_2 ↑x_3 else 0) ^ 2 ≤ ∑ x, ∑ x_1, (∑ x_2 ∈ range (sz ↑a), W (up ↑a) (↑x) x_2 * W (up ↑a) (↑x_1) x_2) ^ 2 -/ simp [sum_range]
  --> ⊢ ∑ p, (∑ j ∈ range (sz ↑a), W (up ↑a) (↑p.1) j * W (up ↑a) (↑p.2) j) ^ 2 ≤ ∑ t ∈ range (tl ↑a), DE t (up ↑a)
  rw [sum_tri (fun p => tri p.1.1 p.2.1) _ (.prodComm (Fin _) (Fin _)) (fun _ => tri_add ..) (by simp [mul_comm])]
  --> ⊢ ∑ x, ↑(tri ↑x.1 ↑x.2) * (∑ j ∈ range (sz ↑a), W (up ↑a) (↑x.1) j * W (up ↑a) (↑x.2) j) ^ 2 ≤ ∑ t ∈ range (tl ↑a), DE t (up ↑a)
  trans ∑ i ∈ range (sz a), ∑ k ∈ range (sz (up a)), den (up a) i k; swap
  --> ⊢ ∑ i ∈ range (sz ↑a), ∑ k ∈ range (sz (up ↑a)), den (up ↑a) i k ≤ ∑ t ∈ range (tl ↑a), DE t (up ↑a)
  · rw [sz, sum_dm]; sle t h; /-> t : ℕ;  h : t ∈ range (tl ↑a)  ⊢ ∑ j ∈ range 8, ∑ k ∈ range (sz (up ↑a)), den (up ↑a) (t * 8 + j) k ≤ DE t (up ↑a) -/ rw [DE, e, if_pos ⟨mem_range.1 h, v⟩, sum_comm]
  --> ⊢ … ≤ ∑ i ∈ range (sz ↑a), ∑ k ∈ range (sz (up ↑a)), den (up ↑a) i k
  rw [Fintype.sum_prod_type, sum_range]; sle i h; rw [s, sum_range]; sle k h; rw [den]; split_ifs with c; /-> i : Fin (sz ↑a);  h✝ : i ∈ univ;  k : Fin (sz ↑a);  h : k ∈ univ;  c : ↑i < ↑k  ⊢ ↑(tri ↑(i, k).1 ↑(i, k).2) * (∑ j ∈ range (sz ↑a), W (up ↑a) (↑(i, k).1) j * W (up ↑a) (↑(i, k).2) j) ^ 2 ≤ 0 -/ simp [show tri i k = 0 by unfold tri; /-> ⊢ (if ↑k < ↑i then 2 else if ↑k = ↑i then 1 else 0) = 0 -/ omega]
  --> i : Fin (sz ↑a);  h✝ : i ∈ univ;  k : Fin (sz ↑a);  h : k ∈ univ;  c : ¬↑i < ↑k
  --> ⊢ ↑(tri ↑(i, k).1 ↑(i, k).2) * (∑ j ∈ range (sz ↑a), W (up ↑a) (↑(i, k).1) j * W (up ↑a) (↑(i, k).2) j) ^ 2 ≤ ↑(tri ↑i ↑k) * (|part2 (up ↑a) (↑i) (up ↑a) (↑k) (up ↑a) (lev2 (up ↑a) (↑i) (up ↑a) (↑k) (up ↑a))| + slack2 (up ↑a) (↑i) (up ↑a) (↑k) (up ↑a) (lev2 (up ↑a) (↑i) (up ↑a) (↑k) (up ↑a))) ^ 2
  have := prog2.ok (a := up a) (b := up a) (c := up a) (i := i) (k := k) om om (by simp [skip2, v, s]) (lev2 (up a) i (up a) k (up a))
  --> this : |∑ j ∈ range (sz (up ↑a)), E2 (up ↑a) (↑i) (up ↑a) j * E2 (up ↑a) (↑k) (up ↑a) j - part2 (up ↑a) (↑i) (up ↑a) (↑k) (up ↑a) (lev2 (up ↑a) (↑i) (up ↑a) (↑k) (up ↑a))| ≤ slack2 (up ↑a) (↑i) (up ↑a) (↑k) (up ↑a) (lev2 (up ↑a) (↑i) (up ↑a) (↑k) (up ↑a))
  rw [← sq_abs, s] at *; gcongr; /-> s : sz ↑a = sz ↑a;  this : |∑ j ∈ range (sz ↑a), … - …| ≤ …  ⊢ |∑ j ∈ range (sz ↑a), …| ≤ … + … -/ exact sub_le_iff_le_add'.1 ((abs_sub_abs_le_abs_sub ..).trans this)
lemma rho_pos (a i) : 0 < rho a i := by unfold rho RH; /-> ⊢ 0 < ↑(RI (min (RO (up a) + i) 12879) + 1) / 33554432 -/ positivity
lemma G_up (F : Facts) (a : Fin NS) (i k) : (XM * diagonal (fun x : ι => rho x.1 x.2 ^ 2) * XM) ⟨a, i⟩ ⟨a, k⟩ = G (up a) i k := by
  rw [mul_apply]; simp only [mul_diagonal, (XM_ok F ⟨a, k⟩ _).1]
  --> ⊢ ∑ x, XM ⟨a, i⟩ x * rho ↑x.fst ↑x.snd ^ 2 * XM ⟨a, k⟩ x = G (up ↑a) ↑i ↑k
  rcases le_or_gt H a with h | h
  --> h : H ≤ ↑a
  · rw [up, max_eq_left om]; scongr x h; dsimp [XM, E1]; /-> x : ι;  h : x ∈ univ  ⊢ X ↑a ↑i ↑x.fst ↑x.snd * rho ↑x.fst ↑x.snd ^ 2 * X ↑a ↑k ↑x.fst ↑x.snd = X ↑a ↑i ↑x.fst ↑x.snd * rho ↑x.fst ↑x.snd * (X ↑a ↑k ↑x.fst ↑x.snd * rho ↑x.fst ↑x.snd) -/ ring
  --> h : ↑a < H
  rw [up, max_eq_right om]; refine Fintype.sum_bijective _ σσ.bijective _ _ fun x => ?_
  --> x : ι  ⊢ … = E1 (2 * H - ↑a) ↑i ↑(σ x).fst ↑(σ x).snd * E1 (2 * H - ↑a) ↑k ↑(σ x).fst ↑(σ x).snd
  have e (i : Fin (sz a)) : E1 (2 * H - a) i (σ x).1 (σ x).2 = XM (σ ⟨a, i⟩) (σ x) * rho x.1 x.2 := by simp only [E1, σ, rho, up_ok x.1.2]; /-> ⊢ X (2 * H - ↑a) (↑i) (2 * H - ↑x.fst) ↑x.snd * RH (up ↑x.fst) ↑x.snd = XM ⟨⟨2 * H - ↑a, ⋯⟩, ⟨↑i, ⋯⟩⟩ ⟨⟨2 * H - ↑x.fst, ⋯⟩, ⟨↑x.snd, ⋯⟩⟩ * RH (up ↑x.fst) ↑x.snd -/ rfl
  simp only [e, (XM_ok F _ _).2, sgn.eq_1 ⟨a, _⟩, par, h.ne, if_false]; /-> ⊢ … = (-1) ^ 0 * sgn x * XM ⟨a, i⟩ x * rho ↑x.fst ↑x.snd * ((-1) ^ 0 * sgn x * XM ⟨a, k⟩ x * rho ↑x.fst ↑x.snd) -/ grind [sgn_sq x]
lemma dominant (l : H ≤ a) (s : sz a = n) (x : Fin n → ℝ) : ∑ i, x i * ∑ k : Fin n, G a i k * x k ≤ ∑ i : Fin n, (2 * (rho a i ^ 2) ^ 2 * x i * ∑ k : Fin n, W a i k * x k - (rho a i ^ 2) ^ 3 * x i ^ 2) := by
  subst s
  --> x : Fin (sz a) → ℝ
  let f (i k : Fin (sz a)) := (2 * rho a i ^ 4 * (GT (a - H) (max i.1 k / 8) (min i.1 k) (max i.1 k % 8) / (rho a i ^ 4 + rho a k ^ 4)) - G a i k) * x i * x k + x i ^ 2 / rho a i ^ 2 * (rho a i * rho a k * err1 a (max i.1 k) a (min i.1 k))
  have : 0 ≤ ∑ i, ∑ k, (f i k + f k i) := sum_nonneg fun i _ => sum_nonneg fun k _ => by
    --> i : Fin (sz a);  x✝¹ : i ∈ univ;  k : Fin (sz a);  x✝ : k ∈ univ  ⊢ 0 ≤ f i k + f k i
    obtain ⟨u, v⟩ := abs_le.1 (gram1_ok l i.2 k.2); have := rho_pos a i; have := rho_pos a k
    --> u : -err1 a (max ↑i ↑k) a (min ↑i ↑k) ≤ G a ↑i ↑k - GT (a - H) (max ↑i ↑k / 8) (min ↑i ↑k) (max ↑i ↑k % 8)
    --> v : G a ↑i ↑k - GT (a - H) (max ↑i ↑k / 8) (min ↑i ↑k) (max ↑i ↑k % 8) ≤ err1 a (max ↑i ↑k) a (min ↑i ↑k)
    --> this✝ : 0 < rho a ↑i;  this : 0 < rho a ↑k
    simp only [f, max_comm k.1, min_comm k.1, show G a k i = G a i k by simp only [G, mul_comm], add_comm (rho a k ^ 4)]; clear f
    generalize GT _ _ _ _ = t, err1 _ _ _ _ = e, G a i k = g, rho a i = p, rho a k = q at *
    --> t e g p q : ℝ;  u : -e ≤ g - t;  v : g - t ≤ e;  this✝ : 0 < p;  this : 0 < q
    --> ⊢ 0 ≤ (2 * p ^ 4 * (t / (p ^ 4 + q ^ 4)) - g) * x i * x k + x i ^ 2 / p ^ 2 * (p * q * e) + ((2 * q ^ 4 * (t / (p ^ 4 + q ^ 4)) - g) * x k * x i + x k ^ 2 / q ^ 2 * (q * p * e))
    field_simp; /-> ⊢ 0 * p * q * (p ^ 4 + q ^ 4) ≤ q * x i * (p * (2 * p ^ 4 * t - (p ^ 4 + q ^ 4) * g) * x k + q * (p ^ 4 + q ^ 4) * x i * e) + p * x k * (q * x i * (2 * t * q ^ 4 - (p ^ 4 + q ^ 4) * g) + p * (p ^ 4 + q ^ 4) * x k * e) -/ linear_combination (p ^ 4 + q ^ 4) / 2 * ((q * x i - p * x k) ^ 2 * u + (q * x i + p * x k) ^ 2 * v)
  simp only [sum_add_distrib] at this; rw [sum_comm, nonneg_add_self_iff, sum_comm] at this
  --> this : 0 ≤ ∑ y, ∑ x, f y x
  rw [← sub_nonneg, ← sum_sub_distrib]; refine this.trans ?_; sle i h
  --> i : Fin (sz a);  h : i ∈ univ
  --> ⊢ ∑ x, f i x ≤ … - (rho a ↑i ^ 2) ^ 3 * x i ^ 2 - x i * ∑ k, G a ↑i ↑k * x k
  have := rho_pos a i
  --> this : 0 < rho a ↑i
  simp only [f, W, add_div, add_mul, sub_mul, sum_add_distrib, sum_sub_distrib, ite_div, ite_mul, zero_div, zero_mul, Fin.val_inj, Fintype.sum_ite_eq, GE, l, i.2, and_self, if_true, sum_range]
  simp only [mul_right_comm _ (x i) (x _), ← Finset.sum_mul]; simp only [mul_assoc, ← Finset.mul_sum]
  generalize ∑ k : Fin (sz a), GT (a - H) (max i.1 k / 8) (min i.1 k) (max i.1 k % 8) / (rho a i ^ 4 + rho a k ^ 4) * x k = y, ∑ k : Fin (sz a), G a i k * x k = z
  --> y z : ℝ
  --> ⊢ 2 * (rho a ↑i ^ 4 * (y * x i)) - z * x i + x i ^ 2 / rho a ↑i ^ 2 * (rho a ↑i * ∑ i_1, rho a ↑i_1 * err1 a (max ↑i ↑i_1) a (min ↑i ↑i_1)) ≤ 2 * ((rho a ↑i ^ 2) ^ 2 * (x i * (y + ((rho a ↑i * ∑ i_1, rho a ↑i_1 * err1 a (max ↑i ↑i_1) a (min ↑i ↑i_1)) / rho a ↑i ^ 2 / (rho a ↑i ^ 4 + rho a ↑i ^ 4) * x i + rho a ↑i ^ 6 / (rho a ↑i ^ 4 + rho a ↑i ^ 4) * x i)))) - (rho a ↑i ^ 2) ^ 3 * x i ^ 2 - x i * z
  apply le_of_eq; field_simp; /-> ⊢ x i * (rho a ↑i * (2 * rho a ↑i ^ 4 * y - z) + x i * ∑ x, rho a ↑x * err1 a (max ↑i ↑x) a (min ↑i ↑x)) * (1 + 1) = x i * (2 * (rho a ↑i ^ 5 * y * (1 + 1) + x i * (∑ x, rho a ↑x * err1 a (max ↑i ↑x) a (min ↑i ↑x) + rho a ↑i ^ 7)) - rho a ↑i ^ 7 * x i * (1 + 1) - rho a ↑i * z * (1 + 1)) -/ ring
lemma lower (F : Facts) {b} (p : 0 < b) (h : b < log (NUM / DEN)) : b ≤ value := by
  by_contra! l
  --> l : value < b  ⊢ False
  have a := bound (X := XM) (ℓ := (·.1)) (d := fun x : ι => rho x.1 x.2 ^ 2) l WM_symm (bd_iff.2 fun x y => (eq_or_ne ..).imp_right (if_neg ·.symm)) (Matrix.ext (XM_ok F · · |>.1)) (fun _ => pow_pos (rho_pos ..) _) fun x => by
    --> x : ι → ℝ
    --> ⊢ qf (hat (fun x => x.fst) dl ((XM * diagonal fun x => rho ↑x.fst ↑x.snd ^ 2) * XM)) x ≤ ∑ i, (2 * (rho ↑i.fst ↑i.snd ^ 2) ^ 2 * x i * (WM *ᵥ x) i - (rho ↑i.fst ↑i.snd ^ 2) ^ 3 * x i ^ 2)
    simp only [qf, dotProduct, Fintype.sum_sigma]; sle a h
    --> a : Fin NS;  h : a ∈ univ
    --> ⊢ ∑ y, x ⟨a, y⟩ * (hat (fun x => x.fst) dl … *ᵥ x) ⟨a, y⟩ ≤ ∑ x_1, (2 * (rho ↑a ↑x_1 ^ 2) ^ 2 * x ⟨a, x_1⟩ * (WM *ᵥ x) ⟨a, x_1⟩ - (rho ↑a ↑x_1 ^ 2) ^ 3 * x ⟨a, x_1⟩ ^ 2)
    obtain ⟨-, u, v⟩ := up_ok a.2
    --> u : up (up ↑a) = up ↑a;  v : H ≤ up ↑a
    have e := G_up F; generalize _ * XM = M at e
    --> M : Matrix ι ι ℝ;  e : ∀ (a : Fin NS) (i k : Fin (sz ↑a)), M ⟨a, i⟩ ⟨a, k⟩ = G (up ↑a) ↑i ↑k
    --> ⊢ ∑ y, x ⟨a, y⟩ * (hat (fun x => x.fst) dl M *ᵥ x) ⟨a, y⟩ ≤ …
    simp only [mulVec, dotProduct, Fintype.sum_sigma, hat, of_apply, mul_assoc (dl ..), ← Finset.mul_sum]
    --> ⊢ ∑ x_1, x ⟨a, x_1⟩ * ∑ x_2, dl a x_2 * ∑ i, M ⟨a, x_1⟩ ⟨x_2, i⟩ * x ⟨x_2, i⟩ ≤ ∑ x_1, (… * ∑ x_2, ∑ y, WM ⟨a, x_1⟩ ⟨x_2, y⟩ * x ⟨x_2, y⟩ - …)
    simpa [dl, WM, e, show rho (up a) = rho a from congrArg RH u] using dominant (n := sz a) v (congrArg (TL · * 8) u) (x ⟨a, ·⟩)
  --> a : t2 (hat (fun x => x.fst) gw XM) (hat (fun x => x.fst) gw XM) ≤ rexp b * t2 WM WM
  replace a := (num_le F).trans a; grw [le_den] at a
  --> a : NUM ≤ rexp b * DEN
  have d : 0 ≤ DEN := le_trans (by rw [t2_sq WM_symm]; positivity) le_den
  have n : 0 ≤ NUM := by unfold NUM NU num; /-> ⊢ 0 ≤ ∑ a ∈ range NS, ∑ c ∈ range NS, ∑ t ∈ range (tl a), if t < tl a then ∑ k ∈ range (sz c), ∑ r ∈ range 8, if wgt a (t * 8 + r) c k = 0 then 0 else ↑(wgt a (t * 8 + r) c k) * max 0 (|gram0 a (t * 8 + r) c k| - err0 a (t * 8 + r) c k) ^ 2 else 0 -/ positivity
  rcases (div_nonneg n d).eq_or_lt' with e | e; /-> e : NUM / DEN = 0 -/ simp [e, p.not_gt] at h
  --> e : 0 < NUM / DEN
  exact h.not_ge ((log_le_iff_le_exp e).2 (div_le_of_le_mul₀ d pos a))

end Numerics
end
end

section -- L.Main

theorem main : Facts → Lower (0.288741277892158) := fun h => Numerics.lower h nn h.2.1

end
```

## Numerical facts for the upper bound

The proof assumes some finite numerical facts, as the proposition `Facts`, with their definitions in the namespace `Numerics`. They were checked in ball arithmetic by a generated program, which isn't shown.

Some assertions are random. `Passes d` says that those hold for a draw `d` of independent uniform numbers, whose law is `Chance.law`. Of them, `Facts` says only that they hold with probability above 10⁻⁹.

## Proof for the upper bound

What is the same as in the lower bound's proof, or nearly so, is left out.

```lean
-- Left out here: 17 repetitive declarations (_aux_Proof___elabRules_tacticKernel_rfl_1, _aux_Proof___macroRules_termPos_1, termLin, …, termOm).
section
noncomputable section
namespace Numerics
class Nm where
  NM : ℕ
  gt : 0 < NM
export Nm (NM)
theorem wbox {a b : ℕ} (B : ℕ → ℕ) (h : a = B 0) (h' : B 0 = if 0 = 0 then b else B (0 - 1)) : a = b := h.trans h'
def FArith : Prop := (((|((97551793252583 : ℝ) - ((140737488355328 : ℝ) * (Real.log (2 : ℝ))))|) ≤ (1 : ℝ)) ∧ ((∀ i : ℕ, i < (16384 : ℕ) → ((i < (1024 : ℕ)) ∨ ((|((Nat.cast (LT i) : ℝ) - ((140737488355328 : ℝ) * (Real.log (((Nat.cast i : ℝ)) * (562949953421312 : ℝ)))))|) ≤ (1 : ℝ)))) ∧ ((∀ i : ℕ, i < (44032 : ℕ) → ((|((Nat.cast (XT i) : ℝ) - (Real.exp ((Nat.cast i : ℝ) / (1024 : ℝ))))|) ≤ (1 : ℝ))) ∧ (∀ i : ℕ, i < (1024 : ℕ) → (((1 : ℝ) + (Real.exp (-((Nat.cast i : ℝ) / (32 : ℝ))))) ≤ (Real.exp ((Nat.cast (LA i) : ℝ) / (32 : ℝ))))))))
theorem zed_eq : zed = ((Nat.cast ZN : ℝ) / (1000000000000000000 : ℝ)) := by kernel_rfl
theorem nj_eq (nu : ℕ) : nj nu = (let b : ℕ := ((nu - (3 : ℕ)) / (2 : ℕ)); (if ((nu < (3 : ℕ)) ∨ ((((2 : ℕ) * NBL) + (3 : ℕ)) ≤ nu)) then (0 : ℕ) else (if ((nu % (2 : ℕ)) = (1 : ℕ)) then ((BJ b) + (BD b)) else (((BJ (b + (1 : ℕ))) - (1 : ℕ)) - (BD b))))) := by kernel_rfl
theorem NN_eq : NN = (((2 : ℕ) * NBL) + (4 : ℕ)) := by kernel_rfl
def FNodes : Prop := (((0 : ℝ) < zed) ∧ ((zed < (1 : ℝ)) ∧ (((((1 : ℝ) / (1000000000000000 : ℝ)) - ((2 : ℝ) * (Real.log zed))) ≤ (((Real.pi ^ (2 : ℕ)) * (5 : ℝ)) / (11 : ℝ))) ∧ (((BJ (0 : ℕ)) = (0 : ℕ)) ∧ ((∀ b : ℕ, b < NBL → ((((BJ b) + ((2 : ℕ) * (BD b))) < (BJ (b + (1 : ℕ)))) ∧ ((((3 : ℝ) * (((Nat.cast ((((BJ (b + (1 : ℕ))) - (BJ b)) - (1 : ℕ)) - ((2 : ℕ) * (BD b))) : ℝ)) ^ (2 : ℕ))) + (1 : ℝ)) ≤ (((Nat.cast ((BJ (b + (1 : ℕ))) - (BJ b)) : ℝ)) ^ (2 : ℕ))))) ∧ ((∀ nu : ℕ, nu < NN → ((nj nu) < (34359738368 : ℕ))) ∧ (((NF (0 : ℕ)) = (0 : ℕ)) ∧ (∀ k : ℕ, k < (38 : ℕ) → (((NF k) ≤ (NF (k + (1 : ℕ)))) ∧ ((NF (k + (1 : ℕ))) < NN))))))))))
theorem ncf_eq (nu : ℕ) : ncf nu = (let b : ℕ := ((nu - (3 : ℕ)) / (2 : ℕ)); (if (nu < (3 : ℕ)) then (((Real.pi ^ (2 : ℕ)) * (5 : ℝ)) / (11 : ℝ)) else (if (nu < (((2 : ℕ) * NBL) + (3 : ℕ))) then ((((Real.pi ^ (2 : ℕ)) * (10 : ℝ)) / (11 : ℝ)) * (Nat.cast ((BJ (b + (1 : ℕ))) - (BJ b)) : ℝ)) else ((1 : ℝ) / (1000000000000000 : ℝ))))) := by kernel_rfl
theorem npw_eq (nu : ℕ) : npw nu = ((if (nu < (3 : ℕ)) then (nu + (1 : ℕ)) else (if (nu < (((2 : ℕ) * NBL) + (3 : ℕ))) then (5 : ℕ) else (0 : ℕ)))) := by kernel_rfl
theorem KS_eq (i : ℕ) (s : ℕ) (w : ℕ) (k : ℕ) : KS i s w k = (let B : ℝ := (if (s = (0 : ℕ)) then (((1 : ℝ) + (GR (i + w))) / (2 : ℝ)) else (((1 : ℝ) - (GR ((i + (1 : ℕ)) - w))) / (2 : ℝ))); (∑ j ∈ Finset.range ((NF (k + (1 : ℕ))) - (NF k)), (((ncf ((NF k) + j)) * (B ^ (npw ((NF k) + j)))) * ((GR (i + w)) ^ ((2 : ℕ) * (nj ((NF k) + j))))))) := by kernel_rfl
def FWindow : Prop := (((GR (0 : ℕ)) = (0 : ℝ)) ∧ (((GR NGR) = (1 : ℝ)) ∧ ((∀ i : ℕ, i < (NGR + (1 : ℕ)) → (((0 : ℝ) ≤ (GR i)) ∧ ((GR i) ≤ (1 : ℝ)))) ∧ (∀ i : ℕ, i < NGR → (∀ s : ℕ, s < (2 : ℕ) → (∀ k : ℕ, k < (38 : ℕ) → (((AL k) ≤ (1024 : ℕ)) ∧ (((Nat.cast (AL k) : ℝ) * (((KS i s (1 : ℕ) k) / ((KS i s (1 : ℕ) k) + (((1 : ℝ) / (1000000000000000 : ℝ)) + (∑ j ∈ Finset.range ((37 : ℕ) - k), (KS i s (0 : ℕ) ((k + (1 : ℕ)) + j)))))) + ((KS i s (1 : ℕ) k) / ((∑ j ∈ Finset.range k, (KS i s (0 : ℕ) j)) - ((2 : ℝ) * (Real.log zed)))))) ≤ (1024 : ℝ)))))))))
theorem bino_eq (n : ℕ) (u : ℕ) : bino n u = (((Nat.cast (Nat.choose n (((n + u) + (1 : ℕ)) / (2 : ℕ))) : ℝ) / (((2 : ℝ)) ^ n))) := by kernel_rfl
theorem ntc_eq (nu : ℕ) (l : ℕ) : ntc nu l = ((((ncf nu) * (Nat.cast (Nat.choose (npw nu) l) : ℝ)) / (((2 : ℝ)) ^ (npw nu)))) := by kernel_rfl
def BT (i : ℕ) : ℕ := ((((B7 i) + (64 : ℕ)) / (128 : ℕ)))
theorem bchk_eq (nu : ℕ) (l : ℕ) : bchk nu l = (let n : ℕ := (((2 : ℕ) * (nj nu)) + l); let x : ℝ := (((Real.sqrt (ntc nu l)) * (bino n (0 : ℕ))) * (72057594037927936 : ℝ)); let r : ℕ → ℝ := Numerics.bchk.r n x; (if ((∀ w : ℕ, w < (BL nu) → ((|((Nat.cast (BT (((BO nu) + ((3 : ℕ) * (((2 : ℕ) * w) + (l % (2 : ℕ))))) + (l / (2 : ℕ)))) : ℝ) - (r w))|) ≤ (3 : ℝ))) ∧ (((r (BL nu)) ≤ (3 : ℝ)) ∧ ((((6 : ℝ) * x) + (9 : ℝ)) ≤ (((Nat.cast (BE nu) : ℝ)) * (72057594037927936 : ℝ))))) then (1 : ℕ) else (0 : ℕ))) := by kernel_rfl
theorem TER_eq : TER = (((∑ nu ∈ Finset.range NN, ((6 : ℕ) + ((3 : ℕ) * (BE nu)))) / (1024 : ℕ)) + (1 : ℕ)) := by kernel_rfl
def FKern : Prop := ((∀ nu : ℕ, nu < ((6 : ℕ) * NN) → ((bchk (nu / (6 : ℕ)) (nu % (6 : ℕ))) = (1 : ℕ))) ∧ ((∀ kk : ℕ, kk < (76 : ℕ) → ((0 : ℕ) < (SH kk))) ∧ ((∀ k : ℕ, k < (36 : ℕ) → (∀ i : ℕ, i < (3 : ℕ) → ((((SH ((2 : ℕ) * k)) + TER) ≤ (EJ k)) ∧ ((((SH (((2 : ℕ) * (k + i)) + (1 : ℕ))) + TER) + (EJ k)) ≤ (ER k))))) ∧ (∀ k : ℕ, k < (35 : ℕ) → ((ER k) ≤ (ER (k + (1 : ℕ))))))))
def m56 (x : ℕ) (y : ℕ) : ℕ := ((((x / (268435456 : ℕ)) * (y / (268435456 : ℕ))) + ((((x % (268435456 : ℕ)) * (y / (268435456 : ℕ))) + ((x / (268435456 : ℕ)) * (y % (268435456 : ℕ)))) / (268435456 : ℕ))))
theorem ex1_eq (l : ℕ) : ex1 l = (let r : ℕ := (l % (137438953472 : ℕ)); let s : ℕ := (((r / (64 : ℕ)) * (r / (64 : ℕ))) / (134217728 : ℕ)); let p : ℕ := (((r * (512 : ℕ)) + s) + (((s / (1024 : ℕ)) * (r / (64 : ℕ))) / (6442450944 : ℕ))); let t : ℕ := (XT (min ((l - (36028797018963968 : ℕ)) / (137438953472 : ℕ)) (44031 : ℕ))); (t + (m56 t p))) := by kernel_rfl
theorem flo_eq (y : ℝ) (n : ℕ) : flo y n = ((∑ i ∈ Finset.range n, (if ((Nat.cast (i + (1 : ℕ)) : ℝ) ≤ y) then (1 : ℕ) else (0 : ℕ)))) := by kernel_rfl
theorem exs_eq (l : ℕ) : exs l = ((flo (Real.exp (((Nat.cast l : ℝ) / (140737488355328 : ℝ)) - (256 : ℝ))) ((2 : ℕ) ^ l))) := by kernel_rfl
theorem ex_eq (l : ℕ) : ex l = ((if (l < (36028797018963968 : ℕ)) then (0 : ℕ) else (if (l < (42080509018243072 : ℕ)) then (ex1 l) else (exs l)))) := by kernel_rfl
theorem exU_eq (l : ℕ) : exU l = (let x : ℕ := (ex l); ((x + (x / (2199023255552 : ℕ))) + (8 : ℕ))) := by kernel_rfl
def area (r : ℕ) : ℕ := (((((2 : ℕ) * r) * (r - (1 : ℕ))) + (min r (1 : ℕ))))
def dst (x : ℕ) (y : ℕ) : ℕ := (((x + y) - ((2 : ℕ) * (min x y))))
theorem mul56_eq (x : ℕ) (y : ℕ) : mul56 x y = ((m56 x y)) := by kernel_rfl
def nterm (u : ℕ) (v : ℕ) : ℕ := ((((mul56 (BT u) (BT v)) + (mul56 (BT (u + (1 : ℕ))) (BT (v + (1 : ℕ))))) + (mul56 (BT (u + (2 : ℕ))) (BT (v + (2 : ℕ))))))
theorem nterm_eq (u : ℕ) (v : ℕ) : nterm u v = ((((mul56 (BT u) (BT v)) + (mul56 (BT (u + (1 : ℕ))) (BT (v + (1 : ℕ))))) + (mul56 (BT (u + (2 : ℕ))) (BT (v + (2 : ℕ)))))) := by kernel_rfl
def nval (nu : ℕ) (u : ℕ) (v : ℕ) : ℕ := (let o : ℕ := (BO nu); (nterm (o + ((3 : ℕ) * u)) (o + ((3 : ℕ) * v))))
theorem nval_eq (nu : ℕ) (u : ℕ) (v : ℕ) : nval nu u v = (let o : ℕ := (BO nu); (nterm (o + ((3 : ℕ) * u)) (o + ((3 : ℕ) * v)))) := by kernel_rfl
theorem nsum_eq (lo : ℕ) (hi : ℕ) (x : ℕ) (y : ℕ) : nsum lo hi x y = (let u : ℕ := (x + y); let v : ℕ := (dst x y); (∑ i ∈ Finset.range (hi - lo), (if (u < ((2 : ℕ) * (BL (lo + i)))) then (nval (lo + i) u v) else (0 : ℕ)))) := by kernel_rfl
theorem nend_eq (kk : ℕ) : nend kk = ((if ((kk % (2 : ℕ)) = (0 : ℕ)) then (NF ((kk / (2 : ℕ)) + (1 : ℕ))) else NN)) := by kernel_rfl
theorem tslow_eq (kk : ℕ) (x : ℕ) (y : ℕ) : tslow kk x y = (((nsum (NF (kk / (2 : ℕ))) (nend kk) x y) / ((1024 : ℕ) * (SH kk)))) := by kernel_rfl
theorem KB_eq (k : ℕ) (s : ℕ) : KB k s = (let r : ℕ := (s * (BW k)); (((max (tslow ((2 : ℕ) * k) ((r + (1 : ℕ)) / (2 : ℕ)) (r / (2 : ℕ))) (tslow ((2 : ℕ) * k) ((r + (2 : ℕ)) / (2 : ℕ)) ((r + (1 : ℕ)) / (2 : ℕ)))) * (SH ((2 : ℕ) * k))) + (EJ k))) := by kernel_rfl
theorem PW_eq (s : ℕ) : PW s = (((2 : ℕ) ^ s)) := by kernel_rfl
theorem lgs_eq (x : ℕ) : lgs x = ((flo ((140737488355328 : ℝ) * (Real.log (Nat.cast x : ℝ))) ((140737488355328 : ℕ) * x))) := by kernel_rfl
theorem lg_eq (x : ℕ) : lg x = (let s : ℕ := (hnorm x); let y : ℕ := (x * (PW s)); let r : ℕ := (((y % (562949953421312 : ℕ)) / (y / (562949953421312 : ℕ))) / (512 : ℕ)); (if (((576460752303423488 : ℕ) ≤ y) ∧ (y < (9223372036854775808 : ℕ))) then ((((LT (y / (562949953421312 : ℕ))) + (r * (128 : ℕ))) - ((r * r) / (17179869184 : ℕ))) - (s * (97551793252583 : ℕ))) else (if (x = (0 : ℕ)) then (0 : ℕ) else (lgs x)))) := by kernel_rfl
def HZ (f : ℕ) : ℕ := ((HC ((f * (256 : ℕ)) + (255 : ℕ))))
theorem famok_eq (f : ℕ) : famok f = (let k : ℕ := (f / (144 : ℕ)); let w : ℕ := (BW k); let cap : ℝ := ((2 : ℝ) * (Real.exp ((4 : ℝ) - ((Nat.cast ((S0 ((k * (3 : ℕ)) + ((f / (48 : ℕ)) % (3 : ℕ)))) + (S0 ((k * (3 : ℕ)) + ((f / (16 : ℕ)) % (3 : ℕ))))) : ℝ) / (64 : ℝ))))); let x : ℝ := ((Real.exp (((Nat.cast (HE f) : ℝ) / (32 : ℝ)) - (32 : ℝ))) / (Nat.cast (HZ f) : ℝ)); (if (((HC (f * (256 : ℕ))) = (0 : ℕ)) ∧ (((HT ((f * (256 : ℕ)) + (255 : ℕ))) = (0 : ℕ)) ∧ (∀ s : ℕ, s < (255 : ℕ) → (((0 : ℕ) < (HT ((f * (256 : ℕ)) + s))) ∧ (((HT ((f * (256 : ℕ)) + s)) ≤ (9223372036854775808 : ℕ)) ∧ (((HC (((f * (256 : ℕ)) + s) + (1 : ℕ))) = ((HC ((f * (256 : ℕ)) + s)) + (((area ((s + (1 : ℕ)) * w)) - (area (s * w))) * (HT ((f * (256 : ℕ)) + s))))) ∧ ((((s + (1 : ℕ)) * w) ≤ (MAR ((k * (16 : ℕ)) + (f % (16 : ℕ))))) ∨ ((min ((Nat.cast (KB k s) : ℝ) / (70368744177664 : ℝ)) cap) ≤ (x * (Nat.cast (HT ((f * (256 : ℕ)) + s)) : ℝ)))))))))) then (1 : ℕ) else (0 : ℕ))) := by kernel_rfl
theorem TP_eq (i : ℕ) : TP i = ((∑ u ∈ Finset.range (256 : ℕ), (if (((SEG (((i / (16 : ℕ)) * (256 : ℕ)) + u)) % (16 : ℕ)) = (i % (16 : ℕ))) then (1 : ℕ) else (0 : ℕ)))) := by kernel_rfl
def FFam : Prop := ((∀ f : ℕ, f < (5040 : ℕ) → ((famok f) = (1 : ℕ))) ∧ ((∀ k : ℕ, k < (35 : ℕ) → (((0 : ℕ) < (BW k)) ∧ (((BW k) ≤ (16384 : ℕ)) ∧ (∀ i : ℕ, i < ((NF (k + (1 : ℕ))) - (NF k)) → (((∑ l ∈ Finset.range (6 : ℕ), ((ntc ((NF k) + i) l) * (bino (((2 : ℕ) * (nj ((NF k) + i))) + l) ((255 : ℕ) * (BW k))))) * (Nat.cast NN : ℝ)) ≤ (((1 : ℝ) / (72057594037927936 : ℝ)) ^ (5 : ℕ))))))) ∧ (∀ i : ℕ, i < (2048 : ℕ) → (((256 : ℝ) * (Real.exp (((1 : ℝ) / (4194304 : ℝ)) - ((Nat.cast ((i / (16 : ℕ)) * (i % (16 : ℕ))) : ℝ) / (128 : ℝ))))) ≤ ((Real.exp ((Nat.cast (TE (i / (16 : ℕ))) : ℝ) / (140737488355328 : ℝ))) * (Nat.cast (TP i) : ℝ))))))
def fcl (x : ℕ) : ℕ := ((x % (4 : ℕ)))
def mkz (g : ℕ) (x : ℕ) (y : ℕ) : ℕ := (((((y * (67108864 : ℕ)) + x) * (8 : ℕ)) + g))
def refl (s : ℕ) (x : ℕ) : ℕ := ((if ((s % (2 : ℕ)) = (0 : ℕ)) then x else ((16777216 : ℕ) - x)))
def px (x : ℕ) : ℕ := ((x % (16777216 : ℕ)))
def py (x : ℕ) : ℕ := (((x / (16777216 : ℕ)) % (16777216 : ℕ)))
def rx (g : ℕ) (p : ℕ) : ℕ := ((if ((g % (2 : ℕ)) = (0 : ℕ)) then (refl ((g / (2 : ℕ)) + (g / (4 : ℕ))) (px p)) else (refl (g / (4 : ℕ)) (py p))))
def zx (x : ℕ) : ℕ := (((x / (8 : ℕ)) % (67108864 : ℕ)))
def flp (x : ℕ) (s : ℕ) : ℕ := ((((x / (2 : ℕ)) * (2 : ℕ)) + ((x + s) % (2 : ℕ))))
def ry (g : ℕ) (p : ℕ) : ℕ := ((if ((g % (2 : ℕ)) = (0 : ℕ)) then (refl (g / (4 : ℕ)) (py p)) else (refl ((g / (2 : ℕ)) + (g / (4 : ℕ))) (px p))))
def zy (z : ℕ) : ℕ := ((z / (536870912 : ℕ)))
theorem mvp_eq (z : ℕ) (s : ℕ) (p : ℕ) : mvp z s p = ((((((flp (p / (281474976710656 : ℕ)) s) * (16777216 : ℕ)) + (((ry z p) + (zy z)) - (33554432 : ℕ))) * (16777216 : ℕ)) + (((rx z p) + (zx z)) - (33554432 : ℕ)))) := by kernel_rfl
def sd (p : ℕ) (n : ℕ) : ℕ := ((((2 : ℕ) * (dst p n)) + (if (p < n) then (1 : ℕ) else (0 : ℕ))))
def dsf (x : ℕ) (y : ℕ) : ℕ := ((if (y < x) then (x - y) else (y - x)))
def offs (o : ℕ) (x : ℕ) (s : ℕ) : ℕ := (((o + x) - (((2 : ℕ) * x) * (s % (2 : ℕ)))))
theorem KT_eq (i : ℕ) : KT i = (let k : ℕ := (i % (38 : ℕ)); (nsum (NF k) (NF (k + (1 : ℕ))) ((i / (38 : ℕ)) % (1800 : ℕ)) ((i / (38 : ℕ)) / (1800 : ℕ)))) := by kernel_rfl
theorem TT_eq (i : ℕ) : TT i = (let kk : ℕ := (i / (2160000 : ℕ)); let p : ℕ := (i % (2160000 : ℕ)); ((if ((kk % (2 : ℕ)) = (0 : ℕ)) then (KT ((p * (38 : ℕ)) + (kk / (2 : ℕ)))) else ((∑ j ∈ Finset.range ((38 : ℕ) - (kk / (2 : ℕ))), (KT ((p * (38 : ℕ)) + ((kk / (2 : ℕ)) + j)))) + (nsum (NF (38 : ℕ)) NN (p % (1800 : ℕ)) (p / (1800 : ℕ))))) / ((1024 : ℕ) * (SH kk)))) := by kernel_rfl
theorem tfar_eq (kk : ℕ) (u : ℕ) (v : ℕ) : tfar kk u v = ((if ((v < (1800 : ℕ)) ∧ (u < (1200 : ℕ))) then (TT ((((kk * (1200 : ℕ)) + u) * (1800 : ℕ)) + v)) else (tslow kk v u))) := by kernel_rfl
def cterm (kk : ℕ) (o : ℕ) (c : ℕ) (x : ℕ) (y : ℕ) (p : ℕ) : ℕ := (let u : ℕ := (dsf ((px p) + (33554432 : ℕ)) x); let v : ℕ := (dsf ((py p) + (33554432 : ℕ)) y); let t : ℕ := ((if ((u < (1800 : ℕ)) ∧ (v < (1200 : ℕ))) then (TT ((((kk * (1200 : ℕ)) + v) * (1800 : ℕ)) + u)) else (tfar kk u v)) * ((p / (562949953421312 : ℕ)) * (c / (2 : ℕ)))); (offs o t ((p / (281474976710656 : ℕ)) + c)))
theorem cterm_eq (kk : ℕ) (o : ℕ) (c : ℕ) (x : ℕ) (y : ℕ) (p : ℕ) : cterm kk o c x y p = (let u : ℕ := (dsf ((px p) + (33554432 : ℕ)) x); let v : ℕ := (dsf ((py p) + (33554432 : ℕ)) y); let t : ℕ := ((if ((u < (1800 : ℕ)) ∧ (v < (1200 : ℕ))) then (TT ((((kk * (1200 : ℕ)) + v) * (1800 : ℕ)) + u)) else (tfar kk u v)) * ((p / (562949953421312 : ℕ)) * (c / (2 : ℕ)))); (offs o t ((p / (281474976710656 : ℕ)) + c))) := by kernel_rfl
def ebar (k : ℕ) (x : ℕ) (y : ℕ) (e : ℕ) : ℕ := (((((x - y) - ((2 : ℕ) * e)) / (1024 : ℕ)) * (AL k)))
theorem dlog_eq (lo : ℕ) (hi : ℕ) : dlog lo hi = (((if (((140737488355328 : ℕ) + lo) ≤ hi) then (36028797018963968 : ℕ) else ((lg (hi - lo)) + (31443862737141143 : ℕ))) - lo)) := by kernel_rfl
def m28 (x : ℕ) (j : ℕ) : ℕ := ((((x / (268435456 : ℕ)) * j) + (((x % (268435456 : ℕ)) * j) / (268435456 : ℕ))))
def lerpL (x : ℕ) (y : ℕ) (j : ℕ) : ℕ := (((m28 x ((268435455 : ℕ) - j)) + (m28 y j)))
def lerpU (x : ℕ) (y : ℕ) (j : ℕ) : ℕ := ((((m28 x ((268435456 : ℕ) - j)) + (m28 y (j + (1 : ℕ)))) + (2 : ℕ)))
theorem dbar_eq (k : ℕ) (A0 : ℕ) (A1 : ℕ) (A2 : ℕ) (e : ℕ) (j : ℕ) : dbar k A0 A1 A2 e j = (let x : ℕ := (ebar k A0 A1 e); let y : ℕ := (ebar (k + (1 : ℕ)) A1 A2 e); (if (j < (268435456 : ℕ)) then (dlog (lerpL x y j) (lerpU (A0 + e) (A1 + e) j)) else (dlog (min x y) (A0 + e)))) := by kernel_rfl
theorem shift_eq (x : ℕ) (p : ℕ) (q : ℕ) : shift x p q = ((((x * ((2 : ℕ) ^ (p - q))) / ((2 : ℕ) ^ (min (q - p) (60 : ℕ)))) / ((2 : ℕ) ^ ((q - p) - (60 : ℕ))))) := by kernel_rfl
def spos (x : ℕ) : ℕ := (((x / (2 : ℕ)) * ((x + (1 : ℕ)) % (2 : ℕ))))
def sneg (x : ℕ) : ℕ := (((x / (2 : ℕ)) * (x % (2 : ℕ))))
def sadd (x : ℕ) (y : ℕ) : ℕ := ((sd ((spos x) + (spos y)) ((sneg x) + (sneg y))))
theorem smul_eq (x : ℕ) (y : ℕ) : smul x y = ((((m56 (x / (2 : ℕ)) (y / (2 : ℕ))) * (2 : ℕ)) + ((x + y) % (2 : ℕ)))) := by kernel_rfl
def mulo (x : ℕ) (y : ℕ) : ℕ := (let t : ℕ := (m56 (x / (2 : ℕ)) (y / (2 : ℕ))); (offs (72057594037927936 : ℕ) t (x + y)))
theorem mulo_eq (x : ℕ) (y : ℕ) : mulo x y = (let t : ℕ := (m56 (x / (2 : ℕ)) (y / (2 : ℕ))); (offs (72057594037927936 : ℕ) t (x + y))) := by kernel_rfl
def psc (x : ℕ) : ℕ := (((x / (64 : ℕ)) % (128 : ℕ)))
def pdeg (x : ℕ) : ℕ := ((x % (64 : ℕ)))
theorem cterms_eq (P : ℕ) (w : ℕ) : cterms P w = ((∑ i ∈ Finset.range (pdeg P), (((PC ((P / (8192 : ℕ)) + i)) / (2 : ℕ)) * (if (w = (0 : ℕ)) then (1 : ℕ) else i)))) := by kernel_rfl
def hone (c : ℕ) (j : ℕ) (s : ℕ) : ℕ := ((((offs (576460752303423488 : ℕ) (c / (2 : ℕ)) c) + (m28 s ((2 : ℕ) * j))) - (s + (j * (2147483648 : ℕ)))))
theorem hone_eq (c : ℕ) (j : ℕ) (s : ℕ) : hone c j s = ((((offs (576460752303423488 : ℕ) (c / (2 : ℕ)) c) + (m28 s ((2 : ℕ) * j))) - (s + (j * (2147483648 : ℕ))))) := by kernel_rfl
def hopt (o : ℕ) (j : ℕ) (n : ℕ) (s : ℕ) : ℕ := ((if (n = (0 : ℕ)) then s else (hone (PC (o + (n - (1 : ℕ)))) j s)))
theorem hopt_eq (o : ℕ) (j : ℕ) (n : ℕ) (s : ℕ) : hopt o j n s = ((if (n = (0 : ℕ)) then s else (hone (PC (o + (n - (1 : ℕ)))) j s))) := by kernel_rfl
theorem horner_eq (o : ℕ) (j : ℕ) (n : ℕ) (s : ℕ) : horner o j n s = (let r : ℕ := (hopt o j (n - (3 : ℕ)) (hopt o j (n - (2 : ℕ)) (hopt o j (n - (1 : ℕ)) (hopt o j n s)))); (if (n ≤ (4 : ℕ)) then r else (horner o j (n - (4 : ℕ)) r))) := (horner.eq_def ..).trans <| by kernel_rfl
theorem peval_eq (P : ℕ) (j : ℕ) : peval P j = (let s : ℕ := (horner (P / (8192 : ℕ)) j (pdeg P) (288230376151711744 : ℕ)); (sd s (288230376151711744 : ℕ))) := by kernel_rfl
def fk (x : ℕ) : ℕ := (((x / (4 : ℕ)) % (64 : ℕ)))
def fn (x : ℕ) : ℕ := (((x / (256 : ℕ)) % (64 : ℕ)))
def fq (x : ℕ) : ℕ := (((x / (262144 : ℕ)) % (32768 : ℕ)))
def er (S : ℕ) : ℕ := (((((fn S) * (fq S)) * ((fn S) * (fq S))) * (ER (fk S))))
def nhi (h : ℕ) (x : ℕ) : ℕ := ((((if (h = (0 : ℕ)) then x else (x / (16777216 : ℕ))) / (4096 : ℕ)) % (4096 : ℕ)))
def nlo (h : ℕ) (x : ℕ) : ℕ := (((if (h = (0 : ℕ)) then x else (x / (16777216 : ℕ))) % (4096 : ℕ)))
def fsl (x : ℕ) : ℕ := ((x % (268435456 : ℕ)))
def tlen (ts : ℕ) : ℕ := ((((268435471 : ℕ) - (fsl ts)) / (16 : ℕ)))
theorem LN_eq (i : ℕ) : LN i = ((lg i)) := by kernel_rfl
theorem ce_eq (l : ℕ) : ce l = ((exU ((36028797018963968 : ℕ) + (l * (4398046511104 : ℕ))))) := by kernel_rfl
def frb (x : ℕ) : ℕ := (((x / (8589934592 : ℕ)) % (8388608 : ℕ)))
def ftt (x : ℕ) : ℕ := (((x / (281474976710656 : ℕ)) % (1024 : ℕ)))
def fen (x : ℕ) : ℕ := (((x / (34359738368 : ℕ)) % (16384 : ℕ)))
def LB (a : ℕ) (j : ℕ) : ℕ := ((LR ((a * (16 : ℕ)) + (j - (17 : ℕ)))))
theorem mass_eq (h : ℕ) (x : ℕ) : mass h x = ((x + (h * ((x / (16 : ℕ)) * (x % (1024 : ℕ)))))) := by kernel_rfl
def LC (h : ℕ) (c : ℕ) (b : ℕ) : ℕ := ((LCT ((((h * (NL + (1 : ℕ))) + b) * (3 : ℕ)) + c)))
def gap (x : ℕ) (y : ℕ) : ℕ := ((max (((x % (4096 : ℕ)) / (2 : ℕ)) - ((y / (4096 : ℕ)) % (4096 : ℕ))) (((y % (4096 : ℕ)) / (2 : ℕ)) - ((x / (4096 : ℕ)) % (4096 : ℕ)))))
theorem phi_eq (h : ℕ) (x : ℕ) (y : ℕ) : phi h x y = ((max (max (gap x y) (if (h = (0 : ℕ)) then (0 : ℕ) else (gap (x / (16777216 : ℕ)) (y / (16777216 : ℕ))))) ((min (ftt x) (ftt y)) - (LA (dst (ftt x) (ftt y)))))) := by kernel_rfl
def dj (x : ℕ) : ℕ := (((x / (1152921504606846976 : ℕ)) % (16 : ℕ)))
def fam (S : ℕ) (c : ℕ) (D : ℕ) : ℕ := ((((((fk S) * (144 : ℕ)) + ((fcl S) * (48 : ℕ))) + (c * (16 : ℕ))) + (dj D)))
def fte (x : ℕ) : ℕ := (((x / (562949953421312 : ℕ)) % (512 : ℕ)))
def fng (x : ℕ) : ℕ := (((x / (16384 : ℕ)) % (16 : ℕ)))
def TD (h : ℕ) (i : ℕ) : ℕ := ((TD2 ((i * (2 : ℕ)) + h)))
def dX (x : ℕ) : ℕ := (((x / (281474976710656 : ℕ)) % (2048 : ℕ)))
def dlo (x : ℕ) : ℕ := ((x % (16777216 : ℕ)))
def dhi (x : ℕ) : ℕ := (((x / (16777216 : ℕ)) % (16777216 : ℕ)))
theorem ball_eq (w : ℕ) (x : ℕ) (r : ℕ) (p : ℕ) : ball w x r p = ((((if (w = (0 : ℕ)) then (((lg ((x / (2 : ℕ)) + r)) + p) + (1048576 : ℕ)) else (if (r < (x / (2 : ℕ))) then (((lg ((x / (2 : ℕ)) - r)) + p) - (1048576 : ℕ)) else (0 : ℕ))) * (2 : ℕ)) + (x % (2 : ℕ)))) := by kernel_rfl
theorem pball_eq (w : ℕ) (P : ℕ) (r : ℕ) (j : ℕ) : pball w P r j = ((ball w (peval P j) r ((36028797018963968 : ℕ) - (((56 : ℕ) + (psc P)) * (97551793252583 : ℕ))))) := by kernel_rfl
theorem nown_eq (q : ℕ) : nown q = ((if ((q = (2 : ℕ)) ∨ (q = (4 : ℕ))) then (NSL (1 : ℕ)) else (if (q = (8 : ℕ)) then (NSL (3 : ℕ)) else NL))) := by kernel_rfl
theorem cnt_eq (q : ℕ) (i : ℕ) : cnt q i = (((off q (i + (1 : ℕ))) - (off q i))) := by kernel_rfl
def FSlots : Prop := (((0 : ℕ) < NM1) ∧ (((0 : ℕ) < NM2) ∧ ((LAM ≤ (4503599627370496 : ℕ)) ∧ ((NL < (16777216 : ℕ)) ∧ (((0 : ℕ) < NR) ∧ ((NR < (4194304 : ℕ)) ∧ (∀ q : ℕ, q < (9 : ℕ) → ((q = (5 : ℕ)) ∨ ((q = (7 : ℕ)) ∨ (((off q (0 : ℕ)) = (0 : ℕ)) ∧ (((off q (nown q)) = (NSL q)) ∧ (((NSL q) < (58720256 : ℕ)) ∧ (∀ i : ℕ, i < (nown q) → (((off q i) ≤ (off q (i + (1 : ℕ)))) ∧ (∀ j : ℕ, j < (cnt q i) → ((own q ((off q i) + j)) = i))))))))))))))))
theorem taskok_eq (h : ℕ) (i : ℕ) : taskok h i = (let a : ℕ := (own (((2 : ℕ) * h) + (1 : ℕ)) i); let D : ℕ := (TD h i); let S : ℕ := (LB a (21 : ℕ)); let w : ℕ := (MAR (((fk S) * (16 : ℕ)) + (dj D))); (if (((FIRST (fk S)) ≤ (dlo D)) ∧ (((dlo D) < (dhi D)) ∧ (((dhi D) ≤ (a + (1 : ℕ))) ∧ (((i = (off (((2 : ℕ) * h) + (1 : ℕ)) a)) ∨ ((dlo D) = (dhi (TD h (i - (1 : ℕ)))))) ∧ (((0 : ℕ) < (cnt ((2 : ℕ) + ((6 : ℕ) * h)) i)) ∧ ((if ((dX D) = (0 : ℕ)) then (w = (0 : ℕ)) else (((dhi D) = ((dlo D) + (1 : ℕ))) ∧ (w ≤ ((dX D) - ((frb S) + (frb (LB (dlo D) (21 : ℕ)))))))) ∧ ((h = (1 : ℕ)) ∨ (((area (dX D)) * (fng (LB (dlo D) (21 : ℕ)))) ≤ ((cnt (4 : ℕ) i) * (4096 : ℕ)))))))))) then (1 : ℕ) else (0 : ℕ))) := by kernel_rfl
def FTasks : Prop := (((FIRST (0 : ℕ)) = (0 : ℕ)) ∧ (((FIRST (35 : ℕ)) = NL) ∧ ((∀ c : ℕ, c < (3 : ℕ) → ((LCT c) = (0 : ℕ))) ∧ ((∀ k : ℕ, k < (35 : ℕ) → (∀ h : ℕ, h < (2 : ℕ) → (((FIRST k) ≤ (FIRST (k + (1 : ℕ)))) ∧ (((dlo (RD ((k * (2 : ℕ)) + h))) = (FIRST k)) ∧ (((dhi (RD ((k * (2 : ℕ)) + h))) = (FIRST (k + (1 : ℕ)))) ∧ (((dX (RD ((k * (2 : ℕ)) + h))) = (0 : ℕ)) ∧ ((MAR ((k * (16 : ℕ)) + (dj (RD ((k * (2 : ℕ)) + h))))) = (0 : ℕ)))))))) ∧ (∀ h : ℕ, h < (2 : ℕ) → (∀ i : ℕ, i < (NSL (((2 : ℕ) * h) + (1 : ℕ))) → ((taskok h i) = (1 : ℕ))))))))
def chat (p : ℕ) (x : ℕ) : ℕ := ((offs (32768 : ℕ) ((p / (562949953421312 : ℕ)) * (if ((p % (281474976710656 : ℕ)) = x) then (1 : ℕ) else (0 : ℕ))) (p / (281474976710656 : ℕ))))
theorem chat_eq (p : ℕ) (x : ℕ) : chat p x = ((offs (32768 : ℕ) ((p / (562949953421312 : ℕ)) * (if ((p % (281474976710656 : ℕ)) = x) then (1 : ℕ) else (0 : ℕ))) (p / (281474976710656 : ℕ)))) := by kernel_rfl
def zn (z : ℕ) : ℕ := (((dst (zx z) (33554432 : ℕ)) + (dst (zy z) (33554432 : ℕ))))
theorem cong_eq (A : ℕ) (B : ℕ) (z : ℕ) (C : ℕ) (y : ℕ) : cong A B z C y = (let n : ℕ := (((A % (64 : ℕ)) + (B % (64 : ℕ))) + (C % (64 : ℕ))); let P (i : ℕ) : ℕ := ((if (i < (A % (64 : ℕ))) then (LP ((A / (64 : ℕ)) + i)) else (if (i < ((A % (64 : ℕ)) + (B % (64 : ℕ)))) then (mvp (z / (2 : ℕ)) (z % (2 : ℕ)) (LP ((B / (64 : ℕ)) + (i - (A % (64 : ℕ)))))) else (mvp (y / (2 : ℕ)) (y % (2 : ℕ)) (LP ((C / (64 : ℕ)) + (i - ((A % (64 : ℕ)) + (B % (64 : ℕ)))))))))); let net (x : ℕ) : ℕ := ((∑ j ∈ Finset.range n, (chat (P j) x))); (if (((zn (z / (2 : ℕ))) < (4194304 : ℕ)) ∧ (((zn (y / (2 : ℕ))) < (4194304 : ℕ)) ∧ (∀ i : ℕ, i < n → ((net ((P i) % (281474976710656 : ℕ))) = (n * (32768 : ℕ)))))) then (1 : ℕ) else (0 : ℕ))) := by kernel_rfl
def FSplits : Prop := (∀ s : ℕ, s < NSP → ((cong (spA s) (spB s) (spZ s) (spC s) (spY s)) = (1 : ℕ)))
theorem hand_eq (a : ℕ) : hand a = ((((LB a (25 : ℕ)) * (64 : ℕ)) + (fn (LB a (21 : ℕ))))) := by kernel_rfl
def flev (x : ℕ) : ℕ := (((x / (268435456 : ℕ)) % (128 : ℕ)))
theorem good_eq (W : ℕ) (A0 : ℕ) (A1 : ℕ) (A2 : ℕ) (S : ℕ) (nb : ℕ) (ts : ℕ) (ms : ℕ) : good W A0 A1 A2 S nb ts ms = (let k : ℕ := (fk S); let e : ℕ := (er S); let eh : ℕ := ((A0 + ((2 : ℕ) * e)) - A1); let cw : ℕ := (CW ((k * (3 : ℕ)) + (fcl S))); let w : ℕ := (((W / (2 : ℕ)) + (lg (fn S))) + (1048576 : ℕ)); (if ((k < (35 : ℕ)) ∧ (((0 : ℕ) < (fn S)) ∧ (((fn S) ≤ (44 : ℕ)) ∧ (((W / (2 : ℕ)) ≤ (36028797018963968 : ℕ)) ∧ ((((nlo (0 : ℕ) nb) * (4398046511104 : ℕ)) ≤ (min (ebar k A0 A1 e) (ebar (k + (1 : ℕ)) A1 A2 e))) ∧ ((((2048 : ℕ) ≤ (nhi (0 : ℕ) nb)) ∨ ((max eh ((A1 + ((2 : ℕ) * e)) - A2)) ≤ ((nhi (0 : ℕ) nb) * (4398046511104 : ℕ)))) ∧ ((((nlo (1 : ℕ) nb) * (4398046511104 : ℕ)) ≤ (A1 - e)) ∧ ((((2048 : ℕ) ≤ (nhi (1 : ℕ) nb)) ∨ ((A0 + e) ≤ ((nhi (1 : ℕ) nb) * (4398046511104 : ℕ)))) ∧ ((((ftt nb) = (0 : ℕ)) ∨ (((lg (A0 + e)) + ((ftt nb) * (4398046511104 : ℕ))) ≤ (4487382488570242 : ℕ))) ∧ (((nlo (0 : ℕ) cw) ≤ (nlo (0 : ℕ) nb)) ∧ (((nhi (0 : ℕ) nb) ≤ (nhi (0 : ℕ) cw)) ∧ (((nlo (1 : ℕ) cw) ≤ (nlo (1 : ℕ) nb)) ∧ (((nhi (1 : ℕ) nb) ≤ (nhi (1 : ℕ) cw)) ∧ (((ce (((fen ts) + ((ftt cw) - (ftt nb))) - (6976 : ℕ))) ≤ ms) ∧ ((ms ≤ (9223372036854775808 : ℕ)) ∧ (((w + (lg (fq S))) ≤ ((fen ts) * (4398046511104 : ℕ))) ∧ ((((((2 : ℕ) * w) + (lg eh)) + ((S0 ((k * (3 : ℕ)) + (fcl S))) * (4398046511104 : ℕ))) ≤ (((fen ts) * (8796093022208 : ℕ)) + (5147884236292713 : ℕ))) ∧ ((((flev ts) * (1099511627776 : ℕ)) ≤ (m28 (min ((A0 - A1) - ((2 : ℕ) * e)) (9007199254740992 : ℕ)) (tlen ts))) ∧ ((((lg (tlen ts)) + (TE (flev ts))) + ((fte ts) * (4398046511104 : ℕ))) ≤ (2872187698379076 : ℕ)))))))))))))))))))) then (1 : ℕ) else (0 : ℕ))) := by kernel_rfl
theorem exL_eq (l : ℕ) : exL l = (let x : ℕ := (ex l); (x - ((x / (2199023255552 : ℕ)) + (8 : ℕ)))) := by kernel_rfl
theorem polyok_eq (P : ℕ) (r : ℕ) (W : ℕ) (l : ℕ) : polyok P r W l = (let s : ℕ := (cterms P (0 : ℕ)); let lip : ℕ := (cterms P (1 : ℕ)); let sup : ℕ := (((W / (2 : ℕ)) + (((56 : ℕ) + (psc P)) * (97551793252583 : ℕ))) - (524288 : ℕ)); let h : ℕ := (hstep P W); (if ((s ≤ (72057594037927936 : ℕ)) ∧ (((((lip / (134217728 : ℕ)) + (1 : ℕ)) + (pdeg P)) ≤ r) ∧ (((l = (0 : ℕ)) ∧ (s ≤ (exL sup))) ∨ (((0 : ℕ) < h) ∧ (∀ i : ℕ, i < (((268435455 : ℕ) / ((2 : ℕ) * h)) + (1 : ℕ)) → ((((((peval P (min (268435456 : ℕ) ((((2 : ℕ) * i) + (1 : ℕ)) * h))) / (2 : ℕ)) + (m28 lip ((2 : ℕ) * h))) + (1 : ℕ)) + (pdeg P)) ≤ (exL (sup - ((min (2048 : ℕ) (l * (((((((2 : ℕ) * i) + (1 : ℕ)) * h) + h) - (1 : ℕ)) / (16777216 : ℕ)))) * (1099511627776 : ℕ)))))))))) then (1 : ℕ) else (0 : ℕ))) := by kernel_rfl
theorem pcut_eq (P : ℕ) (n : ℕ) : pcut P n = ((P - (min n (pdeg P)))) := by kernel_rfl
def pto (a : ℕ) : ℕ := ((if (a < NL) then (LB a (25 : ℕ)) else (0 : ℕ)))
theorem TM_eq (kk : ℕ) : TM kk = ((((tslow kk (0 : ℕ) (0 : ℕ)) + ((2 : ℕ) * TER)) + (2 : ℕ))) := by kernel_rfl
def fsign (o : ℕ) (t : ℕ) (s : ℕ) : ℕ := ((if ((s % (2 : ℕ)) = (0 : ℕ)) then (o + t) else (o - t)))
theorem fsign_eq (o : ℕ) (t : ℕ) (s : ℕ) : fsign o t s = ((if ((s % (2 : ℕ)) = (0 : ℕ)) then (o + t) else (o - t))) := by kernel_rfl
def fterm (t : ℕ) (o : ℕ) (c : ℕ) (x : ℕ) (y : ℕ) (p : ℕ) : ℕ := (let u : ℕ := (dsf ((px p) + (33554432 : ℕ)) x); let v : ℕ := (dsf ((py p) + (33554432 : ℕ)) y); (if ((u < (1800 : ℕ)) ∧ (v < (1200 : ℕ))) then (fsign o ((TT (t + ((v * (1800 : ℕ)) + u))) * ((p / (562949953421312 : ℕ)) * (c / (2 : ℕ)))) ((p / (281474976710656 : ℕ)) + c)) else (288230376151711744 : ℕ)))
theorem fterm_eq (t : ℕ) (o : ℕ) (c : ℕ) (x : ℕ) (y : ℕ) (p : ℕ) : fterm t o c x y p = (let u : ℕ := (dsf ((px p) + (33554432 : ℕ)) x); let v : ℕ := (dsf ((py p) + (33554432 : ℕ)) y); (if ((u < (1800 : ℕ)) ∧ (v < (1200 : ℕ))) then (fsign o ((TT (t + ((v * (1800 : ℕ)) + u))) * ((p / (562949953421312 : ℕ)) * (c / (2 : ℕ)))) ((p / (281474976710656 : ℕ)) + c)) else (288230376151711744 : ℕ))) := by kernel_rfl
theorem cfastL_eq (n : ℕ) (oa : ℕ) (t : ℕ) (o : ℕ) (c : ℕ) (x : ℕ) (y : ℕ) : cfastL n oa t o c x y = ((∑ i ∈ Finset.range n, (fterm t o c x y (LP (oa + i))))) := by kernel_rfl
def cfastR (R : ℕ → ℕ → ℕ) (n : ℕ) (r : ℕ) (t : ℕ) (o : ℕ) (c : ℕ) (x : ℕ) (y : ℕ) : ℕ := ((∑ i ∈ Finset.range n, (fterm t o c x y (R r ((38 : ℕ) + i)))))
theorem cfastR_eq (R : ℕ → ℕ → ℕ) (n : ℕ) (r : ℕ) (t : ℕ) (o : ℕ) (c : ℕ) (x : ℕ) (y : ℕ) : cfastR R n r t o c x y = ((∑ i ∈ Finset.range n, (fterm t o c x y (R r ((38 : ℕ) + i))))) := by kernel_rfl
def pt (R : ℕ → ℕ → ℕ) (a : ℕ) (o : ℕ) (i : ℕ) : ℕ := ((if (a < NL) then (LP (o + i)) else (R (a - NL) ((38 : ℕ) + i))))
theorem pt_eq (R : ℕ → ℕ → ℕ) (a : ℕ) (o : ℕ) (i : ℕ) : pt R a o i = ((if (a < NL) then (LP (o + i)) else (R (a - NL) ((38 : ℕ) + i)))) := by kernel_rfl
def cslow (R : ℕ → ℕ → ℕ) (a : ℕ) (n : ℕ) (oa : ℕ) (kk : ℕ) (o : ℕ) (c : ℕ) (x : ℕ) (y : ℕ) : ℕ := ((∑ i ∈ Finset.range n, (cterm kk o c x y (pt R a oa i))))
theorem cslow_eq (R : ℕ → ℕ → ℕ) (a : ℕ) (n : ℕ) (oa : ℕ) (kk : ℕ) (o : ℕ) (c : ℕ) (x : ℕ) (y : ℕ) : cslow R a n oa kk o c x y = ((∑ i ∈ Finset.range n, (cterm kk o c x y (pt R a oa i)))) := by kernel_rfl
def crow (R : ℕ → ℕ → ℕ) (a : ℕ) (n : ℕ) (oa : ℕ) (kk : ℕ) (o : ℕ) (z : ℕ) (p : ℕ) : ℕ := (let x : ℕ := ((rx z p) + (zx z)); let y : ℕ := ((ry z p) + (zy z)); let c : ℕ := (p / (281474976710656 : ℕ)); let t : ℕ := (kk * (2160000 : ℕ)); let s : ℕ := (if (a < NL) then (cfastL n oa t o c x y) else (cfastR R n (a - NL) t o c x y)); (if (s < (288230376151711744 : ℕ)) then s else (cslow R a n oa kk o c x y)))
theorem crow_eq (R : ℕ → ℕ → ℕ) (a : ℕ) (n : ℕ) (oa : ℕ) (kk : ℕ) (o : ℕ) (z : ℕ) (p : ℕ) : crow R a n oa kk o z p = (let x : ℕ := ((rx z p) + (zx z)); let y : ℕ := ((ry z p) + (zy z)); let c : ℕ := (p / (281474976710656 : ℕ)); let t : ℕ := (kk * (2160000 : ℕ)); let s : ℕ := (if (a < NL) then (cfastL n oa t o c x y) else (cfastR R n (a - NL) t o c x y)); (if (s < (288230376151711744 : ℕ)) then s else (cslow R a n oa kk o c x y))) := by kernel_rfl
def cross (R : ℕ → ℕ → ℕ) (a : ℕ) (b : ℕ) (Sa : ℕ) (Sb : ℕ) (kk : ℕ) (z : ℕ) : ℕ := (let o : ℕ := ((TM kk) * ((fq Sa) * (fq Sb))); let oa : ℕ := (pto a); let ob : ℕ := (pto b); let s : ℕ := (∑ j ∈ Finset.range (fn Sb), (crow R a (fn Sa) oa kk o z (pt R b ob j))); let x : ℕ := (sd s ((fn Sb) * ((fn Sa) * o))); ((((x / (2 : ℕ)) * (SH kk)) * (2 : ℕ)) + (x % (2 : ℕ))))
theorem cross_eq (R : ℕ → ℕ → ℕ) (a : ℕ) (b : ℕ) (Sa : ℕ) (Sb : ℕ) (kk : ℕ) (z : ℕ) : cross R a b Sa Sb kk z = (let o : ℕ := ((TM kk) * ((fq Sa) * (fq Sb))); let oa : ℕ := (pto a); let ob : ℕ := (pto b); let s : ℕ := (∑ j ∈ Finset.range (fn Sb), (crow R a (fn Sa) oa kk o z (pt R b ob j))); let x : ℕ := (sd s ((fn Sb) * ((fn Sa) * o))); ((((x / (2 : ℕ)) * (SH kk)) * (2 : ℕ)) + (x % (2 : ℕ)))) := by kernel_rfl
theorem crossL_eq (a : ℕ) (b : ℕ) (kk : ℕ) (z : ℕ) : crossL a b kk z = (let R (i : ℕ) (j : ℕ) : ℕ := ((0 : ℕ)); (cross R a b (LB a (21 : ℕ)) (LB b (21 : ℕ)) kk z)) := by kernel_rfl
def mult (a : ℕ) (b : ℕ) (Sb : ℕ) : ℕ := ((((8 : ℕ) / (fng Sb)) * (if (a = b) then (1 : ℕ) else (2 : ℕ))))
def erJ (Sa : ℕ) (Sb : ℕ) : ℕ := (((((fn Sa) * (fq Sa)) * ((fn Sb) * (fq Sb))) * (EJ (fk Sa))))
theorem evword_eq (r : ℕ) (a : ℕ) (b : ℕ) (z : ℕ) (w : ℕ) : evword r a b z w = (let Sa : ℕ := (LB a (21 : ℕ)); let Sb : ℕ := (LB b (21 : ℕ)); let p : ℕ := ((5 : ℕ) + (psc (LB r (26 : ℕ)))); let q : ℕ := ((psc (LB a (26 : ℕ))) + (psc (LB b (26 : ℕ)))); let J : ℕ := (if (w = (2 : ℕ)) then (crossL a b ((2 : ℕ) * (fk Sa)) (z / (2 : ℕ))) else (0 : ℕ)); (if (w = (2 : ℕ)) then (((shift ((J / (2 : ℕ)) * (mult a b Sb)) p q) * (2 : ℕ)) + (((J + z) + (1 : ℕ)) % (2 : ℕ))) else (exU ((((((lg ((erJ Sa Sb) * (mult a b Sb))) + ((LB a (17 : ℕ)) / (2 : ℕ))) + ((LB b (17 : ℕ)) / (2 : ℕ))) + (p * (97551793252583 : ℕ))) + (1048576 : ℕ)) - (36028797018963968 : ℕ))))) := by kernel_rfl
theorem tail_eq (P : ℕ) (n : ℕ) : tail P n = ((∑ i ∈ Finset.range ((pdeg P) - n), ((PC ((P / (8192 : ℕ)) + (n + i))) / (2 : ℕ)))) := by kernel_rfl
theorem evtab_eq (r : ℕ) (i : ℕ) (a : ℕ) (b : ℕ) (h : ℕ) (w : ℕ) : evtab r i a b h w = (let P : ℕ := (LB a (26 : ℕ)); let Q : ℕ := (LB b (26 : ℕ)); (if (w = (0 : ℕ)) then (pcut P ((pdeg P) - ((h / (4294967296 : ℕ)) % (64 : ℕ)))) else (if (w = (1 : ℕ)) then (pcut Q ((pdeg Q) - (h % (64 : ℕ)))) else (if (w < (4 : ℕ)) then (evword r a b (spZ (evs r i)) w) else ((tail P ((h / (4294967296 : ℕ)) % (64 : ℕ))) + (tail Q (h % (64 : ℕ)))))))) := by kernel_rfl
theorem pco_eq (P : ℕ) (j : ℕ) : pco P j = ((if (j < (pdeg P)) then (PC ((P / (8192 : ℕ)) + j)) else (0 : ℕ))) := by kernel_rfl
theorem rown_eq (P : ℕ) (Q : ℕ) (e : ℕ) (j : ℕ) (w : ℕ) : rown P Q e j w = (let c : ℕ := (pco P (j + (1 : ℕ))); (if (w = (0 : ℕ)) then ((((c / (2 : ℕ)) * (((2 : ℕ) * j) + (2 : ℕ))) * (2 : ℕ)) + ((c + (1 : ℕ)) % (2 : ℕ))) else (if (w = (1 : ℕ)) then (smul (pco P j) ((e * (1024 : ℕ)) + (1 : ℕ))) else (smul (pco Q j) (144115188075855873 : ℕ))))) := by kernel_rfl
theorem conv_eq (P : ℕ) (Q : ℕ) (j : ℕ) : conv P Q j = (let i0 : ℕ := ((j + (1 : ℕ)) - (pdeg Q)); let n : ℕ := ((min (j + (1 : ℕ)) (pdeg P)) - i0); let x : ℕ := ((P / (8192 : ℕ)) + i0); let y : ℕ := ((Q / (8192 : ℕ)) + (j - i0)); let s : ℕ := (∑ i ∈ Finset.range n, (mulo (PC (x + i)) (PC (y - i)))); (sd s (n * (72057594037927936 : ℕ)))) := by kernel_rfl
def negp (x : ℕ) : ℕ := ((sneg x))
theorem negp_eq (x : ℕ) : negp x = ((sneg x)) := by kernel_rfl
theorem resid_eq (r : ℕ) : resid r = (let P : ℕ := (LB r (26 : ℕ)); let Q : ℕ := (LB r (28 : ℕ)); let n : ℕ := (evn r); let e : ℕ := ((LB r (18 : ℕ)) - (LB r (19 : ℕ))); let S : ℕ := (LB r (21 : ℕ)); let hd (i : ℕ) : ℕ := ((if ((i % (3 : ℕ)) = (0 : ℕ)) then (eva r (i / (3 : ℕ))) else (if ((i % (3 : ℕ)) = (1 : ℕ)) then (evb r (i / (3 : ℕ))) else (hcut r (i / (3 : ℕ)))))); let ev (i : ℕ) : ℕ := (let j : ℕ := (i / (5 : ℕ)); (if (NL ≤ (hd (j * (3 : ℕ)))) then (0 : ℕ) else (evtab r j (hd (j * (3 : ℕ))) (hd ((j * (3 : ℕ)) + (1 : ℕ))) (hd ((j * (3 : ℕ)) + (2 : ℕ))) (i % (5 : ℕ))))); let mag (j : ℕ) : ℕ := (let x (i : ℕ) : ℕ := ((if (i < (3 : ℕ)) then (rown P Q e j i) else (smul (ev (((i - (3 : ℕ)) * (5 : ℕ)) + (2 : ℕ))) (conv (ev ((i - (3 : ℕ)) * (5 : ℕ))) (ev (((i - (3 : ℕ)) * (5 : ℕ)) + (1 : ℕ))) j)))); let u : ℕ := (∑ i ∈ Finset.range ((3 : ℕ) + n), ((x i) / (2 : ℕ))); let v : ℕ := ((2 : ℕ) * (∑ i ∈ Finset.range ((3 : ℕ) + n), (negp (x i)))); ((dst u v) + ((2 : ℕ) * ((3 : ℕ) + n)))); (if (((pdeg P) ≤ (pdeg Q)) ∧ (∀ i : ℕ, i < n → (((pdeg (ev (i * (5 : ℕ)))) + (pdeg (ev ((i * (5 : ℕ)) + (1 : ℕ))))) ≤ ((pdeg Q) + (1 : ℕ))))) then (((∑ j ∈ Finset.range (pdeg Q), (mag j)) + (exU ((((lg (er S)) + ((LB r (17 : ℕ)) / (2 : ℕ))) + (((10 : ℕ) + (psc P)) * (97551793252583 : ℕ))) + (1048576 : ℕ)))) + (∑ i ∈ Finset.range n, (((ev ((i * (5 : ℕ)) + (3 : ℕ))) + (3 : ℕ)) + (mul56 ((ev ((i * (5 : ℕ)) + (2 : ℕ))) / (2 : ℕ)) ((((2 : ℕ) * (pdeg (ev (i * (5 : ℕ))))) * (pdeg (ev ((i * (5 : ℕ)) + (1 : ℕ))))) + (ev ((i * (5 : ℕ)) + (4 : ℕ)))))))) else (4611686018427387904 : ℕ))) := by kernel_rfl
theorem RES_eq (a : ℕ) : RES a = ((resid a)) := by kernel_rfl
theorem ptok_eq (p : ℕ) (S : ℕ) : ptok p S = ((if (((p / (562949953421312 : ℕ)) ≤ (fq S)) ∧ (((dst (px p) (8388608 : ℕ)) + (dst (py p) (8388608 : ℕ))) ≤ (frb S))) then (1 : ℕ) else (0 : ℕ))) := by kernel_rfl
theorem evok_eq (r : ℕ) (i : ℕ) : evok r i = (let a : ℕ := (eva r i); let b : ℕ := (evb r i); let s : ℕ := (evs r i); (if ((NL ≤ a) ∨ ((b ≤ a) ∧ ((s < NSP) ∧ (((hand a) = (spA s)) ∧ (((hand b) = (spB s)) ∧ (((hand r) = (spC s)) ∧ (((fk (LB a (21 : ℕ))) = (fk (LB r (21 : ℕ)))) ∧ (((fk (LB b (21 : ℕ))) = (fk (LB r (21 : ℕ)))) ∧ (((((spZ s) / (2 : ℕ)) % (8 : ℕ)) < (fng (LB b (21 : ℕ)))) ∧ ((hfind a b (spZ s)) = ((r * (1048576 : ℕ)) + i))))))))))) then (1 : ℕ) else (0 : ℕ))) := by kernel_rfl
theorem recok_eq (a : ℕ) : recok a = (let S : ℕ := (LB a (21 : ℕ)); let p : ℕ := (LB a (31 : ℕ)); let n : ℕ := (LB a (32 : ℕ)); let H : ℕ := (hand a); let k : ℕ := (fk S); (if (((fcl S) < (3 : ℕ)) ∧ (((good (LB a (17 : ℕ)) (LB a (18 : ℕ)) (LB a (19 : ℕ)) (LB a (20 : ℕ)) S (LB a (22 : ℕ)) (LB a (23 : ℕ)) (LB a (24 : ℕ))) = (1 : ℕ)) ∧ ((((LB a (23 : ℕ)) % (268435456 : ℕ)) = (0 : ℕ)) ∧ (((frb S) < (4194304 : ℕ)) ∧ ((∀ i : ℕ, i < (fn S) → ((ptok (LP ((LB a (25 : ℕ)) + i)) S) = (1 : ℕ))) ∧ ((∀ i : ℕ, i < (3 : ℕ) → (((i < (2 : ℕ)) ∧ ((p < a) ∧ ((LB a ((18 : ℕ) + i)) = (LB p ((18 : ℕ) + (i + (1 : ℕ))))))) ∨ (((LB a ((18 : ℕ) + i)) * (2 : ℕ)) = (crossL a a (((2 : ℕ) * (k + i)) + (1 : ℕ)) (18014398777917440 : ℕ))))) ∧ ((((fng S) = (8 : ℕ)) ∨ ((((8 : ℕ) % (fng S)) = (0 : ℕ)) ∧ (∀ g : ℕ, g < (8 : ℕ) → (((((hsym a g) / (2 : ℕ)) % (8 : ℕ)) = g) ∧ ((cong (0 : ℕ) H ((2 : ℕ) * ((18014398777917440 : ℕ) + (g % (fng S)))) H (hsym a g)) = (1 : ℕ)))))) ∧ (((FIRST k) ≤ a) ∧ ((a < (FIRST (k + (1 : ℕ)))) ∧ ((∀ c : ℕ, c < (3 : ℕ) → (∀ h : ℕ, h < (2 : ℕ) → ((LC h c (a + (1 : ℕ))) = ((LC h c a) + (if ((fcl S) = c) then (mass h (LB a (24 : ℕ))) else (0 : ℕ)))))) ∧ (((polyok (LB a (26 : ℕ)) (LB a (27 : ℕ)) (LB a (17 : ℕ)) (flev (LB a (23 : ℕ)))) = (1 : ℕ)) ∧ (((polyok (LB a (28 : ℕ)) (LB a (29 : ℕ)) (LB a (30 : ℕ)) (0 : ℕ)) = (1 : ℕ)) ∧ (((psc (LB a (28 : ℕ))) = (psc (LB a (26 : ℕ)))) ∧ ((if (p < NL) then (((LB p (32 : ℕ)) = a) ∧ (((hand p) = H) ∧ (((fq (LB p (21 : ℕ))) = (fq S)) ∧ (((fk (LB p (21 : ℕ))) + (1 : ℕ)) = k)))) else (((NL + (16 : ℕ)) ≤ p) ∨ (((HREC (p - NL)) = a) ∧ ((k = (0 : ℕ)) ∧ (((fn S) = ((p - NL) + (1 : ℕ))) ∧ (∀ i : ℕ, i < (fn S) → ((LP ((LB a (25 : ℕ)) + i)) = (703687450165248 : ℕ)))))))) ∧ ((if (n < NL) then (((LB n (31 : ℕ)) = a) ∧ ((cnt (0 : ℕ) a) = (0 : ℕ))) else ((0 : ℕ) < (cnt (0 : ℕ) a))) ∧ (((0 : ℕ) < (cnt (6 : ℕ) a)) ∧ (((evn a) ≤ (1048576 : ℕ)) ∧ ((∀ i : ℕ, i < (evn a) → ((evok a i) = (1 : ℕ))) ∧ (((RES a) < (4611686018427387904 : ℕ)) ∧ (∀ h : ℕ, h < (2 : ℕ) → (((0 : ℕ) < (cnt (((2 : ℕ) * h) + (1 : ℕ)) a)) ∧ (((dlo (TD h (off (((2 : ℕ) * h) + (1 : ℕ)) a))) = (FIRST k)) ∧ ((dhi (TD h ((off (((2 : ℕ) * h) + (1 : ℕ)) (a + (1 : ℕ))) - (1 : ℕ)))) = (a + (1 : ℕ))))))))))))))))))))))))) then (1 : ℕ) else (0 : ℕ))) := by kernel_rfl
def FRecs : Prop := ((∀ a : ℕ, a < NL → ((recok a) = (1 : ℕ))) ∧ (∀ n : ℕ, n < (16 : ℕ) → ((NL ≤ (HREC n)) ∨ ((LB (HREC n) (31 : ℕ)) = (NL + n)))))
theorem JP_eq (i : ℕ) (j : ℕ) : JP i j = ((if (i = (0 : ℕ)) then (Nat.cast (if (j = (0 : ℕ)) then (1 : ℕ) else (0 : ℕ)) : ℝ) else (((1 : ℝ) - (zed ^ ((2 : ℕ) * i))) * ((((1 : ℝ) + (zed ^ (((4 : ℕ) * i) - (2 : ℕ)))) * (JP (i - (1 : ℕ)) j)) + (if (j = (0 : ℕ)) then (0 : ℝ) else (((2 : ℝ) * (zed ^ (((2 : ℕ) * i) - (1 : ℕ)))) * (JP (i - (1 : ℕ)) (j - (1 : ℕ))))))))) := (JP.eq_def ..).trans <| by kernel_rfl
theorem thc_eq (j : ℕ) : thc j = ((if (j = (0 : ℕ)) then ((1 : ℝ) - ((2 : ℝ) * (zed ^ (4 : ℕ)))) else (if (j = (1 : ℕ)) then (((2 : ℝ) * zed) - ((6 : ℝ) * (zed ^ (9 : ℕ)))) else (if (j = (2 : ℕ)) then ((4 : ℝ) * (zed ^ (4 : ℕ))) else (if (j = (3 : ℕ)) then ((8 : ℝ) * (zed ^ (9 : ℕ))) else (0 : ℝ)))))) := by kernel_rfl
def FTheta : Prop := ((zed ≤ ((107 : ℝ) / (1000 : ℝ))) ∧ ((∑ j ∈ Finset.range (9 : ℕ), (|((JP (8 : ℕ) j) - (thc j))|)) ≤ ((1 : ℝ) / (100000000000000 : ℝ))))
def cbig (x : ℕ) : ℕ := ((if (x < (1152921504606846976 : ℕ)) then x else (9223372036854775808 : ℕ)))
theorem cbig_eq (x : ℕ) : cbig x = ((if (x < (1152921504606846976 : ℕ)) then x else (9223372036854775808 : ℕ))) := by kernel_rfl
theorem owner_eq (q : ℕ) (t : ℕ) : owner q t = ((if ((q % (2 : ℕ)) = (1 : ℕ)) then (NL + t) else (if ((q % (6 : ℕ)) = (0 : ℕ)) then (own q t) else (own (((q / (8 : ℕ)) * (2 : ℕ)) + (1 : ℕ)) (own q t))))) := by kernel_rfl
def E (R : ℕ → ℕ → ℕ) (a : ℕ) (j : ℕ) : ℕ := ((if (a < NL) then (LB a j) else (R (a - NL) j)))
theorem E_eq (R : ℕ → ℕ → ℕ) (a : ℕ) (j : ℕ) : E R a j = ((if (a < NL) then (LB a j) else (R (a - NL) j))) := by kernel_rfl
theorem desc_eq (q : ℕ) (t : ℕ) (S : ℕ) : desc q t S = ((if ((q % (2 : ℕ)) = (1 : ℕ)) then (RD (((fk S) * (2 : ℕ)) + (q / (8 : ℕ)))) else (TD (q / (8 : ℕ)) (own q t)))) := by kernel_rfl
def lsh [Nm] (q : ℕ) (t : ℕ) : ℕ := ((if ((q % (2 : ℕ)) = (1 : ℕ)) then (36028797018963968 : ℕ) else (((36028797018963968 : ℕ) + (LN NM)) - (lg (cnt q (own q t))))))
theorem lsh_eq [Nm] (q : ℕ) (t : ℕ) : lsh q t = ((if ((q % (2 : ℕ)) = (1 : ℕ)) then (36028797018963968 : ℕ) else (((36028797018963968 : ℕ) + (LN NM)) - (lg (cnt q (own q t)))))) := by kernel_rfl
def dh (x : ℕ) : ℕ := (((x / (576460752303423488 : ℕ)) % (2 : ℕ)))
def tot (R : ℕ → ℕ → ℕ) (c : ℕ) (D : ℕ) (a : ℕ) : ℕ := ((((LC (dh D) c (dhi D)) - (LC (dh D) c (dlo D))) + (if (a < NL) then (0 : ℕ) else (R (a - NL) ((28 : ℕ) + c)))))
theorem rate_eq (h : ℕ) (c : ℕ) (D : ℕ) (S : ℕ) (nb : ℕ) (ts : ℕ) (l : ℕ) : rate h c D S nb ts l = (let p : ℕ := (phi h nb (CW (((fk S) * (3 : ℕ)) + c))); (ce ((((((l + LAM) / (4398046511104 : ℕ)) + (fen ts)) + (HE (fam S c D))) + (hrate h c D S nb ts p l)) - (((18257 : ℕ) + (fte ts)) + p)))) := by kernel_rfl
def mksel (r : ℕ) (c : ℕ) (f : ℕ) : ℕ := (((((r * (4 : ℕ)) + c) * (33554432 : ℕ)) + f))
theorem selR_eq (r0 : ℕ) (r1 : ℕ) (r2 : ℕ) (rem : ℕ) (u : ℕ) : selR r0 r1 r2 rem u = (let f : ℕ := (min rem ((1099511627776 : ℕ) / (((r0 + r1) + r2) + (1 : ℕ)))); (if (u < (f * r0)) then (mksel r0 (0 : ℕ) f) else (if (u < ((f * r0) + (f * r1))) then (mksel r1 (1 : ℕ) f) else (if (u < (((f * r0) + (f * r1)) + (f * r2))) then (mksel r2 (2 : ℕ) f) else (mksel (0 : ℕ) (3 : ℕ) f))))) := by kernel_rfl
theorem pickLs_eq (c : ℕ) (D : ℕ) (u : ℕ) : pickLs c D u = ((∑ b ∈ Finset.range NL, (if (((LC (dh D) c b) ≤ u) ∧ (u < (LC (dh D) c (b + (1 : ℕ))))) then b else (0 : ℕ)))) := by kernel_rfl
theorem pickL_eq (c : ℕ) (D : ℕ) (S : ℕ) (u : ℕ) : pickL c D S u = (let b : ℕ := (hpickL c D S u); (if ((b < NL) ∧ (((LC (dh D) c b) ≤ u) ∧ (u < (LC (dh D) c (b + (1 : ℕ)))))) then b else (pickLs c D u))) := by kernel_rfl
def hpickR (R : ℕ → ℕ → ℕ) (c : ℕ) (t : ℕ) (u : ℕ) : ℕ := (let go (lo : ℕ) (n : ℕ) : ℕ := ((lo + (n * (if (((lo + n) ≤ t) ∧ ((R ((lo + n) - (1 : ℕ)) ((28 : ℕ) + c)) ≤ u)) then (1 : ℕ) else (0 : ℕ))))); let go4 (lo : ℕ) (n : ℕ) : ℕ := ((go (go (go (go lo (n * (8 : ℕ))) (n * (4 : ℕ))) (n * (2 : ℕ))) n)); (go4 (go4 (go4 (go4 (go4 ((R t (27 : ℕ)) / (4294967296 : ℕ)) (65536 : ℕ)) (4096 : ℕ)) (256 : ℕ)) (16 : ℕ)) (1 : ℕ)))
def isR (R : ℕ → ℕ → ℕ) (c : ℕ) (S : ℕ) (u : ℕ) (i : ℕ) : ℕ := (let x : ℕ := (R i ((28 : ℕ) + c)); (if ((((R i (21 : ℕ)) % (256 : ℕ)) = (((fk S) * (4 : ℕ)) + c)) ∧ ((u < x) ∧ (x ≤ (u + (R i (24 : ℕ)))))) then (1 : ℕ) else (0 : ℕ)))
theorem isR_eq (R : ℕ → ℕ → ℕ) (c : ℕ) (S : ℕ) (u : ℕ) (i : ℕ) : isR R c S u i = (let x : ℕ := (R i ((28 : ℕ) + c)); (if ((((R i (21 : ℕ)) % (256 : ℕ)) = (((fk S) * (4 : ℕ)) + c)) ∧ ((u < x) ∧ (x ≤ (u + (R i (24 : ℕ)))))) then (1 : ℕ) else (0 : ℕ))) := by kernel_rfl
def pickR (R : ℕ → ℕ → ℕ) (c : ℕ) (t : ℕ) (S : ℕ) (u : ℕ) : ℕ := (let b : ℕ := (hpickR R c t u); (if ((b < (t + (1 : ℕ))) ∧ ((isR R c S u b) = (1 : ℕ))) then b else (∑ i ∈ Finset.range (t + (1 : ℕ)), (if ((isR R c S u i) = (1 : ℕ)) then i else (0 : ℕ)))))
theorem pickR_eq (R : ℕ → ℕ → ℕ) (c : ℕ) (t : ℕ) (S : ℕ) (u : ℕ) : pickR R c t S u = (let b : ℕ := (hpickR R c t u); (if ((b < (t + (1 : ℕ))) ∧ ((isR R c S u b) = (1 : ℕ))) then b else (∑ i ∈ Finset.range (t + (1 : ℕ)), (if ((isR R c S u i) = (1 : ℕ)) then i else (0 : ℕ))))) := by kernel_rfl
def pick (R : ℕ → ℕ → ℕ) (c : ℕ) (D : ℕ) (a : ℕ) (S : ℕ) (u : ℕ) : ℕ := (let lo : ℕ := (LC (dh D) c (dlo D)); let n : ℕ := ((LC (dh D) c (dhi D)) - lo); (if (u < n) then (pickL c D S (lo + u)) else (NL + (pickR R c (a - NL) S (u - n)))))
theorem pick_eq (R : ℕ → ℕ → ℕ) (c : ℕ) (D : ℕ) (a : ℕ) (S : ℕ) (u : ℕ) : pick R c D a S u = (let lo : ℕ := (LC (dh D) c (dlo D)); let n : ℕ := ((LC (dh D) c (dhi D)) - lo); (if (u < n) then (pickL c D S (lo + u)) else (NL + (pickR R c (a - NL) S (u - n))))) := by kernel_rfl
theorem bands_eq (f : ℕ) (u : ℕ) : bands f u = ((∑ s ∈ Finset.range (255 : ℕ), (if (((HC ((f * (256 : ℕ)) + s)) ≤ u) ∧ (u < (HC (((f * (256 : ℕ)) + s) + (1 : ℕ))))) then s else (0 : ℕ)))) := by kernel_rfl
theorem band_eq (f : ℕ) (u : ℕ) : band f u = (let s : ℕ := (hband f u); (if ((s < (255 : ℕ)) ∧ (((HC ((f * (256 : ℕ)) + s)) ≤ u) ∧ (u < (HC (((f * (256 : ℕ)) + s) + (1 : ℕ)))))) then s else (bands f u))) := by kernel_rfl
theorem rads_eq (v : ℕ) : rads v = ((∑ r ∈ Finset.range (v + (1 : ℕ)), (if (((area r) ≤ v) ∧ (v < (area (r + (1 : ℕ))))) then r else (0 : ℕ)))) := by kernel_rfl
theorem rad_eq (v : ℕ) : rad v = (let r : ℕ := (hrad v); (if (((area r) ≤ v) ∧ (v < (area (r + (1 : ℕ))))) then r else (rads v))) := by kernel_rfl
def dco (r : ℕ) (y : ℕ) (s : ℕ) : ℕ := ((offs (8388608 : ℕ) (if ((s % (2 : ℕ)) = (0 : ℕ)) then (r - y) else y) ((s + (1 : ℕ)) / (2 : ℕ))))
theorem dpos_eq (v : ℕ) : dpos v = (let r : ℕ := (rad v); let j : ℕ := (v - (area r)); (((dco r (j / (4 : ℕ)) ((j % (4 : ℕ)) + (3 : ℕ))) * (16777216 : ℕ)) + (dco r (j / (4 : ℕ)) (j % (4 : ℕ))))) := by kernel_rfl
theorem radial_eq (f : ℕ) (u : ℕ) : radial f u = (let s : ℕ := (band f u); let r : ℕ := (s * (BW (f / (144 : ℕ)))); (dpos ((area r) + ((u - (HC ((f * (256 : ℕ)) + s))) / (HT ((f * (256 : ℕ)) + s)))))) := by kernel_rfl
def place (R : ℕ → ℕ → ℕ) (a : ℕ) (b : ℕ) (Sa : ℕ) (Sb : ℕ) (f : ℕ) (v : ℕ) (u : ℕ) : ℕ := (let oa : ℕ := (pto a); let ob : ℕ := (pto b); let w : ℕ := (v % (((fn Sb) * (fn Sa)) * (8 : ℕ))); let p : ℕ := (pt R a oa ((w / (8 : ℕ)) % (fn Sa))); let s : ℕ := (pt R b ob ((w / (8 : ℕ)) / (fn Sa))); let x : ℕ := (radial f u); let g : ℕ := ((w % (8 : ℕ)) % (fng Sb)); (mkz g ((((px p) + (px x)) + (25165824 : ℕ)) - (rx g s)) ((((py p) + (py x)) + (25165824 : ℕ)) - (ry g s))))
theorem place_eq (R : ℕ → ℕ → ℕ) (a : ℕ) (b : ℕ) (Sa : ℕ) (Sb : ℕ) (f : ℕ) (v : ℕ) (u : ℕ) : place R a b Sa Sb f v u = (let oa : ℕ := (pto a); let ob : ℕ := (pto b); let w : ℕ := (v % (((fn Sb) * (fn Sa)) * (8 : ℕ))); let p : ℕ := (pt R a oa ((w / (8 : ℕ)) % (fn Sa))); let s : ℕ := (pt R b ob ((w / (8 : ℕ)) / (fn Sa))); let x : ℕ := (radial f u); let g : ℕ := ((w % (8 : ℕ)) % (fng Sb)); (mkz g ((((px p) + (px x)) + (25165824 : ℕ)) - (rx g s)) ((((py p) + (py x)) + (25165824 : ℕ)) - (ry g s)))) := by kernel_rfl
def scl (x : ℕ) : ℕ := (((x / (33554432 : ℕ)) % (4 : ℕ)))
def vrange (Sa : ℕ) (Sb : ℕ) (ts : ℕ) : ℕ := (((((tlen ts) * (256 : ℕ)) * (65536 : ℕ)) * (((fn Sb) * (fn Sa)) * (8 : ℕ))))
def mA (x : ℕ) (c : ℕ) (s : ℕ) : ℕ := ((offs x ((c / (2 : ℕ)) * (2 : ℕ)) (c + s)))
def prob1 (R : ℕ → ℕ → ℕ) (h : ℕ) (a : ℕ) (b : ℕ) (Sa : ℕ) (Sb : ℕ) (ts : ℕ) (J : ℕ) (rho : ℕ) : ℕ := (let na : ℕ := (E R a (22 : ℕ)); let nb : ℕ := (E R b (22 : ℕ)); let p : ℕ := (phi h na nb); let l : ℕ := ((((((((rho + ((E R a (17 : ℕ)) / (2 : ℕ))) + ((E R b (17 : ℕ)) / (2 : ℕ))) + (lg ((J / (2 : ℕ)) + (erJ Sa Sb)))) + LAM) + (145135551643648 : ℕ)) - (74984147835505426 : ℕ)) / (4398046511104 : ℕ)) - (fte ts)); (min (65536 : ℕ) (ce (min (400 : ℕ) (max (l - ((8192 : ℕ) + p)) (hprob1 h Sa Sb (((E R a (18 : ℕ)) + (E R b (18 : ℕ))) - ((E R a (19 : ℕ)) + (E R b (19 : ℕ)))) J l p))))))
theorem prob1_eq (R : ℕ → ℕ → ℕ) (h : ℕ) (a : ℕ) (b : ℕ) (Sa : ℕ) (Sb : ℕ) (ts : ℕ) (J : ℕ) (rho : ℕ) : prob1 R h a b Sa Sb ts J rho = (let na : ℕ := (E R a (22 : ℕ)); let nb : ℕ := (E R b (22 : ℕ)); let p : ℕ := (phi h na nb); let l : ℕ := ((((((((rho + ((E R a (17 : ℕ)) / (2 : ℕ))) + ((E R b (17 : ℕ)) / (2 : ℕ))) + (lg ((J / (2 : ℕ)) + (erJ Sa Sb)))) + LAM) + (145135551643648 : ℕ)) - (74984147835505426 : ℕ)) / (4398046511104 : ℕ)) - (fte ts)); (min (65536 : ℕ) (ce (min (400 : ℕ) (max (l - ((8192 : ℕ) + p)) (hprob1 h Sa Sb (((E R a (18 : ℕ)) + (E R b (18 : ℕ))) - ((E R a (19 : ℕ)) + (E R b (19 : ℕ)))) J l p)))))) := by kernel_rfl
def seg (ts : ℕ) (v : ℕ) : ℕ := (((SEG (((flev ts) * (256 : ℕ)) + ((v / (65536 : ℕ)) % (256 : ℕ)))) % (16 : ℕ)))
theorem slot_eq (ts : ℕ) (v : ℕ) : slot ts v = (((fsl ts) + (((seg ts v) * (tlen ts)) + ((v / (65536 : ℕ)) / (256 : ℕ))))) := by kernel_rfl
theorem rho2_eq (ts : ℕ) (v : ℕ) (rho : ℕ) (p : ℕ) (f : ℕ) (f0 : ℕ) : rho2 ts v rho p f f0 = (((rho + (lg ((tlen ts) * f))) - ((lg (((TP (((flev ts) * (16 : ℕ)) + (seg ts v))) * p) * f0)) + (390207173010332 : ℕ)))) := by kernel_rfl
def er2 (Sa : ℕ) (Sb : ℕ) : ℕ := ((((((fn Sa) * (fq Sa)) + ((fn Sb) * (fq Sb))) * (((fn Sa) * (fq Sa)) + ((fn Sb) * (fq Sb)))) * (ER (fk Sa))))
theorem bdiff_eq (A0 : ℕ) (A1 : ℕ) (c0 : ℕ) (c1 : ℕ) (e : ℕ) (j : ℕ) (w : ℕ) (s : ℕ) : bdiff A0 A1 c0 c1 e j w s = (let x : ℕ := (mA A0 c0 s); let y : ℕ := (mA A1 c1 s); (if (w = (0 : ℕ)) then (exU ((41491697441108672 : ℕ) - (lerpL (x - e) (y - e) j))) else (exL ((41491697441108560 : ℕ) - (lerpU (x + e) (y + e) j))))) := by kernel_rfl
def wraw (R : ℕ → ℕ → ℕ) (a : ℕ) (j : ℕ) : ℕ := ((if (a < NL) then (peval (LB a (26 : ℕ)) j) else (R (a - NL) (17 : ℕ))))
theorem wraw_eq (R : ℕ → ℕ → ℕ) (a : ℕ) (j : ℕ) : wraw R a j = ((if (a < NL) then (peval (LB a (26 : ℕ)) j) else (R (a - NL) (17 : ℕ)))) := by kernel_rfl
def bsh (w : ℕ) (x : ℕ) (p : ℕ) (n : ℕ) : ℕ := ((((if (w = (0 : ℕ)) then ((((x / (2 : ℕ)) + p) + (16777216 : ℕ)) - n) else (if (x < (2 : ℕ)) then (0 : ℕ) else (((x / (2 : ℕ)) + p) - (n + (16777216 : ℕ))))) * (2 : ℕ)) + (x % (2 : ℕ))))
theorem bmul_eq (w : ℕ) (x : ℕ) (y : ℕ) : bmul w x y = ((((if ((w ≠ (0 : ℕ)) ∧ ((x < (2 : ℕ)) ∨ (y < (2 : ℕ)))) then (0 : ℕ) else (((x / (2 : ℕ)) + (y / (2 : ℕ))) - (36028797018963968 : ℕ))) * (2 : ℕ)) + ((x + y) % (2 : ℕ)))) := by kernel_rfl
theorem pen_eq (y : ℕ) (z : ℕ) : pen y z = ((((((y / (64 : ℕ)) + (1 : ℕ)) * ((y / (64 : ℕ)) + (1 : ℕ))) / (((68719476736 : ℕ) - z) / (2048 : ℕ))) + (1 : ℕ))) := by kernel_rfl
theorem cpos_eq (y : ℕ) : cpos y = ((if (y ≤ (64424509440 : ℕ)) then (((17179869184 : ℕ) + y) + (pen y y)) else (4611686018427387904 : ℕ))) := by kernel_rfl
theorem cneg_eq (y : ℕ) : cneg y = ((((17179869184 : ℕ) + (pen y (0 : ℕ))) - y)) := by kernel_rfl
theorem cout_eq (W : ℕ) : cout W = ((if ((W % (2 : ℕ)) = (0 : ℕ)) then (cpos (exU ((W / (2 : ℕ)) + (3511864557617276 : ℕ)))) else (cneg (min (17179869184 : ℕ) (exL ((W / (2 : ℕ)) + (3511864556568700 : ℕ))))))) := by kernel_rfl
theorem coef2_eq (w : ℕ) (x : ℕ) (y : ℕ) (Sa : ℕ) (Sb : ℕ) (J : ℕ) (rho : ℕ) : coef2 w x y Sa Sb J rho = (let u : ℕ := (bmul w (bmul w x y) (ball w J (erJ Sa Sb) (31541414529345150 : ℕ))); (bsh w u rho (36028797018963968 : ℕ))) := by kernel_rfl
theorem rball_eq (w : ℕ) (W : ℕ) (A0 : ℕ) (A1 : ℕ) (S : ℕ) (s : ℕ) (j : ℕ) : rball w W A0 A1 S s j = (let e : ℕ := (er S); (((if ((j + (1 : ℕ)) < s) then (0 : ℕ) else (if (w = (0 : ℕ)) then ((W / (2 : ℕ)) - (m28 ((A0 - A1) - ((2 : ℕ) * e)) ((j - s) - (1 : ℕ)))) else (if (s < j) then ((W / (2 : ℕ)) - ((m28 ((A0 + ((2 : ℕ) * e)) - A1) ((j + (1 : ℕ)) - s)) + (1 : ℕ))) else (0 : ℕ)))) * (2 : ℕ)) + (W % (2 : ℕ)))) := by kernel_rfl
def wt2 (R : ℕ → ℕ → ℕ) (w : ℕ) (a : ℕ) (j : ℕ) (x : ℕ) : ℕ := ((if (a < NL) then (ball w x (LB a (27 : ℕ)) ((36028797018963968 : ℕ) - (((56 : ℕ) + (psc (LB a (26 : ℕ)))) * (97551793252583 : ℕ)))) else (rball w x (R (a - NL) (18 : ℕ)) (R (a - NL) (19 : ℕ)) (R (a - NL) (21 : ℕ)) (fsl (R (a - NL) (23 : ℕ))) j)))
theorem wt2_eq (R : ℕ → ℕ → ℕ) (w : ℕ) (a : ℕ) (j : ℕ) (x : ℕ) : wt2 R w a j x = ((if (a < NL) then (ball w x (LB a (27 : ℕ)) ((36028797018963968 : ℕ) - (((56 : ℕ) + (psc (LB a (26 : ℕ)))) * (97551793252583 : ℕ)))) else (rball w x (R (a - NL) (18 : ℕ)) (R (a - NL) (19 : ℕ)) (R (a - NL) (21 : ℕ)) (fsl (R (a - NL) (23 : ℕ))) j))) := by kernel_rfl
theorem upr_eq (hi : ℕ) (lo : ℕ) (p : ℕ) (n : ℕ) : upr hi lo p n = (let x : ℕ := (bsh (1 : ℕ) lo p n); (if (((x % (2 : ℕ)) = (1 : ℕ)) ∧ ((1 : ℕ) < x)) then x else (((bsh (0 : ℕ) hi p n) / (2 : ℕ)) * (2 : ℕ)))) := by kernel_rfl
def cstage3 (R : ℕ → ℕ → ℕ) (a : ℕ) (b : ℕ) (Sa : ℕ) (Sb : ℕ) (ts : ℕ) (v : ℕ) (z : ℕ) (J : ℕ) (rho : ℕ) (p : ℕ) : ℕ := (let c1 : ℕ := (cross R a b Sa Sb (((2 : ℕ) * (fk Sa)) + (3 : ℕ)) z); let c0 : ℕ := (sadd J c1); let j : ℕ := (slot ts v); let r : ℕ := (rho2 ts v rho p (1 : ℕ) (1 : ℕ)); let e : ℕ := (er2 Sa Sb); let A0 : ℕ := ((E R a (18 : ℕ)) + (E R b (18 : ℕ))); let A1 : ℕ := ((E R a (19 : ℕ)) + (E R b (19 : ℕ))); let h0 : ℕ := (bdiff A0 A1 c0 c1 e j (0 : ℕ) (0 : ℕ)); let h1 : ℕ := (bdiff A0 A1 c0 c1 e j (0 : ℕ) (1 : ℕ)); let l0 : ℕ := (bdiff A0 A1 c0 c1 e j (1 : ℕ) (0 : ℕ)); let l1 : ℕ := (bdiff A0 A1 c0 c1 e j (1 : ℕ) (1 : ℕ)); let ya : ℕ := (wraw R a j); let yb : ℕ := (wraw R b j); let yc : ℕ := (sd (h1 + l1) (h0 + l0)); let val (w : ℕ) : ℕ := ((bmul w (coef2 w (wt2 R w a j ya) (wt2 R w b j yb) Sa Sb J r) (ball w yc ((h0 + h1) - (l0 + l1)) (30468344803566737 : ℕ)))); let lo : ℕ := (if (((((ya + yb) + J) + yc) % (2 : ℕ)) = (1 : ℕ)) then (val (1 : ℕ)) else (0 : ℕ)); let x : ℕ := (bsh (1 : ℕ) lo LAM (0 : ℕ)); (if (j < (268435456 : ℕ)) then (cout (if (((x % (2 : ℕ)) = (1 : ℕ)) ∧ ((1 : ℕ) < x)) then x else (upr (val (0 : ℕ)) lo LAM (0 : ℕ)))) else (17179869184 : ℕ)))
theorem cstage3_eq (R : ℕ → ℕ → ℕ) (a : ℕ) (b : ℕ) (Sa : ℕ) (Sb : ℕ) (ts : ℕ) (v : ℕ) (z : ℕ) (J : ℕ) (rho : ℕ) (p : ℕ) : cstage3 R a b Sa Sb ts v z J rho p = (let c1 : ℕ := (cross R a b Sa Sb (((2 : ℕ) * (fk Sa)) + (3 : ℕ)) z); let c0 : ℕ := (sadd J c1); let j : ℕ := (slot ts v); let r : ℕ := (rho2 ts v rho p (1 : ℕ) (1 : ℕ)); let e : ℕ := (er2 Sa Sb); let A0 : ℕ := ((E R a (18 : ℕ)) + (E R b (18 : ℕ))); let A1 : ℕ := ((E R a (19 : ℕ)) + (E R b (19 : ℕ))); let h0 : ℕ := (bdiff A0 A1 c0 c1 e j (0 : ℕ) (0 : ℕ)); let h1 : ℕ := (bdiff A0 A1 c0 c1 e j (0 : ℕ) (1 : ℕ)); let l0 : ℕ := (bdiff A0 A1 c0 c1 e j (1 : ℕ) (0 : ℕ)); let l1 : ℕ := (bdiff A0 A1 c0 c1 e j (1 : ℕ) (1 : ℕ)); let ya : ℕ := (wraw R a j); let yb : ℕ := (wraw R b j); let yc : ℕ := (sd (h1 + l1) (h0 + l0)); let val (w : ℕ) : ℕ := ((bmul w (coef2 w (wt2 R w a j ya) (wt2 R w b j yb) Sa Sb J r) (ball w yc ((h0 + h1) - (l0 + l1)) (30468344803566737 : ℕ)))); let lo : ℕ := (if (((((ya + yb) + J) + yc) % (2 : ℕ)) = (1 : ℕ)) then (val (1 : ℕ)) else (0 : ℕ)); let x : ℕ := (bsh (1 : ℕ) lo LAM (0 : ℕ)); (if (j < (268435456 : ℕ)) then (cout (if (((x % (2 : ℕ)) = (1 : ℕ)) ∧ ((1 : ℕ) < x)) then x else (upr (val (0 : ℕ)) lo LAM (0 : ℕ)))) else (17179869184 : ℕ))) := by kernel_rfl
def cstage2 (R : ℕ → ℕ → ℕ) (a : ℕ) (b : ℕ) (Sa : ℕ) (Sb : ℕ) (ts : ℕ) (v : ℕ) (z : ℕ) (rho : ℕ) : ℕ := (let J : ℕ := (cross R a b Sa Sb ((2 : ℕ) * (fk Sa)) z); let p : ℕ := (prob1 R (1 : ℕ) a b Sa Sb ts J rho); (if ((v % (65536 : ℕ)) < p) then (cstage3 R a b Sa Sb ts v z J rho p) else (17179869184 : ℕ)))
theorem cstage2_eq (R : ℕ → ℕ → ℕ) (a : ℕ) (b : ℕ) (Sa : ℕ) (Sb : ℕ) (ts : ℕ) (v : ℕ) (z : ℕ) (rho : ℕ) : cstage2 R a b Sa Sb ts v z rho = (let J : ℕ := (cross R a b Sa Sb ((2 : ℕ) * (fk Sa)) z); let p : ℕ := (prob1 R (1 : ℕ) a b Sa Sb ts J rho); (if ((v % (65536 : ℕ)) < p) then (cstage3 R a b Sa Sb ts v z J rho p) else (17179869184 : ℕ))) := by kernel_rfl
def vrest (Sa : ℕ) (Sb : ℕ) (v : ℕ) : ℕ := ((v / (((fn Sb) * (fn Sa)) * (8 : ℕ))))
def half (a : ℕ) (b : ℕ) : ℕ := ((if (a = b) then (195103586505166 : ℕ) else (97551793252583 : ℕ)))
theorem LZ_eq (f : ℕ) : LZ f = ((lg (HZ f))) := by kernel_rfl
def dterm (f : ℕ) (w : ℕ) (x : ℕ) (y : ℕ) (p : ℕ) : ℕ := (let r : ℕ := ((dsf ((px p) + (33554432 : ℕ)) x) + (dsf ((py p) + (33554432 : ℕ)) y)); (HT (f + (min (255 : ℕ) (if (w = (1 : ℕ)) then r else (r / w))))))
theorem dterm_eq (f : ℕ) (w : ℕ) (x : ℕ) (y : ℕ) (p : ℕ) : dterm f w x y p = (let r : ℕ := ((dsf ((px p) + (33554432 : ℕ)) x) + (dsf ((py p) + (33554432 : ℕ)) y)); (HT (f + (min (255 : ℕ) (if (w = (1 : ℕ)) then r else (r / w)))))) := by kernel_rfl
theorem drowL_eq (n : ℕ) (oa : ℕ) (f : ℕ) (w : ℕ) (x : ℕ) (y : ℕ) : drowL n oa f w x y = ((∑ i ∈ Finset.range n, (dterm f w x y (LP (oa + i))))) := by kernel_rfl
def drowR (R : ℕ → ℕ → ℕ) (n : ℕ) (r : ℕ) (f : ℕ) (w : ℕ) (x : ℕ) (y : ℕ) : ℕ := ((∑ i ∈ Finset.range n, (dterm f w x y (R r ((38 : ℕ) + i)))))
theorem drowR_eq (R : ℕ → ℕ → ℕ) (n : ℕ) (r : ℕ) (f : ℕ) (w : ℕ) (x : ℕ) (y : ℕ) : drowR R n r f w x y = ((∑ i ∈ Finset.range n, (dterm f w x y (R r ((38 : ℕ) + i))))) := by kernel_rfl
def drow (R : ℕ → ℕ → ℕ) (a : ℕ) (n : ℕ) (oa : ℕ) (f : ℕ) (w : ℕ) (z : ℕ) (p : ℕ) : ℕ := (let x : ℕ := ((rx z p) + (zx z)); let y : ℕ := ((ry z p) + (zy z)); (if (a < NL) then (drowL n oa (f * (256 : ℕ)) w x y) else (drowR R n (a - NL) (f * (256 : ℕ)) w x y)))
theorem drow_eq (R : ℕ → ℕ → ℕ) (a : ℕ) (n : ℕ) (oa : ℕ) (f : ℕ) (w : ℕ) (z : ℕ) (p : ℕ) : drow R a n oa f w z p = (let x : ℕ := ((rx z p) + (zx z)); let y : ℕ := ((ry z p) + (zy z)); (if (a < NL) then (drowL n oa (f * (256 : ℕ)) w x y) else (drowR R n (a - NL) (f * (256 : ℕ)) w x y))) := by kernel_rfl
def dens (R : ℕ → ℕ → ℕ) (a : ℕ) (b : ℕ) (Sa : ℕ) (Sb : ℕ) (f : ℕ) (z : ℕ) : ℕ := (let oa : ℕ := (pto a); let ob : ℕ := (pto b); let w : ℕ := (BW (fk Sa)); (∑ j ∈ Finset.range (fn Sb), (drow R a (fn Sa) oa f w z (pt R b ob j))))
theorem dens_eq (R : ℕ → ℕ → ℕ) (a : ℕ) (b : ℕ) (Sa : ℕ) (Sb : ℕ) (f : ℕ) (z : ℕ) : dens R a b Sa Sb f z = (let oa : ℕ := (pto a); let ob : ℕ := (pto b); let w : ℕ := (BW (fk Sa)); (∑ j ∈ Finset.range (fn Sb), (drow R a (fn Sa) oa f w z (pt R b ob j)))) := by kernel_rfl
def sr (x : ℕ) : ℕ := ((x / (134217728 : ℕ)))
def rhoT (R : ℕ → ℕ → ℕ) (a : ℕ) (b : ℕ) (Sa : ℕ) (Sb : ℕ) (D : ℕ) (sel : ℕ) (z : ℕ) (l : ℕ) : ℕ := (let f : ℕ := (fam Sa (scl sel) D); ((((l + (LN ((fn Sb) * (fn Sa)))) + (LZ f)) + (1560828692041328 : ℕ)) - ((((lg (sr sel)) + (lg (mass (if (b < NL) then (dh D) else (0 : ℕ)) (E R b (24 : ℕ))))) + (lg (dens R a b Sa Sb f z))) + (half a b))))
theorem rhoT_eq (R : ℕ → ℕ → ℕ) (a : ℕ) (b : ℕ) (Sa : ℕ) (Sb : ℕ) (D : ℕ) (sel : ℕ) (z : ℕ) (l : ℕ) : rhoT R a b Sa Sb D sel z l = (let f : ℕ := (fam Sa (scl sel) D); ((((l + (LN ((fn Sb) * (fn Sa)))) + (LZ f)) + (1560828692041328 : ℕ)) - ((((lg (sr sel)) + (lg (mass (if (b < NL) then (dh D) else (0 : ℕ)) (E R b (24 : ℕ))))) + (lg (dens R a b Sa Sb f z))) + (half a b)))) := by kernel_rfl
def cstage1 (R : ℕ → ℕ → ℕ) (d : Chance.Draw) (a : ℕ) (Sa : ℕ) (ts : ℕ) (D : ℕ) (sel : ℕ) (l : ℕ) (ix : ℕ) : ℕ := (let b : ℕ := (pick R (scl sel) D a Sa (Chance.randint d (ix + (1 : ℕ)) (tot R (scl sel) D a))); let Sb : ℕ := (E R b (21 : ℕ)); let v : ℕ := (Chance.randint d (ix + (2 : ℕ)) (vrange Sa Sb ts)); let z : ℕ := (place R a b Sa Sb (fam Sa (scl sel) D) v (Chance.randint d (ix + (3 : ℕ)) (HZ (fam Sa (scl sel) D)))); (if ((dX D) ≤ (zn z)) then (cstage2 R a b Sa Sb ts (vrest Sa Sb v) z (rhoT R a b Sa Sb D sel z l)) else (17179869184 : ℕ)))
theorem cstage1_eq (R : ℕ → ℕ → ℕ) (d : Chance.Draw) (a : ℕ) (Sa : ℕ) (ts : ℕ) (D : ℕ) (sel : ℕ) (l : ℕ) (ix : ℕ) : cstage1 R d a Sa ts D sel l ix = (let b : ℕ := (pick R (scl sel) D a Sa (Chance.randint d (ix + (1 : ℕ)) (tot R (scl sel) D a))); let Sb : ℕ := (E R b (21 : ℕ)); let v : ℕ := (Chance.randint d (ix + (2 : ℕ)) (vrange Sa Sb ts)); let z : ℕ := (place R a b Sa Sb (fam Sa (scl sel) D) v (Chance.randint d (ix + (3 : ℕ)) (HZ (fam Sa (scl sel) D)))); (if ((dX D) ≤ (zn z)) then (cstage2 R a b Sa Sb ts (vrest Sa Sb v) z (rhoT R a b Sa Sb D sel z l)) else (17179869184 : ℕ))) := by kernel_rfl
def ctask [Nm] (R : ℕ → ℕ → ℕ) (d : Chance.Draw) (q : ℕ) (t : ℕ) (ix : ℕ) : ℕ := (let a : ℕ := (owner q t); let S : ℕ := (E R a (21 : ℕ)); let D : ℕ := (desc q t S); let nb : ℕ := (E R a (22 : ℕ)); let ts : ℕ := (E R a (23 : ℕ)); let ls : ℕ := (lsh q t); let t0 : ℕ := (tot R (0 : ℕ) D a); let l0 : ℕ := (if (t0 = (0 : ℕ)) then ls else (ls + (lg t0))); let r0 : ℕ := (if (t0 = (0 : ℕ)) then (0 : ℕ) else (rate (q / (8 : ℕ)) (0 : ℕ) D S nb ts l0)); let t1 : ℕ := (tot R (1 : ℕ) D a); let l1 : ℕ := (if (t1 = (0 : ℕ)) then ls else (ls + (lg t1))); let r1 : ℕ := (if (t1 = (0 : ℕ)) then (0 : ℕ) else (rate (q / (8 : ℕ)) (1 : ℕ) D S nb ts l1)); let t2 : ℕ := (tot R (2 : ℕ) D a); let l2 : ℕ := (if (t2 = (0 : ℕ)) then ls else (ls + (lg t2))); let r2 : ℕ := (if (t2 = (0 : ℕ)) then (0 : ℕ) else (rate (q / (8 : ℕ)) (2 : ℕ) D S nb ts l2)); let f : ℕ := (min (16777216 : ℕ) ((1099511627776 : ℕ) / (((r0 + r1) + r2) + (1 : ℕ)))); let n : ℕ := (((16777215 : ℕ) / f) + (1 : ℕ)); let one (p : ℕ) : ℕ := (let sel : ℕ := (selR r0 r1 r2 ((16777216 : ℕ) - (p * f)) (Chance.randint d (ix + (p * (8 : ℕ))) (1099511627776 : ℕ))); (if ((scl sel) = (3 : ℕ)) then (17179869184 : ℕ) else (cstage1 R d a S ts D sel (if ((scl sel) = (0 : ℕ)) then l0 else (if ((scl sel) = (1 : ℕ)) then l1 else l2)) (ix + (p * (8 : ℕ)))))); (if (f = (0 : ℕ)) then (4611686018427387904 : ℕ) else (((4398046511104 : ℕ) + (∑ p ∈ Finset.range n, (one p))) - (n * (17179869184 : ℕ)))))
theorem ctask_eq [Nm] (R : ℕ → ℕ → ℕ) (d : Chance.Draw) (q : ℕ) (t : ℕ) (ix : ℕ) : ctask R d q t ix = (let a : ℕ := (owner q t); let S : ℕ := (E R a (21 : ℕ)); let D : ℕ := (desc q t S); let nb : ℕ := (E R a (22 : ℕ)); let ts : ℕ := (E R a (23 : ℕ)); let ls : ℕ := (lsh q t); let t0 : ℕ := (tot R (0 : ℕ) D a); let l0 : ℕ := (if (t0 = (0 : ℕ)) then ls else (ls + (lg t0))); let r0 : ℕ := (if (t0 = (0 : ℕ)) then (0 : ℕ) else (rate (q / (8 : ℕ)) (0 : ℕ) D S nb ts l0)); let t1 : ℕ := (tot R (1 : ℕ) D a); let l1 : ℕ := (if (t1 = (0 : ℕ)) then ls else (ls + (lg t1))); let r1 : ℕ := (if (t1 = (0 : ℕ)) then (0 : ℕ) else (rate (q / (8 : ℕ)) (1 : ℕ) D S nb ts l1)); let t2 : ℕ := (tot R (2 : ℕ) D a); let l2 : ℕ := (if (t2 = (0 : ℕ)) then ls else (ls + (lg t2))); let r2 : ℕ := (if (t2 = (0 : ℕ)) then (0 : ℕ) else (rate (q / (8 : ℕ)) (2 : ℕ) D S nb ts l2)); let f : ℕ := (min (16777216 : ℕ) ((1099511627776 : ℕ) / (((r0 + r1) + r2) + (1 : ℕ)))); let n : ℕ := (((16777215 : ℕ) / f) + (1 : ℕ)); let one (p : ℕ) : ℕ := (let sel : ℕ := (selR r0 r1 r2 ((16777216 : ℕ) - (p * f)) (Chance.randint d (ix + (p * (8 : ℕ))) (1099511627776 : ℕ))); (if ((scl sel) = (3 : ℕ)) then (17179869184 : ℕ) else (cstage1 R d a S ts D sel (if ((scl sel) = (0 : ℕ)) then l0 else (if ((scl sel) = (1 : ℕ)) then l1 else l2)) (ix + (p * (8 : ℕ)))))); (if (f = (0 : ℕ)) then (4611686018427387904 : ℕ) else (((4398046511104 : ℕ) + (∑ p ∈ Finset.range n, (one p))) - (n * (17179869184 : ℕ))))) := by kernel_rfl
def citem [Nm] (R : ℕ → ℕ → ℕ) (d : Chance.Draw) (m : ℕ) (lim : ℕ) (i : ℕ) : ℕ := (let ix : ℕ := (((m * (18014398509481984 : ℕ)) + (9007199254740992 : ℕ)) + (i * (134217728 : ℕ))); (if ((i < NR) ∧ ((fcl (R i (21 : ℕ))) = (3 : ℕ))) then (4398046511104 : ℕ) else (if ((i < NR) ∧ (lim ≤ i)) then (4611686018427387904 : ℕ) else (ctask R d (if (i < NR) then (9 : ℕ) else (8 : ℕ)) (if (i < NR) then i else (((i - NR) * NM) + (m % NM))) ix))))
theorem citem_eq [Nm] (R : ℕ → ℕ → ℕ) (d : Chance.Draw) (m : ℕ) (lim : ℕ) (i : ℕ) : citem R d m lim i = (let ix : ℕ := (((m * (18014398509481984 : ℕ)) + (9007199254740992 : ℕ)) + (i * (134217728 : ℕ))); (if ((i < NR) ∧ ((fcl (R i (21 : ℕ))) = (3 : ℕ))) then (4398046511104 : ℕ) else (if ((i < NR) ∧ (lim ≤ i)) then (4611686018427387904 : ℕ) else (ctask R d (if (i < NR) then (9 : ℕ) else (8 : ℕ)) (if (i < NR) then i else (((i - NR) * NM) + (m % NM))) ix)))) := by kernel_rfl
def nslots [Nm] (m : ℕ) (q : ℕ) : ℕ := ((((((NSL q) + NM) - (1 : ℕ)) - (m % NM)) / NM))
def finish [Nm] (R : ℕ → ℕ → ℕ) (d : Chance.Draw) (m : ℕ) (n : ℕ) : ℕ := (let lim : ℕ := ((min (R (NR - (1 : ℕ)) (32 : ℕ)) (min (R (NR - (1 : ℕ)) (34 : ℕ)) (R (NR - (1 : ℕ)) (36 : ℕ)))) / (16777216 : ℕ)); let s : ℕ := (∑ i ∈ Finset.range n, (cbig (citem R d m lim i))); (if (((R (NR - (1 : ℕ)) (26 : ℕ)) < (4611686018427387904 : ℕ)) ∧ ((s < (9223372036854775808 : ℕ)) ∧ (∀ q : ℕ, q < (4 : ℕ) → (((nslots m ((2 : ℕ) * q)) * (16777216 : ℕ)) ≤ (R (NR - (1 : ℕ)) ((31 : ℕ) + ((2 : ℕ) * q))))))) then ((((562949953421312 : ℕ) + (R (NR - (1 : ℕ)) (26 : ℕ))) + s) - (n * (4398046511104 : ℕ))) else (4611686018427387904 : ℕ)))
theorem finish_eq [Nm] (R : ℕ → ℕ → ℕ) (d : Chance.Draw) (m : ℕ) (n : ℕ) : finish R d m n = (let lim : ℕ := ((min (R (NR - (1 : ℕ)) (32 : ℕ)) (min (R (NR - (1 : ℕ)) (34 : ℕ)) (R (NR - (1 : ℕ)) (36 : ℕ)))) / (16777216 : ℕ)); let s : ℕ := (∑ i ∈ Finset.range n, (cbig (citem R d m lim i))); (if (((R (NR - (1 : ℕ)) (26 : ℕ)) < (4611686018427387904 : ℕ)) ∧ ((s < (9223372036854775808 : ℕ)) ∧ (∀ q : ℕ, q < (4 : ℕ) → (((nslots m ((2 : ℕ) * q)) * (16777216 : ℕ)) ≤ (R (NR - (1 : ℕ)) ((31 : ℕ) + ((2 : ℕ) * q))))))) then ((((562949953421312 : ℕ) + (R (NR - (1 : ℕ)) (26 : ℕ))) + s) - (n * (4398046511104 : ℕ))) else (4611686018427387904 : ℕ))) := by kernel_rfl
def pmu (pk : ℕ) : ℕ := ((((pk / (16 : ℕ)) % (1024 : ℕ)) + (1 : ℕ)))
def wPt (R : ℕ → ℕ → ℕ) (cur : ℕ → ℕ) (i : ℕ) : ℕ := (let a : ℕ := (cur (2 : ℕ)); let pk : ℕ := (cur (16 : ℕ)); let n : ℕ := (fn (E R a (21 : ℕ))); let b : ℕ := (if (i < n) then a else (cur (4 : ℕ))); let o : ℕ := (pto b); let p : ℕ := (pt R b o (if (i < n) then i else (i - n))); let x : ℕ := (if (i < n) then p else (mvp (cur (6 : ℕ)) ((pk % (8 : ℕ)) - (1 : ℕ)) p)); ((((x / (562949953421312 : ℕ)) * (pmu pk)) * (562949953421312 : ℕ)) + (x % (562949953421312 : ℕ))))
theorem wPt_eq (R : ℕ → ℕ → ℕ) (cur : ℕ → ℕ) (i : ℕ) : wPt R cur i = (let a : ℕ := (cur (2 : ℕ)); let pk : ℕ := (cur (16 : ℕ)); let n : ℕ := (fn (E R a (21 : ℕ))); let b : ℕ := (if (i < n) then a else (cur (4 : ℕ))); let o : ℕ := (pto b); let p : ℕ := (pt R b o (if (i < n) then i else (i - n))); let x : ℕ := (if (i < n) then p else (mvp (cur (6 : ℕ)) ((pk % (8 : ℕ)) - (1 : ℕ)) p)); ((((x / (562949953421312 : ℕ)) * (pmu pk)) * (562949953421312 : ℕ)) + (x % (562949953421312 : ℕ)))) := by kernel_rfl
def live (S : ℕ) (i : ℕ) : ℕ := ((if ((i < (fn S)) ∧ ((fcl S) < (3 : ℕ))) then (1 : ℕ) else (0 : ℕ)))
theorem live_eq (S : ℕ) (i : ℕ) : live S i = ((if ((i < (fn S)) ∧ ((fcl S) < (3 : ℕ))) then (1 : ℕ) else (0 : ℕ))) := by kernel_rfl
def hexR (R : ℕ → ℕ → ℕ) (cur : ℕ → ℕ) (S : ℕ) (o : ℕ) (A1 : ℕ) : ℕ := (let c : ℕ := (dst (S / (72057594037927936 : ℕ)) (128 : ℕ)); let s : ℕ := (if (S < (9223372036854775808 : ℕ)) then (1 : ℕ) else (0 : ℕ)); let n : ℕ := (fn S); let t : ℕ := ((((2 : ℕ) * (fk S)) + (3 : ℕ)) * (1200 : ℕ)); let P (i : ℕ) : ℕ := ((wPt R cur i)); let pot (p : ℕ) : ℕ := ((((∑ i ∈ Finset.range n, (hpot t s p (P i))) - (n * (9007199254740992 : ℕ))) * (SH (t / (1200 : ℕ))))); let sgd (p : ℕ) : ℕ := ((offs (562949986975744 : ℕ) (p % (281474976710656 : ℕ)) ((p / (281474976710656 : ℕ)) + s))); let x : ℕ := ((∑ i ∈ Finset.range n, (sgd (P i))) - ((n * (562949986975744 : ℕ)) + (c * (140668777263104 : ℕ)))); let u : ℕ := ((px x) / c); let v : ℕ := ((py x) / c); let y : ℕ := (if (((dst u (4096 : ℕ)) + (dst v (4096 : ℕ))) < (600 : ℕ)) then (pot (((v * (16777216 : ℕ)) + u) + (140668777263104 : ℕ))) else (0 : ℕ)); let z : ℕ := ((((MONO (fk S)) * c) * c) + A1); ((1 : ℕ) + (min (z - ((y * (2 : ℕ)) * c)) ((1424967069597696 : ℕ) - ((lg (∑ i ∈ Finset.range n, (if (((((P i) / (281474976710656 : ℕ)) + s) % (2 : ℕ)) = (0 : ℕ)) then (ce ((1280 : ℕ) - ((z - (((pot (P i)) * (2 : ℕ)) * c)) / (1099511627776 : ℕ)))) else (0 : ℕ)))) / (4 : ℕ))))))
def hword (R : ℕ → ℕ → ℕ) (cur : ℕ → ℕ) (row : ℕ) (S : ℕ) (j : ℕ) : ℕ := ((if (j = (27 : ℕ)) then (haux (R (row - (1 : ℕ)) (27 : ℕ)) (cur (0 : ℕ)) S row) else (if ((fcl S) = (3 : ℕ)) then (0 : ℕ) else (if (j = (22 : ℕ)) then (hnorms S (cur (18 : ℕ)) (cur (19 : ℕ)) (cur (20 : ℕ))) else (if (j = (23 : ℕ)) then (htime S (cur (17 : ℕ)) (cur (18 : ℕ)) (cur (19 : ℕ)) (cur (13 : ℕ)) (1 : ℕ) (if ((hwhen S) = (1 : ℕ)) then (hexR R cur S (0 : ℕ) (cur (19 : ℕ))) else (0 : ℕ))) else (hmass S (cur (22 : ℕ)) (cur (23 : ℕ))))))))
theorem ybar_eq (W : ℕ) (db : ℕ) : ybar W db = ((exU (((((W / (2 : ℕ)) + db) + LAM) + (3511864557617276 : ℕ)) - (36028797018963968 : ℕ)))) := by kernel_rfl
theorem repPay_eq (W : ℕ) (S : ℕ) (A1 : ℕ) (J : ℕ) (c1 : ℕ) (n : ℕ) : repPay W S A1 J c1 n = (let e : ℕ := (er S); (exU ((((((W / (2 : ℕ)) + LAM) + (3511864559190140 : ℕ)) + ((2 : ℕ) * (n * ((c1 / (2 : ℕ)) + e)))) + ((2 : ℕ) * (min (4487382489618818 : ℕ) (lg (n * (((J / (2 : ℕ)) + (c1 / (2 : ℕ))) + e)))))) - ((8974764979237636 : ℕ) + ((2 : ℕ) * (n * (A1 - e))))))) := by kernel_rfl
theorem shapeM_eq (S : ℕ) (Sa : ℕ) (Sb : ℕ) (z : ℕ) (mu : ℕ) : shapeM S Sa Sb z mu = ((if (((fk S) = (fk Sa)) ∧ ((((fn S) = ((fn Sa) + (fn Sb))) ∨ (((fcl S) = (3 : ℕ)) ∧ (((((fn Sa) * (fq Sa)) + ((fn Sb) * (fq Sb))) * mu) ≤ ((fn S) * (fq S))))) ∧ ((((max (fq Sa) (fq Sb)) * mu) ≤ (fq S)) ∧ ((max (frb Sa) ((frb Sb) + (zn z))) ≤ (frb S))))) then (1 : ℕ) else (0 : ℕ))) := by kernel_rfl
def wPay (R : ℕ → ℕ → ℕ) (cur : ℕ → ℕ) (S : ℕ) (pk : ℕ) : ℕ := (let a : ℕ := (cur (2 : ℕ)); let b : ℕ := (cur (4 : ℕ)); let Sa : ℕ := (E R a (21 : ℕ)); let W : ℕ := (cur (17 : ℕ)); let y : ℕ := (ybar W (cur (25 : ℕ))); (if (((pk % (8 : ℕ)) < (5 : ℕ)) ∧ (((y * ((pk / (8 : ℕ)) % (2 : ℕ))) ≤ (64424509440 : ℕ)) ∧ (((fk S) < (36 : ℕ)) ∧ ((if ((pk % (8 : ℕ)) < (3 : ℕ)) then ((shapeM S Sa (E R b (21 : ℕ)) (cur (6 : ℕ)) (pmu pk)) = (1 : ℕ)) else (((fk S) = ((fk Sa) + ((pk % (8 : ℕ)) / (4 : ℕ)))) ∧ (((fn S) = (fn Sa)) ∧ ((((fq Sa) * (pmu pk)) ≤ (fq S)) ∧ ((frb Sa) ≤ (frb S)))))) ∧ (((fcl S) = (3 : ℕ)) ∨ (((fng S) = (8 : ℕ)) ∧ (((fsl (cur (23 : ℕ))) = (cur (13 : ℕ))) ∧ ((good W (cur (18 : ℕ)) (cur (19 : ℕ)) (cur (20 : ℕ)) S (cur (22 : ℕ)) (cur (23 : ℕ)) (cur (24 : ℕ))) = (1 : ℕ))))))))) then ((if (((fcl S) = (3 : ℕ)) ∧ ((W % (2 : ℕ)) = (0 : ℕ))) then (y + (if (((pk / (8 : ℕ)) % (2 : ℕ)) = (1 : ℕ)) then (pen y y) else (0 : ℕ))) else (0 : ℕ)) + (if ((pk % (16 : ℕ)) = (1 : ℕ)) then (repPay W Sa (E R a (19 : ℕ)) (cur (7 : ℕ)) (cur (10 : ℕ)) ((pmu pk) * (pmu pk))) else (0 : ℕ))) else (4611686018427387904 : ℕ)))
theorem wPay_eq (R : ℕ → ℕ → ℕ) (cur : ℕ → ℕ) (S : ℕ) (pk : ℕ) : wPay R cur S pk = (let a : ℕ := (cur (2 : ℕ)); let b : ℕ := (cur (4 : ℕ)); let Sa : ℕ := (E R a (21 : ℕ)); let W : ℕ := (cur (17 : ℕ)); let y : ℕ := (ybar W (cur (25 : ℕ))); (if (((pk % (8 : ℕ)) < (5 : ℕ)) ∧ (((y * ((pk / (8 : ℕ)) % (2 : ℕ))) ≤ (64424509440 : ℕ)) ∧ (((fk S) < (36 : ℕ)) ∧ ((if ((pk % (8 : ℕ)) < (3 : ℕ)) then ((shapeM S Sa (E R b (21 : ℕ)) (cur (6 : ℕ)) (pmu pk)) = (1 : ℕ)) else (((fk S) = ((fk Sa) + ((pk % (8 : ℕ)) / (4 : ℕ)))) ∧ (((fn S) = (fn Sa)) ∧ ((((fq Sa) * (pmu pk)) ≤ (fq S)) ∧ ((frb Sa) ≤ (frb S)))))) ∧ (((fcl S) = (3 : ℕ)) ∨ (((fng S) = (8 : ℕ)) ∧ (((fsl (cur (23 : ℕ))) = (cur (13 : ℕ))) ∧ ((good W (cur (18 : ℕ)) (cur (19 : ℕ)) (cur (20 : ℕ)) S (cur (22 : ℕ)) (cur (23 : ℕ)) (cur (24 : ℕ))) = (1 : ℕ))))))))) then ((if (((fcl S) = (3 : ℕ)) ∧ ((W % (2 : ℕ)) = (0 : ℕ))) then (y + (if (((pk / (8 : ℕ)) % (2 : ℕ)) = (1 : ℕ)) then (pen y y) else (0 : ℕ))) else (0 : ℕ)) + (if ((pk % (16 : ℕ)) = (1 : ℕ)) then (repPay W Sa (E R a (19 : ℕ)) (cur (7 : ℕ)) (cur (10 : ℕ)) ((pmu pk) * (pmu pk))) else (0 : ℕ))) else (4611686018427387904 : ℕ))) := by kernel_rfl
def wCon (R : ℕ → ℕ → ℕ) (cur : ℕ → ℕ) (row : ℕ) (j : ℕ) : ℕ := (let S : ℕ := (cur (21 : ℕ)); (if ((28 : ℕ) ≤ j) then ((if ((fk (R (row - (1 : ℕ)) (21 : ℕ))) = (fk S)) then (R (row - (1 : ℕ)) j) else (0 : ℕ)) + (if (((28 : ℕ) + (fcl S)) = j) then (cur (24 : ℕ)) else (0 : ℕ))) else (if (j = (25 : ℕ)) then (if ((cur (16 : ℕ)) = (0 : ℕ)) then (0 : ℕ) else (dbar (fk S) (cur (18 : ℕ)) (cur (19 : ℕ)) (cur (20 : ℕ)) (er S) (cur (13 : ℕ)))) else (if (j = (26 : ℕ)) then ((R (row - (1 : ℕ)) (26 : ℕ)) + (if ((fk S) < (fk (R (row - (1 : ℕ)) (21 : ℕ)))) then (4611686018427387904 : ℕ) else (if ((cur (16 : ℕ)) ≠ (0 : ℕ)) then (wPay R cur S (cur (16 : ℕ))) else (if ((fcl S) = (3 : ℕ)) then (0 : ℕ) else (4611686018427387904 : ℕ))))) else (hword R cur row S j)))))
theorem wCon_eq (R : ℕ → ℕ → ℕ) (cur : ℕ → ℕ) (row : ℕ) (j : ℕ) : wCon R cur row j = (let S : ℕ := (cur (21 : ℕ)); (if ((28 : ℕ) ≤ j) then ((if ((fk (R (row - (1 : ℕ)) (21 : ℕ))) = (fk S)) then (R (row - (1 : ℕ)) j) else (0 : ℕ)) + (if (((28 : ℕ) + (fcl S)) = j) then (cur (24 : ℕ)) else (0 : ℕ))) else (if (j = (25 : ℕ)) then (if ((cur (16 : ℕ)) = (0 : ℕ)) then (0 : ℕ) else (dbar (fk S) (cur (18 : ℕ)) (cur (19 : ℕ)) (cur (20 : ℕ)) (er S) (cur (13 : ℕ)))) else (if (j = (26 : ℕ)) then ((R (row - (1 : ℕ)) (26 : ℕ)) + (if ((fk S) < (fk (R (row - (1 : ℕ)) (21 : ℕ)))) then (4611686018427387904 : ℕ) else (if ((cur (16 : ℕ)) ≠ (0 : ℕ)) then (wPay R cur S (cur (16 : ℕ))) else (if ((fcl S) = (3 : ℕ)) then (0 : ℕ) else (4611686018427387904 : ℕ))))) else (hword R cur row S j))))) := by kernel_rfl
def hshape2 (R : ℕ → ℕ → ℕ) (cur : ℕ → ℕ) (pk : ℕ) (k : ℕ) : ℕ := (let kind : ℕ := (pk % (8 : ℕ)); let a : ℕ := (cur (2 : ℕ)); let Sa : ℕ := (E R a (21 : ℕ)); let b : ℕ := (cur (4 : ℕ)); let Sb : ℕ := (if (kind < (3 : ℕ)) then (E R b (21 : ℕ)) else (0 : ℕ)); let z : ℕ := (cur (6 : ℕ)); let A0 : ℕ := (cur (18 : ℕ)); let A1 : ℕ := (cur (19 : ℕ)); let A2 : ℕ := (cur (20 : ℕ)); let W : ℕ := (cur (17 : ℕ)); let x : ℕ := (((if (kind < (3 : ℕ)) then ((((hjoin Sa Sb (kind - (1 : ℕ))) / (256 : ℕ)) * (256 : ℕ)) + ((max (frb Sa) ((frb Sb) + (zn z))) * (8589934592 : ℕ))) else (((Sa / (262144 : ℕ)) * (262144 : ℕ)) + ((fn Sa) * (256 : ℕ)))) + (131072 : ℕ)) + (k * (4 : ℕ))); let n : ℕ := (((fn Sa) + (fn Sb)) - (63 : ℕ)); let S : ℕ := ((x + (((fq x) * (((pmu pk) + (min n (1 : ℕ))) - (1 : ℕ))) * (262144 : ℕ))) - (n * (256 : ℕ))); let db : ℕ := (if ((A1 < (549755813888 : ℕ)) ∨ ((A2 + (1688849860263936 : ℕ)) < A0)) then (dbar k A0 A1 A2 (er S) (cur (13 : ℕ))) else (36028797018963968 : ℕ)); (S + (if (((44 : ℕ) < (fn S)) ∨ (((8500 : ℕ) < ((fn S) * (fq S))) ∨ (((2097152 : ℕ) < (frb S)) ∨ (((31 : ℕ) ≤ k) ∨ ((((11 : ℕ) < k) ∧ ((A0 < ((2 : ℕ) * (er S))) ∨ (((21 : ℕ) < k) ∧ ((40613731301835369 : ℕ) < ((((W / (2 : ℕ)) + (lg ((er S) + ((min A0 (140737488355328 : ℕ)) / (300 : ℕ))))) + (k * (97551793252583 : ℕ))) + (985162418487296 : ℕ)))))) ∨ (((hdrop S A1 db W) = (1 : ℕ)) ∨ ((36028797018963968 : ℕ) < ((((W / (2 : ℕ)) + (985162418487296 : ℕ)) + (LN (fn S))) + (LN (min (4095 : ℕ) ((fn S) * (fq S)))))))))))) then (3 : ℕ) else (hclass S A0 A1 A2))))
def hshape (R : ℕ → ℕ → ℕ) (cur : ℕ → ℕ) (row : ℕ) (kind : ℕ) : ℕ := (let k : ℕ := ((fk (R (row - (1 : ℕ)) (21 : ℕ))) + (((cur (0 : ℕ)) / (8 : ℕ)) % (2 : ℕ))); (if (kind = (0 : ℕ)) then ((k * (4 : ℕ)) + (3 : ℕ)) else (hshape2 R cur kind k)))
def wAM (R : ℕ → ℕ → ℕ) (cur : ℕ → ℕ) (a : ℕ) (kind : ℕ) (j : ℕ) : ℕ := (let b : ℕ := (cur (4 : ℕ)); let J : ℕ := (cur (7 : ℕ)); let c1 : ℕ := (cur (10 : ℕ)); let x : ℕ := ((E R a j) + (E R b j)); let c : ℕ := (if (j = (18 : ℕ)) then (sadd J c1) else (if (j = (19 : ℕ)) then c1 else (cur (11 : ℕ)))); (mA x c (kind - (1 : ℕ))))
theorem wAM_eq (R : ℕ → ℕ → ℕ) (cur : ℕ → ℕ) (a : ℕ) (kind : ℕ) (j : ℕ) : wAM R cur a kind j = (let b : ℕ := (cur (4 : ℕ)); let J : ℕ := (cur (7 : ℕ)); let c1 : ℕ := (cur (10 : ℕ)); let x : ℕ := ((E R a j) + (E R b j)); let c : ℕ := (if (j = (18 : ℕ)) then (sadd J c1) else (if (j = (19 : ℕ)) then c1 else (cur (11 : ℕ)))); (mA x c (kind - (1 : ℕ)))) := by kernel_rfl
def selfA (R : ℕ → ℕ → ℕ) (a : ℕ) (S : ℕ) (kk : ℕ) : ℕ := (let x : ℕ := (cross R a a S S kk (18014398777917440 : ℕ)); (spos x))
theorem selfA_eq (R : ℕ → ℕ → ℕ) (a : ℕ) (S : ℕ) (kk : ℕ) : selfA R a S kk = (let x : ℕ := (cross R a a S S kk (18014398777917440 : ℕ)); (spos x)) := by kernel_rfl
def wAN (R : ℕ → ℕ → ℕ) (a : ℕ) (S : ℕ) : ℕ := batch.T.BwAN (cross R) a S 0
theorem wAN_eq (R : ℕ → ℕ → ℕ) (a : ℕ) (S : ℕ) : wAN R a S = ((selfA R a S (((2 : ℕ) * (fk S)) + (7 : ℕ)))) := wbox (batch.T.BwAN (cross R) a S) (by kernel_rfl) ((batch.T.BwAN.eq_def ..).trans (by kernel_rfl))
def wA (R : ℕ → ℕ → ℕ) (cur : ℕ → ℕ) (pk : ℕ) (j : ℕ) : ℕ := (let a : ℕ := (cur (2 : ℕ)); (if (pk = (0 : ℕ)) then (0 : ℕ) else (((pmu pk) * (pmu pk)) * (if ((pk % (8 : ℕ)) < (3 : ℕ)) then (wAM R cur a (pk % (8 : ℕ)) j) else (if ((j + ((pk % (8 : ℕ)) / (4 : ℕ))) < (21 : ℕ)) then (E R a (j + ((pk % (8 : ℕ)) / (4 : ℕ)))) else (wAN R a (E R a (21 : ℕ))))))))
theorem wA_eq (R : ℕ → ℕ → ℕ) (cur : ℕ → ℕ) (pk : ℕ) (j : ℕ) : wA R cur pk j = (let a : ℕ := (cur (2 : ℕ)); (if (pk = (0 : ℕ)) then (0 : ℕ) else (((pmu pk) * (pmu pk)) * (if ((pk % (8 : ℕ)) < (3 : ℕ)) then (wAM R cur a (pk % (8 : ℕ)) j) else (if ((j + ((pk % (8 : ℕ)) / (4 : ℕ))) < (21 : ℕ)) then (E R a (j + ((pk % (8 : ℕ)) / (4 : ℕ)))) else (wAN R a (E R a (21 : ℕ)))))))) := by kernel_rfl
def wt (R : ℕ → ℕ → ℕ) (w : ℕ) (a : ℕ) (j : ℕ) : ℕ := ((wt2 R w a j (wraw R a j)))
theorem wt_eq (R : ℕ → ℕ → ℕ) (w : ℕ) (a : ℕ) (j : ℕ) : wt R w a j = ((wt2 R w a j (wraw R a j))) := by kernel_rfl
def coef (R : ℕ → ℕ → ℕ) (w : ℕ) (a : ℕ) (b : ℕ) (Sa : ℕ) (Sb : ℕ) (J : ℕ) (j : ℕ) (rho : ℕ) : ℕ := ((coef2 w (wt R w a j) (wt R w b j) Sa Sb J rho))
theorem coef_eq (R : ℕ → ℕ → ℕ) (w : ℕ) (a : ℕ) (b : ℕ) (Sa : ℕ) (Sb : ℕ) (J : ℕ) (j : ℕ) (rho : ℕ) : coef R w a b Sa Sb J j rho = ((coef2 w (wt R w a j) (wt R w b j) Sa Sb J rho)) := by kernel_rfl
def wWB (R : ℕ → ℕ → ℕ) (cur : ℕ → ℕ) (a : ℕ) (Sa : ℕ) (pk : ℕ) : ℕ := (let b : ℕ := (cur (4 : ℕ)); let hi : ℕ := (cur (15 : ℕ)); let lo : ℕ := (if (((hi + pk) % (2 : ℕ)) = (1 : ℕ)) then (coef R (1 : ℕ) a b Sa (E R b (21 : ℕ)) (cur (7 : ℕ)) (cur (13 : ℕ)) (cur (14 : ℕ))) else (0 : ℕ)); (upr (flp hi pk) (flp lo pk) (3902071730103320 : ℕ) (lg (pk / (16384 : ℕ)))))
theorem wWB_eq (R : ℕ → ℕ → ℕ) (cur : ℕ → ℕ) (a : ℕ) (Sa : ℕ) (pk : ℕ) : wWB R cur a Sa pk = (let b : ℕ := (cur (4 : ℕ)); let hi : ℕ := (cur (15 : ℕ)); let lo : ℕ := (if (((hi + pk) % (2 : ℕ)) = (1 : ℕ)) then (coef R (1 : ℕ) a b Sa (E R b (21 : ℕ)) (cur (7 : ℕ)) (cur (13 : ℕ)) (cur (14 : ℕ))) else (0 : ℕ)); (upr (flp hi pk) (flp lo pk) (3902071730103320 : ℕ) (lg (pk / (16384 : ℕ))))) := by kernel_rfl
theorem debt_eq (W : ℕ) (db : ℕ) : debt W db = ((((((W / (2 : ℕ)) * (2 : ℕ)) + LAM) + (3511864558141564 : ℕ)) - ((36028797018963968 : ℕ) + (lg ((68719476736 : ℕ) - (ybar W db)))))) := by kernel_rfl
theorem debtP_eq (db : ℕ) (kl : ℕ) : debtP db kl = ((min (65536 : ℕ) (exU ((((kl + LAM) + ((2 : ℕ) * db)) + (1818299699710245 : ℕ)) - (72057594037927936 : ℕ))))) := by kernel_rfl
theorem debtW_eq (W : ℕ) (db : ℕ) : debtW W db = (let kl : ℕ := (debt W db); ((kl + (1372122264097767 : ℕ)) - (lg (debtP db kl)))) := by kernel_rfl
theorem etop_eq (S : ℕ) (A0 : ℕ) (A1 : ℕ) (ts : ℕ) : etop S A0 A1 ts = (let e : ℕ := (er S); (lerpU (A0 + e) (A1 + e) (fsl ts))) := by kernel_rfl
theorem scaled_eq (l : ℕ) (mu : ℕ) (e : ℕ) : scaled l mu e = ((((l + (((mu * mu) - (1 : ℕ)) * e)) + (524288 : ℕ)) - (lg (mu * mu)))) := by kernel_rfl
def negw (l : ℕ) : ℕ := (((l * (2 : ℕ)) + (min l (1 : ℕ))))
def wWD (R : ℕ → ℕ → ℕ) (t : ℕ) (S : ℕ) (r : ℕ) (mu : ℕ) : ℕ := (let db : ℕ := (R t (25 : ℕ)); let l : ℕ := (debtW (R t (17 : ℕ)) db); let e : ℕ := (etop S (R t (18 : ℕ)) (R t (19 : ℕ)) (R t (23 : ℕ))); let w : ℕ := (scaled (scaled l mu e) mu e); (if (r = (0 : ℕ)) then (((l + db) - (35931245225187097 : ℕ)) * (2 : ℕ)) else (if (r < (3 : ℕ)) then (w * (2 : ℕ)) else (negw ((w + (195103585980878 : ℕ)) - ((mu * mu) * e))))))
theorem wWD_eq (R : ℕ → ℕ → ℕ) (t : ℕ) (S : ℕ) (r : ℕ) (mu : ℕ) : wWD R t S r mu = (let db : ℕ := (R t (25 : ℕ)); let l : ℕ := (debtW (R t (17 : ℕ)) db); let e : ℕ := (etop S (R t (18 : ℕ)) (R t (19 : ℕ)) (R t (23 : ℕ))); let w : ℕ := (scaled (scaled l mu e) mu e); (if (r = (0 : ℕ)) then (((l + db) - (35931245225187097 : ℕ)) * (2 : ℕ)) else (if (r < (3 : ℕ)) then (w * (2 : ℕ)) else (negw ((w + (195103585980878 : ℕ)) - ((mu * mu) * e)))))) := by kernel_rfl
def uval (R : ℕ → ℕ → ℕ) (w : ℕ) (q : ℕ) (a : ℕ) (j : ℕ) : ℕ := ((if (q = (6 : ℕ)) then (pball w (LB a (28 : ℕ)) (LB a (29 : ℕ)) j) else (wt R w a (268435455 : ℕ))))
theorem uval_eq (R : ℕ → ℕ → ℕ) (w : ℕ) (q : ℕ) (a : ℕ) (j : ℕ) : uval R w q a j = ((if (q = (6 : ℕ)) then (pball w (LB a (28 : ℕ)) (LB a (29 : ℕ)) j) else (wt R w a (268435455 : ℕ)))) := by kernel_rfl
def wWU [Nm] (R : ℕ → ℕ → ℕ) (q : ℕ) (t : ℕ) (a : ℕ) (S : ℕ) (r : ℕ) (j : ℕ) (pk : ℕ) : ℕ := (let hi : ℕ := (uval R (0 : ℕ) q a j); let x : ℕ := (upr hi (if ((hi % (2 : ℕ)) = (1 : ℕ)) then (uval R (1 : ℕ) q a j) else (0 : ℕ)) ((lsh q t) + (1560828692041328 : ℕ)) ((36028797018963968 : ℕ) + (lg r))); (if ((pmu pk) = (1 : ℕ)) then x else ((scaled (x / (2 : ℕ)) (pmu pk) ((E R a (19 : ℕ)) + (er S))) * (2 : ℕ))))
theorem wWU_eq [Nm] (R : ℕ → ℕ → ℕ) (q : ℕ) (t : ℕ) (a : ℕ) (S : ℕ) (r : ℕ) (j : ℕ) (pk : ℕ) : wWU R q t a S r j pk = (let hi : ℕ := (uval R (0 : ℕ) q a j); let x : ℕ := (upr hi (if ((hi % (2 : ℕ)) = (1 : ℕ)) then (uval R (1 : ℕ) q a j) else (0 : ℕ)) ((lsh q t) + (1560828692041328 : ℕ)) ((36028797018963968 : ℕ) + (lg r))); (if ((pmu pk) = (1 : ℕ)) then x else ((scaled (x / (2 : ℕ)) (pmu pk) ((E R a (19 : ℕ)) + (er S))) * (2 : ℕ)))) := by kernel_rfl
def task [Nm] (m : ℕ) (q : ℕ) (c : ℕ) : ℕ := ((if ((q % (2 : ℕ)) = (1 : ℕ)) then (c / (16777216 : ℕ)) else (((c / (16777216 : ℕ)) * NM) + (m % NM))))
def wW [Nm] (R : ℕ → ℕ → ℕ) (cur : ℕ → ℕ) (m : ℕ) (q : ℕ) (a : ℕ) (S : ℕ) (pk : ℕ) : ℕ := (let c : ℕ := ((cur (1 : ℕ)) / (2048 : ℕ)); (if (((2 : ℕ) ≤ q) ∧ (q ≤ (4 : ℕ))) then (wWB R cur a S pk) else (if (q = (5 : ℕ)) then (wWD R (a - NL) S (sr (cur (3 : ℕ))) (pmu pk)) else (wWU R q (task m q c) a S (sr (cur (3 : ℕ))) (cur (13 : ℕ)) pk))))
theorem wW_eq [Nm] (R : ℕ → ℕ → ℕ) (cur : ℕ → ℕ) (m : ℕ) (q : ℕ) (a : ℕ) (S : ℕ) (pk : ℕ) : wW R cur m q a S pk = (let c : ℕ := ((cur (1 : ℕ)) / (2048 : ℕ)); (if (((2 : ℕ) ≤ q) ∧ (q ≤ (4 : ℕ))) then (wWB R cur a S pk) else (if (q = (5 : ℕ)) then (wWD R (a - NL) S (sr (cur (3 : ℕ))) (pmu pk)) else (wWU R q (task m q c) a S (sr (cur (3 : ℕ))) (cur (13 : ℕ)) pk)))) := by kernel_rfl
def wFW [Nm] (R : ℕ → ℕ → ℕ) (cur : ℕ → ℕ) (m : ℕ) (pk : ℕ) : ℕ := (let a : ℕ := (cur (2 : ℕ)); (if (pk = (0 : ℕ)) then (0 : ℕ) else (wW R cur m ((cur (0 : ℕ)) % (8 : ℕ)) a (E R a (21 : ℕ)) pk)))
theorem wFW_eq [Nm] (R : ℕ → ℕ → ℕ) (cur : ℕ → ℕ) (m : ℕ) (pk : ℕ) : wFW R cur m pk = (let a : ℕ := (cur (2 : ℕ)); (if (pk = (0 : ℕ)) then (0 : ℕ) else (wW R cur m ((cur (0 : ℕ)) % (8 : ℕ)) a (E R a (21 : ℕ)) pk))) := by kernel_rfl
def build [Nm] (R : ℕ → ℕ → ℕ) (cur : ℕ → ℕ) (m : ℕ) (row : ℕ) (j : ℕ) : ℕ := ((if ((38 : ℕ) ≤ j) then (if ((live (cur (21 : ℕ)) (j - (38 : ℕ))) = (1 : ℕ)) then (wPt R cur (j - (38 : ℕ))) else (0 : ℕ)) else (if ((31 : ℕ) ≤ j) then (if (j = ((31 : ℕ) + ((cur (0 : ℕ)) % (8 : ℕ)))) then (((cur (1 : ℕ)) / (2048 : ℕ)) + (cur (12 : ℕ))) else (R (row - (1 : ℕ)) j)) else (if ((21 : ℕ) < j) then (wCon R cur row j) else (if (j = (21 : ℕ)) then (hshape R cur row (cur (16 : ℕ))) else (if ((17 : ℕ) < j) then (wA R cur (cur (16 : ℕ)) j) else (wFW R cur m (cur (16 : ℕ)))))))))
theorem build_eq [Nm] (R : ℕ → ℕ → ℕ) (cur : ℕ → ℕ) (m : ℕ) (row : ℕ) (j : ℕ) : build R cur m row j = ((if ((38 : ℕ) ≤ j) then (if ((live (cur (21 : ℕ)) (j - (38 : ℕ))) = (1 : ℕ)) then (wPt R cur (j - (38 : ℕ))) else (0 : ℕ)) else (if ((31 : ℕ) ≤ j) then (if (j = ((31 : ℕ) + ((cur (0 : ℕ)) % (8 : ℕ)))) then (((cur (1 : ℕ)) / (2048 : ℕ)) + (cur (12 : ℕ))) else (R (row - (1 : ℕ)) j)) else (if ((21 : ℕ) < j) then (wCon R cur row j) else (if (j = (21 : ℕ)) then (hshape R cur row (cur (16 : ℕ))) else (if ((17 : ℕ) < j) then (wA R cur (cur (16 : ℕ)) j) else (wFW R cur m (cur (16 : ℕ))))))))) := by kernel_rfl
def wb (R : ℕ → ℕ → ℕ) (d : Chance.Draw) (q : ℕ) (a : ℕ) (Sa : ℕ) (D : ℕ) (sel : ℕ) (ix : ℕ) : ℕ := ((if (q = (4 : ℕ)) then (dlo D) else (pick R (scl sel) D a Sa (Chance.randint d (ix + (1 : ℕ)) (tot R (scl sel) D a)))))
theorem wb_eq (R : ℕ → ℕ → ℕ) (d : Chance.Draw) (q : ℕ) (a : ℕ) (Sa : ℕ) (D : ℕ) (sel : ℕ) (ix : ℕ) : wb R d q a Sa D sel ix = ((if (q = (4 : ℕ)) then (dlo D) else (pick R (scl sel) D a Sa (Chance.randint d (ix + (1 : ℕ)) (tot R (scl sel) D a))))) := by kernel_rfl
def sf (x : ℕ) : ℕ := ((x % (33554432 : ℕ)))
theorem dbar2_eq (k : ℕ) (A0 : ℕ) (A1 : ℕ) (A2 : ℕ) (c0 : ℕ) (c1 : ℕ) (c2 : ℕ) (e : ℕ) (j : ℕ) (s : ℕ) : dbar2 k A0 A1 A2 c0 c1 c2 e j s = ((dbar k (mA A0 c0 s) (mA A1 c1 s) (mA A2 c2 s) e j)) := by kernel_rfl
theorem listed_eq (a : ℕ) (b : ℕ) (z : ℕ) : listed a b z = (let x : ℕ := (hfind a b z); let r : ℕ := (x / (1048576 : ℕ)); let i : ℕ := (x % (1048576 : ℕ)); (if ((r < NL) ∧ ((i < (evn r)) ∧ (((eva r i) = a) ∧ (((evb r i) = b) ∧ ((spZ (evs r i)) = z))))) then (1 : ℕ) else (0 : ℕ))) := by kernel_rfl
theorem frac_eq (a : ℕ) (b : ℕ) (Sa : ℕ) (Sb : ℕ) (z : ℕ) (J : ℕ) (c1 : ℕ) (c2 : ℕ) (rho : ℕ) (f0 : ℕ) (s : ℕ) : frac a b Sa Sb z J c1 c2 rho f0 s = (let A1 : ℕ := ((LB a (19 : ℕ)) + (LB b (19 : ℕ))); let db : ℕ := (dbar2 (fk Sa) ((LB a (18 : ℕ)) + (LB b (18 : ℕ))) A1 ((LB a (20 : ℕ)) + (LB b (20 : ℕ))) (sadd J c1) c1 c2 (er2 Sa Sb) (268435456 : ℕ) s); let l : ℕ := (((((((rho + ((LB a (17 : ℕ)) / (2 : ℕ))) + ((LB b (17 : ℕ)) / (2 : ℕ))) + (lg ((J / (2 : ℕ)) + (erJ Sa Sb)))) + LAM) + db) + (145135551643648 : ℕ)) - (111012944854469394 : ℕ)); let x : ℕ := (hfrac Sa Sb (mA A1 c1 s) db l s); let n : ℕ := (ce (max ((l / (4398046511104 : ℕ)) - ((8192 : ℕ) + (fte (LB a (23 : ℕ))))) x)); (if ((n ≤ (65536 : ℕ)) ∨ ((listed a b (((2 : ℕ) * z) + s)) = (1 : ℕ))) then f0 else ((hfrac2 f0 n l) % (((f0 * (65536 : ℕ)) / (ce ((l / (4398046511104 : ℕ)) - ((8192 : ℕ) + (fte (LB a (23 : ℕ))))))) + (1 : ℕ))))) := by kernel_rfl
theorem wadv_eq (q : ℕ) (a : ℕ) (b : ℕ) (Sa : ℕ) (Sb : ℕ) (z : ℕ) (J : ℕ) (c1 : ℕ) (c2 : ℕ) (rho : ℕ) (p : ℕ) (f0 : ℕ) : wadv q a b Sa Sb z J c1 c2 rho p f0 = ((if ((q = (4 : ℕ)) ∧ (p = (65536 : ℕ))) then (min f0 (min (frac a b Sa Sb z J c1 c2 rho f0 (0 : ℕ)) (frac a b Sa Sb z J c1 c2 rho f0 (1 : ℕ)))) else f0)) := by kernel_rfl
theorem known_eq (a : ℕ) (b : ℕ) (z : ℕ) (w : ℕ) : known a b z w = ((if (NL ≤ a) then (0 : ℕ) else (if (w < (274877906944 : ℕ)) then (2 : ℕ) else (listed a b z)))) := by kernel_rfl
theorem floor_eq (k : ℕ) (l : ℕ) : floor k l = ((if (k = (1 : ℕ)) then (0 : ℕ) else (ce (min (900 : ℕ) ((l / (4398046511104 : ℕ)) - (16384 : ℕ)))))) := by kernel_rfl
theorem veto_eq (a : ℕ) (b : ℕ) (z : ℕ) (k : ℕ) (x : ℕ) : veto a b z k x = ((if ((k = (1 : ℕ)) ∨ ((k = (2 : ℕ)) ∧ ((listed a b z) = (1 : ℕ)))) then (0 : ℕ) else x)) := by kernel_rfl
theorem accept_eq (a : ℕ) (b : ℕ) (Sa : ℕ) (Sb : ℕ) (A0 : ℕ) (A1 : ℕ) (A2 : ℕ) (z : ℕ) (J : ℕ) (c1 : ℕ) (c2 : ℕ) (j : ℕ) (hi : ℕ) (u : ℕ) : accept a b Sa Sb A0 A1 A2 z J c1 c2 j hi u = (let c0 : ℕ := (sadd J c1); let e : ℕ := (er2 Sa Sb); let l : ℕ := (((hi / (2 : ℕ)) + LAM) + (3906469777138712 : ℕ)); let d0 : ℕ := (dbar2 (fk Sa) A0 A1 A2 c0 c1 c2 e j (0 : ℕ)); let d1 : ℕ := (dbar2 (fk Sa) A0 A1 A2 c0 c1 c2 e j (1 : ℕ)); let w0 : ℕ := (hwant Sa Sb (mA A1 c1 (0 : ℕ)) d0 hi (0 : ℕ)); let w1 : ℕ := (hwant Sa Sb (mA A1 c1 (1 : ℕ)) d1 hi (1 : ℕ)); let k0 : ℕ := (known a b ((2 : ℕ) * z) w0); let k1 : ℕ := (known a b (((2 : ℕ) * z) + (1 : ℕ)) w1); let f0 : ℕ := (floor k0 (l + d0)); let f1 : ℕ := (floor k1 (l + d1)); let p0 : ℕ := (max f0 (hshare f0 f1 w0 w1)); let p1 : ℕ := (max f1 (hshare f1 f0 w1 w0)); (if ((1099511627776 : ℕ) < (p0 + p1)) then (6 : ℕ) else (if (u < p0) then (veto a b ((2 : ℕ) * z) k0 ((p0 * (16384 : ℕ)) + (9 : ℕ))) else (if (u < (p0 + p1)) then (veto a b (((2 : ℕ) * z) + (1 : ℕ)) k1 ((p1 * (16384 : ℕ)) + (10 : ℕ))) else (0 : ℕ))))) := by kernel_rfl
def wpi (R : ℕ → ℕ → ℕ) (d : Chance.Draw) (a : ℕ) (b : ℕ) (Sa : ℕ) (Sb : ℕ) (z : ℕ) (J : ℕ) (c1 : ℕ) (c2 : ℕ) (f : ℕ) (j : ℕ) (hi : ℕ) (ix : ℕ) : ℕ := ((if ((f = (0 : ℕ)) ∨ ((268435456 : ℕ) ≤ j)) then (0 : ℕ) else (accept a b Sa Sb ((E R a (18 : ℕ)) + (E R b (18 : ℕ))) ((E R a (19 : ℕ)) + (E R b (19 : ℕ))) ((E R a (20 : ℕ)) + (E R b (20 : ℕ))) z J c1 c2 j hi (Chance.randint d (ix + (4 : ℕ)) (1099511627776 : ℕ)))))
theorem wpi_eq (R : ℕ → ℕ → ℕ) (d : Chance.Draw) (a : ℕ) (b : ℕ) (Sa : ℕ) (Sb : ℕ) (z : ℕ) (J : ℕ) (c1 : ℕ) (c2 : ℕ) (f : ℕ) (j : ℕ) (hi : ℕ) (ix : ℕ) : wpi R d a b Sa Sb z J c1 c2 f j hi ix = ((if ((f = (0 : ℕ)) ∨ ((268435456 : ℕ) ≤ j)) then (0 : ℕ) else (accept a b Sa Sb ((E R a (18 : ℕ)) + (E R b (18 : ℕ))) ((E R a (19 : ℕ)) + (E R b (19 : ℕ))) ((E R a (20 : ℕ)) + (E R b (20 : ℕ))) z J c1 c2 j hi (Chance.randint d (ix + (4 : ℕ)) (1099511627776 : ℕ))))) := by kernel_rfl
def index (m : ℕ) (row : ℕ) (zz : ℕ) : ℕ := (((m * (18014398509481984 : ℕ)) + (((row * (1024 : ℕ)) + ((zz / (2 : ℕ)) % (1024 : ℕ))) * (8 : ℕ))))
def wBin3 (R : ℕ → ℕ → ℕ) (cur : ℕ → ℕ) (d : Chance.Draw) (m : ℕ) (row : ℕ) (q : ℕ) (a : ℕ) (b : ℕ) (Sa : ℕ) (Sb : ℕ) (sel : ℕ) (zz : ℕ) (j : ℕ) : ℕ := (let v : ℕ := (vrest Sa Sb (cur (5 : ℕ))); let p : ℕ := (cur (9 : ℕ)); (if (p ≤ (v % (65536 : ℕ))) then (if (j = (12 : ℕ)) then (sf sel) else (0 : ℕ)) else (if (j < (12 : ℕ)) then (cross R a b Sa Sb (((2 : ℕ) * (fk Sa)) + (if (j = (10 : ℕ)) then (3 : ℕ) else (5 : ℕ))) (cur (6 : ℕ))) else (if (j = (12 : ℕ)) then (wadv q a b Sa Sb (cur (6 : ℕ)) (cur (7 : ℕ)) (cur (10 : ℕ)) (cur (11 : ℕ)) (cur (8 : ℕ)) p (sf sel)) else (if (j = (13 : ℕ)) then (slot (E R a (23 : ℕ)) v) else (if (j = (14 : ℕ)) then (rho2 (E R a (23 : ℕ)) v (cur (8 : ℕ)) p (cur (12 : ℕ)) (sf sel)) else (if (j = (15 : ℕ)) then (coef R (0 : ℕ) a b Sa Sb (cur (7 : ℕ)) (cur (13 : ℕ)) (cur (14 : ℕ))) else (wpi R d a b Sa Sb (cur (6 : ℕ)) (cur (7 : ℕ)) (cur (10 : ℕ)) (cur (11 : ℕ)) (cur (12 : ℕ)) (cur (13 : ℕ)) (cur (15 : ℕ)) (index m row zz)))))))))
theorem wBin3_eq (R : ℕ → ℕ → ℕ) (cur : ℕ → ℕ) (d : Chance.Draw) (m : ℕ) (row : ℕ) (q : ℕ) (a : ℕ) (b : ℕ) (Sa : ℕ) (Sb : ℕ) (sel : ℕ) (zz : ℕ) (j : ℕ) : wBin3 R cur d m row q a b Sa Sb sel zz j = (let v : ℕ := (vrest Sa Sb (cur (5 : ℕ))); let p : ℕ := (cur (9 : ℕ)); (if (p ≤ (v % (65536 : ℕ))) then (if (j = (12 : ℕ)) then (sf sel) else (0 : ℕ)) else (if (j < (12 : ℕ)) then (cross R a b Sa Sb (((2 : ℕ) * (fk Sa)) + (if (j = (10 : ℕ)) then (3 : ℕ) else (5 : ℕ))) (cur (6 : ℕ))) else (if (j = (12 : ℕ)) then (wadv q a b Sa Sb (cur (6 : ℕ)) (cur (7 : ℕ)) (cur (10 : ℕ)) (cur (11 : ℕ)) (cur (8 : ℕ)) p (sf sel)) else (if (j = (13 : ℕ)) then (slot (E R a (23 : ℕ)) v) else (if (j = (14 : ℕ)) then (rho2 (E R a (23 : ℕ)) v (cur (8 : ℕ)) p (cur (12 : ℕ)) (sf sel)) else (if (j = (15 : ℕ)) then (coef R (0 : ℕ) a b Sa Sb (cur (7 : ℕ)) (cur (13 : ℕ)) (cur (14 : ℕ))) else (wpi R d a b Sa Sb (cur (6 : ℕ)) (cur (7 : ℕ)) (cur (10 : ℕ)) (cur (11 : ℕ)) (cur (12 : ℕ)) (cur (13 : ℕ)) (cur (15 : ℕ)) (index m row zz))))))))) := by kernel_rfl
theorem vrng_eq (Sa : ℕ) (Sb : ℕ) (ts : ℕ) : vrng Sa Sb ts = ((vrange Sa Sb ts)) := by kernel_rfl
theorem corez_eq (ng : ℕ) (v : ℕ) : corez ng v = (let x : ℕ := (dpos (v / ng)); (mkz (v % ng) ((px x) + (25165824 : ℕ)) ((py x) + (25165824 : ℕ)))) := by kernel_rfl
def wz (R : ℕ → ℕ → ℕ) (d : Chance.Draw) (q : ℕ) (a : ℕ) (b : ℕ) (Sa : ℕ) (Sb : ℕ) (D : ℕ) (sel : ℕ) (v : ℕ) (ix : ℕ) : ℕ := ((if (q = (4 : ℕ)) then (corez (fng Sb) (sr sel)) else (place R a b Sa Sb (fam Sa (scl sel) D) v (Chance.randint d (ix + (3 : ℕ)) (HZ (fam Sa (scl sel) D))))))
theorem wz_eq (R : ℕ → ℕ → ℕ) (d : Chance.Draw) (q : ℕ) (a : ℕ) (b : ℕ) (Sa : ℕ) (Sb : ℕ) (D : ℕ) (sel : ℕ) (v : ℕ) (ix : ℕ) : wz R d q a b Sa Sb D sel v ix = ((if (q = (4 : ℕ)) then (corez (fng Sb) (sr sel)) else (place R a b Sa Sb (fam Sa (scl sel) D) v (Chance.randint d (ix + (3 : ℕ)) (HZ (fam Sa (scl sel) D)))))) := by kernel_rfl
def rhoX [Nm] (t : ℕ) (a : ℕ) (b : ℕ) (Sb : ℕ) (sel : ℕ) : ℕ := (((((36028797018963968 : ℕ) + (LN NM)) + (lg (sf sel))) - (((1170621519030996 : ℕ) + (lg (fng Sb))) + (half a b))))
theorem rhoX_eq [Nm] (t : ℕ) (a : ℕ) (b : ℕ) (Sb : ℕ) (sel : ℕ) : rhoX t a b Sb sel = (((((36028797018963968 : ℕ) + (LN NM)) + (lg (sf sel))) - (((1170621519030996 : ℕ) + (lg (fng Sb))) + (half a b)))) := by kernel_rfl
def rhoS [Nm] (R : ℕ → ℕ → ℕ) (q : ℕ) (t : ℕ) (a : ℕ) (b : ℕ) (Sa : ℕ) (Sb : ℕ) (D : ℕ) (sel : ℕ) (z : ℕ) : ℕ := ((rhoT R a b Sa Sb D sel z ((lsh q t) + (lg (tot R (scl sel) D a)))))
theorem rhoS_eq [Nm] (R : ℕ → ℕ → ℕ) (q : ℕ) (t : ℕ) (a : ℕ) (b : ℕ) (Sa : ℕ) (Sb : ℕ) (D : ℕ) (sel : ℕ) (z : ℕ) : rhoS R q t a b Sa Sb D sel z = ((rhoT R a b Sa Sb D sel z ((lsh q t) + (lg (tot R (scl sel) D a))))) := by kernel_rfl
def wrho [Nm] (R : ℕ → ℕ → ℕ) (q : ℕ) (t : ℕ) (a : ℕ) (b : ℕ) (Sa : ℕ) (Sb : ℕ) (D : ℕ) (sel : ℕ) (z : ℕ) : ℕ := ((if (q = (4 : ℕ)) then (rhoX t a b Sb sel) else (rhoS R q t a b Sa Sb D sel z)))
theorem wrho_eq [Nm] (R : ℕ → ℕ → ℕ) (q : ℕ) (t : ℕ) (a : ℕ) (b : ℕ) (Sa : ℕ) (Sb : ℕ) (D : ℕ) (sel : ℕ) (z : ℕ) : wrho R q t a b Sa Sb D sel z = ((if (q = (4 : ℕ)) then (rhoX t a b Sb sel) else (rhoS R q t a b Sa Sb D sel z))) := by kernel_rfl
theorem znorm_eq (z : ℕ) : znorm z = ((zn z)) := by kernel_rfl
def wBin2 [Nm] (R : ℕ → ℕ → ℕ) (cur : ℕ → ℕ) (d : Chance.Draw) (m : ℕ) (row : ℕ) (q : ℕ) (t : ℕ) (a : ℕ) (b : ℕ) (Sa : ℕ) (Sb : ℕ) (sel : ℕ) (zz : ℕ) (j : ℕ) : ℕ := (let D : ℕ := (desc q t Sa); (if (j = (6 : ℕ)) then (wz R d q a b Sa Sb D sel (cur (5 : ℕ)) (index m row zz)) else (if (j = (8 : ℕ)) then (wrho R q t a b Sa Sb D sel (cur (6 : ℕ))) else (if ((q = (4 : ℕ)) ∨ ((dX D) ≤ (znorm (cur (6 : ℕ))))) then (prob1 R (0 : ℕ) a b Sa Sb (E R a (23 : ℕ)) (cur (7 : ℕ)) (cur (8 : ℕ))) else (0 : ℕ)))))
theorem wBin2_eq [Nm] (R : ℕ → ℕ → ℕ) (cur : ℕ → ℕ) (d : Chance.Draw) (m : ℕ) (row : ℕ) (q : ℕ) (t : ℕ) (a : ℕ) (b : ℕ) (Sa : ℕ) (Sb : ℕ) (sel : ℕ) (zz : ℕ) (j : ℕ) : wBin2 R cur d m row q t a b Sa Sb sel zz j = (let D : ℕ := (desc q t Sa); (if (j = (6 : ℕ)) then (wz R d q a b Sa Sb D sel (cur (5 : ℕ)) (index m row zz)) else (if (j = (8 : ℕ)) then (wrho R q t a b Sa Sb D sel (cur (6 : ℕ))) else (if ((q = (4 : ℕ)) ∨ ((dX D) ≤ (znorm (cur (6 : ℕ))))) then (prob1 R (0 : ℕ) a b Sa Sb (E R a (23 : ℕ)) (cur (7 : ℕ)) (cur (8 : ℕ))) else (0 : ℕ))))) := by kernel_rfl
def wBin1 [Nm] (R : ℕ → ℕ → ℕ) (cur : ℕ → ℕ) (d : Chance.Draw) (m : ℕ) (row : ℕ) (q : ℕ) (a : ℕ) (Sa : ℕ) (sel : ℕ) (zz : ℕ) (j : ℕ) : ℕ := (let b : ℕ := (cur (4 : ℕ)); let Sb : ℕ := (E R b (21 : ℕ)); (if ((10 : ℕ) ≤ j) then (wBin3 R cur d m row q a b Sa Sb sel zz j) else (if (j = (5 : ℕ)) then (Chance.randint d ((index m row zz) + (2 : ℕ)) (vrng Sa Sb (E R a (23 : ℕ)))) else (if (j = (7 : ℕ)) then (cross R a b Sa Sb ((2 : ℕ) * (fk Sa)) (cur (6 : ℕ))) else (wBin2 R cur d m row q (task m q (zz / (2048 : ℕ))) a b Sa Sb sel zz j)))))
theorem wBin1_eq [Nm] (R : ℕ → ℕ → ℕ) (cur : ℕ → ℕ) (d : Chance.Draw) (m : ℕ) (row : ℕ) (q : ℕ) (a : ℕ) (Sa : ℕ) (sel : ℕ) (zz : ℕ) (j : ℕ) : wBin1 R cur d m row q a Sa sel zz j = (let b : ℕ := (cur (4 : ℕ)); let Sb : ℕ := (E R b (21 : ℕ)); (if ((10 : ℕ) ≤ j) then (wBin3 R cur d m row q a b Sa Sb sel zz j) else (if (j = (5 : ℕ)) then (Chance.randint d ((index m row zz) + (2 : ℕ)) (vrng Sa Sb (E R a (23 : ℕ)))) else (if (j = (7 : ℕ)) then (cross R a b Sa Sb ((2 : ℕ) * (fk Sa)) (cur (6 : ℕ))) else (wBin2 R cur d m row q (task m q (zz / (2048 : ℕ))) a b Sa Sb sel zz j))))) := by kernel_rfl
def wBin [Nm] (R : ℕ → ℕ → ℕ) (cur : ℕ → ℕ) (d : Chance.Draw) (m : ℕ) (row : ℕ) (q : ℕ) (sel : ℕ) (j : ℕ) : ℕ := batch.T.BwBin d m NM row R (E R) (pt R) (cross R) (dens R) cur q sel j 0
theorem wBin_eq [Nm] (R : ℕ → ℕ → ℕ) (cur : ℕ → ℕ) (d : Chance.Draw) (m : ℕ) (row : ℕ) (q : ℕ) (sel : ℕ) (j : ℕ) : wBin R cur d m row q sel j = (let a : ℕ := (cur (2 : ℕ)); let Sa : ℕ := (E R a (21 : ℕ)); let zz : ℕ := (cur (1 : ℕ)); (if (j = (4 : ℕ)) then (wb R d q a Sa (desc q (task m q (zz / (2048 : ℕ))) Sa) sel (index m row zz)) else (wBin1 R cur d m row q a Sa sel zz j))) := wbox (batch.T.BwBin d m NM row R (E R) (pt R) (cross R) (dens R) cur q sel j) (by kernel_rfl) ((batch.T.BwBin.eq_def ..).trans (by kernel_rfl))
def wDebt (R : ℕ → ℕ → ℕ) (cur : ℕ → ℕ) (sel : ℕ) (j : ℕ) : ℕ := batch.T.BwDebt (E R) (cross R) cur sel j 0
theorem wDebt_eq (R : ℕ → ℕ → ℕ) (cur : ℕ → ℕ) (sel : ℕ) (j : ℕ) : wDebt R cur sel j = (let a : ℕ := (cur (2 : ℕ)); let S : ℕ := (E R a (21 : ℕ)); let z : ℕ := ((hsep S) % (36028797018963968 : ℕ)); (if (j = (4 : ℕ)) then a else (if (j = (6 : ℕ)) then z else (if ((j = (7 : ℕ)) ∨ ((j = (10 : ℕ)) ∨ (j = (11 : ℕ)))) then (cross R a a S S (((2 : ℕ) * (fk S)) + (if (j = (7 : ℕ)) then (0 : ℕ) else (if (j = (10 : ℕ)) then (3 : ℕ) else (5 : ℕ)))) z) else (if (j = (13 : ℕ)) then (fsl (E R a (23 : ℕ))) else (if (j = (16 : ℕ)) then (if ((sr sel) = (0 : ℕ)) then (3 : ℕ) else ((sr sel) + (((hmu S (E R a (18 : ℕ))) % (1024 : ℕ)) * (16 : ℕ)))) else (0 : ℕ))))))) := wbox (batch.T.BwDebt (E R) (cross R) cur sel j) (by kernel_rfl) ((batch.T.BwDebt.eq_def ..).trans (by kernel_rfl))
def wUn (R : ℕ → ℕ → ℕ) (cur : ℕ → ℕ) (d : Chance.Draw) (m : ℕ) (row : ℕ) (q : ℕ) (sel : ℕ) (j : ℕ) : ℕ := (let a : ℕ := (cur (2 : ℕ)); let zz : ℕ := (cur (1 : ℕ)); (if (q = (6 : ℕ)) then (if (j = (13 : ℕ)) then (Chance.randint d ((index m row zz) + (1 : ℕ)) (268435456 : ℕ)) else (11 : ℕ)) else (if (j = (13 : ℕ)) then (0 : ℕ) else (((4 : ℕ) + (((hscale a (E R a (21 : ℕ)) (E R a (17 : ℕ)) (E R a (19 : ℕ))) % (1024 : ℕ)) * (16 : ℕ))) + (if (((sf sel) * (sr sel)) = (1099511627776 : ℕ)) then (0 : ℕ) else (8 : ℕ))))))
theorem wUn_eq (R : ℕ → ℕ → ℕ) (cur : ℕ → ℕ) (d : Chance.Draw) (m : ℕ) (row : ℕ) (q : ℕ) (sel : ℕ) (j : ℕ) : wUn R cur d m row q sel j = (let a : ℕ := (cur (2 : ℕ)); let zz : ℕ := (cur (1 : ℕ)); (if (q = (6 : ℕ)) then (if (j = (13 : ℕ)) then (Chance.randint d ((index m row zz) + (1 : ℕ)) (268435456 : ℕ)) else (11 : ℕ)) else (if (j = (13 : ℕ)) then (0 : ℕ) else (((4 : ℕ) + (((hscale a (E R a (21 : ℕ)) (E R a (17 : ℕ)) (E R a (19 : ℕ))) % (1024 : ℕ)) * (16 : ℕ))) + (if (((sf sel) * (sr sel)) = (1099511627776 : ℕ)) then (0 : ℕ) else (8 : ℕ)))))) := by kernel_rfl
def wScr [Nm] (R : ℕ → ℕ → ℕ) (cur : ℕ → ℕ) (d : Chance.Draw) (m : ℕ) (row : ℕ) (j : ℕ) : ℕ := (let q : ℕ := ((cur (0 : ℕ)) % (8 : ℕ)); let sel : ℕ := (cur (3 : ℕ)); (if (((scl sel) ≠ (3 : ℕ)) ∧ (((2 : ℕ) ≤ q) ∧ (q ≤ (4 : ℕ)))) then (wBin R cur d m row q sel j) else (if (j = (12 : ℕ)) then (sf sel) else (if ((scl sel) = (3 : ℕ)) then (0 : ℕ) else (if (q = (5 : ℕ)) then (wDebt R cur sel j) else (if ((j = (13 : ℕ)) ∨ (j = (16 : ℕ))) then (wUn R cur d m row q sel j) else (0 : ℕ)))))))
theorem wScr_eq [Nm] (R : ℕ → ℕ → ℕ) (cur : ℕ → ℕ) (d : Chance.Draw) (m : ℕ) (row : ℕ) (j : ℕ) : wScr R cur d m row j = (let q : ℕ := ((cur (0 : ℕ)) % (8 : ℕ)); let sel : ℕ := (cur (3 : ℕ)); (if (((scl sel) ≠ (3 : ℕ)) ∧ (((2 : ℕ) ≤ q) ∧ (q ≤ (4 : ℕ)))) then (wBin R cur d m row q sel j) else (if (j = (12 : ℕ)) then (sf sel) else (if ((scl sel) = (3 : ℕ)) then (0 : ℕ) else (if (q = (5 : ℕ)) then (wDebt R cur sel j) else (if ((j = (13 : ℕ)) ∨ (j = (16 : ℕ))) then (wUn R cur d m row q sel j) else (0 : ℕ))))))) := by kernel_rfl
theorem selX_eq (t : ℕ) (rem : ℕ) : selX t rem = (let i : ℕ := (own (4 : ℕ) t); let D : ℕ := (TD (0 : ℕ) i); let v : ℕ := ((t - (off (4 : ℕ) i)) + ((cnt (4 : ℕ) i) * (((16777216 : ℕ) - rem) / (4096 : ℕ)))); (if (v < ((area (dX D)) * (fng (LB (dlo D) (21 : ℕ))))) then (mksel v (0 : ℕ) (((rem - (1 : ℕ)) % (4096 : ℕ)) + (1 : ℕ))) else (mksel (0 : ℕ) (3 : ℕ) rem))) := by kernel_rfl
theorem selD0_eq (W : ℕ) (db : ℕ) (S : ℕ) (A1 : ℕ) (rem : ℕ) (u : ℕ) : selD0 W db S A1 rem u = ((if (((debtP db (debt W db)) * (16777216 : ℕ)) ≤ u) then (mksel (0 : ℕ) (3 : ℕ) rem) else (if ((hrep S db A1) = (0 : ℕ)) then (mksel (0 : ℕ) (0 : ℕ) rem) else (mksel (1 : ℕ) (0 : ℕ) (1 : ℕ))))) := by kernel_rfl
def selD (R : ℕ → ℕ → ℕ) (t : ℕ) (S : ℕ) (rem : ℕ) (u : ℕ) : ℕ := ((if (((((R t (16 : ℕ)) / (8 : ℕ)) % (2 : ℕ)) = (0 : ℕ)) ∨ (rem < (16777214 : ℕ))) then (mksel (0 : ℕ) (3 : ℕ) rem) else (if (rem = (16777214 : ℕ)) then (mksel (3 : ℕ) (0 : ℕ) rem) else (if (rem = (16777215 : ℕ)) then (mksel (2 : ℕ) (0 : ℕ) (1 : ℕ)) else (selD0 (R t (17 : ℕ)) (R t (25 : ℕ)) S (R t (19 : ℕ)) rem u)))))
theorem selD_eq (R : ℕ → ℕ → ℕ) (t : ℕ) (S : ℕ) (rem : ℕ) (u : ℕ) : selD R t S rem u = ((if (((((R t (16 : ℕ)) / (8 : ℕ)) % (2 : ℕ)) = (0 : ℕ)) ∨ (rem < (16777214 : ℕ))) then (mksel (0 : ℕ) (3 : ℕ) rem) else (if (rem = (16777214 : ℕ)) then (mksel (3 : ℕ) (0 : ℕ) rem) else (if (rem = (16777215 : ℕ)) then (mksel (2 : ℕ) (0 : ℕ) (1 : ℕ)) else (selD0 (R t (17 : ℕ)) (R t (25 : ℕ)) S (R t (19 : ℕ)) rem u))))) := by kernel_rfl
def rate0 (R : ℕ → ℕ → ℕ) (h : ℕ) (c : ℕ) (D : ℕ) (a : ℕ) (S : ℕ) (nb : ℕ) (ts : ℕ) (ls : ℕ) : ℕ := (let tt : ℕ := (tot R c D a); (if (tt = (0 : ℕ)) then (0 : ℕ) else (rate h c D S nb ts (ls + (lg tt)))))
theorem rate0_eq (R : ℕ → ℕ → ℕ) (h : ℕ) (c : ℕ) (D : ℕ) (a : ℕ) (S : ℕ) (nb : ℕ) (ts : ℕ) (ls : ℕ) : rate0 R h c D a S nb ts ls = (let tt : ℕ := (tot R c D a); (if (tt = (0 : ℕ)) then (0 : ℕ) else (rate h c D S nb ts (ls + (lg tt))))) := by kernel_rfl
def selS [Nm] (R : ℕ → ℕ → ℕ) (q : ℕ) (t : ℕ) (a : ℕ) (S : ℕ) (rem : ℕ) (u : ℕ) : ℕ := (let D : ℕ := (desc q t S); let nb : ℕ := (E R a (22 : ℕ)); let ts : ℕ := (E R a (23 : ℕ)); let ls : ℕ := (lsh q t); let r0 : ℕ := (rate0 R (q / (8 : ℕ)) (0 : ℕ) D a S nb ts ls); let r1 : ℕ := (rate0 R (q / (8 : ℕ)) (1 : ℕ) D a S nb ts ls); let r2 : ℕ := (rate0 R (q / (8 : ℕ)) (2 : ℕ) D a S nb ts ls); (selR r0 r1 r2 rem u))
theorem selS_eq [Nm] (R : ℕ → ℕ → ℕ) (q : ℕ) (t : ℕ) (a : ℕ) (S : ℕ) (rem : ℕ) (u : ℕ) : selS R q t a S rem u = (let D : ℕ := (desc q t S); let nb : ℕ := (E R a (22 : ℕ)); let ts : ℕ := (E R a (23 : ℕ)); let ls : ℕ := (lsh q t); let r0 : ℕ := (rate0 R (q / (8 : ℕ)) (0 : ℕ) D a S nb ts ls); let r1 : ℕ := (rate0 R (q / (8 : ℕ)) (1 : ℕ) D a S nb ts ls); let r2 : ℕ := (rate0 R (q / (8 : ℕ)) (2 : ℕ) D a S nb ts ls); (selR r0 r1 r2 rem u)) := by kernel_rfl
def selU [Nm] (R : ℕ → ℕ → ℕ) (q : ℕ) (t : ℕ) (a : ℕ) (S : ℕ) (rem : ℕ) (u : ℕ) : ℕ := (let A0 : ℕ := (E R a (18 : ℕ)); let A1 : ℕ := (E R a (19 : ℕ)); let A2 : ℕ := (E R a (20 : ℕ)); let x : ℕ := (if (q = (6 : ℕ)) then (LB a (30 : ℕ)) else (wt R (0 : ℕ) a (268435455 : ℕ))); let w : ℕ := ((((x / (2 : ℕ)) + (lsh q t)) + (2097152 : ℕ)) - (36028797018963968 : ℕ)); let db : ℕ := (dbar (fk S) A0 A1 A2 (er S) (if (q = (6 : ℕ)) then (268435456 : ℕ) else (268435455 : ℕ))); let lo : ℕ := (exU ((((w + db) + LAM) + (1560828692565616 : ℕ)) - (36028797018963968 : ℕ))); let r : ℕ := (max lo (hunary q S A1 x w db lo)); let f : ℕ := (min rem ((1099511627776 : ℕ) / r)); (if (u < (f * r)) then (mksel r (0 : ℕ) f) else (mksel (0 : ℕ) (3 : ℕ) f)))
theorem selU_eq [Nm] (R : ℕ → ℕ → ℕ) (q : ℕ) (t : ℕ) (a : ℕ) (S : ℕ) (rem : ℕ) (u : ℕ) : selU R q t a S rem u = (let A0 : ℕ := (E R a (18 : ℕ)); let A1 : ℕ := (E R a (19 : ℕ)); let A2 : ℕ := (E R a (20 : ℕ)); let x : ℕ := (if (q = (6 : ℕ)) then (LB a (30 : ℕ)) else (wt R (0 : ℕ) a (268435455 : ℕ))); let w : ℕ := ((((x / (2 : ℕ)) + (lsh q t)) + (2097152 : ℕ)) - (36028797018963968 : ℕ)); let db : ℕ := (dbar (fk S) A0 A1 A2 (er S) (if (q = (6 : ℕ)) then (268435456 : ℕ) else (268435455 : ℕ))); let lo : ℕ := (exU ((((w + db) + LAM) + (1560828692565616 : ℕ)) - (36028797018963968 : ℕ))); let r : ℕ := (max lo (hunary q S A1 x w db lo)); let f : ℕ := (min rem ((1099511627776 : ℕ) / r)); (if (u < (f * r)) then (mksel r (0 : ℕ) f) else (mksel (0 : ℕ) (3 : ℕ) f))) := by kernel_rfl
def wsel [Nm] (R : ℕ → ℕ → ℕ) (d : Chance.Draw) (q : ℕ) (t : ℕ) (a : ℕ) (rem : ℕ) (ix : ℕ) : ℕ := (let S : ℕ := (E R a (21 : ℕ)); (if (q = (4 : ℕ)) then (selX t rem) else (if ((fcl S) = (3 : ℕ)) then (mksel (0 : ℕ) (3 : ℕ) rem) else (if (q = (5 : ℕ)) then (selD R t S rem (Chance.randint d ix (1099511627776 : ℕ))) else (if ((q / (2 : ℕ)) = (1 : ℕ)) then (selS R q t a S rem (Chance.randint d ix (1099511627776 : ℕ))) else (selU R q t a S rem (Chance.randint d ix (1099511627776 : ℕ))))))))
theorem wsel_eq [Nm] (R : ℕ → ℕ → ℕ) (d : Chance.Draw) (q : ℕ) (t : ℕ) (a : ℕ) (rem : ℕ) (ix : ℕ) : wsel R d q t a rem ix = (let S : ℕ := (E R a (21 : ℕ)); (if (q = (4 : ℕ)) then (selX t rem) else (if ((fcl S) = (3 : ℕ)) then (mksel (0 : ℕ) (3 : ℕ) rem) else (if (q = (5 : ℕ)) then (selD R t S rem (Chance.randint d ix (1099511627776 : ℕ))) else (if ((q / (2 : ℕ)) = (1 : ℕ)) then (selS R q t a S rem (Chance.randint d ix (1099511627776 : ℕ))) else (selU R q t a S rem (Chance.randint d ix (1099511627776 : ℕ)))))))) := by kernel_rfl
def wSEL [Nm] (R : ℕ → ℕ → ℕ) (cur : ℕ → ℕ) (d : Chance.Draw) (m : ℕ) (row : ℕ) (qu : ℕ) (zz : ℕ) (j : ℕ) : ℕ := (let q : ℕ := (qu % (8 : ℕ)); let c : ℕ := (zz / (2048 : ℕ)); let t : ℕ := (task m q c); (if ((c / (16777216 : ℕ)) < (qu / (16 : ℕ))) then (if (j = (2 : ℕ)) then (owner q t) else (wsel R d q t (cur (2 : ℕ)) ((16777216 : ℕ) - (c % (16777216 : ℕ))) (index m row zz))) else (mksel (0 : ℕ) (3 : ℕ) (0 : ℕ))))
theorem wSEL_eq [Nm] (R : ℕ → ℕ → ℕ) (cur : ℕ → ℕ) (d : Chance.Draw) (m : ℕ) (row : ℕ) (qu : ℕ) (zz : ℕ) (j : ℕ) : wSEL R cur d m row qu zz j = (let q : ℕ := (qu % (8 : ℕ)); let c : ℕ := (zz / (2048 : ℕ)); let t : ℕ := (task m q c); (if ((c / (16777216 : ℕ)) < (qu / (16 : ℕ))) then (if (j = (2 : ℕ)) then (owner q t) else (wsel R d q t (cur (2 : ℕ)) ((16777216 : ℕ) - (c % (16777216 : ℕ))) (index m row zz))) else (mksel (0 : ℕ) (3 : ℕ) (0 : ℕ)))) := by kernel_rfl
def bump (zz : ℕ) (f : ℕ) : ℕ := ((if (f = (0 : ℕ)) then (zz + (1 : ℕ)) else ((zz + (f * (2048 : ℕ))) + (2 : ℕ))))
theorem bump_eq (zz : ℕ) (f : ℕ) : bump zz f = ((if (f = (0 : ℕ)) then (zz + (1 : ℕ)) else ((zz + (f * (2048 : ℕ))) + (2 : ℕ)))) := by kernel_rfl
def stage3 (R : ℕ → ℕ → ℕ) (d : Chance.Draw) (q : ℕ) (a : ℕ) (b : ℕ) (Sa : ℕ) (Sb : ℕ) (ts : ℕ) (f0 : ℕ) (v : ℕ) (z : ℕ) (J : ℕ) (rho : ℕ) (p : ℕ) (ix : ℕ) : ℕ := (let c1 : ℕ := (cross R a b Sa Sb (((2 : ℕ) * (fk Sa)) + (3 : ℕ)) z); let c2 : ℕ := (cross R a b Sa Sb (((2 : ℕ) * (fk Sa)) + (5 : ℕ)) z); let f : ℕ := (wadv q a b Sa Sb z J c1 c2 rho p f0); let j : ℕ := (slot ts v); (if ((wpi R d a b Sa Sb z J c1 c2 f j (coef R (0 : ℕ) a b Sa Sb J j (rho2 ts v rho p f f0)) ix) = (0 : ℕ)) then f else (0 : ℕ)))
theorem stage3_eq (R : ℕ → ℕ → ℕ) (d : Chance.Draw) (q : ℕ) (a : ℕ) (b : ℕ) (Sa : ℕ) (Sb : ℕ) (ts : ℕ) (f0 : ℕ) (v : ℕ) (z : ℕ) (J : ℕ) (rho : ℕ) (p : ℕ) (ix : ℕ) : stage3 R d q a b Sa Sb ts f0 v z J rho p ix = (let c1 : ℕ := (cross R a b Sa Sb (((2 : ℕ) * (fk Sa)) + (3 : ℕ)) z); let c2 : ℕ := (cross R a b Sa Sb (((2 : ℕ) * (fk Sa)) + (5 : ℕ)) z); let f : ℕ := (wadv q a b Sa Sb z J c1 c2 rho p f0); let j : ℕ := (slot ts v); (if ((wpi R d a b Sa Sb z J c1 c2 f j (coef R (0 : ℕ) a b Sa Sb J j (rho2 ts v rho p f f0)) ix) = (0 : ℕ)) then f else (0 : ℕ))) := by kernel_rfl
def stage2 (R : ℕ → ℕ → ℕ) (d : Chance.Draw) (q : ℕ) (a : ℕ) (b : ℕ) (Sa : ℕ) (Sb : ℕ) (ts : ℕ) (sel : ℕ) (v : ℕ) (z : ℕ) (rho : ℕ) (ix : ℕ) : ℕ := (let J : ℕ := (cross R a b Sa Sb ((2 : ℕ) * (fk Sa)) z); let p : ℕ := (prob1 R (0 : ℕ) a b Sa Sb ts J rho); (if ((v % (65536 : ℕ)) < p) then (stage3 R d q a b Sa Sb ts (sf sel) v z J rho p ix) else (sf sel)))
theorem stage2_eq (R : ℕ → ℕ → ℕ) (d : Chance.Draw) (q : ℕ) (a : ℕ) (b : ℕ) (Sa : ℕ) (Sb : ℕ) (ts : ℕ) (sel : ℕ) (v : ℕ) (z : ℕ) (rho : ℕ) (ix : ℕ) : stage2 R d q a b Sa Sb ts sel v z rho ix = (let J : ℕ := (cross R a b Sa Sb ((2 : ℕ) * (fk Sa)) z); let p : ℕ := (prob1 R (0 : ℕ) a b Sa Sb ts J rho); (if ((v % (65536 : ℕ)) < p) then (stage3 R d q a b Sa Sb ts (sf sel) v z J rho p ix) else (sf sel))) := by kernel_rfl
def stage1 [Nm] (R : ℕ → ℕ → ℕ) (d : Chance.Draw) (q : ℕ) (t : ℕ) (a : ℕ) (Sa : ℕ) (ts : ℕ) (D : ℕ) (sel : ℕ) (l : ℕ) (ix : ℕ) : ℕ := (let b : ℕ := (wb R d q a Sa D sel ix); let Sb : ℕ := (E R b (21 : ℕ)); let v : ℕ := (Chance.randint d (ix + (2 : ℕ)) (vrange Sa Sb ts)); let z : ℕ := (wz R d q a b Sa Sb D sel v ix); (if ((q = (4 : ℕ)) ∨ ((dX D) ≤ (zn z))) then (stage2 R d q a b Sa Sb ts sel (vrest Sa Sb v) z (if (q = (4 : ℕ)) then (rhoX t a b Sb sel) else (rhoT R a b Sa Sb D sel z l)) ix) else (sf sel)))
theorem stage1_eq [Nm] (R : ℕ → ℕ → ℕ) (d : Chance.Draw) (q : ℕ) (t : ℕ) (a : ℕ) (Sa : ℕ) (ts : ℕ) (D : ℕ) (sel : ℕ) (l : ℕ) (ix : ℕ) : stage1 R d q t a Sa ts D sel l ix = (let b : ℕ := (wb R d q a Sa D sel ix); let Sb : ℕ := (E R b (21 : ℕ)); let v : ℕ := (Chance.randint d (ix + (2 : ℕ)) (vrange Sa Sb ts)); let z : ℕ := (wz R d q a b Sa Sb D sel v ix); (if ((q = (4 : ℕ)) ∨ ((dX D) ≤ (zn z))) then (stage2 R d q a b Sa Sb ts sel (vrest Sa Sb v) z (if (q = (4 : ℕ)) then (rhoX t a b Sb sel) else (rhoT R a b Sa Sb D sel z l)) ix) else (sf sel))) := by kernel_rfl
def burst [Nm] (R : ℕ → ℕ → ℕ) (d : Chance.Draw) (m : ℕ) (row : ℕ) (q : ℕ) (z0 : ℕ) : ℕ := (let t : ℕ := (task m q (z0 / (2048 : ℕ))); let a : ℕ := (owner q t); let S : ℕ := (E R a (21 : ℕ)); let D : ℕ := (desc q t S); let nb : ℕ := (E R a (22 : ℕ)); let ts : ℕ := (E R a (23 : ℕ)); let ls : ℕ := (lsh q t); let t0 : ℕ := (if ((q = (4 : ℕ)) ∨ ((fcl S) = (3 : ℕ))) then (0 : ℕ) else (tot R (0 : ℕ) D a)); let l0 : ℕ := (if (t0 = (0 : ℕ)) then ls else (ls + (lg t0))); let r0 : ℕ := (if (t0 = (0 : ℕ)) then (0 : ℕ) else (rate (q / (8 : ℕ)) (0 : ℕ) D S nb ts l0)); let t1 : ℕ := (if ((q = (4 : ℕ)) ∨ ((fcl S) = (3 : ℕ))) then (0 : ℕ) else (tot R (1 : ℕ) D a)); let l1 : ℕ := (if (t1 = (0 : ℕ)) then ls else (ls + (lg t1))); let r1 : ℕ := (if (t1 = (0 : ℕ)) then (0 : ℕ) else (rate (q / (8 : ℕ)) (1 : ℕ) D S nb ts l1)); let t2 : ℕ := (if ((q = (4 : ℕ)) ∨ ((fcl S) = (3 : ℕ))) then (0 : ℕ) else (tot R (2 : ℕ) D a)); let l2 : ℕ := (if (t2 = (0 : ℕ)) then ls else (ls + (lg t2))); let r2 : ℕ := (if (t2 = (0 : ℕ)) then (0 : ℕ) else (rate (q / (8 : ℕ)) (2 : ℕ) D S nb ts l2)); let f (x : ℕ) : ℕ := (let rem : ℕ := ((16777216 : ℕ) - ((x / (2048 : ℕ)) % (16777216 : ℕ))); let ix : ℕ := (index m row x); let sel : ℕ := (if (q = (4 : ℕ)) then (selX t rem) else (if ((fcl S) = (3 : ℕ)) then (mksel (0 : ℕ) (3 : ℕ) rem) else (selR r0 r1 r2 rem (Chance.randint d ix (1099511627776 : ℕ))))); (bump x (if ((scl sel) = (3 : ℕ)) then (sf sel) else (stage1 R d q t a S ts D sel (if ((scl sel) = (0 : ℕ)) then l0 else (if ((scl sel) = (1 : ℕ)) then l1 else l2)) ix)))); let g (x : ℕ) : ℕ := ((if (((x % (2 : ℕ)) = (1 : ℕ)) ∨ (((912 : ℕ) ≤ (x % (2048 : ℕ))) ∨ ((x / (34359738368 : ℕ)) ≠ (z0 / (34359738368 : ℕ))))) then x else (f x))); let h (y : ℕ) (n : ℕ) : ℕ := (let loop3 : ℕ → ℕ := Numerics.batch.T.BwZZ.loop3 g y; (loop3 n)); let z1 : ℕ := (f z0); (if (((z1 % (2 : ℕ)) = (1 : ℕ)) ∨ ((z1 / (34359738368 : ℕ)) ≠ (z0 / (34359738368 : ℕ)))) then z1 else (h z1 (if (q = (4 : ℕ)) then (16 : ℕ) else (min (24 : ℕ) (((r0 + r1) + r2) / (65536 : ℕ)))))))
theorem burst_eq [Nm] (R : ℕ → ℕ → ℕ) (d : Chance.Draw) (m : ℕ) (row : ℕ) (q : ℕ) (z0 : ℕ) : burst R d m row q z0 = (let t : ℕ := (task m q (z0 / (2048 : ℕ))); let a : ℕ := (owner q t); let S : ℕ := (E R a (21 : ℕ)); let D : ℕ := (desc q t S); let nb : ℕ := (E R a (22 : ℕ)); let ts : ℕ := (E R a (23 : ℕ)); let ls : ℕ := (lsh q t); let t0 : ℕ := (if ((q = (4 : ℕ)) ∨ ((fcl S) = (3 : ℕ))) then (0 : ℕ) else (tot R (0 : ℕ) D a)); let l0 : ℕ := (if (t0 = (0 : ℕ)) then ls else (ls + (lg t0))); let r0 : ℕ := (if (t0 = (0 : ℕ)) then (0 : ℕ) else (rate (q / (8 : ℕ)) (0 : ℕ) D S nb ts l0)); let t1 : ℕ := (if ((q = (4 : ℕ)) ∨ ((fcl S) = (3 : ℕ))) then (0 : ℕ) else (tot R (1 : ℕ) D a)); let l1 : ℕ := (if (t1 = (0 : ℕ)) then ls else (ls + (lg t1))); let r1 : ℕ := (if (t1 = (0 : ℕ)) then (0 : ℕ) else (rate (q / (8 : ℕ)) (1 : ℕ) D S nb ts l1)); let t2 : ℕ := (if ((q = (4 : ℕ)) ∨ ((fcl S) = (3 : ℕ))) then (0 : ℕ) else (tot R (2 : ℕ) D a)); let l2 : ℕ := (if (t2 = (0 : ℕ)) then ls else (ls + (lg t2))); let r2 : ℕ := (if (t2 = (0 : ℕ)) then (0 : ℕ) else (rate (q / (8 : ℕ)) (2 : ℕ) D S nb ts l2)); let f (x : ℕ) : ℕ := (let rem : ℕ := ((16777216 : ℕ) - ((x / (2048 : ℕ)) % (16777216 : ℕ))); let ix : ℕ := (index m row x); let sel : ℕ := (if (q = (4 : ℕ)) then (selX t rem) else (if ((fcl S) = (3 : ℕ)) then (mksel (0 : ℕ) (3 : ℕ) rem) else (selR r0 r1 r2 rem (Chance.randint d ix (1099511627776 : ℕ))))); (bump x (if ((scl sel) = (3 : ℕ)) then (sf sel) else (stage1 R d q t a S ts D sel (if ((scl sel) = (0 : ℕ)) then l0 else (if ((scl sel) = (1 : ℕ)) then l1 else l2)) ix)))); let g (x : ℕ) : ℕ := ((if (((x % (2 : ℕ)) = (1 : ℕ)) ∨ (((912 : ℕ) ≤ (x % (2048 : ℕ))) ∨ ((x / (34359738368 : ℕ)) ≠ (z0 / (34359738368 : ℕ))))) then x else (f x))); let h (y : ℕ) (n : ℕ) : ℕ := (let loop3 : ℕ → ℕ := Numerics.batch.T.BwZZ.loop3 g y; (loop3 n)); let z1 : ℕ := (f z0); (if (((z1 % (2 : ℕ)) = (1 : ℕ)) ∨ ((z1 / (34359738368 : ℕ)) ≠ (z0 / (34359738368 : ℕ)))) then z1 else (h z1 (if (q = (4 : ℕ)) then (16 : ℕ) else (min (24 : ℕ) (((r0 + r1) + r2) / (65536 : ℕ))))))) := by kernel_rfl
def micro [Nm] (R : ℕ → ℕ → ℕ) (d : Chance.Draw) (m : ℕ) (q : ℕ) (c : ℕ) (ix : ℕ) : ℕ := (let t : ℕ := (task m q c); let a : ℕ := (owner q t); let S : ℕ := (E R a (21 : ℕ)); let rem : ℕ := ((16777216 : ℕ) - (c % (16777216 : ℕ))); let u : ℕ := (Chance.randint d ix (1099511627776 : ℕ)); let sel : ℕ := (if ((fcl S) = (3 : ℕ)) then (mksel (0 : ℕ) (3 : ℕ) rem) else (if (q = (5 : ℕ)) then (selD R t S rem u) else (selU R q t a S rem u))); (if ((scl sel) = (3 : ℕ)) then (sf sel) else (0 : ℕ)))
theorem micro_eq [Nm] (R : ℕ → ℕ → ℕ) (d : Chance.Draw) (m : ℕ) (q : ℕ) (c : ℕ) (ix : ℕ) : micro R d m q c ix = (let t : ℕ := (task m q c); let a : ℕ := (owner q t); let S : ℕ := (E R a (21 : ℕ)); let rem : ℕ := ((16777216 : ℕ) - (c % (16777216 : ℕ))); let u : ℕ := (Chance.randint d ix (1099511627776 : ℕ)); let sel : ℕ := (if ((fcl S) = (3 : ℕ)) then (mksel (0 : ℕ) (3 : ℕ) rem) else (if (q = (5 : ℕ)) then (selD R t S rem u) else (selU R q t a S rem u))); (if ((scl sel) = (3 : ℕ)) then (sf sel) else (0 : ℕ))) := by kernel_rfl
def search [Nm] (R : ℕ → ℕ → ℕ) (d : Chance.Draw) (m : ℕ) (row : ℕ) (qu : ℕ) (z0 : ℕ) : ℕ := (let f (x : ℕ) : ℕ := ((if (((x % (2 : ℕ)) = (1 : ℕ)) ∨ ((912 : ℕ) ≤ (x % (2048 : ℕ)))) then x else (if ((qu / (16 : ℕ)) ≤ ((x / (2048 : ℕ)) / (16777216 : ℕ))) then (x + (1 : ℕ)) else (if (((2 : ℕ) ≤ (qu % (8 : ℕ))) ∧ ((qu % (8 : ℕ)) ≤ (4 : ℕ))) then (burst R d m row (qu % (8 : ℕ)) x) else (bump x (micro R d m (qu % (8 : ℕ)) (x / (2048 : ℕ)) (index m row x))))))); let g (y : ℕ) (n : ℕ) : ℕ := (let loop1 : ℕ → ℕ := Numerics.batch.T.BwZZ.loop1 f y; (loop1 n)); let e (x : ℕ) : ℕ := ((if ((x % (2 : ℕ)) = (1 : ℕ)) then x else (g x (15 : ℕ)))); let h (y : ℕ) (n : ℕ) : ℕ := (let loop2 : ℕ → ℕ := Numerics.batch.T.BwZZ.loop2 e y; (loop2 n)); let z1 : ℕ := (f z0); let z2 : ℕ := (if ((z1 % (2 : ℕ)) = (1 : ℕ)) then z1 else (g z1 (6 : ℕ))); (if ((z2 % (2 : ℕ)) = (1 : ℕ)) then z2 else (h z2 (27 : ℕ))))
theorem search_eq [Nm] (R : ℕ → ℕ → ℕ) (d : Chance.Draw) (m : ℕ) (row : ℕ) (qu : ℕ) (z0 : ℕ) : search R d m row qu z0 = (let f (x : ℕ) : ℕ := ((if (((x % (2 : ℕ)) = (1 : ℕ)) ∨ ((912 : ℕ) ≤ (x % (2048 : ℕ)))) then x else (if ((qu / (16 : ℕ)) ≤ ((x / (2048 : ℕ)) / (16777216 : ℕ))) then (x + (1 : ℕ)) else (if (((2 : ℕ) ≤ (qu % (8 : ℕ))) ∧ ((qu % (8 : ℕ)) ≤ (4 : ℕ))) then (burst R d m row (qu % (8 : ℕ)) x) else (bump x (micro R d m (qu % (8 : ℕ)) (x / (2048 : ℕ)) (index m row x))))))); let g (y : ℕ) (n : ℕ) : ℕ := (let loop1 : ℕ → ℕ := Numerics.batch.T.BwZZ.loop1 f y; (loop1 n)); let e (x : ℕ) : ℕ := ((if ((x % (2 : ℕ)) = (1 : ℕ)) then x else (g x (15 : ℕ)))); let h (y : ℕ) (n : ℕ) : ℕ := (let loop2 : ℕ → ℕ := Numerics.batch.T.BwZZ.loop2 e y; (loop2 n)); let z1 : ℕ := (f z0); let z2 : ℕ := (if ((z1 % (2 : ℕ)) = (1 : ℕ)) then z1 else (g z1 (6 : ℕ))); (if ((z2 % (2 : ℕ)) = (1 : ℕ)) then z2 else (h z2 (27 : ℕ)))) := by kernel_rfl
def wZZ [Nm] (R : ℕ → ℕ → ℕ) (d : Chance.Draw) (m : ℕ) (row : ℕ) (qu : ℕ) : ℕ := batch.T.BwZZ d m NM row R (E R) (pt R) (cross R) (dens R) qu 0
theorem wZZ_eq [Nm] (R : ℕ → ℕ → ℕ) (d : Chance.Draw) (m : ℕ) (row : ℕ) (qu : ℕ) : wZZ R d m row qu = ((search R d m row qu ((R (row - (1 : ℕ)) ((31 : ℕ) + (qu % (8 : ℕ)))) * (2048 : ℕ)))) := wbox (batch.T.BwZZ d m NM row R (E R) (pt R) (cross R) (dens R) qu) (by kernel_rfl) ((batch.T.BwZZ.eq_def ..).trans (by kernel_rfl))
def wQU [Nm] (m : ℕ) (row : ℕ) (x : ℕ) : ℕ := (let q : ℕ := ((x % (8 : ℕ)) % (7 : ℕ)); ((((min (x / (16 : ℕ)) (if ((q % (2 : ℕ)) = (1 : ℕ)) then row else (nslots m q))) * (16 : ℕ)) + (((x / (8 : ℕ)) % (2 : ℕ)) * (8 : ℕ))) + q))
theorem wQU_eq [Nm] (m : ℕ) (row : ℕ) (x : ℕ) : wQU m row x = (let q : ℕ := ((x % (8 : ℕ)) % (7 : ℕ)); ((((min (x / (16 : ℕ)) (if ((q % (2 : ℕ)) = (1 : ℕ)) then row else (nslots m q))) * (16 : ℕ)) + (((x / (8 : ℕ)) % (2 : ℕ)) * (8 : ℕ))) + q)) := by kernel_rfl
def hlim [Nm] (q : ℕ) (k : ℕ) (x : ℕ) (b : ℕ) : ℕ := ((if (q = (1 : ℕ)) then (x / (4294967296 : ℕ)) else (if ((q % (2 : ℕ)) = (1 : ℕ)) then (x % (4294967296 : ℕ)) else (((((SLIM ((k * (8 : ℕ)) + q)) + NM) - (1 : ℕ)) - (b % NM)) / NM))))
def hnext [Nm] (q : ℕ) (k : ℕ) (x : ℕ) (b : ℕ) : ℕ := ((((hlim q k x b) * (16 : ℕ)) + q))
def hqueue [Nm] (R : ℕ → ℕ → ℕ) (m : ℕ) (row : ℕ) (qu : ℕ) : ℕ := (let q : ℕ := (qu % (8 : ℕ)); let k : ℕ := (fk (R (row - (1 : ℕ)) (21 : ℕ))); let x : ℕ := (R (row - (1 : ℕ)) (27 : ℕ)); let y : ℕ := (hnext q k x m); (if ((((R (row - (1 : ℕ)) ((31 : ℕ) + q)) / (16777216 : ℕ)) < (y / (16 : ℕ))) ∨ (((31 : ℕ) ≤ k) ∧ (q = (3 : ℕ)))) then y else (if ((q ≠ (3 : ℕ)) ∨ (((R (row - (1 : ℕ)) (36 : ℕ)) / (16777216 : ℕ)) < (y / (16 : ℕ)))) then (hnext (if (q = (1 : ℕ)) then (0 : ℕ) else (if (q = (0 : ℕ)) then (6 : ℕ) else (if (q = (6 : ℕ)) then (4 : ℕ) else (if (q = (4 : ℕ)) then (2 : ℕ) else (if (q = (5 : ℕ)) then (3 : ℕ) else (5 : ℕ)))))) k x m) else ((row * (16 : ℕ)) + (9 : ℕ)))))
def word [Nm] (R : ℕ → ℕ → ℕ) (cur : ℕ → ℕ) (d : Chance.Draw) (m : ℕ) (row : ℕ) (j : ℕ) : ℕ := ((if ((17 : ℕ) ≤ j) then (build R cur m row j) else (if ((4 : ℕ) ≤ j) then (wScr R cur d m row j) else (if ((2 : ℕ) ≤ j) then (wSEL R cur d m row (cur (0 : ℕ)) (cur (1 : ℕ)) j) else (if (j = (1 : ℕ)) then (wZZ R d m row (cur (0 : ℕ))) else (wQU m row (hqueue R m row (R (row - (1 : ℕ)) (0 : ℕ)))))))))
theorem word_eq [Nm] (R : ℕ → ℕ → ℕ) (cur : ℕ → ℕ) (d : Chance.Draw) (m : ℕ) (row : ℕ) (j : ℕ) : word R cur d m row j = ((if ((17 : ℕ) ≤ j) then (build R cur m row j) else (if ((4 : ℕ) ≤ j) then (wScr R cur d m row j) else (if ((2 : ℕ) ≤ j) then (wSEL R cur d m row (cur (0 : ℕ)) (cur (1 : ℕ)) j) else (if (j = (1 : ℕ)) then (wZZ R d m row (cur (0 : ℕ))) else (wQU m row (hqueue R m row (R (row - (1 : ℕ)) (0 : ℕ))))))))) := by kernel_rfl
theorem batch_eq [Nm] (d : Chance.Draw) (m : ℕ) : batch d m NM = (let T : ℕ → ℕ := Numerics.batch.T d m NM; let peek (p : ℕ) : ℕ := ((T p)); let R (i : ℕ) (j : ℕ) : ℕ := ((if (i < NR) then (T ((i * (82 : ℕ)) + (min j (81 : ℕ)))) else (0 : ℕ))); (finish R d m (NR + (nslots m (8 : ℕ))))) := by kernel_rfl
def hs3 (c : ℕ) (u : ℕ) (x : ℕ) : ℕ := (((m56 u x) + c))
theorem hs3_eq (c : ℕ) (u : ℕ) (x : ℕ) : hs3 c u x = (((m56 u x) + c)) := by kernel_rfl
theorem opair_eq (g : ℕ) (p : ℕ) (s : ℕ) : opair g p s = (let x : ℕ := (((rx g s) + (128 : ℕ)) - (px p)); let y : ℕ := (((ry g s) + (128 : ℕ)) - (py p)); (if (((0 : ℕ) < x) ∧ ((x < (256 : ℕ)) ∧ (((0 : ℕ) < y) ∧ ((y < (256 : ℕ)) ∧ (((p / (562949953421312 : ℕ)) = (1 : ℕ)) ∧ ((s / (562949953421312 : ℕ)) = (1 : ℕ))))))) then (((((((p / (281474976710656 : ℕ)) + (s / (281474976710656 : ℕ))) % (2 : ℕ)) * (512 : ℕ)) + y) * (512 : ℕ)) + x) else (0 : ℕ))) := by kernel_rfl
theorem DP_eq (v : ℕ) : DP v = (let x : ℕ := (dpos v); (((((py x) + (128 : ℕ)) - (8388608 : ℕ)) * (512 : ℕ)) + (((px x) + (128 : ℕ)) - (8388608 : ℕ)))) := by kernel_rfl
theorem unit_eq (s : ℕ) : unit s = (((1 : ℝ) / (((2 : ℝ)) ^ ((56 : ℕ) + s)))) := by kernel_rfl
def mterm (x : ℕ) (j : ℕ) : ℕ := ((if ((j % (2 : ℕ)) = (0 : ℕ)) then (x / (j + (1 : ℕ))) else (0 : ℕ)))
theorem FAC_eq (n : ℕ) : FAC n = ((∏ i ∈ Finset.range n, (i + (1 : ℕ)))) := by kernel_rfl
def pterm (W : ℕ) (x : ℕ) (s : ℕ) (p : ℕ) : ℕ := (let t : ℕ := (offs W (x / (2 : ℕ)) (x + s)); (m56 t p))
theorem pterm_eq (W : ℕ) (x : ℕ) (s : ℕ) (p : ℕ) : pterm W x s p = (let t : ℕ := (offs W (x / (2 : ℕ)) (x + s)); (m56 t p)) := by kernel_rfl
theorem K2_eq (i : ℕ) : K2 i = (let kk : ℕ := (((2 : ℕ) * (i / (1048576 : ℕ))) + ((3 : ℕ) * ((i / (524288 : ℕ)) % (2 : ℕ)))); let t : ℕ := (TT ((((kk * (1200 : ℕ)) + (dsf ((i / (512 : ℕ)) % (512 : ℕ)) (256 : ℕ))) * (1800 : ℕ)) + (dsf (i % (512 : ℕ)) (256 : ℕ)))); (offs (TM kk) t (i / (262144 : ℕ)))) := by kernel_rfl
def posp (x : ℕ) : ℕ := ((spos x))
theorem posp_eq (x : ℕ) : posp x = ((spos x)) := by kernel_rfl
theorem ccore_eq (a : ℕ) (b : ℕ) (X : ℕ) : ccore a b X = (let Sa : ℕ := (LB a (21 : ℕ)); let Sb : ℕ := (LB b (21 : ℕ)); let P : ℕ := (LB a (26 : ℕ)); let Q : ℕ := (LB b (26 : ℕ)); let n : ℕ := ((pdeg P) + (pdeg Q)); let A0 : ℕ := ((LB a (18 : ℕ)) + (LB b (18 : ℕ))); let A1 : ℕ := ((LB a (19 : ℕ)) + (LB b (19 : ℕ))); let e : ℕ := (er2 Sa Sb); let eJ : ℕ := (erJ Sa Sb); let hp : ℕ := (hpair a b); let err : ℕ := ((((2 : ℕ) * (pdeg P)) * (pdeg Q)) + n); let cv (j : ℕ) : ℕ := ((conv P Q j)); let W : ℕ := ((∑ j ∈ Finset.range n, ((cv j) / (2 : ℕ))) + err); let mo (i : ℕ) : ℕ := (let x : ℕ := (∑ j ∈  … (3030 more characters)
theorem tcore_eq (i : ℕ) : tcore i = (let D : ℕ := (TD (1 : ℕ) i); (if ((dX D) = (0 : ℕ)) then (0 : ℝ) else (ccore (own (3 : ℕ) i) (dlo D) (dX D)))) := by kernel_rfl
theorem CS_eq (j : ℕ) : CS j = ((∑ i ∈ Finset.range ((((NSL (3 : ℕ)) + (4095 : ℕ)) - j) / (4096 : ℕ)), (tcore ((i * (4096 : ℕ)) + j)))) := by kernel_rfl
theorem DET2_eq : DET2 = ((∑ j ∈ Finset.range (4096 : ℕ), (CS j))) := by kernel_rfl
theorem gauss_eq (n : ℕ) : gauss n = (let p : ℕ → ℝ := Numerics.gauss.p; ((((Real.log ((Real.pi * (5 : ℝ)) / (11 : ℝ))) / (2 : ℝ)) + (∑ i ∈ Finset.range n, ((p (i + (1 : ℕ))) / (Nat.cast ((4 : ℕ) * (i + (1 : ℕ))) : ℝ)))) + (((p n) * (Nat.cast (((2 : ℕ) * n) + (1 : ℕ)) : ℝ)) / (Nat.cast ((8 : ℕ) * n) : ℝ)))) := by kernel_rfl
theorem harm_eq (n : ℕ) : harm n = ((∑ i ∈ Finset.range (8 : ℕ), (((-(2 : ℝ)) * ((-(zed ^ (((2 : ℕ) * i) + (1 : ℕ)))) ^ (n + (1 : ℕ)))) / (Nat.cast (n + (1 : ℕ)) : ℝ)))) := by kernel_rfl
theorem hpay_eq (n : ℕ) : hpay n = (let A : ℝ := ((Nat.cast ((tslow (1 : ℕ) (0 : ℕ) (0 : ℕ)) * (SH (1 : ℕ))) : ℝ)); let e : ℝ := (((Nat.cast ((tslow (0 : ℕ) (0 : ℕ) (0 : ℕ)) * (SH (0 : ℕ))) : ℝ)) - (Nat.cast (ER (0 : ℕ)) : ℝ)); ((max ((harm n) * (Real.exp (-(((Nat.cast ((n + (1 : ℕ)) ^ (2 : ℕ)) : ℝ) * (A - (Nat.cast (ER (0 : ℕ)) : ℝ))) / (140737488355328 : ℝ))))) ((harm n) * (Real.exp (-(((Nat.cast ((n + (1 : ℕ)) ^ (2 : ℕ)) : ℝ) * (A + (Nat.cast (ER (0 : ℕ)) : ℝ))) / (140737488355328 : ℝ)))))) + (if ((HREC n) < NL) then (0 : ℝ) else ((|(harm n)|) * (Real.exp (-(((((Nat.cast ((n + (1 : ℕ)) ^ (2 : ℕ)) : ℝ) * e) / (140737488355328 : ℝ)) * (Nat.cast (AL (0 : ℕ)) : ℝ)) / (1024 : ℝ)))))))) := by kernel_rfl
theorem DET0_eq : DET0 = (((((gauss (4000000 : ℕ)) + (∑ i ∈ Finset.range (8 : ℕ), (Real.log ((1 : ℝ) - (zed ^ ((2 : ℕ) * (i + (1 : ℕ)))))))) + ((2 : ℝ) / (100000000000000 : ℝ))) + (∑ n ∈ Finset.range (16 : ℕ), (hpay n)))) := by kernel_rfl
theorem sreal_eq (x : ℕ) : sreal x = ((((Nat.cast (spos x) : ℝ)) - (Nat.cast (sneg x) : ℝ))) := by kernel_rfl
theorem recpay_eq (a : ℕ) : recpay a = (let S : ℕ := (LB a (21 : ℕ)); let P : ℕ := (LB a (26 : ℕ)); let p : ℕ := (LB a (31 : ℕ)); let Q : ℕ := (if (p < NL) then (LB p (26 : ℕ)) else (0 : ℕ)); let w : ℝ := (if (p < NL) then ((sreal (peval Q (268435456 : ℕ))) * (unit (psc Q))) else (if (p < (NL + (16 : ℕ))) then (harm (p - NL)) else (0 : ℝ))); (((((Nat.cast ((RES a) + (pdeg P)) : ℝ) * (unit (psc P))) + ((Nat.cast (pdeg Q) : ℝ) * (unit (psc Q)))) + (|(w - ((sreal (peval P (0 : ℕ))) * (unit (psc P))))|)) * (Real.exp (((Nat.cast (dbar (fk S) (LB a (18 : ℕ)) (LB a (19 : ℕ)) (LB a (20 : ℕ)) (er S) (268435456 : ℕ)) : ℝ) / (140737488355328 : ℝ)) - (256 : ℝ))))) := by kernel_rfl
theorem DET1_eq : DET1 = ((∑ a ∈ Finset.range NL, (recpay a))) := by kernel_rfl
theorem total_eq (d : Chance.Draw) (n : ℕ) (lo : ℕ) (w : ℕ) (s0 : ℕ) : total d n lo w s0 = (let B (i : ℕ) : ℕ := ((batch d (lo + i) w)); let s : ℕ := (s0 + (∑ i ∈ Finset.range w, (B i))); (if (((1152921504606846976 : ℕ) ≤ s) ∨ ((((((DET0 + DET1) + DET2) + ((1 : ℝ) / (10000000000000000000 : ℝ))) + (((((Nat.cast s : ℝ) / (68719476736 : ℝ)) - (Nat.cast ((lo + w) * (8192 : ℕ)) : ℝ)) + ((2073 : ℝ) / (100 : ℝ))) / ((Nat.cast (lo + w) : ℝ) * (Real.exp ((Nat.cast LAM : ℝ) / (140737488355328 : ℝ))))))) ≤ ((Nat.cast BOUND : ℝ) / (1000000000000000 : ℝ)))) then s else (if (n = (0 : ℕ)) then (4611686018427387904 : ℕ) else (total d (n - (1 : ℕ)) (lo + w) NM2 s)))) := (total.eq_def ..).trans <| by kernel_rfl
def Pass (draw : Chance.Draw) : Prop := ((total draw (16 : ℕ) (0 : ℕ) NM1 (0 : ℕ)) < (1152921504606846976 : ℕ))
attribute [irreducible] nterm nval cterm mulo hone hopt chat fsign fterm cfastR cslow crow cross negp cbig lsh hpickR isR pickR pick place prob1 wraw wt2 cstage3 cstage2 dterm drowR drow dens rhoT cstage1 ctask citem finish wPt live hexR hword wPay wCon hshape2 hshape wAM selfA wAN wA wt coef wWB wWD uval wWU wW wFW build wb wpi wBin3 wz rhoX rhoS wrho wBin2 wBin1 wBin wDebt wUn wScr selD rate0 selS selU wsel wSEL bump stage3 stage2 stage1 burst micro search wZZ wQU hlim hnext hqueue word hs3 pterm posp
set_option allowUnsafeReducibility true
attribute [irreducible] XT LT ZN zed NBL nj NN NGR ncf npw KS bino ntc B7 bchk TER ex1 flo exs ex exU mul56 nsum nend tslow KB PW hnorm lgs lg HT HC HE famok TP NM1 NM2 LAM NL NR NSP mvp LP KT TT … (more names)

end Numerics
end
end

section -- U.Fx

namespace Numerics
class Fx : Prop where
  arith : FArith
  nodes : FNodes
  window : FWindow
  kern : FKern
  fam : FFam
  slots : FSlots
  tasks : FTasks
  splits : FSplits
  recs : FRecs
  theta : FTheta
lemma of_ite {p : Prop} [Decidable p] (h : (if p then 1 else 0) = 1) : p := by simpa using h
lemma Facts_eq : Facts = (FArith ∧ FNodes ∧ FWindow ∧ FKern ∧ FFam ∧ FSlots ∧ FTasks ∧ FSplits ∧ FRecs ∧ FTheta ∧ (1 : ℝ) / 10 ^ 9 < Chance.law.real {d | Pass d ∧ True} ∧ True) := by kernel_rfl

end Numerics
end

section -- U.Arith

/-! Integer arithmetic: signs, logarithms and exponentials. -/
noncomputable section
open Real Finset
namespace Numerics
def sg (s : ℕ) : ℝ := (-1) ^ s
def sv (x : ℕ) : ℝ := sg x * (x / 2 : ℕ)
lemma sg_cases (s) : s % 2 = 0 ∧ sg s = 1 ∨ s % 2 = 1 ∧ sg s = -1 := by
  rcases s.mod_two_eq_zero_or_one with h | h <;> simp [sg, neg_one_pow_eq_pow_mod_two s, h]
lemma sg_add (a b) : sg (a + b) = sg a * sg b := pow_add ..
lemma sg_congr {a b} (h : a % 2 = b % 2) : sg a = sg b := by grind [sg_cases a, sg_cases b]
@[simp] lemma sg_abs (s) : |sg s| = 1 := abs_neg_one_pow _
@[simp] lemma sg_zero : sg 0 = 1 := pow_zero _
@[simp] lemma sg_one : sg 1 = -1 := pow_one _
lemma sg_sq (s) : sg s * sg s = 1 := by grind [sg_cases s]
lemma sv_abs (x) : |sv x| = (x / 2 : ℕ) := by simp [sv]
lemma sv_of {x} (a s : ℕ) (h : x / 2 = a) (k : x % 2 = s % 2) : sv x = sg s * a := by rw [sv, h, sg_congr k]
lemma sv_pn (x) : sv x = spos x - sneg x := by rcases sg_cases x with h | h <;> simp [sv, spos, sneg, Nat.add_mod, h]
lemma pn_add (x) : spos x + sneg x = x / 2 := by rcases sg_cases x with h | h <;> simp [spos, sneg, Nat.add_mod, h]
lemma dst_abs (x y) : (dst x y : ℝ) = |(x - y : ℝ)| := by rw [show dst x y = (x - y : ℤ).natAbs by unfold dst; omega]; /-> ⊢ ↑(↑x - ↑y).natAbs = |↑x - ↑y| -/ simp
lemma sv_sd (p n) : sv (sd p n) = p - n := by
  unfold sd dst; split_ifs with h
  --> h : p < n  ⊢ sv (2 * (p + n - 2 * min p n) + 1) = ↑p - ↑n
  · rw [sv_of (n - p) 1 om om]; /-> ⊢ sg 1 * ↑(n - p) = ↑p - ↑n -/ simp [h.le]
  --> h : ¬p < n  ⊢ sv (2 * (p + n - 2 * min p n) + 0) = ↑p - ↑n
  · rw [sv_of (p - n) 0 om om]; /-> ⊢ sg 0 * ↑(p - n) = ↑p - ↑n -/ simp [not_lt.1 h]
lemma flp_half (x s) : flp x s / 2 = x / 2 := by unfold flp; /-> ⊢ (x / 2 * 2 + (x + s) % 2) / 2 = x / 2 -/ omega
lemma sg_flp (x s) : sg (flp x s) = sg s * sg x := (sg_congr (by unfold flp; omega)).trans (sg_add ..)
lemma sv_flp (x s) : sv (flp x s) = sg s * sv x := by rw [sv, sv, flp_half, sg_flp, mul_assoc]
lemma sv_sadd (x y) : sv (sadd x y) = sv x + sv y := by rw [sadd, sv_sd, sv_pn, sv_pn]; push_cast; /-> ⊢ ↑(spos x) + ↑(spos y) - (↑(sneg x) + ↑(sneg y)) = ↑(spos x) - ↑(sneg x) + (↑(spos y) - ↑(sneg y)) -/ ring
lemma cast_tsub (a b : ℕ) : ((a - b : ℕ) : ℝ) = max (a - b : ℝ) 0 := by rcases le_total a b with h | h <;> simp [h]
lemma offs_max (o x s) : (offs o x s : ℝ) = max (o + sg s * x) 0 := by
  rw [offs, cast_tsub]; /-> ⊢ max (↑(o + x) - ↑(2 * x * (s % 2))) 0 = max (↑o + sg s * ↑x) 0 -/ rcases sg_cases s with h | h <;> rw [h.1, h.2] <;> push_cast <;> ring_nf
lemma offs_val {o x} (h : x ≤ o) (s) : (offs o x s : ℝ) = o + sg s * x := by
  rify at h; rw [offs_max, max_eq_left]; rcases sg_cases s with k | k <;> rw [k.2]; positivity; /-> h : ↑x ≤ ↑o;  k : s % 2 = 1 ∧ sg s = -1  ⊢ 0 ≤ ↑o + -1 * ↑x -/ linarith
lemma div_bd (x n : ℕ) (h : 0 < n := by norm_num) : ((x / n : ℕ) : ℝ) * n ≤ x ∧ (x + 1 : ℝ) ≤ (x / n : ℕ) * n + n :=
  mod_cast And.intro (Nat.div_mul_le_self ..) (Nat.lt_div_mul_add h)
lemma div_md (x n : ℕ) : (x : ℝ) = n * (x / n : ℕ) + (x % n : ℕ) := mod_cast (Nat.div_add_mod ..).symm
lemma m28_bd (x j : ℕ) : (m28 x j : ℝ) * §28 ≤ x * j ∧ (x * j : ℝ) ≤ m28 x j * §28 + §28 := by
  have : x * j = §28 * (x / §28 * j) + x % §28 * j := by rw [← mul_assoc, ← add_mul, Nat.div_add_mod]
  norm_cast; unfold m28; /-> ⊢ (x / 268435456 * j + x % 268435456 * j / 268435456) * 268435456 ≤ x * j ∧ x * j ≤ (x / 268435456 * j + x % 268435456 * j / 268435456) * 268435456 + 268435456 -/ omega
lemma m56_bd (x y : ℕ) : (m56 x y : ℝ) * §56 ≤ x * y ∧ (x * y : ℝ) ≤ (m56 x y + 2) * §56 := by
  have : x * y = §56 * (x / §28 * (y / §28)) + §28 * (x % §28 * (y / §28) + x / §28 * (y % §28)) + x % §28 * (y % §28) := by
    linear_combination -congr($(x.div_add_mod §28) * $(y.div_add_mod §28))
  have := Nat.mul_le_mul (om : x % §28 ≤ §28) (om : y % §28 ≤ §28)
  --> this : x % 268435456 * (y % 268435456) ≤ 268435456 * 268435456
  norm_cast; unfold m56; /-> ⊢ (x / 268435456 * (y / 268435456) + (x % 268435456 * (y / 268435456) + x / 268435456 * (y % 268435456)) / 268435456) * 72057594037927936 ≤ x * y ∧ x * y ≤ (x / 268435456 * (y / 268435456) + (x % 268435456 * (y / 268435456) + x / 268435456 * (y % 268435456)) / 268435456 + 2) * 72057594037927936 -/ omega
lemma flo_val (y n) : flo y n = min ⌊y⌋₊ n := by
  simp only [flo_eq, ← Nat.le_floor_iff' (Nat.add_one_ne_zero _)]
  --> ⊢ (∑ x ∈ range n, if x + 1 ≤ ⌊y⌋₊ then 1 else 0) = min ⌊y⌋₊ n
  induction n with
  --> ⊢ (∑ x ∈ range 0, if x + 1 ≤ ⌊y⌋₊ then 1 else 0) = min ⌊y⌋₊ 0
  | zero => simp
  --> ih : (∑ x ∈ range n, if x + 1 ≤ ⌊y⌋₊ then 1 else 0) = min ⌊y⌋₊ n
  --> ⊢ (∑ x ∈ range (n + 1), if x + 1 ≤ ⌊y⌋₊ then 1 else 0) = min ⌊y⌋₊ (n + 1)
  | succ n ih => rw [sum_range_succ, ih]; /-> ⊢ (min ⌊y⌋₊ n + if n + 1 ≤ ⌊y⌋₊ then 1 else 0) = min ⌊y⌋₊ (n + 1) -/ split_ifs <;> omega
lemma flo_bd {y : ℝ} {n : ℕ} (h : 0 ≤ y) (k : y ≤ n) : |flo y n - y| ≤ 1 := by
  rw [flo_val, min_eq_left (Nat.floor_le_of_le k)]; /-> ⊢ |↑⌊y⌋₊ - y| ≤ 1 -/ exact Nat.abs_floor_sub_le h
lemma pen_bd (y : ℕ) {z : ℕ} (h : z ≤ 15 * §32) : (y : ℝ) ^ 2 ≤ 2 * pen y z * (§36 - z) := by
  have a := Nat.lt_mul_div_succ ((y / 64 + 1) * (y / 64 + 1)) (om : 0 < (§36 - z) / 2048)
  --> a : (y / 64 + 1) * (y / 64 + 1) < (68719476736 - z) / 2048 * ((y / 64 + 1) * (y / 64 + 1) / ((68719476736 - z) / 2048) + 1)
  rw [← pen_eq] at a
  --> a : (y / 64 + 1) * (y / 64 + 1) < (68719476736 - z) / 2048 * pen y z
  have b := Nat.mul_self_le_mul_self (om : y ≤ 64 * (y / 64 + 1))
  --> b : y * y ≤ 64 * (y / 64 + 1) * (64 * (y / 64 + 1))
  have c := Nat.mul_le_mul_left (pen y z) (om : (§36 - z) / 2048 * 2048 + z ≤ §36)
  --> c : pen y z * ((68719476736 - z) / 2048 * 2048 + z) ≤ pen y z * 68719476736
  generalize (§36 - z) / 2048 = u, y / 64 = v at *
  --> u v : ℕ;  a : (v + 1) * (v + 1) < u * pen y z;  b : y * y ≤ 64 * (v + 1) * (64 * (v + 1))
  --> c : pen y z * (u * 2048 + z) ≤ pen y z * 68719476736
  rify at a b c; /-> a : (↑v + 1) * (↑v + 1) < ↑u * ↑(pen y z);  b : ↑y * ↑y ≤ 64 * (↑v + 1) * (64 * (↑v + 1));  c : ↑(pen y z) * (↑u * 2048 + ↑z) ≤ ↑(pen y z) * 68719476736 -/ linarith

def L (l : ℤ) : ℝ := exp (l / §47)
lemma L_pos (l) : 0 < L l := exp_pos _
lemma L_add (a b) : L (a + b) = L a * L b := by simp [L, add_div, exp_add]
lemma L_sub (a b) : L (a - b) = L a / L b := by simp [L, sub_div, exp_sub]
@[simp] lemma L_zero : L 0 = 1 := by simp [L]
@[gcongr] lemma L_mono {a b} (h : a ≤ b) : L a ≤ L b := by unfold L; /-> ⊢ rexp (↑a / 140737488355328) ≤ rexp (↑b / 140737488355328) -/ gcongr
lemma L_cu (n : ℤ) : L (n * §42) = exp (n / 32) := by rw [L]; push_cast; /-> ⊢ rexp (↑n * 4398046511104 / 140737488355328) = rexp (↑n / 32) -/ ring_nf
lemma L_dbl (a) : L (2 * a) = L a ^ 2 := by rw [two_mul, L_add, sq]
structure Ub (x : ℝ) (l : ℤ) : Prop where abs : |x| ≤ L l
/-- `x` has the logarithm `l`, up to `e`. -/
structure Ap (x : ℝ) (l e : ℤ) : Prop where
  lo : L (l - e) ≤ x
  hi : x ≤ L (l + e)
section
variable {x y : ℝ} {a b e f : ℤ}
lemma Ap.gt (h : Ap x a e) : 0 < x := (L_pos _).trans_le h.lo
lemma Ub.of (h : 0 ≤ x) (k : x ≤ L a) : Ub x a := ⟨(abs_of_nonneg h).trans_le k⟩
lemma Ub.le (h : Ub x a) : x ≤ L a := le_of_abs_le h.1
lemma Ub.zero : Ub 0 a := .of le_rfl (L_pos _).le
lemma Ap.ub (h : Ap x a e) : Ub x (a + e) := .of h.gt.le h.hi
lemma Ub.mono (h : Ub x a) (k : a ≤ b := by omega) : Ub x b := ⟨h.1.trans (L_mono k)⟩
lemma Ub.eq (h : Ub x a) (e : x = y := by ring) : Ub y a := e ▸ h
lemma Ap.eq (h : Ap x a f) (e : x = y := by ring) : Ap y a f := e ▸ h
lemma Ub.one (h : Ub x a) (k : a ≤ 0 := by omega) : x ≤ 1 := L_zero ▸ (h.mono k).le
lemma Ub.mul (h : Ub x a) (k : Ub y b) : Ub (x * y) (a + b) := ⟨L_add a b ▸ norm_mul_le_of_le (a₁ := x) h.1 k.1⟩
lemma Ub.div (h : Ub x a) (k : L b ≤ y) : Ub (x / y) (a - b) := ⟨by rw [abs_div, L_sub]; /-> ⊢ |x| / |y| ≤ L a / L b -/ exact div_le_div₀ (L_pos _).le h.1 (L_pos _) (k.trans (le_abs_self _))⟩
lemma Ub.sg (h : Ub x a) (s) : Ub (sg s * x) a := ⟨by simpa using h.1⟩
lemma Ap.mono (h : Ap x a e) (k : b - f ≤ a - e ∧ a + e ≤ b + f := by omega) : Ap x b f := ⟨(L_mono k.1).trans h.1, h.2.trans (L_mono k.2)⟩
lemma Ap.mul (h : Ap x a e) (k : Ap y b f) : Ap (x * y) (a + b) (e + f) :=
  ⟨by rw [add_sub_add_comm, L_add]; exact mul_le_mul h.1 k.1 (L_pos _).le h.gt.le, (h.ub.mul k.ub).le.trans (L_mono om)⟩
lemma Ap.div (h : Ap x a e) (k : Ap y b f) : Ap (x / y) (a - b) (e + f) :=
  ⟨(L_mono om).trans ((L_sub ..).trans_le (div_le_div₀ h.gt.le h.1 k.gt k.2)), (h.ub.div k.1).le.trans (L_mono om)⟩
lemma apL (a) : Ap (L a) a 0 := ⟨sp, sp⟩
lemma ap1 : Ap 1 0 0 := ⟨sp, sp⟩
lemma exp_ub (h : §47 * x ≤ a) : Ub (exp x) a := .of pos (exp_le_exp.2 lin)
end
variable [Fx]
lemma lg_bd (x : ℕ) : |lg x - §47 * log x| ≤ §19 := by
  have l0 := log_natCast_nonneg x
  --> l0 : 0 ≤ log ↑x
  rw [lg_eq]; extract_lets s y r
  --> s y r : ℕ
  --> ⊢ |↑(if 576460752303423488 ≤ y ∧ y < 9223372036854775808 then LT (y / 562949953421312) + r * 128 - r * r / 17179869184 - s * 97551793252583 else if x = 0 then 0 else lgs x) - 140737488355328 * log ↑x| ≤ 524288
  split_ifs with h e; rotate_left; /-> h : ¬(576460752303423488 ≤ y ∧ y < 9223372036854775808);  e : x = 0  ⊢ |↑0 - 140737488355328 * log ↑x| ≤ 524288 -/ simp [e]
  --> h : ¬(576460752303423488 ≤ y ∧ y < 9223372036854775808);  e : ¬x = 0
  --> ⊢ |↑(lgs x) - 140737488355328 * log ↑x| ≤ 524288
  · grw [lgs_eq, flo_bd pos]; norm_num; push_cast; /-> ⊢ 140737488355328 * log ↑x ≤ 140737488355328 * ↑x -/ grw [log_le_self pos]
  --> h : 576460752303423488 ≤ y ∧ y < 9223372036854775808
  --> ⊢ |↑(… - s * 97551793252583) - 140737488355328 * log ↑x| ≤ 524288
  have hy : y = x * 2 ^ s := congrArg _ (PW_eq s)
  have x0 : 0 < x := Nat.pos_of_mul_pos_right (om : 0 < x * 2 ^ s)
  have hr : r = y % §49 / (y / §49 * 512) := Nat.div_div_eq_div_mul ..
  clear_value r y s
  have hs : s < 63 := (Nat.pow_lt_pow_iff_right (a := 2) om).1 ((Nat.le_mul_of_pos_left _ (om : 0 < x)).trans_lt om)
  have h1 := (Fx.arith.2.1 (y / §49) om).resolve_left om
  --> h1 : |↑(LT (y / 562949953421312)) - 140737488355328 * log (↑(y / 562949953421312) * 562949953421312)| ≤ 1
  have h2 := div_bd (y % §49) (y / §49 * 512) om
  --> h2 : ↑(y % 562949953421312 / (y / 562949953421312 * 512)) * ↑(y / 562949953421312 * 512) ≤ ↑(y % 562949953421312) ∧ ↑(y % 562949953421312) + 1 ≤ ↑(y % 562949953421312 / (y / 562949953421312 * 512)) * ↑(y / 562949953421312 * 512) + ↑(y / 562949953421312 * 512)
  have h3 := div_md y §49
  --> h3 : ↑y = ↑562949953421312 * ↑(y / 562949953421312) + ↑(y % 562949953421312)
  have h4 : 1024 ≤ y / §49 ∧ y % §49 < §49 ∧ 0 < x := om
  rw [← hr] at h2
  --> h2 : ↑r * ↑(y / 562949953421312 * 512) ≤ ↑(y % 562949953421312) ∧ ↑(y % 562949953421312) + 1 ≤ ↑r * ↑(y / 562949953421312 * 512) + ↑(y / 562949953421312 * 512)
  generalize y / §49 = i, y % §49 = v at *
  --> i v : ℕ;  hr : r = v / (i * 512);  h1 : |↑(LT i) - 140737488355328 * log (↑i * 562949953421312)| ≤ 1
  --> h2 : ↑r * ↑(i * 512) ≤ ↑v ∧ ↑v + 1 ≤ ↑r * ↑(i * 512) + ↑(i * 512)
  --> h3 : ↑y = ↑562949953421312 * ↑i + ↑v;  h4 : 1024 ≤ i ∧ v < 562949953421312 ∧ 0 < x
  --> ⊢ |↑(LT i + r * 128 - r * r / 17179869184 - s * 97551793252583) - 140737488355328 * log ↑x| ≤ 524288
  rify at h4 hy hs h2 h3
  --> h3 : ↑y = 562949953421312 * ↑i + ↑v;  h4 : 1024 ≤ ↑i ∧ ↑v < 562949953421312 ∧ 0 < ↑x
  --> hy : ↑y = ↑x * 2 ^ s;  hs : ↑s < 63;  h2 : ↑r * (↑i * 512) ≤ ↑v ∧ ↑v + 1 ≤ ↑r * (↑i * 512) + ↑i * 512
  obtain ⟨i0, v1, x0⟩ := h4
  --> i0 : 1024 ≤ ↑i;  v1 : ↑v < 562949953421312;  x0 : 0 < ↑x
  obtain ⟨u, u0, hu⟩ : ∃ u : ℝ, 0 ≤ u ∧ v = u * (i * §49) := ⟨_, pos, (div_mul_cancel₀ _ pos).symm⟩
  have u1 : u ≤ 1 / 1024 := by nlinarith only [i0, v1, hu, u0]
  have r1 : r ≤ §40 * u := by nlinarith only [i0, hu, h2.1]
  have r2 : §40 * u ≤ r + 1 := by nlinarith only [i0, hu, h2.2]
  have e : log (i * §49) + log (1 + u) = log x + s * log 2 := by rw [← log_pow, ← log_mul pos pos, ← log_mul pos pos]; congr 1; /-> ⊢ ↑i * 562949953421312 * (1 + u) = ↑x * 2 ^ s -/ linarith only [hu, h3, hy]
  have t := abs_log_sub_add_sum_range_le (x := -u) (by rw [abs_neg, abs_of_nonneg u0]; linarith only [u1]) 2
  --> t : |∑ i ∈ range 2, (-u) ^ (i + 1) / (↑i + 1) + log (1 - -u)| ≤ |(-u)| ^ (2 + 1) / (1 - |(-u)|)
  rw [abs_neg, abs_of_nonneg u0] at t
  --> t : |∑ i ∈ range 2, (-u) ^ (i + 1) / (↑i + 1) + log (1 - -u)| ≤ u ^ (2 + 1) / (1 - u)
  have t := t.trans (by gcongr : u ^ 3 / (1 - u) ≤ (1 / 1024) ^ 3 / (1 - 1 / 1024))
  --> t : |∑ i ∈ range 2, (-u) ^ (i + 1) / (↑i + 1) + log (1 - -u)| ≤ (1 / 1024) ^ 3 / (1 - 1 / 1024)
  norm_num [sum_range_succ] at t
  --> t : |-u + u ^ 2 / 2 + log (1 + u)| ≤ 1 / 1072693248
  have q := div_bd (r * r) §34
  --> q : ↑(r * r / 17179869184) * ↑17179869184 ≤ ↑(r * r) ∧ ↑(r * r) + 1 ≤ ↑(r * r / 17179869184) * ↑17179869184 + ↑17179869184
  have w := norm_mul_le_of_le ((norm_natCast s).trans_le hs.le) Fx.arith.1
  --> w : ‖↑s * (97551793252583 - 140737488355328 * log 2)‖ ≤ 63 * 1
  rw [Nat.sub_sub, cast_tsub, ← max_eq_left (pos : 0 ≤ §47 * log x)]
  --> ⊢ |max (↑(LT i + r * 128) - ↑(r * r / 17179869184 + s * 97551793252583)) 0 - max (140737488355328 * log ↑x) 0| ≤ 524288
  grw [abs_max_sub_max_le_abs]
  --> ⊢ |↑(LT i + r * 128) - ↑(r * r / 17179869184 + s * 97551793252583) - 140737488355328 * log ↑x| ≤ 524288
  push_cast at q ⊢; rw [norm_eq_abs] at w; rw [abs_le] at t w h1 ⊢
  --> h1 : -1 ≤ … ∧ ↑(LT i) - 140737488355328 * log (↑i * 562949953421312) ≤ 1
  --> t : -(1 / 1072693248) ≤ -u + u ^ 2 / 2 + log (1 + u) ∧ -u + u ^ 2 / 2 + log (1 + u) ≤ 1 / 1072693248
  --> w : -(63 * 1) ≤ … ∧ ↑s * (97551793252583 - 140737488355328 * log 2) ≤ 63 * 1
  --> q : ↑(r * r / 17179869184) * 17179869184 ≤ ↑r * ↑r ∧ ↑r * ↑r + 1 ≤ ↑(r * r / 17179869184) * 17179869184 + 17179869184
  --> ⊢ -524288 ≤ ↑(LT i) + ↑r * 128 - (↑(r * r / 17179869184) + ↑s * 97551793252583) - 140737488355328 * log ↑x ∧ ↑(LT i) + ↑r * 128 - (↑(r * r / 17179869184) + ↑s * 97551793252583) - 140737488355328 * log ↑x ≤ 524288
  constructor <;> linarith only [t.1, t.2, w.1, w.2, h1.1, h1.2, q.1, q.2, e, r1, r2, u1, mul_self_le_mul_self pos r1, mul_self_le_mul_self pos r2]
lemma apN {x : ℕ} (h : 0 < x) : Ap x (lg x) §19 := by
  have := abs_le.1 (lg_bd x)
  --> this : -524288 ≤ ↑(lg x) - 140737488355328 * log ↑x ∧ ↑(lg x) - 140737488355328 * log ↑x ≤ 524288
  exact ⟨(le_log_iff_exp_le pos).1 (by push_cast; linarith), (log_le_iff_le_exp pos).1 (by push_cast; /-> ⊢ log ↑x ≤ (↑(lg x) + 524288) / 140737488355328 -/ linarith)⟩
lemma ubN (x : ℕ) : Ub x (lg x + §19) := x.eq_zero_or_pos.elim (by simp +contextual [Ub.zero]) fun h => (apN h).ub
lemma ubOf {v : ℝ} {x : ℕ} (h : |v| ≤ x) : Ub v (lg x + §19) := ⟨h.trans (ubN x).le⟩
lemma ap2 (n : ℕ) : Ap (2 ^ n) (n * 97551793252583) n := by
  have := abs_le.1 Fx.arith.1
  --> this : -1 ≤ 97551793252583 - 140737488355328 * log 2 ∧ 97551793252583 - 140737488355328 * log 2 ≤ 1
  have : Ap 2 97551793252583 1 := ⟨(le_log_iff_exp_le pos).1 (by push_cast; linarith), (log_le_iff_le_exp pos).1 (by push_cast; /-> ⊢ log 2 ≤ 97551793252584 / 140737488355328 -/ linarith)⟩
  induction n with
  --> ⊢ Ap (2 ^ 0) (↑0 * 97551793252583) ↑0
  | zero => simpa using ap1
  --> ih : Ap (2 ^ n) (↑n * 97551793252583) ↑n  ⊢ Ap (2 ^ (n + 1)) (↑(n + 1) * 97551793252583) ↑(n + 1)
  | succ n ih => exact (ih.mul this).mono
lemma ex_bd (l : ℕ) : |ex l - L (l - §55)| ≤ L (l - §55) / §42 + 5 := by
  have p0 := L_pos (l - §55)
  --> p0 : 0 < L (↑l - 36028797018963968)
  rw [ex_eq, ex1_eq]; extract_lets r s p t
  --> r s p t : ℕ
  --> ⊢ |↑(if l < 36028797018963968 then 0 else if l < 42080509018243072 then t + m56 t p else exs l) - L (↑l - 36028797018963968)| ≤ …
  split_ifs with h k
  --> h : l < 36028797018963968
  --> ⊢ |↑0 - L (↑l - 36028797018963968)| ≤ L (↑l - 36028797018963968) / 4398046511104 + 5
  · have := L_mono (om : l - §55 ≤ (0 : ℤ)); simp [abs_of_pos p0] at this ⊢; /-> this : L (↑l - 36028797018963968) ≤ 1  ⊢ L (↑l - 36028797018963968) ≤ L (↑l - 36028797018963968) / 4398046511104 + 5 -/ linarith
  swap
  --> h : ¬l < 36028797018963968;  k : ¬l < 42080509018243072
  --> ⊢ |↑(exs l) - L (↑l - 36028797018963968)| ≤ L (↑l - 36028797018963968) / 4398046511104 + 5
  · have e : L (l - §55) = exp (l / §47 - 256) := by rw [L]; push_cast; /-> ⊢ rexp ((↑l - 36028797018963968) / 140737488355328) = rexp (↑l / 140737488355328 - 256) -/ ring_nf
    grw [exs_eq, ← e, flo_bd pos]; linarith; push_cast; /-> ⊢ L (↑l - 36028797018963968) ≤ 2 ^ l -/ exact (L_mono om).trans (ap2 l).lo
  --> h : ¬l < 36028797018963968;  k : l < 42080509018243072
  --> ⊢ |↑(t + m56 t p) - L (↑l - 36028797018963968)| ≤ L (↑l - 36028797018963968) / 4398046511104 + 5
  have h1 : |(t : ℝ) - _| ≤ _ := Fx.arith.2.2.1 (min ((l - §55) / §37) 44031) om
  --> h1 : |↑t - rexp (↑(min ((l - 36028797018963968) / 137438953472) 44031) / 1024)| ≤ 1
  have e : L (l - §55) = exp ((min ((l - §55) / §37) 44031 : ℕ) / 1024) * exp (r / §47) := by
    rw [show (l - §55 : ℤ) = (min ((l - §55) / §37) 44031 * §37 + r : ℕ) by omega, L, ← exp_add, Int.cast_natCast]; push_cast; /-> ⊢ rexp ((min (↑…) 44031 * 137438953472 + ↑r) / 140737488355328) = rexp (min (↑((l - 36028797018963968) / 137438953472)) 44031 / 1024 + ↑r / 140737488355328) -/ ring_nf
  rw [e]
  --> ⊢ |↑(t + m56 t p) - rexp (↑(min ((l - 36028797018963968) / 137438953472) 44031) / 1024) * rexp (↑r / 140737488355328)| ≤ rexp (↑(min ((l - 36028797018963968) / 137438953472) 44031) / 1024) * rexp (↑r / 140737488355328) / 4398046511104 + 5
  generalize hT : exp (_ / 1024) = T at h1 ⊢
  --> T : ℝ;  hT : rexp (↑(min ((l - 36028797018963968) / 137438953472) 44031) / 1024) = T
  --> h1 : |↑t - T| ≤ 1
  --> ⊢ |↑(t + m56 t p) - T * rexp (↑r / 140737488355328)| ≤ T * rexp (↑r / 140737488355328) / 4398046511104 + 5
  have T0 : 0 < T := hT ▸ exp_pos _
  have r1 : (r : ℝ) ≤ §37 := mod_cast (om : r ≤ §37)
  have r0 : (0 : ℝ) ≤ r := pos
  have b := Real.exp_bound (x := r / §47) (n := 4) (abs_le.2 ⟨lin, lin⟩) om
  --> b : |rexp (↑r / 140737488355328) - ∑ m ∈ range 4, (↑r / 140737488355328) ^ m / ↑m.factorial| ≤ |↑r / 140737488355328| ^ 4 * (↑(Nat.succ 4) / (↑(Nat.factorial 4) * ↑4))
  rw [abs_of_nonneg (a := (r : ℝ) / _) pos, abs_le] at b
  --> b : -((↑r / 140737488355328) ^ 4 * …) ≤ rexp (↑r / 140737488355328) - ∑ m ∈ range 4, (↑r / 140737488355328) ^ m / ↑m.factorial ∧ rexp (↑r / 140737488355328) - ∑ m ∈ range 4, (↑r / 140737488355328) ^ m / ↑m.factorial ≤ (↑r / 140737488355328) ^ 4 * (↑(Nat.succ 4) / (↑(Nat.factorial 4) * ↑4))
  norm_num [sum_range_succ, Nat.factorial] at b
  --> b : 1 + ↑r / 140737488355328 + (↑r / 140737488355328) ^ 2 / 2 + (↑r / 140737488355328) ^ 3 / 6 ≤ rexp (↑r / 140737488355328) + (↑r / 140737488355328) ^ 4 * (5 / 96) ∧ rexp (↑r / 140737488355328) ≤ (↑r / 140737488355328) ^ 4 * (5 / 96) + (1 + ↑r / 140737488355328 + (↑r / 140737488355328) ^ 2 / 2 + (↑r / 140737488355328) ^ 3 / 6)
  obtain ⟨a1, a2⟩ := div_bd r 64
  --> a1 : ↑(r / 64) * ↑64 ≤ ↑r;  a2 : ↑r + 1 ≤ ↑(r / 64) * ↑64 + ↑64
  have a3 : (s : ℝ) * _ ≤ _ ∧ _ ≤ (s : ℝ) * _ + _ := div_bd _ §27
  --> a3 : ↑s * ↑134217728 ≤ ↑(r / 64 * (r / 64)) ∧ ↑(r / 64 * (r / 64)) + 1 ≤ ↑s * ↑134217728 + ↑134217728
  have a4 := div_bd s 1024
  --> a4 : ↑(s / 1024) * ↑1024 ≤ ↑s ∧ ↑s + 1 ≤ ↑(s / 1024) * ↑1024 + ↑1024
  have a5 := div_bd (s / 1024 * (r / 64)) 6442450944
  --> a5 : ↑(s / 1024 * (r / 64) / 6442450944) * ↑6442450944 ≤ ↑(s / 1024 * (r / 64)) ∧ ↑(s / 1024 * (r / 64)) + 1 ≤ ↑(s / 1024 * (r / 64) / 6442450944) * ↑6442450944 + ↑6442450944
  have a6 : (p : ℝ) = r * 512 + s + (s / 1024 * (r / 64) / 6442450944 : ℕ) := by simp [p]
  clear_value p s t r
  generalize r / 64 = r', s / 1024 = s' at *
  --> r' s' : ℕ;  a1 : ↑r' * ↑64 ≤ ↑r;  a2 : ↑r + 1 ≤ ↑r' * ↑64 + ↑64
  --> a3 : ↑s * ↑134217728 ≤ ↑(r' * r') ∧ ↑(r' * r') + 1 ≤ ↑s * ↑134217728 + ↑134217728
  --> a4 : ↑s' * ↑1024 ≤ ↑s ∧ ↑s + 1 ≤ ↑s' * ↑1024 + ↑1024
  --> a5 : ↑(s' * r' / 6442450944) * ↑6442450944 ≤ ↑(s' * r') ∧ ↑(s' * r') + 1 ≤ ↑(s' * r' / 6442450944) * ↑6442450944 + ↑6442450944
  --> a6 : ↑p = ↑r * 512 + ↑s + ↑(s' * r' / 6442450944)
  push_cast at a1 a2 a3 a4 a5
  --> a1 : ↑r' * 64 ≤ ↑r;  a2 : ↑r + 1 ≤ ↑r' * 64 + 64;  a4 : ↑s' * 1024 ≤ ↑s ∧ ↑s + 1 ≤ ↑s' * 1024 + 1024
  --> a3 : ↑s * 134217728 ≤ ↑r' * ↑r' ∧ ↑r' * ↑r' + 1 ≤ ↑s * 134217728 + 134217728
  --> a5 : ↑(s' * r' / 6442450944) * 6442450944 ≤ ↑s' * ↑r' ∧ ↑s' * ↑r' + 1 ≤ ↑(s' * r' / 6442450944) * 6442450944 + 6442450944
  have a7 : (s : ℝ) * §39 ≤ r ^ 2 ∧ (r : ℝ) ^ 2 ≤ (s + 34) * §39 := by constructor <;> linarith [mul_self_le_mul_self pos a1, mul_self_le_mul_self pos a2]
  have a8 := mul_le_mul (lin : (s' : ℝ) * §49 ≤ r ^ 2) a1 pos pos
  --> a8 : ↑s' * 562949953421312 * (↑r' * 64) ≤ ↑r ^ 2 * ↑r
  have a9 := mul_le_mul (lin : (r : ℝ) ^ 2 ≤ (s' + 2) * §49) a2 pos pos
  --> a9 : ↑r ^ 2 * (↑r + 1) ≤ (↑s' + 2) * 562949953421312 * (↑r' * 64 + 64)
  have := pow_le_pow_left₀ r0 r1 2; have := pow_le_pow_left₀ r0 r1 3; have := pow_le_pow_left₀ r0 r1 4
  --> this✝¹ : ↑r ^ 2 ≤ 137438953472 ^ 2;  this✝ : ↑r ^ 3 ≤ 137438953472 ^ 3
  --> this : ↑r ^ 4 ≤ 137438953472 ^ 4
  have c : |1 + p / §56 - exp (r / §47)| ≤ 1 / §42 := abs_le.2 ⟨lin, lin⟩
  have d : |(1 + p / §56 : ℝ)| ≤ 2 := (abs_of_pos pos).trans_le lin
  have c := abs_le.1 (norm_mul_le_of_le (norm_of_nonneg T0.le).le c)
  --> c : -(T * (1 / 4398046511104)) ≤ T * (1 + ↑p / 72057594037927936 - rexp (↑r / 140737488355328)) ∧ T * (1 + ↑p / 72057594037927936 - rexp (↑r / 140737488355328)) ≤ T * (1 / 4398046511104)
  have d := abs_le.1 (norm_mul_le_of_le (α := ℝ) h1 d)
  --> d : -(1 * 2) ≤ (↑t - T) * (1 + ↑p / 72057594037927936) ∧ (↑t - T) * (1 + ↑p / 72057594037927936) ≤ 1 * 2
  have := m56_bd t p
  --> this : ↑(m56 t p) * 72057594037927936 ≤ ↑t * ↑p ∧ ↑t * ↑p ≤ (↑(m56 t p) + 2) * 72057594037927936
  push_cast; rw [abs_le]; /-> ⊢ -(… + 5) ≤ ↑t + ↑(m56 t p) - T * rexp (↑r / 140737488355328) ∧ ↑t + ↑(m56 t p) - T * rexp (↑r / 140737488355328) ≤ T * rexp (↑r / 140737488355328) / 4398046511104 + 5 -/ constructor <;> linarith only [c.1, c.2, d.1, d.2, this.1, this.2, le_mul_of_one_le_right T0.le (one_le_exp (x := r / §47) pos)]
lemma exU_ge (l : ℕ) : L (l - §55) ≤ exU l := by
  have := abs_le.1 (ex_bd l); have := div_bd (ex l) §41
  --> this✝ : -(L (↑l - 36028797018963968) / 4398046511104 + 5) ≤ ↑(ex l) - L (↑l - 36028797018963968) ∧ ↑(ex l) - L (↑l - 36028797018963968) ≤ L (↑l - 36028797018963968) / 4398046511104 + 5
  --> this : ↑(ex l / 2199023255552) * ↑2199023255552 ≤ ↑(ex l) ∧ ↑(ex l) + 1 ≤ ↑(ex l / 2199023255552) * ↑2199023255552 + ↑2199023255552
  simp only [exU_eq]; push_cast at *; /-> this : ↑(ex l / 2199023255552) * 2199023255552 ≤ ↑(ex l) ∧ ↑(ex l) + 1 ≤ ↑(ex l / 2199023255552) * 2199023255552 + 2199023255552  ⊢ L (↑l - 36028797018963968) ≤ ↑(ex l) + ↑(ex l / 2199023255552) + 8 -/ linarith [L_pos (l - §55)]
lemma exL_le (l : ℕ) : exL l ≤ L (l - §55) := by
  have := abs_le.1 (ex_bd l); have := div_bd (ex l) §41; have := L_pos (l - §55)
  --> this✝¹ : -(L (↑l - 36028797018963968) / 4398046511104 + 5) ≤ ↑(ex l) - L (↑l - 36028797018963968) ∧ ↑(ex l) - L (↑l - 36028797018963968) ≤ L (↑l - 36028797018963968) / 4398046511104 + 5
  --> this✝ : ↑(ex l / 2199023255552) * ↑2199023255552 ≤ ↑(ex l) ∧ ↑(ex l) + 1 ≤ ↑(ex l / 2199023255552) * ↑2199023255552 + ↑2199023255552
  --> this : 0 < L (↑l - 36028797018963968)
  simp only [exL_eq, cast_tsub]; push_cast at *; /-> this✝ : ↑(ex l / 2199023255552) * 2199023255552 ≤ ↑(ex l) ∧ ↑(ex l) + 1 ≤ ↑(ex l / 2199023255552) * 2199023255552 + 2199023255552  ⊢ max (↑(ex l) - (↑(ex l / 2199023255552) + 8)) 0 ≤ L (↑l - 36028797018963968) -/ exact max_le lin lin
lemma ce_ge (l : ℕ) : L (l * §42) ≤ ce l := by rw [ce_eq]; /-> ⊢ L (↑l * 4398046511104) ≤ ↑(exU (36028797018963968 + l * 4398046511104)) -/ exact (L_mono om).trans (exU_ge _)
lemma exU_pos (l) : 0 < exU l := mod_cast (L_pos _).trans_le (exU_ge l)
lemma ce_pos (l) : 0 < ce l := ce_eq l ▸ exU_pos _
lemma Ub.exU {x a} {l : ℕ} (h : Ub x a) (k : a ≤ l - §55 := by omega) : x ≤ exU l := (h.mono k).le.trans (exU_ge l)

/-- A bound on the size (`w = 0`), or a bound away from zero with the sign (`w = 1`). -/
def Bn (w x : ℕ) (v : ℝ) := if w = 0 then Ub v (x / 2 - §55) else 2 ≤ x → L (x / 2 - §55) ≤ sg x * v
def Val (W : ℕ) : ℝ := sg W * L (W / 2 - §55)
lemma Val_ub (W) : Ub (Val W) (W / 2 - §55) := ((apL _).ub.sg _).mono
lemma Val_even (l : ℕ) : Val (l * 2) = L (l - §55) := by simp [Val, sg_congr (om : l * 2 % 2 = 0 % 2)]
variable {w x y p n r : ℕ} {u v s : ℝ}
lemma Bn.sh (h : Bn w x v) (k : Ap s (p - n) §24) : Bn w (bsh w x p n) (v * s) := by
  unfold Bn bsh at *; split_ifs at h ⊢
  --> h✝ : w = 0;  h : Ub v (↑x / 2 - 36028797018963968)
  --> ⊢ Ub (v * s) (↑((x / 2 + p + 16777216 - n) * 2 + x % 2) / 2 - 36028797018963968)
  · exact (h.mul k.ub).mono
  --> h✝¹ : ¬w = 0;  h : 2 ≤ x → L (↑x / 2 - 36028797018963968) ≤ sg x * v;  h✝ : x < 2
  --> ⊢ 2 ≤ 0 * 2 + x % 2 → L (↑(0 * 2 + x % 2) / 2 - 36028797018963968) ≤ sg (0 * 2 + x % 2) * (v * s)
  · omega
  --> h✝¹ : ¬w = 0;  h : 2 ≤ x → L (↑x / 2 - 36028797018963968) ≤ sg x * v;  h✝ : ¬x < 2
  --> ⊢ 2 ≤ (x / 2 + p - (n + 16777216)) * 2 + x % 2 → L (↑((x / 2 + p - (n + 16777216)) * 2 + x % 2) / 2 - 36028797018963968) ≤ sg ((x / 2 + p - (n + 16777216)) * 2 + x % 2) * (v * s)
  intro _
  --> a✝ : 2 ≤ (x / 2 + p - (n + 16777216)) * 2 + x % 2
  rw [sg_congr (b := x) om]
  --> ⊢ L (↑((x / 2 + p - (n + 16777216)) * 2 + x % 2) / 2 - 36028797018963968) ≤ sg x * (v * s)
  have := k.gt; have := L_pos (x / 2 - §55)
  --> this✝ : 0 < s;  this : 0 < L (↑x / 2 - 36028797018963968)
  grw [← mul_assoc, ← h om, ← k.lo, ← L_add]; /-> ⊢ … ≤ L (↑x / 2 - 36028797018963968 + (↑p - ↑n - 16777216)) -/ exact L_mono om
lemma bn_ball (w) (h : |v - sv x| ≤ r) (k : Ap s (p - §55) §19) : Bn w (ball w x r p) (v * s) := by
  rw [Bn, ball_eq]; split_ifs with _ l
  --> _ : w = 0  ⊢ Ub (v * s) (↑((lg (x / 2 + r) + p + 1048576) * 2 + x % 2) / 2 - 36028797018963968)
  · exact ((ubOf (x := x / 2 + r) (by grw [Nat.cast_add, ← h, ← sv_abs, ← abs_add_le, add_sub_cancel])).mul k.ub).mono
  swap; /-> _ : ¬w = 0;  l : ¬r < x / 2  ⊢ 2 ≤ 0 * 2 + x % 2 → L (↑(0 * 2 + x % 2) / 2 - 36028797018963968) ≤ sg (0 * 2 + x % 2) * (v * s) -/ omega
  --> _ : ¬w = 0;  l : r < x / 2
  --> ⊢ 2 ≤ (lg (x / 2 - r) + p - 1048576) * 2 + x % 2 → L (↑((lg (x / 2 - r) + p - 1048576) * 2 + x % 2) / 2 - 36028797018963968) ≤ sg ((lg (x / 2 - r) + p - 1048576) * 2 + x % 2) * (v * s)
  intro _
  --> a✝ : 2 ≤ (lg (x / 2 - r) + p - 1048576) * 2 + x % 2
  rw [sg_congr (b := x) om]
  --> ⊢ L (↑((lg (x / 2 - r) + p - 1048576) * 2 + x % 2) / 2 - 36028797018963968) ≤ sg x * (v * s)
  have e : (x / 2 - r : ℕ) ≤ sg x * v := by rw [Nat.cast_sub l.le]; rw [abs_le, sv] at h; /-> h : -↑r ≤ v - sg x * ↑(x / 2) ∧ v - sg x * ↑(x / 2) ≤ ↑r  ⊢ ↑(x / 2) - ↑r ≤ sg x * v -/ rcases sg_cases x with k | k <;> rw [k.2] at h ⊢ <;> linarith
  have := k.gt
  --> this : 0 < s
  grw [← mul_assoc, ← e, ← ((apN om).mul k).lo]; /-> ⊢ … ≤ L (↑(lg (x / 2 - r)) + (↑p - 36028797018963968) - (524288 + 524288)) -/ exact L_mono om
lemma Bn.mul (h : Bn w x u) (k : Bn w y v) : Bn w (bmul w x y) (u * v) := by
  rw [bmul_eq]; unfold Bn at *; split_ifs at h k ⊢ <;> try omega
  --> h✝¹ : w = 0;  h : Ub u (↑x / 2 - 36028797018963968);  k : Ub v (↑y / 2 - 36028797018963968)
  --> h✝ : ¬(w ≠ 0 ∧ (x < 2 ∨ y < 2))
  --> ⊢ Ub (u * v) (↑((x / 2 + y / 2 - 36028797018963968) * 2 + (x + y) % 2) / 2 - 36028797018963968)
  · exact (h.mul k).mono
  --> h✝¹ : ¬w = 0;  h : 2 ≤ x → L (↑x / 2 - 36028797018963968) ≤ sg x * u
  --> k : 2 ≤ y → L (↑y / 2 - 36028797018963968) ≤ sg y * v;  h✝ : ¬(w ≠ 0 ∧ (x < 2 ∨ y < 2))
  --> ⊢ 2 ≤ (x / 2 + y / 2 - 36028797018963968) * 2 + (x + y) % 2 → L (↑((x / 2 + y / 2 - 36028797018963968) * 2 + (x + y) % 2) / 2 - 36028797018963968) ≤ sg ((x / 2 + y / 2 - 36028797018963968) * 2 + (x + y) % 2) * (u * v)
  intro _
  --> a✝ : 2 ≤ (x / 2 + y / 2 - 36028797018963968) * 2 + (x + y) % 2
  rw [sg_congr (b := x + y) om, sg_add, mul_mul_mul_comm]
  --> ⊢ L (↑((x / 2 + y / 2 - 36028797018963968) * 2 + (x + y) % 2) / 2 - 36028797018963968) ≤ sg x * u * (sg y * v)
  exact (L_mono om).trans ((L_add ..).trans_le (mul_le_mul (h om) (k om) (L_pos _).le ((L_pos _).le.trans (h om))))
lemma Bn.flp (h : Bn w x v) (s) : Bn w (flp x s) (sg s * v) := by
  have := flp_half x s
  --> this : Numerics.flp x s / 2 = x / 2
  rwa [Bn, sg_flp, mul_mul_mul_comm, sg_sq, one_mul, show (Numerics.flp x s / 2 : ℤ) = x / 2 by omega, show 2 ≤ Numerics.flp x s ↔ 2 ≤ x by omega,
    Iff.intro (fun h : Ub (sg s * v) _ => (h.sg s).eq (by rw [← mul_assoc, sg_sq, one_mul])) fun h : Ub v _ => h.sg s]
lemma Bn.opt (h : Bn 1 x v) (c : Prop) [Decidable c] : Bn 1 (if c then x else 0) v := by split_ifs; exact h; /-> h✝ : ¬c  ⊢ Bn 1 0 v -/ simp [Bn]
lemma Bn.ub (h : Bn 0 x v) : Ub v (x / 2 - §55) := by rwa [Bn, if_pos rfl] at h
lemma Bn.upr (h : Bn 0 x v) (l : Bn 1 y v) (k : Ap s (p - n) §24) : v * s ≤ Val (upr x y p n) := by
  simp only [upr_eq]; split_ifs with c
  --> c : bsh 1 y p n % 2 = 1 ∧ 1 < bsh 1 y p n  ⊢ v * s ≤ Val (bsh 1 y p n)
  · have := l.sh k
    --> this : Bn 1 (bsh 1 y p n) (v * s)
    simp only [Bn, Val, sg_congr (b := 1) c.1, sg_one, one_ne_zero, if_false] at this ⊢; /-> this : 2 ≤ bsh 1 y p n → L (↑(bsh 1 y p n) / 2 - 36028797018963968) ≤ -1 * (v * s)  ⊢ v * s ≤ -1 * L (↑(bsh 1 y p n) / 2 - 36028797018963968) -/ linarith [this c.2]
  --> c : ¬(bsh 1 y p n % 2 = 1 ∧ 1 < bsh 1 y p n)  ⊢ v * s ≤ Val (bsh 0 x p n / 2 * 2)
  · rw [Val_even]; /-> ⊢ v * s ≤ L (↑(bsh 0 x p n / 2) - 36028797018963968) -/ exact ((h.sh k).ub.mono).le

end Numerics
end
end

section -- U.Gauss

/-! Gaussian measures with diagonal covariance. -/
noncomputable section
open MeasureTheory ProbabilityTheory Real Finset
namespace Numerics
variable {ι : Type} [Fintype ι] {v w : ι → ℝ}

def gm (v : ι → ℝ) : Measure (ι → ℝ) := Measure.pi fun i => gaussianReal 0 (v i).toNNReal
instance gm_prob : IsProbabilityMeasure (gm v) := by unfold gm; /-> ⊢ IsProbabilityMeasure (Measure.pi fun i => gaussianReal 0 (v i).toNNReal) -/ infer_instance
def bf (v a b : ι → ℝ) : ℝ := ∑ i, v i * a i * b i
def gs (v a : ι → ℝ) : ℝ := exp (-bf v a a / 2)
lemma gs_pos (v a : ι → ℝ) : 0 < gs v a := exp_pos _
/-- An identity between sums of forms, coordinate by coordinate. -/
macro "bfr" : tactic => `(tactic| (simp only [bf, dotProduct, ← sum_neg_distrib, sum_div, mul_sum, ← sum_add_distrib, ← sum_sub_distrib, Pi.add_apply, Pi.sub_apply, Pi.neg_apply, Pi.smul_apply, Pi.mul_apply, Pi.div_apply, Pi.inv_apply, Pi.zero_apply, smul_eq_mul] <;> (refine sum_congr rfl fun _ _ => ?_; try ring1)))
macro "gsr" : tactic => `(tactic| (simp only [gs, ← exp_add, exp_eq_exp]; bfr))
lemma bf_mono (h : v ≤ w) (a) : bf v a a ≤ bf w a a := sum_le_sum fun i _ => by nlinarith [h i, mul_self_nonneg (a i)]
lemma bf_nonneg (h : 0 ≤ v) (a) : 0 ≤ bf v a a := by simpa [bf] using bf_mono h a
lemma gs_anti (h : v ≤ w) (a) : gs w a ≤ gs v a := exp_le_exp.2 (by linarith [bf_mono h a])
lemma gs_le (h : 0 ≤ v) (a) : gs v a ≤ 1 := exp_le_one_iff.2 (by linarith [bf_nonneg h a])
@[simp] lemma gs_neg (a) : gs v (-a) = gs v a := by gsr
@[simp] lemma gs_zero : gs v 0 = 1 := by simp [gs, bf]

lemma gm_conv (hv : 0 ≤ v) (hw : 0 ≤ w) : gm (v + w) = gm v ∗ gm w := by
  classical
  refine Measure.ext_of_charFunDual (funext fun L => ?_)
  --> L : StrongDual ℝ (ι → ℝ)  ⊢ charFunDual (gm (v + w)) L = charFunDual (gm v ∗ gm w) L
  rw [charFunDual_conv]
  --> ⊢ charFunDual (gm (v + w)) L = charFunDual (gm v) L * charFunDual (gm w) L
  simp only [gm, charFunDual_pi, ← prod_mul_distrib]
  --> ⊢ ∏ i, charFunDual (gaussianReal 0 ((v + w) i).toNNReal) (L ∘SL ContinuousLinearMap.single ℝ (fun a => ℝ) i) = ∏ x, charFunDual (gaussianReal 0 (v x).toNNReal) (L ∘SL ContinuousLinearMap.single ℝ (fun a => ℝ) x) * charFunDual (gaussianReal 0 (w x).toNNReal) (L ∘SL ContinuousLinearMap.single ℝ (fun a => ℝ) x)
  refine prod_congr rfl fun i _ => ?_
  --> i : ι;  x✝ : i ∈ univ
  --> ⊢ … = charFunDual (gaussianReal 0 (v i).toNNReal) (L ∘SL ContinuousLinearMap.single ℝ (fun a => ℝ) i) * charFunDual (gaussianReal 0 (w i).toNNReal) (L ∘SL ContinuousLinearMap.single ℝ (fun a => ℝ) i)
  rw [← charFunDual_conv, gaussianReal_conv_gaussianReal, add_zero, ← toNNReal_add (hv i) (hw i)]; /-> ⊢ … = charFunDual (gaussianReal 0 (v i + w i).toNNReal) … -/ rfl

lemma g1_cexp {c : ℝ} (h : 0 ≤ c) (z : ℂ) : ∫ x, Complex.exp (z * x) ∂gaussianReal 0 c.toNNReal = Complex.exp (c * z ^ 2 / 2) := by
  simpa [complexMGF, h] using complexMGF_id_gaussianReal (μ := 0) (v := c.toNNReal) z
lemma g1_mul {c : ℝ} (h : 0 ≤ c) (z : ℂ) : ∫ x : ℝ, x * Complex.exp (z * x) ∂gaussianReal 0 c.toNNReal = c * z * Complex.exp (c * z ^ 2 / 2) := by
  have := hasDerivAt_complexMGF (X := id) (μ := gaussianReal 0 c.toNNReal) (z := z) sp
  --> this : HasDerivAt (complexMGF id (gaussianReal 0 c.toNNReal)) (∫ (x : ℝ), (fun ω => ↑(id ω) * Complex.exp (z * ↑(id ω))) x ∂gaussianReal 0 c.toNNReal) z
  unfold complexMGF at this
  --> this : HasDerivAt (fun z => ∫ (ω : ℝ), Complex.exp (z * ↑(id ω)) ∂gaussianReal 0 c.toNNReal) … z
  simp only [id, g1_cexp h] at this
  --> this : HasDerivAt (fun z => Complex.exp (↑c * z ^ 2 / 2)) (∫ (x : ℝ), ↑x * Complex.exp (z * ↑x) ∂gaussianReal 0 c.toNNReal) z
  rw [this.unique (((hasDerivAt_pow 2 z).const_mul _).div_const _).cexp]; simp; /-> ⊢ Complex.exp (↑c * z ^ 2 / 2) * (↑c * (2 * z) / 2) = ↑c * z * Complex.exp (↑c * z ^ 2 / 2) -/ ring
lemma gm_cexp (hv : 0 ≤ v) (z : ℂ) (a) : ∫ x, Complex.exp (z * (a ⬝ᵥ x : ℝ)) ∂gm v = Complex.exp (z ^ 2 * bf v a a / 2) := by
  simp only [dotProduct, bf, Complex.ofReal_sum, Complex.ofReal_mul, mul_sum, sum_div, Complex.exp_sum, ← mul_assoc, gm]
  --> ⊢ (∫ (x : ι → ℝ), ∏ x_1, Complex.exp (z * ↑(a x_1) * ↑(x x_1)) ∂Measure.pi fun i => gaussianReal 0 (v i).toNNReal) = ∏ x, Complex.exp (z ^ 2 * ↑(v x) * ↑(a x) * ↑(a x) / 2)
  rw [integral_fintype_prod_eq_prod (fun i (x : ℝ) => Complex.exp (z * a i * x))]
  --> ⊢ ∏ i, ∫ (x : ℝ), Complex.exp (z * ↑(a i) * ↑x) ∂gaussianReal 0 (v i).toNNReal = …
  exact prod_congr rfl fun i _ => by rw [g1_cexp (hv i)]; /-> i : ι;  x✝ : i ∈ univ  ⊢ Complex.exp (↑(v i) * (z * ↑(a i)) ^ 2 / 2) = Complex.exp (z ^ 2 * ↑(v i) * ↑(a i) * ↑(a i) / 2) -/ ring_nf
lemma gm_coord (hv : 0 ≤ v) (z : ℂ) (a i) : ∫ x, x i * Complex.exp (z * (a ⬝ᵥ x : ℝ)) ∂gm v = v i * (z * a i) * Complex.exp (z ^ 2 * bf v a a / 2) := by
  classical
  rw [← gm_cexp hv]
  --> ⊢ … = ↑(v i) * (z * ↑(a i)) * ∫ (x : ι → ℝ), Complex.exp (z * ↑(a ⬝ᵥ x)) ∂gm v
  simp only [dotProduct, Complex.ofReal_sum, Complex.ofReal_mul, mul_sum, Complex.exp_sum, ← mul_assoc z, gm]
  --> ⊢ (∫ (x : ι → ℝ), ↑(x i) * ∏ x_1, Complex.exp (z * ↑(a x_1) * ↑(x x_1)) ∂Measure.pi fun i => gaussianReal 0 (v i).toNNReal) = ↑(v i) * (z * ↑(a i)) * ∫ (x : ι → ℝ), ∏ x_1, Complex.exp (z * ↑(a x_1) * ↑(x x_1)) ∂Measure.pi fun i => gaussianReal 0 (v i).toNNReal
  rw [integral_fintype_prod_eq_prod (fun i (x : ℝ) => Complex.exp (z * a i * x))]
  --> ⊢ … = ↑(v i) * (z * ↑(a i)) * ∏ i, ∫ (x : ℝ), Complex.exp (z * ↑(a i) * ↑x) ∂gaussianReal 0 (v i).toNNReal
  have := (integral_fintype_prod_eq_prod (μ := fun i => gaussianReal 0 (v i).toNNReal) (fun j (x : ℝ) => (if j = i then (x : ℂ) else 1) * Complex.exp (z * a j * x))).trans
    (prod_congr rfl (g := fun j => (if j = i then v j * (z * a j) else 1) * ∫ x, Complex.exp (z * a j * x) ∂gaussianReal 0 (v j).toNNReal) fun j _ => by
      --> j : ι;  x✝ : j ∈ univ
      --> ⊢ ∫ (x : ℝ), (if j = i then ↑x else 1) * Complex.exp (z * ↑(a j) * ↑x) ∂gaussianReal 0 (v j).toNNReal = (if j = i then ↑(v j) * (z * ↑(a j)) else 1) * ∫ (x : ℝ), Complex.exp (z * ↑(a j) * ↑x) ∂gaussianReal 0 (v j).toNNReal
      split_ifs <;> simp [g1_mul (hv j), g1_cexp (hv j)])
  --> this : (∫ (x : ι → ℝ), ∏ i_1, (if i_1 = i then ↑(x i_1) else 1) * Complex.exp (z * ↑(a i_1) * ↑(x i_1)) ∂Measure.pi fun i => gaussianReal 0 (v i).toNNReal) = ∏ j, (if j = i then ↑(v j) * (z * ↑(a j)) else 1) * ∫ (x : ℝ), Complex.exp (z * ↑(a j) * ↑x) ∂gaussianReal 0 (v j).toNNReal
  simpa only [prod_mul_distrib, Fintype.prod_ite_eq'] using this
lemma gm_exp (hv : 0 ≤ v) (a) : ∫ x, exp (a ⬝ᵥ x) ∂gm v = exp (bf v a a / 2) := by
  apply Complex.ofReal_injective
  --> ⊢ ↑(∫ (x : ι → ℝ), rexp (a ⬝ᵥ x) ∂gm v) = ↑(rexp (bf v a a / 2))
  rw [← integral_complex_ofReal]
  --> ⊢ ∫ (x : ι → ℝ), ↑(rexp (a ⬝ᵥ x)) ∂gm v = ↑(rexp (bf v a a / 2))
  simpa using gm_cexp hv 1 a
lemma gm_int (i) : Integrable (fun x => x i) (gm v) :=
  integrable_eval (μ := fun i => gaussianReal 0 (v i).toNNReal) IsGaussian.integrable_id
lemma gm_dot (u) : Integrable (u ⬝ᵥ ·) (gm v) := integrable_finset_sum _ fun i _ => (gm_int i).const_mul _
lemma int_cos {g : (ι → ℝ) → ℝ} (hg : Integrable g (gm v)) (c : ℝ) (a) (r : ℂ)
    (h : ∫ x, g x * Complex.exp (.I * (a ⬝ᵥ x : ℝ)) ∂gm v = r * Complex.exp (.I ^ 2 * bf v a a / 2)) :
    ∫ x, cos (c + a ⬝ᵥ x) * g x ∂gm v = gs v a * (r * Complex.exp (c * .I)).re := by
  have e : Complex.exp (.I ^ 2 * bf v a a / 2) = gs v a := by simp [gs]
  rw [← Complex.re_ofReal_mul, ← mul_assoc, mul_comm _ r, ← e, ← h, ← integral_mul_const, ← RCLike.re_to_complex, ← integral_re]
  --> ⊢ … = ∫ (x : ι → ℝ), RCLike.re (↑(g x) * Complex.exp (Complex.I * ↑(a ⬝ᵥ x)) * Complex.exp (↑c * Complex.I)) ∂gm v
  · simp [mul_assoc, ← Complex.exp_add, Complex.exp_re, add_comm, mul_comm (g _)]
  --> ⊢ Integrable (fun a_1 => ↑(g a_1) * Complex.exp (Complex.I * ↑(a ⬝ᵥ a_1)) * Complex.exp (↑c * Complex.I)) (gm v)
  · exact (hg.ofReal.mul_bdd (c := 1) (Continuous.aestronglyMeasurable fp) (.of_forall sp)).mul_const _
lemma gm_cos (hv : 0 ≤ v) (c : ℝ) (a) : ∫ x, cos (c + a ⬝ᵥ x) ∂gm v = gs v a * cos c := by
  simpa using int_cos (integrable_const 1) c a 1 (by simpa using gm_cexp hv .I a)

@[fun_prop] def BC {α : Type} [TopologicalSpace α] (f : α → ℝ) := Continuous f ∧ ∃ C, ∀ x, |f x| ≤ C
section
variable {α : Type} [TopologicalSpace α] {f g : α → ℝ}
@[fun_prop] lemma BC.const (c : ℝ) : BC fun _ : α => c := ⟨fp, _, fun _ => le_rfl⟩
@[fun_prop] lemma BC.add : BC f → BC g → BC fun x => f x + g x
  | ⟨a, _, b⟩, ⟨c, _, d⟩ => ⟨fp, _, fun x => (abs_add_le _ _).trans (add_le_add (b x) (d x))⟩
@[fun_prop] lemma BC.sub : BC f → BC g → BC fun x => f x - g x
  | ⟨a, _, b⟩, ⟨c, _, d⟩ => ⟨fp, _, fun x => (abs_sub _ _).trans (add_le_add (b x) (d x))⟩
@[fun_prop] lemma BC.mul : BC f → BC g → BC fun x => f x * g x
  | ⟨a, _, b⟩, ⟨c, _, d⟩ => ⟨fp, _, fun x => norm_mul_le_of_le (a₁ := f x) (b x) (d x)⟩
@[fun_prop] lemma BC.cos (h : Continuous f) : BC fun x => cos (f x) := ⟨fp, _, fun _ => abs_cos_le_one _⟩
@[fun_prop] lemma BC.sin (h : Continuous f) : BC fun x => sin (f x) := ⟨fp, _, fun _ => abs_sin_le_one _⟩
@[fun_prop] lemma BC.sum {κ : Type} (s : Finset κ) {f : κ → α → ℝ} (h : ∀ i, BC fun x => f i x) : BC fun x => ∑ i ∈ s, f i x := by
  induction s using Finset.cons_induction with
  --> ⊢ BC fun x => ∑ i ∈ ∅, f i x
  | empty => exact .const 0
  --> i : κ;  h✝ : i ∉ s;  ih : BC fun x => ∑ i ∈ s, f i x  ⊢ BC fun x => ∑ i ∈ cons i s h✝, f i x
  | cons i s _ ih => simpa only [sum_cons] using (h i).add ih
lemma BC.ent : BC f → BC fun x => f x * log (f x)
  | ⟨a, C, b⟩ => ⟨continuous_mul_log.comp a, (isCompact_Icc.exists_bound_of_continuousOn continuous_mul_log.continuousOn).imp fun _ h x => h _ (abs_le.1 (b x))⟩
lemma norm_mul_unit (c : ℝ) {x : ℝ} (h : |x| ≤ 1) : ‖c * x‖ ≤ |c| := by simpa using mul_le_of_le_one_right (abs_nonneg c) h
lemma BC.tsum {κ : Type} {c : κ → ℝ} {f : κ → α → ℝ} (hc : Summable c) (h : ∀ i, Continuous (f i)) (b : ∀ i x, |f i x| ≤ 1) : BC fun x => ∑' i, c i * f i x :=
  ⟨continuous_tsum fp hc.abs fun i x => norm_mul_unit _ (b i x), _, fun x => tsum_of_norm_bounded hc.abs.hasSum fun i => norm_mul_unit _ (b i x)⟩
end
lemma BC.mul_int {f g : (ι → ℝ) → ℝ} : BC f → Integrable g (gm v) → Integrable (fun x => f x * g x) (gm v)
  | ⟨a, _, b⟩, h => h.bdd_mul a.aestronglyMeasurable (.of_forall b)
lemma BC.int {f : (ι → ℝ) → ℝ} (h : BC f) : Integrable f (gm v) := by simpa using h.mul_int (v := v) (integrable_const 1)

lemma gm_cos_dot (hv : 0 ≤ v) (c : ℝ) (a u) : ∫ x, cos (c + a ⬝ᵥ x) * u ⬝ᵥ x ∂gm v = -(gs v a * sin c) * bf v a u := by
  simp only [dotProduct.eq_1 u, mul_sum, mul_left_comm _ (u _), bf]
  --> ⊢ ∫ (x : ι → ℝ), ∑ x_1, u x_1 * (cos (c + a ⬝ᵥ x) * x x_1) ∂gm v = ∑ i, -(gs v a * sin c) * (v i * a i * u i)
  rw [integral_finset_sum _ fun i _ => ((BC.cos fp).mul_int (gm_int i)).const_mul _]
  --> ⊢ ∑ i, ∫ (a_1 : ι → ℝ), u i * (cos (c + a ⬝ᵥ a_1) * a_1 i) ∂gm v = ∑ i, -(gs v a * sin c) * (v i * a i * u i)
  scongr i hi
  --> i : ι;  hi : i ∈ univ
  --> ⊢ ∫ (a_1 : ι → ℝ), u i * (cos (c + a ⬝ᵥ a_1) * a_1 i) ∂gm v = -(gs v a * sin c) * (v i * a i * u i)
  rw [integral_const_mul, int_cos (gm_int i) c a _ (gm_coord hv ..)]; simp; /-> ⊢ u i * (gs v a * (v i * a i * sin c)) = gs v a * sin c * (v i * a i * u i) -/ ring
lemma gm_cos2 (hv : 0 ≤ v) (a b) (s : ℝ) : ∫ x, (cos ((a - b) ⬝ᵥ x) + s * cos ((a + b) ⬝ᵥ x)) / 2 ∂gm v = (gs v (a - b) + s * gs v (a + b)) / 2 := by
  have := gm_cos hv 0
  --> this : ∀ (a : ι → ℝ), ∫ (x : ι → ℝ), cos (0 + a ⬝ᵥ x) ∂gm v = gs v a * cos 0
  simp only [zero_add, cos_zero, mul_one] at this
  --> this : ∀ (a : ι → ℝ), ∫ (x : ι → ℝ), cos (a ⬝ᵥ x) ∂gm v = gs v a
  rw [integral_div, integral_add (BC.int fp) (BC.int fp), integral_const_mul, this, this]
lemma int_tsum {κ : Type} [Countable κ] {c : κ → ℝ} {f : κ → (ι → ℝ) → ℝ} {g : (ι → ℝ) → ℝ} (hc : Summable c) (h : ∀ i, Continuous (f i)) (b : ∀ i x, |f i x| ≤ 1) (hg : Integrable g (gm v)) :
    ∫ x, (∑' i, c i * f i x) * g x ∂gm v = ∑' i, c i * ∫ x, f i x * g x ∂gm v := by
  have I (i) := ((BC.const (c i)).mul ⟨h i, 1, b i⟩).mul_int hg
  --> I : ∀ (i : κ), Integrable (fun x => c i * f i x * g x) (gm v)
  simp only [← integral_const_mul, ← tsum_mul_right, ← mul_assoc]
  --> ⊢ ∫ (x : ι → ℝ), ∑' (x_1 : κ), c x_1 * f x_1 x * g x ∂gm v = ∑' (i : κ), ∫ (a : ι → ℝ), c i * f i a * g a ∂gm v
  refine (integral_tsum_of_summable_integral_norm I <| .of_nonneg_of_le (fun _ => pos) (fun i => ?_) (hc.abs.mul_right (∫ x, ‖g x‖ ∂gm v))).symm
  --> i : κ  ⊢ ∫ (a : ι → ℝ), ‖c i * f i a * g a‖ ∂gm v ≤ |c i| * ∫ (x : ι → ℝ), ‖g x‖ ∂gm v
  rw [← integral_const_mul]
  --> ⊢ ∫ (a : ι → ℝ), ‖c i * f i a * g a‖ ∂gm v ≤ ∫ (a : ι → ℝ), |c i| * ‖g a‖ ∂gm v
  exact integral_mono (I i).norm (hg.norm.const_mul _) fun x => norm_mul_le_of_le (norm_mul_unit _ (b i x)) le_rfl

lemma gm_ent (hv : 0 ≤ v) {r : (ι → ℝ) → ℝ} (hr : BC r) (h : ∀ x, 0 < r x) {r0 : ℝ} (e : ∫ x, r x ∂gm v = r0) (h0 : 0 < r0) (u) :
    r0 * log r0 + ∫ x, r x * u ⬝ᵥ x ∂gm v - r0 * bf v u u / 2 ≤ ∫ x, r x * log (r x) ∂gm v := by
  have I : Integrable (fun x => exp (u ⬝ᵥ x)) (gm v) := .of_integral_ne_zero (by simp [gm_exp hv])
  let c := log r0 - bf v u u / 2
  have := integral_mono ((hr.int.mul_const (c + 1)).add (hr.mul_int (gm_dot u))) (hr.ent.int.add (I.const_mul (exp c))) fun x => by
    --> x : ι → ℝ
    --> ⊢ ((fun x => r x * (c + 1)) + fun x => r x * u ⬝ᵥ x) x ≤ ((fun x => r x * log (r x)) + fun x => rexp c * rexp (u ⬝ᵥ x)) x
    have := add_one_le_exp (c + u ⬝ᵥ x - log (r x))
    --> this : c + u ⬝ᵥ x - log (r x) + 1 ≤ rexp (c + u ⬝ᵥ x - log (r x))
    rw [exp_sub, exp_log (h x), le_div_iff₀ (h x), exp_add] at this
    --> this : (c + u ⬝ᵥ x - log (r x) + 1) * r x ≤ rexp c * rexp (u ⬝ᵥ x)
    simp only [Pi.add_apply]; /-> ⊢ r x * (c + 1) + r x * u ⬝ᵥ x ≤ r x * log (r x) + rexp c * rexp (u ⬝ᵥ x) -/ linarith
  --> this : ∫ (x : ι → ℝ), ((fun x => r x * (c + 1)) + fun x => r x * u ⬝ᵥ x) x ∂gm v ≤ ∫ (x : ι → ℝ), ((fun x => r x * log (r x)) + fun x => rexp c * rexp (u ⬝ᵥ x)) x ∂gm v
  rw [integral_add' (hr.int.mul_const _) (hr.mul_int (gm_dot u)), integral_add' hr.ent.int (I.const_mul _), integral_mul_const, integral_const_mul, gm_exp hv, ← exp_add, sub_add_cancel, exp_log h0, e] at this
  --> this : r0 * (c + 1) + ∫ (a : ι → ℝ), r a * u ⬝ᵥ a ∂gm v ≤ ∫ (a : ι → ℝ), r a * log (r a) ∂gm v + r0
  unfold c at this; /-> this : r0 * (log r0 - bf v u u / 2 + 1) + ∫ (a : ι → ℝ), r a * u ⬝ᵥ a ∂gm v ≤ … -/ linarith

lemma hasSum_pi_prod {𝕜 : Type} [RCLike 𝕜] {f : ι → ℤ → 𝕜} (h : ∀ i, Summable (f i)) : HasSum (fun m : ι → ℤ => ∏ i, f i (m i)) (∏ i, ∑' n, f i n) := by
  have e : Measure.pi (fun _ : ι => (.count : Measure ℤ)) = .count := Measure.ext_of_singleton fun x => by simp
  --> e : (Measure.pi fun x => Measure.count) = Measure.count
  have I (i) : Integrable (f i) .count := integrable_count_iff.2 (h i).norm
  have a := Integrable.fintype_prod I
  --> a : Integrable (fun x => ∏ i, f i (x i)) (Measure.pi fun i => Measure.count)
  have b := integral_fintype_prod_eq_prod (μ := fun _ => .count) f
  --> b : (∫ (x : ι → ℤ), ∏ i, f i (x i) ∂Measure.pi fun x => Measure.count) = ∏ i, ∫ (x : ℤ), f i x ∂Measure.count
  rw [e] at a b
  --> a : Integrable (fun x => ∏ i, f i (x i)) Measure.count
  --> b : ∫ (x : ι → ℤ), ∏ i, f i (x i) ∂Measure.count = ∏ i, ∫ (x : ℤ), f i x ∂Measure.count
  rw [(integrable_count_iff.1 a).of_norm.hasSum_iff]
  --> ⊢ ∑' (b : ι → ℤ), ∏ i, f i (b i) = ∏ i, ∑' (n : ℤ), f i n
  simpa [integral_countable a, integral_countable (I _)] using b

def pd (c x : ℝ) : ℝ := √(2 * π / c) * exp (-(c⁻¹ * x * x) / 2)
lemma pd_conv {c d : ℝ} (hc : 0 < c) (hd : 0 < d) (x) : ∫ y, pd c (x + y) ∂gaussianReal 0 d.toNNReal = pd (c + d) x := by
  rw [integral_gaussianReal_eq_integral_smul (by simpa)]
  --> ⊢ ∫ (x_1 : ℝ), gaussianPDFReal 0 d.toNNReal x_1 • pd c (x + x_1) = pd (c + d) x
  have e (y) : gaussianPDFReal 0 d.toNNReal y • pd c (x + y) = √(2 * π / c) / √(2 * π * d) * exp (-((c + d)⁻¹ * x * x) / 2) * (fun y => exp (-((c + d) / (2 * c * d)) * y ^ 2)) (y + d * x / (c + d)) := by
    simp only [gaussianPDFReal, pd, coe_toNNReal _ hd.le, smul_eq_mul]
    --> ⊢ (√(2 * π * d))⁻¹ * rexp (-(y - 0) ^ 2 / (2 * d)) * (√(2 * π / c) * rexp (-(c⁻¹ * (x + y) * (x + y)) / 2)) = … * rexp (-((c + d) / (2 * c * d)) * (y + d * x / (c + d)) ^ 2)
    rw [mul_mul_mul_comm, mul_assoc (_ / _), ← exp_add, ← exp_add, inv_mul_eq_div]
    --> ⊢ √(2 * π / c) / √(2 * π * d) * rexp (-(y - 0) ^ 2 / (2 * d) + -(c⁻¹ * (x + y) * (x + y)) / 2) = √(2 * π / c) / √(2 * π * d) * rexp (-((c + d)⁻¹ * x * x) / 2 + -((c + d) / (2 * c * d)) * (y + d * x / (c + d)) ^ 2)
    congr 2; field_simp; /-> ⊢ (-((y - 0) ^ 2 * c) + -(d * (x + y) ^ 2)) * (c + d) = -(d * c * x ^ 2) + -(y * (c + d) + d * x) ^ 2 -/ ring
  rw [funext e, integral_const_mul, integral_add_right_eq_self (fun y => exp (-((c + d) / (2 * c * d)) * y ^ 2)), integral_gaussian, mul_right_comm, ← sqrt_div pos, ← sqrt_mul pos, pd]
  --> ⊢ √(2 * π / c / (2 * π * d) * (π / ((c + d) / (2 * c * d)))) * rexp (-((c + d)⁻¹ * x * x) / 2) = √(2 * π / (c + d)) * rexp (-((c + d)⁻¹ * x * x) / 2)
  congr 2; /-> ⊢ 2 * π / c / (2 * π * d) * (π / ((c + d) / (2 * c * d))) = 2 * π / (c + d) -/ field_simp
lemma prod_pd (v x : ι → ℝ) : ∏ i, pd (v i) (x i) = (∏ i, √(2 * π / v i)) * gs v⁻¹ x := by
  simp only [pd, prod_mul_distrib, gs, bf, ← exp_sum, ← sum_div, sum_neg_distrib]; /-> ⊢ (∏ x, √(2 * π / v x)) * rexp ((-∑ x_1, (v x_1)⁻¹ * x x_1 * x x_1) / 2) = (∏ i, √(2 * π / v i)) * rexp ((-∑ i, v⁻¹ i * x i * x i) / 2) -/ rfl
lemma summable_g1 {c : ℝ} (hc : 0 < c) (b : ℝ) : Summable fun n : ℤ => exp (-(c * n * n) / 2 + n * b) := by
  refine ((summable_jacobiTheta₂_term_iff ⟨0, -b / (2 * π)⟩ ⟨0, c / (2 * π)⟩).2 (by dsimp; positivity)).norm.congr fun n => ?_
  --> n : ℤ
  --> ⊢ ‖jacobiTheta₂_term n { re := 0, im := -b / (2 * π) } { re := 0, im := c / (2 * π) }‖ = rexp (-(c * ↑n * ↑n) / 2 + ↑n * b)
  rw [norm_jacobiTheta₂_term]; congr 1; dsimp; field_simp; /-> ⊢ ↑n * (-(↑n * c) - -(2 * b)) = ↑n * (-(↑n * c) + 2 * b) -/ ring
def th (c x : ℝ) : ℝ := ∑' n : ℤ, pd c (x + 2 * π * n)
lemma summable_pd {c : ℝ} (hc : 0 < c) (x) : Summable fun n : ℤ => pd c (x + 2 * π * n) := by
  refine ((summable_g1 (c := 4 * π ^ 2 / c) pos (-2 * π * x / c)).mul_left (pd c x)).congr fun n => ?_
  --> n : ℤ
  --> ⊢ pd c x * rexp (-(4 * π ^ 2 / c * ↑n * ↑n) / 2 + ↑n * (-2 * π * x / c)) = pd c (x + 2 * π * ↑n)
  rw [pd, pd, mul_assoc, ← exp_add]; congr 2; /-> ⊢ -(c⁻¹ * x * x) / 2 + … = -(c⁻¹ * (x + 2 * π * ↑n) * (x + 2 * π * ↑n)) / 2 -/ ring
lemma th_sum {c : ℝ} (hc : 0 < c) (x : ℝ) : HasSum (fun n : ℤ => (exp (-(c * n * n) / 2) : ℂ) * Complex.exp ((n * x : ℝ) * .I)) (th c x) := by
  refine (Summable.of_norm ((summable_g1 hc 0).congr fun n => by rw [norm_mul, Complex.norm_exp_ofReal_mul_I, Complex.norm_real]; simp)).hasSum_iff.2 ?_
  --> ⊢ ∑' (b : ℤ), ↑(rexp (-(c * ↑b * ↑b) / 2)) * Complex.exp (↑(↑b * x) * Complex.I) = ↑(th c x)
  have := Complex.tsum_exp_neg_quadratic (a := (c / (2 * π) : ℝ)) (by rw [Complex.ofReal_re]; positivity) (.I * (x / (2 * π)))
  --> this : ∑' (n : ℤ), Complex.exp (-↑π * ↑(c / (2 * π)) * ↑n ^ 2 + 2 * ↑π * (Complex.I * (↑x / (2 * ↑π))) * ↑n) = 1 / ↑(c / (2 * π)) ^ (1 / 2) * ∑' (n : ℤ), Complex.exp (-↑π / ↑(c / (2 * π)) * (↑n + Complex.I * (Complex.I * (↑x / (2 * ↑π)))) ^ 2)
  have c0 : (c : ℂ) ≠ 0 := by simp [hc.ne']
  have e : 1 / ((c / (2 * π) : ℝ) : ℂ) ^ (1 / 2 : ℂ) = √(2 * π / c) := by
    rw [← inv_div c, sqrt_inv, sqrt_eq_rpow, Complex.ofReal_inv, Complex.ofReal_cpow pos]; /-> ⊢ 1 / ↑(c / (2 * π)) ^ (1 / 2) = (↑(c / (2 * π)) ^ ↑(1 / 2))⁻¹ -/ simp
  refine (tsum_congr fun n => ?_).trans (this.trans ?_)
  --> n : ℤ
  --> ⊢ ↑(rexp (-(c * ↑n * ↑n) / 2)) * Complex.exp (↑(↑n * x) * Complex.I) = Complex.exp (-↑π * ↑(c / (2 * π)) * ↑n ^ 2 + 2 * ↑π * (Complex.I * (↑x / (2 * ↑π))) * ↑n)
  · push_cast; rw [← Complex.exp_add]; congr 1; /-> ⊢ -(↑c * ↑n * ↑n) / 2 + ↑n * ↑x * Complex.I = -↑π * (↑c / (2 * ↑π)) * ↑n ^ 2 + … -/ field_simp
  --> ⊢ 1 / ↑(c / (2 * π)) ^ (1 / 2) * ∑' (n : ℤ), Complex.exp (-↑π / ↑(c / (2 * π)) * (↑n + Complex.I * (Complex.I * (↑x / (2 * ↑π)))) ^ 2) = ↑(th c x)
  rw [e, th, Complex.ofReal_tsum, ← tsum_mul_left, ← tsum_comp_neg, ← mul_assoc Complex.I, Complex.I_mul_I]
  --> ⊢ ∑' (d : ℤ), ↑√(2 * π / c) * Complex.exp (-↑π / ↑(c / (2 * π)) * (↑(-d) + -1 * (↑x / (2 * ↑π))) ^ 2) = ∑' (a : ℤ), ↑(pd c (x + 2 * π * ↑a))
  refine tsum_congr fun n => ?_
  --> n : ℤ
  --> ⊢ ↑√(2 * π / c) * Complex.exp (-↑π / ↑(c / (2 * π)) * (↑(-n) + -1 * (↑x / (2 * ↑π))) ^ 2) = ↑(pd c (x + 2 * π * ↑n))
  rw [pd]; push_cast; congr 2; field_simp; /-> ⊢ -(-(↑π * 2 * ↑n) + -↑x) ^ 2 = -(↑x + ↑π * 2 * ↑n) ^ 2 -/ ring
lemma th_prod {c : ℝ} (hc : 0 < c) (x : ι → ℝ) : HasSum (fun m : ι → ℤ => gs (fun _ => c) (m ·) * cos ((m ·) ⬝ᵥ x)) (∏ i, th c (x i)) := by
  have := Complex.hasSum_re (hasSum_pi_prod fun i => (th_sum hc (x i)).summable)
  --> this : HasSum (fun x_1 => (∏ i, ↑(rexp (-(c * ↑(x_1 i) * ↑(x_1 i)) / 2)) * Complex.exp (↑(↑(x_1 i) * x i) * Complex.I)).re) (∏ i, ∑' (n : ℤ), ↑(rexp (-(c * ↑n * ↑n) / 2)) * Complex.exp (↑(↑n * x i) * Complex.I)).re
  simp only [(th_sum hc _).tsum_eq, prod_mul_distrib, ← Complex.ofReal_prod, ← Complex.exp_sum, ← sum_mul, ← Complex.ofReal_sum, Complex.re_ofReal_mul, Complex.exp_ofReal_mul_I_re, ← exp_sum, ← sum_div, sum_neg_distrib] at this
  --> this : HasSum (fun x_1 => rexp ((-∑ x, c * ↑(x_1 x) * ↑(x_1 x)) / 2) * cos (∑ i, ↑(x_1 i) * x i)) (↑(∏ i, th c (x i))).re
  exact this

end Numerics
end
end

section -- U.Lat

/-! Periodic Gaussians: Poisson summation, the entropy step, and correlation inequalities. -/
noncomputable section
open MeasureTheory ProbabilityTheory Real Finset Matrix
namespace Numerics
variable {ι : Type} [Fintype ι] [DecidableEq ι] {v w T K : ι → ℝ}

structure Eig (A : Matrix ι ι ℝ) where
  U : Matrix ι ι ℝ
  lam : ι → ℝ
  h : Uᵀ * U = 1
  e : U * A = diagonal lam * U
def eigOf {A : Matrix ι ι ℝ} (h : A.IsHermitian) : Eig A where
  U := h.eigenvectorUnitary.1ᵀ
  lam := h.eigenvalues
  h := h.eigenvectorUnitary.2.2
  e := by
    --> ⊢ (↑h.eigenvectorUnitary)ᵀ * A = diagonal h.eigenvalues * (↑h.eigenvectorUnitary)ᵀ
    ext i j
    --> i j : ι
    --> ⊢ ((↑h.eigenvectorUnitary)ᵀ * A) i j = (diagonal h.eigenvalues * (↑h.eigenvectorUnitary)ᵀ) i j
    rw [diagonal_mul]
    --> ⊢ ((↑h.eigenvectorUnitary)ᵀ * A) i j = h.eigenvalues i * (↑h.eigenvectorUnitary)ᵀ i j
    exact (sum_congr rfl fun k _ => by rw [mul_comm]; exact congrArg (· * _) (h.apply j k)).trans (congrFun (h.mulVec_eigenvectorBasis i) j)
def Pos (v : ι → ℝ) := ∀ i, 0 < v i
lemma Pos.le (h : Pos v) : 0 ≤ v := fun i => (h i).le
lemma Pos.add (h : Pos v) (k : 0 ≤ w) : Pos (v + w) := fun i => add_pos_of_pos_of_nonneg (h i) (k i)
lemma Pos.ex (h : Pos v) : ∃ c > 0, ∀ i, c < v i :=
  (Filter.eventually_all.2 fun i => eventually_lt_nhds (h i)).exists_gt

lemma mgf_deriv {κ : Type} (f : κ → ℝ → ℝ) (x : κ → ℝ) (h : ∀ m t, f m t = f m 0 * exp (t * x m)) (hs : ∀ t, Summable (f · t)) (t : ℝ) :
    (Summable fun m => f m t * x m) ∧ HasDerivAt (fun t => ∑' m, f m t) (∑' m, f m t * x m) t := by
  have b (m y) (hy : y ∈ Set.Ioo (t - 1) (t + 1)) : ‖f m y * x m‖ ≤ |f m (t + 2)| + |f m (t - 2)| := by
    rw [h m y, h m (t + 2), h m (t - 2)]
    --> ⊢ ‖f m 0 * rexp (y * x m) * x m‖ ≤ |f m 0 * rexp ((t + 2) * x m)| + |f m 0 * rexp ((t - 2) * x m)|
    simp only [norm_eq_abs, abs_mul, abs_exp, mul_assoc, ← mul_add]
    --> ⊢ |f m 0| * (rexp (y * x m) * |x m|) ≤ |f m 0| * (rexp ((t + 2) * x m) + rexp ((t - 2) * x m))
    gcongr
    --> ⊢ rexp (y * x m) * |x m| ≤ rexp ((t + 2) * x m) + rexp ((t - 2) * x m)
    grw [show |x m| ≤ exp |x m| by linarith [add_one_le_exp |x m|], ← exp_add]
    --> ⊢ rexp (y * x m + |x m|) ≤ rexp ((t + 2) * x m) + rexp ((t - 2) * x m)
    rcases abs_cases (x m) with ⟨e, p⟩ | ⟨e, p⟩ <;> rw [e]
    --> e : |x m| = x m;  p : 0 ≤ x m  ⊢ rexp (y * x m + x m) ≤ rexp ((t + 2) * x m) + rexp ((t - 2) * x m)
    · exact le_add_of_le_of_nonneg (exp_le_exp.2 (by nlinarith [hy.2])) pos
    --> e : |x m| = -x m;  p : x m < 0  ⊢ rexp (y * x m + -x m) ≤ rexp ((t + 2) * x m) + rexp ((t - 2) * x m)
    · exact le_add_of_nonneg_of_le pos (exp_le_exp.2 (by nlinarith [hy.1]))
  have s := (hs (t + 2)).abs.add (hs (t - 2)).abs
  --> s : Summable fun b => |f b (t + 2)| + |f b (t - 2)|
  refine ⟨s.of_norm_bounded (b · t sp), hasDerivAt_tsum_of_isPreconnected s isOpen_Ioo isPreconnected_Ioo (fun m y _ => ?_) b sp (hs t) sp⟩
  --> m : κ;  y : ℝ;  x✝ : y ∈ Set.Ioo (t - 1) (t + 1)  ⊢ HasDerivAt (f m) (f m y * x m) y
  rw [funext (h m), mul_assoc]
  --> ⊢ HasDerivAt (fun x_1 => f m 0 * rexp (x_1 * x m)) (f m 0 * (rexp (y * x m) * x m)) y
  exact (hasDerivAt_mul_const _).exp.const_mul _
lemma cosh_scale {μ : ℝ} (h : 1 ≤ μ) (x) : μ ^ 2 * (cosh x - 1) ≤ cosh (μ * x) - 1 := by
  have H (x) := (hasSum_nat_add_iff' 1).2 (hasSum_cosh x)
  --> H : ∀ (x : ℝ), HasSum (fun n => x ^ (2 * (n + 1)) / ↑(2 * (n + 1)).factorial) (cosh x - ∑ i ∈ range 1, x ^ (2 * i) / ↑(2 * i).factorial)
  simp only [sum_range_one, mul_zero, pow_zero, Nat.factorial_zero, Nat.cast_one, div_one] at H
  --> H : ∀ (x : ℝ), HasSum (fun n => x ^ (2 * (n + 1)) / ↑(2 * (n + 1)).factorial) (cosh x - 1)
  refine hasSum_le (fun n => ?_) ((H x).mul_left _) (H _)
  --> n : ℕ
  --> ⊢ μ ^ 2 * (x ^ (2 * (n + 1)) / ↑(2 * (n + 1)).factorial) ≤ (μ * x) ^ (2 * (n + 1)) / ↑(2 * (n + 1)).factorial
  rw [mul_pow, mul_div_assoc, pow_mul x]; gcongr; /-> ⊢ 2 ≤ 2 * (n + 1) -/ omega

namespace Eig
variable {A : Matrix ι ι ℝ} (E : Eig A)
def l (m : ι → ℤ) : ι → ℝ := E.U *ᵥ (m ·)
lemma l_add (m n) : E.l (m + n) = E.l m + E.l n := by rw [l, l, l, ← mulVec_add]; /-> ⊢ (E.U *ᵥ fun x => ↑((m + n) x)) = E.U *ᵥ ((fun x => ↑(m x)) + fun x => ↑(n x)) -/ simp [Pi.add_def]
lemma l_neg (m) : E.l (-m) = -E.l m := (AddMonoidHom.mk' _ E.l_add).map_neg m
lemma l_sub (m n) : E.l (m - n) = E.l m - E.l n := (AddMonoidHom.mk' _ E.l_add).map_sub m n
lemma dot (a b) : E.U *ᵥ a ⬝ᵥ E.U *ᵥ b = a ⬝ᵥ b := by
  rw [dotProduct_mulVec, ← mulVec_transpose, mulVec_mulVec, E.h, one_mulVec]
lemma surj (x) : ∃ y, E.U *ᵥ y = x := ⟨E.Uᵀ *ᵥ x, by simp [mul_eq_one_comm.1 E.h]⟩
lemma gs_const (c a) : gs (fun _ => c) (E.U *ᵥ a) = gs (fun _ => c) a := by
  simp only [gs, bf, mul_assoc, ← Finset.mul_sum]; congr 4; /-> ⊢ ∑ i, (E.U *ᵥ a) i * (E.U *ᵥ a) i = ∑ i, a i * a i -/ exact E.dot a a
lemma bf_pow (n : ℕ) (a b) : bf (E.lam ^ n) (E.U *ᵥ a) (E.U *ᵥ b) = a ⬝ᵥ A ^ n *ᵥ b := by
  rw [← E.dot, mulVec_mulVec, (SemiconjBy.pow_right E.e n).eq, ← mulVec_mulVec, diagonal_pow]
  --> ⊢ bf (E.lam ^ n) (E.U *ᵥ a) (E.U *ᵥ b) = E.U *ᵥ a ⬝ᵥ diagonal (E.lam ^ n) *ᵥ E.U *ᵥ b
  bfr; rw [mulVec_diagonal]; /-> x✝¹ : ι;  x✝ : x✝¹ ∈ univ  ⊢ (E.lam ^ n) x✝¹ * (E.U *ᵥ a) x✝¹ * (E.U *ᵥ b) x✝¹ = (E.U *ᵥ a) x✝¹ * ((E.lam ^ n) x✝¹ * (E.U *ᵥ b) x✝¹) -/ ring
lemma summable (h : Pos v) (u) : Summable fun m => gs v (E.l m) * exp (E.l m ⬝ᵥ u) := by
  obtain ⟨c, c0, hc⟩ := h.ex
  --> c : ℝ;  c0 : c > 0;  hc : ∀ (i : ι), c < v i
  obtain ⟨u, rfl⟩ := E.surj u
  --> ⊢ Summable fun m => gs v (E.l m) * rexp (E.l m ⬝ᵥ E.U *ᵥ u)
  refine (hasSum_pi_prod fun i => summable_g1 c0 (u i)).summable.of_nonneg_of_le (fun _ => by unfold gs; positivity) fun m => ?_
  --> m : ι → ℤ
  --> ⊢ gs v (E.l m) * rexp (E.l m ⬝ᵥ E.U *ᵥ u) ≤ ∏ i, rexp (-(c * ↑(m i) * ↑(m i)) / 2 + ↑(m i) * u i)
  grw [gs_anti fun i => (hc i).le, l, E.gs_const, E.dot, ← exp_sum]
  --> ⊢ (gs (fun x => c) fun x => ↑(m x)) * rexp ((fun x => ↑(m x)) ⬝ᵥ u) ≤ rexp (∑ x, (-(c * ↑(m x) * ↑(m x)) / 2 + ↑(m x) * u x))
  exact le_of_eq (by gsr)
lemma sum0 (h : Pos v) : Summable fun m => gs v (E.l m) := by simpa using E.summable h 0
lemma sum1 (h : Pos v) (K a) : Summable fun m => gs v (E.l m) * bf K (E.l m) a := by
  simpa using (mgf_deriv (fun m t => gs v (E.l m) * exp (E.l m ⬝ᵥ (t • K * a))) (fun m => bf K (E.l m) a) (fun m t => by gsr) (fun t => E.summable h (t • K * a)) 0).1
def ρ (v x : ι → ℝ) : ℝ := ∑' m, gs v (E.l m) * cos (E.l m ⬝ᵥ x)
lemma ρ_bc (h : Pos v) {f : (ι → ℝ) → ι → ℝ} (hf : Continuous f) : BC fun x => E.ρ v (f x) := .tsum (E.sum0 h) fp fun _ _ => abs_cos_le_one _
lemma ρ_const {c} (h : 0 < c) (x) : E.ρ (fun _ => c) (E.U *ᵥ x) = ∏ i, th c (x i) := by
  simp only [ρ, l, E.dot, E.gs_const, (th_prod h x).tsum_eq]
lemma ρ_conv (h : Pos v) (k : 0 ≤ w) (x) : ∫ y, E.ρ v (x + y) ∂gm w = E.ρ (v + w) x := by
  have := int_tsum (v := w) (f := fun m y => cos (E.l m ⬝ᵥ (x + y))) (E.sum0 h) fp (fun _ _ => abs_cos_le_one _) (integrable_const 1)
  --> this : ∫ (x_1 : ι → ℝ), (∑' (i : ι → ℤ), gs v (E.l i) * cos (E.l i ⬝ᵥ (x + x_1))) * 1 ∂gm w = ∑' (i : ι → ℤ), gs v (E.l i) * ∫ (x_1 : ι → ℝ), cos (E.l i ⬝ᵥ (x + x_1)) * 1 ∂gm w
  simp only [mul_one] at this
  --> this : ∫ (x_1 : ι → ℝ), ∑' (i : ι → ℤ), … ∂gm w = ∑' (i : ι → ℤ), gs v (E.l i) * ∫ (x_1 : ι → ℝ), cos (E.l i ⬝ᵥ (x + x_1)) ∂gm w
  refine this.trans (tsum_congr fun m => ?_)
  --> m : ι → ℤ
  --> ⊢ gs v (E.l m) * ∫ (x_1 : ι → ℝ), cos (E.l m ⬝ᵥ (x + x_1)) ∂gm w = gs (v + w) (E.l m) * cos (E.l m ⬝ᵥ x)
  simp only [dotProduct_add, gm_cos k, ← mul_assoc]; congr 1; /-> ⊢ gs v (E.l m) * gs w (E.l m) = gs (v + w) (E.l m) -/ gsr
def M (v u : ι → ℝ) : ℝ := ∑' m, gs v (E.l m) * exp (E.l m ⬝ᵥ u)
def Fz (v T a : ι → ℝ) : ℝ := ∑' m, gs v (E.l m) * gs T (E.l m + a)
def Fp (v K T a : ι → ℝ) : ℝ := ∑' m, gs v (E.l m) * gs T (E.l m + a) * bf K (E.l m) a
def Z (v : ι → ℝ) : ℝ := ∑' m, gs v (E.l m)
lemma Z_pos (h : Pos v) : 0 < E.Z v := (E.sum0 h).tsum_pos (fun _ => (gs_pos ..).le) 0 (gs_pos ..)
lemma ρ_zero (v) : E.ρ v 0 = E.Z v := by simp [ρ, Z]
lemma Fz_sum (h : Pos (v + T)) (a) : HasSum (fun m => gs v (E.l m) * gs T (E.l m + a)) (gs T a * E.M (v + T) (-T * a)) :=
  ((E.summable h _).hasSum.mul_left _).congr_fun fun m => by gsr
lemma gs0 (a : ι → ℝ) : gs 0 a = 1 := by simp [gs, bf]
lemma poisson (h : Pos v) (x) : HasSum (fun m => ∏ i, pd (v i) ((x + (2 * π) • E.l m) i)) (E.ρ v x) := by
  have s : Summable fun m => ∏ i, pd (v i) ((x + (2 * π) • E.l m) i) := by
    simp only [prod_pd]
    --> ⊢ Summable fun m => (∏ i, √(2 * π / v i)) * gs v⁻¹ (x + (2 * π) • E.l m)
    refine .mul_left _ <| (E.Fz_sum (v := 0) (T := (2 * π) ^ 2 • v⁻¹) (fun i => by have := h i; dsimp; positivity) ((2 * π)⁻¹ • x)).summable.congr fun m => ?_
    --> m : ι → ℤ
    --> ⊢ gs 0 (E.l m) * gs ((2 * π) ^ 2 • v⁻¹) (E.l m + (2 * π)⁻¹ • x) = gs v⁻¹ (x + (2 * π) • E.l m)
    gsr; field_simp; /-> x✝¹ : ι;  x✝ : x✝¹ ∈ univ  ⊢ -(0 * E.l m x✝¹ ^ 2) + -((E.l m x✝¹ * 2 * π + x x✝¹) ^ 2 / v x✝¹) = -((x x✝¹ + E.l m x✝¹ * 2 * π) ^ 2 / v x✝¹) -/ ring
  obtain ⟨c, c0, hc⟩ := h.ex
  --> c : ℝ;  c0 : c > 0;  hc : ∀ (i : ι), c < v i
  obtain ⟨w, hw, rfl⟩ : ∃ w, Pos w ∧ v = (fun _ => c) + w := ⟨v - fun _ => c, fun i => sub_pos.2 (hc i), sp⟩
  --> w : ι → ℝ;  hw : Pos w;  h : Pos ((fun x => c) + w)
  --> s : Summable fun m => ∏ i, pd (((fun x => c) + w) i) ((x + (2 * π) • E.l m) i)
  --> hc : ∀ (i : ι), c < ((fun x => c) + w) i
  --> ⊢ HasSum (fun m => ∏ i, pd (((fun x => c) + w) i) ((x + (2 * π) • E.l m) i)) (E.ρ ((fun x => c) + w) x)
  have p (c x) (h : 0 < c) : 0 < pd c x := by unfold pd; /-> ⊢ 0 < √(2 * π / c) * rexp (-(c⁻¹ * x * x) / 2) -/ positivity
  have I (x : ι → ℝ) : ∫ y, ∏ i, pd c (x i + y i) ∂gm w = ∏ i, pd (c + w i) (x i) :=
    (integral_fintype_prod_eq_prod fun i y => pd c (x i + y)).trans (prod_congr rfl fun i _ => pd_conv c0 (hw i) _)
  rw [s.hasSum_iff, ← E.ρ_conv (fun _ => c0) hw.le]
  --> ⊢ ∑' (b : ι → ℤ), ∏ i, pd (((fun x => c) + w) i) ((x + (2 * π) • E.l b) i) = ∫ (y : ι → ℝ), E.ρ (fun x => c) (x + y) ∂gm w
  refine (tsum_congr fun m => (I _).symm).trans ((integral_tsum_of_summable_integral_norm (fun m => .of_integral_ne_zero ?_) (s.congr fun m => ?_)).trans ?_)
  --> m : ι → ℤ  ⊢ ∫ (a : ι → ℝ), ∏ i, pd c ((x + (2 * π) • E.l m) i + a i) ∂gm w ≠ 0
  · rw [I]; /-> ⊢ ∏ i, pd (c + w i) ((x + (2 * π) • E.l m) i) ≠ 0 -/ exact (prod_pos fun i _ => p _ _ (h i)).ne'
  --> m : ι → ℤ
  --> ⊢ ∏ i, pd (((fun x => c) + w) i) ((x + (2 * π) • E.l m) i) = ∫ (a : ι → ℝ), ‖∏ i, pd c ((x + (2 * π) • E.l m) i + a i)‖ ∂gm w
  · simp only [norm_prod, norm_of_nonneg (p c _ c0).le, I]; /-> ⊢ ∏ i, pd (((fun x => c) + w) i) ((x + (2 * π) • E.l m) i) = ∏ i, pd (c + w i) ((x + (2 * π) • E.l m) i) -/ rfl
  --> ⊢ ∫ (a : ι → ℝ), ∑' (i : ι → ℤ), ∏ i_1, pd c ((x + (2 * π) • E.l i) i_1 + a i_1) ∂gm w = …
  congr 1; ext y
  --> y : ι → ℝ
  --> ⊢ ∑' (i : ι → ℤ), ∏ i_1, pd c ((x + (2 * π) • E.l i) i_1 + y i_1) = E.ρ (fun x => c) (x + y)
  obtain ⟨u, hu⟩ := E.surj (x + y)
  --> u : ι → ℝ;  hu : E.U *ᵥ u = x + y
  rw [← hu, E.ρ_const c0]
  --> ⊢ ∑' (i : ι → ℤ), ∏ i_1, pd c ((x + (2 * π) • E.l i) i_1 + y i_1) = ∏ i, th c (u i)
  refine (tsum_congr fun m => ?_).trans (hasSum_pi_prod fun i => summable_pd c0 (u i)).tsum_eq
  --> m : ι → ℤ  ⊢ ∏ i, pd c ((x + (2 * π) • E.l m) i + y i) = ∏ i, pd c (u i + 2 * π * ↑(m i))
  simp only [prod_pd]; congr 1
  --> ⊢ (gs (fun i => c)⁻¹ fun i => (x + (2 * π) • E.l m) i + y i) = gs (fun i => c)⁻¹ fun i => u i + 2 * π * ↑(m i)
  refine .trans ?_ (E.gs_const c⁻¹ (u + (2 * π) • fun i => (m i : ℝ)))
  --> ⊢ … = gs (fun x => c⁻¹) (E.U *ᵥ (u + (2 * π) • fun i => ↑(m i)))
  rw [mulVec_add, hu, mulVec_smul, add_right_comm]; /-> ⊢ … = gs (fun x => c⁻¹) ((x + (2 * π) • E.U *ᵥ fun i => ↑(m i)) + y) -/ rfl
lemma ρ_pos (h : Pos v) (x) : 0 < E.ρ v x := by
  have p (x : ι → ℝ) : 0 < ∏ i, pd (v i) (x i) := prod_pos fun i _ => by have := h i; unfold pd; /-> i : ι;  x✝ : i ∈ univ;  this : 0 < v i  ⊢ 0 < √(2 * π / v i) * rexp (-((v i)⁻¹ * x i * x i) / 2) -/ positivity
  exact (p _).trans_le (le_hasSum (E.poisson h x) 0 fun _ _ => (p _).le)
lemma dual (h : Pos v) (y) : HasSum (fun m => gs v (E.l m + y)) ((∏ i, √(v i / (2 * π)))⁻¹ * E.ρ (fun i => 4 * π ^ 2 / v i) ((2 * π) • y)) := by
  refine ((E.poisson (fun i => div_pos pos (h i)) _).mul_left _).congr_fun fun m => ?_
  --> m : ι → ℤ
  --> ⊢ gs v (E.l m + y) = (∏ i, √(v i / (2 * π)))⁻¹ * ∏ i, pd (4 * π ^ 2 / v i) (((2 * π) • y + (2 * π) • E.l m) i)
  have (i : ι) : 2 * π / (4 * π ^ 2 / v i) = v i / (2 * π) := by field_simp; /-> ⊢ 2 ^ 2 * v i = 4 * v i -/ ring
  simp only [prod_pd, this]
  --> ⊢ gs v (E.l m + y) = (∏ i, √(v i / (2 * π)))⁻¹ * ((∏ i, √(v i / (2 * π))) * gs (fun i => 4 * π ^ 2 / v i)⁻¹ ((2 * π) • y + (2 * π) • E.l m))
  rw [inv_mul_cancel_left₀ (prod_pos fun i _ => by have := h i; positivity).ne']
  --> ⊢ gs v (E.l m + y) = gs (fun i => 4 * π ^ 2 / v i)⁻¹ ((2 * π) • y + (2 * π) • E.l m)
  gsr; field_simp; /-> x✝¹ : ι;  x✝ : x✝¹ ∈ univ  ⊢ -(v x✝¹ * (E.l m x✝¹ + y x✝¹) ^ 2 * 4) = -(v x✝¹ * 2 ^ 2 * (y x✝¹ + E.l m x✝¹) ^ 2) -/ ring
lemma M_le (h : Pos v) (y) : gs v y * E.M v (-v * y) ≤ E.Z v := by
  have a := (E.Fz_sum (v := 0) (T := v) (by simpa) y).tsum_eq
  --> a : ∑' (b : ι → ℤ), gs 0 (E.l b) * gs v (E.l b + y) = gs v y * E.M (0 + v) (-v * y)
  have b := (E.dual h 0).tsum_eq
  --> b : ∑' (b : ι → ℤ), gs v (E.l b + 0) = (∏ i, √(v i / (2 * π)))⁻¹ * E.ρ (fun i => 4 * π ^ 2 / v i) ((2 * π) • 0)
  simp only [gs0, one_mul, zero_add, add_zero, (E.dual h y).tsum_eq] at a b
  --> a : (∏ i, √(v i / (2 * π)))⁻¹ * E.ρ (fun i => 4 * π ^ 2 / v i) ((2 * π) • y) = gs v y * E.M v (-v * y)
  --> b : ∑' (b : ι → ℤ), gs v (E.l b) = (∏ i, √(v i / (2 * π)))⁻¹ * E.ρ (fun i => 4 * π ^ 2 / v i) ((2 * π) • 0)
  rw [← a, Z, b, smul_zero, ρ_zero]; gcongr
  --> ⊢ E.ρ (fun i => 4 * π ^ 2 / v i) ((2 * π) • y) ≤ E.Z fun i => 4 * π ^ 2 / v i
  exact (le_norm_self _).trans (tsum_of_norm_bounded (E.sum0 fun i => div_pos pos (h i)).hasSum fun m => (norm_mul_unit _ (abs_cos_le_one _)).trans_eq (abs_exp _))
lemma M_cosh (h : Pos v) (u) : HasSum (fun m => gs v (E.l m) * (cosh (E.l m ⬝ᵥ u) - 1)) (E.M v u - E.Z v) := by
  have a := (E.summable h u).hasSum
  --> a : HasSum (fun m => gs v (E.l m) * rexp (E.l m ⬝ᵥ u)) (∑' (b : ι → ℤ), gs v (E.l b) * rexp (E.l b ⬝ᵥ u))
  have := ((a.add ((Equiv.neg _).hasSum_iff.2 a)).div_const 2).sub (E.sum0 h).hasSum
  --> this : HasSum (fun b => (gs v (E.l b) * rexp (E.l b ⬝ᵥ u) + ((fun m => gs v (E.l m) * rexp (E.l m ⬝ᵥ u)) ∘ ⇑(Equiv.neg (ι → ℤ))) b) / 2 - gs v (E.l b)) ((∑' (b : ι → ℤ), gs v (E.l b) * rexp (E.l b ⬝ᵥ u) + ∑' (b : ι → ℤ), gs v (E.l b) * rexp (E.l b ⬝ᵥ u)) / 2 - ∑' (b : ι → ℤ), gs v (E.l b))
  rw [add_self_div_two] at this
  --> this : HasSum … (… - ∑' (b : ι → ℤ), gs v (E.l b))
  exact this.congr_fun fun m => by simp [l_neg, cosh_eq]; /-> m : ι → ℤ  ⊢ gs v (E.l m) * ((rexp (E.l m ⬝ᵥ u) + rexp (-(E.l m ⬝ᵥ u))) / 2 - 1) = (gs v (E.l m) * rexp (E.l m ⬝ᵥ u) + gs v (E.l m) * rexp (-(E.l m ⬝ᵥ u))) / 2 - gs v (E.l m) -/ ring
lemma M_ge (h : Pos v) (u) : 0 ≤ E.M v u - E.Z v :=
  (E.M_cosh h u).nonneg fun m => mul_nonneg (gs_pos ..).le (sub_nonneg.2 (one_le_cosh _))
lemma M_scale (h : Pos v) (u) {μ : ℝ} (hμ : 1 ≤ μ) : μ ^ 2 * (E.M v u - E.Z v) ≤ E.M v (μ • u) - E.Z v :=
  hasSum_le (fun m => by rw [mul_left_comm, dotProduct_smul]; exact mul_le_mul_of_nonneg_left (cosh_scale hμ _) (gs_pos ..).le) ((E.M_cosh h u).mul_left _) (E.M_cosh h _)

lemma par_split (α β : (ι → ℤ) → ENNReal) : ∑' m, ∑' n, α (m + n) * β (m - n) = ∑' c : ι → Fin 2, (∑' p, α (2 * p + fun i => (c i : ℤ))) * ∑' p, β (2 * p + fun i => (c i : ℤ)) := by
  let e : (ι → Fin 2) × (ι → ℤ) × (ι → ℤ) ≃ (ι → ℤ) × (ι → ℤ) := ⟨fun x => (x.2.1 + x.2.2 + fun i => (x.1 i : ℤ), x.2.1 - x.2.2),
    fun x => (fun i => ⟨((x.1 i + x.2 i) % 2).toNat, om⟩, (x.1 + x.2) / 2, (x.1 - x.2) / 2), fun x => by ext <;> dsimp <;> omega, fun x => by ext <;> dsimp <;> omega⟩
  rw [← ENNReal.tsum_prod, ← e.tsum_eq]
  --> ⊢ ∑' (c : (ι → Fin 2) × (ι → ℤ) × (ι → ℤ)), α ((e c).1 + (e c).2) * β ((e c).1 - (e c).2) = …
  simp only [ENNReal.tsum_prod', ← ENNReal.tsum_mul_right]
  --> ⊢ ∑' (a : ι → Fin 2) (a_1 : ι → ℤ) (b : ι → ℤ), α ((e (a, a_1, b)).1 + (e (a, a_1, b)).2) * β ((e (a, a_1, b)).1 - (e (a, a_1, b)).2) = ∑' (c : ι → Fin 2) (i : ι → ℤ), α (2 * i + fun i => ↑↑(c i)) * …
  simp only [← ENNReal.tsum_mul_left, e, Equiv.coe_fn_mk]
  --> ⊢ ∑' (a : ι → Fin 2) (a_1 : ι → ℤ) (b : ι → ℤ), α ((a_1 + b + fun i => ↑↑(a i)) + (a_1 - b)) * β ((a_1 + b + fun i => ↑↑(a i)) - (a_1 - b)) = ∑' (c : ι → Fin 2) (i : ι → ℤ) (i_1 : ι → ℤ), α (2 * i + fun i => ↑↑(c i)) * β (2 * i_1 + fun i => ↑↑(c i))
  refine tsum_congr fun _ => tsum_congr₂ fun _ _ => ?_
  --> x✝² : ι → Fin 2;  x✝¹ x✝ : ι → ℤ
  --> ⊢ α ((x✝¹ + x✝ + fun i => ↑↑(x✝² i)) + (x✝¹ - x✝)) * β ((x✝¹ + x✝ + fun i => ↑↑(x✝² i)) - (x✝¹ - x✝)) = α (2 * x✝¹ + fun i => ↑↑(x✝² i)) * β (2 * x✝ + fun i => ↑↑(x✝² i))
  congr 2 <;> ring
lemma rsd (h : Pos (v + T)) (a b) : 2 * (E.Fz v T a * E.Fz v T b) ≤ E.Fz v T (a + b) * E.Fz v T 0 + E.Fz v T (a - b) * E.Fz v T 0 := by
  have p (v T a b : ι → ℝ) : 0 ≤ gs v a * gs T b := by unfold gs; /-> ⊢ 0 ≤ rexp (-bf v a a / 2) * rexp (-bf T b b / 2) -/ positivity
  have q (a) : 0 ≤ E.Fz v T a := tsum_nonneg fun _ => p ..
  let α (a m) := ENNReal.ofReal (gs ((2⁻¹ : ℝ) • v) (E.l m) * gs ((2⁻¹ : ℝ) • T) (E.l m + a))
  have k (a b) : ENNReal.ofReal (E.Fz v T a * E.Fz v T b) = ∑' m, ∑' n, α (a + b) (m + n) * α (a - b) (m - n) := by
    rw [ENNReal.ofReal_mul (q a)]
    --> ⊢ ENNReal.ofReal (E.Fz v T a) * ENNReal.ofReal (E.Fz v T b) = …
    simp only [Fz, ENNReal.ofReal_tsum_of_nonneg (fun _ => p ..) (E.Fz_sum h _).summable, ← ENNReal.tsum_mul_right]
    --> ⊢ ∑' (i : ι → ℤ), ENNReal.ofReal (gs v (E.l i) * gs T (E.l i + a)) * ∑' (n : ι → ℤ), ENNReal.ofReal (gs v (E.l n) * gs T (E.l n + b)) = …
    simp only [← ENNReal.tsum_mul_left, α, ← ENNReal.ofReal_mul (p ..), l_add, l_sub]
    --> ⊢ ∑' (i : ι → ℤ) (i_1 : ι → ℤ), ENNReal.ofReal (gs v (E.l i) * gs T (E.l i + a) * (gs v (E.l i_1) * gs T (E.l i_1 + b))) = ∑' (m : ι → ℤ) (n : ι → ℤ), ENNReal.ofReal (gs (2⁻¹ • v) (E.l m + E.l n) * gs (2⁻¹ • T) (E.l m + E.l n + (a + b)) * (gs (2⁻¹ • v) (E.l m - E.l n) * gs (2⁻¹ • T) (E.l m - E.l n + (a - b))))
    exact tsum_congr₂ fun _ _ => congrArg _ (by gsr)
  have r (a b) := mul_nonneg (q a) (q b)
  --> r : ∀ (a b : ι → ℝ), 0 ≤ E.Fz v T a * E.Fz v T b
  rw [← ENNReal.ofReal_le_ofReal_iff (add_nonneg (r ..) (r ..)), two_mul]
  --> ⊢ ENNReal.ofReal (E.Fz v T a * E.Fz v T b + E.Fz v T a * E.Fz v T b) ≤ ENNReal.ofReal (E.Fz v T (a + b) * E.Fz v T 0 + E.Fz v T (a - b) * E.Fz v T 0)
  simp only [ENNReal.ofReal_add (r _ _) (r _ _), k, add_zero, sub_zero, par_split]
  simp only [← ENNReal.tsum_add]
  have (x y : ENNReal) : x * y + x * y ≤ x * x + y * y := by
    cases x <;> cases y <;> try simp
    --> x✝¹ x✝ : NNReal  ⊢ ↑x✝¹ * ↑x✝ + ↑x✝¹ * ↑x✝ ≤ ↑x✝¹ * ↑x✝¹ + ↑x✝ * ↑x✝
    norm_cast; rw [← NNReal.coe_le_coe]; push_cast; rename_i x y; /-> x y : NNReal  ⊢ ↑x * ↑y + ↑x * ↑y ≤ ↑x * ↑x + ↑y * ↑y -/ nlinarith [sq_nonneg (x - y : ℝ)]
  exact ENNReal.tsum_le_tsum fun _ => this ..

lemma Fz_deriv (h : Pos (v + T)) (K a) (t : ℝ) : ContinuousAt (fun t : ℝ => E.Fp (v + t • K) K (T - t • K) a) t ∧
    HasDerivAt (fun t : ℝ => E.Fz (v + t • K) (T - t • K) a) (E.Fp (v + t • K) K (T - t • K) a + E.Fz (v + t • K) (T - t • K) a * (bf K a a / 2)) t := by
  have s (t : ℝ) := (E.Fz_sum (v := v + t • K) (T := T - t • K) (by simpa) a).summable
  --> s : ∀ (t : ℝ), Summable fun m => gs (v + t • K) (E.l m) * gs (T - t • K) (E.l m + a)
  have d := mgf_deriv _ (fun m => bf K (E.l m) a + bf K a a / 2) (fun m t => by gsr) s
  --> d : ∀ (t : ℝ), (Summable fun m => gs (v + t • K) (E.l m) * gs (T - t • K) (E.l m + a) * (bf K (E.l m) a + bf K a a / 2)) ∧ HasDerivAt (fun t => ∑' (m : ι → ℤ), gs (v + t • K) (E.l m) * gs (T - t • K) (E.l m + a)) (∑' (m : ι → ℤ), gs (v + t • K) (E.l m) * gs (T - t • K) (E.l m + a) * (bf K (E.l m) a + bf K a a / 2)) t
  simp only [mul_add] at d
  --> d : ∀ (t : ℝ), (Summable fun m => … * bf K (E.l m) a + … * (bf K a a / 2)) ∧ HasDerivAt (fun t => ∑' (m : ι → ℤ), …) (∑' (m : ι → ℤ), (gs (v + t • K) (E.l m) * gs (T - t • K) (E.l m + a) * bf K (E.l m) a + gs (v + t • K) (E.l m) * gs (T - t • K) (E.l m + a) * (bf K a a / 2))) t
  have s' (t) := (d t).1.sub ((s t).mul_right (bf K a a / 2))
  --> s' : ∀ (t : ℝ), Summable fun b => gs (v + t • K) (E.l b) * gs (T - t • K) (E.l b + a) * bf K (E.l b) a + gs (v + t • K) (E.l b) * gs (T - t • K) (E.l b + a) * (bf K a a / 2) - gs (v + t • K) (E.l b) * gs (T - t • K) (E.l b + a) * (bf K a a / 2)
  simp only [add_sub_cancel_right] at s'
  --> s' : ∀ (t : ℝ), Summable fun b => gs (v + t • K) (E.l b) * gs (T - t • K) (E.l b + a) * bf K (E.l b) a
  refine ⟨(mgf_deriv _ (fun m => bf K (E.l m) a + bf K a a / 2) (fun m t => by rw [mul_right_comm _ (bf ..)]; congr 1; gsr) s' t).2.continuousAt, (d t).2.congr_deriv ?_⟩
  --> ⊢ ∑' (m : ι → ℤ), (gs (v + t • K) (E.l m) * gs (T - t • K) (E.l m + a) * bf K (E.l m) a + gs (v + t • K) (E.l m) * gs (T - t • K) (E.l m + a) * (bf K a a / 2)) = E.Fp (v + t • K) K (T - t • K) a + …
  exact ((s' t).hasSum.add ((s t).hasSum.mul_right _)).tsum_eq

lemma tsum_sym (hT : 0 ≤ T) {c : (ι → ℤ) → ℝ} (hc : Summable c) (s : ℝ) (hs : s ^ 2 = 1) (h : ∀ m, c (-m) = s * c m) (a) :
    ∑' m, c m * ∫ x, (cos ((E.l m - a) ⬝ᵥ x) + s * cos ((E.l m + a) ⬝ᵥ x)) / 2 ∂gm T = s * ∑' m, c m * gs T (E.l m + a) := by
  have a := (hc.abs.of_norm_bounded (f := fun m => c m * gs T (E.l m + a)) fun m => norm_mul_unit _ ((abs_exp _).trans_le (gs_le hT _))).hasSum.mul_left s
  --> a : HasSum (fun i => s * (c i * gs T (E.l i + a✝))) (s * ∑' (b : ι → ℤ), c b * gs T (E.l b + a✝))
  --> ⊢ ∑' (m : ι → ℤ), c m * ∫ (x : ι → ℝ), (cos ((E.l m - a✝) ⬝ᵥ x) + s * cos ((E.l m + a✝) ⬝ᵥ x)) / 2 ∂gm T = s * ∑' (m : ι → ℤ), c m * gs T (E.l m + a✝)
  have := (a.add ((Equiv.neg _).hasSum_iff.2 a)).div_const 2
  --> this : HasSum (fun i => (s * (c i * gs T (E.l i + a✝)) + ((fun i => s * (c i * gs T (E.l i + a✝))) ∘ ⇑(Equiv.neg (ι → ℤ))) i) / 2) ((s * ∑' (b : ι → ℤ), c b * gs T (E.l b + a✝) + s * ∑' (b : ι → ℤ), c b * gs T (E.l b + a✝)) / 2)
  rw [add_self_div_two] at this
  --> this : HasSum … (s * …)
  refine (this.congr_fun fun m => ?_).tsum_eq
  --> m : ι → ℤ
  --> ⊢ … = (s * (c m * gs T (E.l m + a✝)) + ((fun i => s * (c i * gs T (E.l i + a✝))) ∘ ⇑(Equiv.neg (ι → ℤ))) m) / 2
  rw [gm_cos2 hT, ← gs_neg, neg_sub']; simp [h, l_neg]; /-> ⊢ c m * ((gs T (-E.l m + a✝) + s * gs T (E.l m + a✝)) / 2) = (s * (c m * gs T (E.l m + a✝)) + s * (s * c m * gs T (-E.l m + a✝))) / 2 -/ grind
lemma ρ_cos (h : Pos v) (hT : 0 ≤ T) (a) : ∫ x, E.ρ v x * cos (a ⬝ᵥ x) ∂gm T = E.Fz v T a := by
  refine (int_tsum (E.sum0 h) fp (fun _ _ => abs_cos_le_one _) (BC.int fp)).trans (.trans ?_ ((E.tsum_sym hT (E.sum0 h) 1 sp (by simp [l_neg]) a).trans (one_mul _)))
  --> ⊢ ∑' (i : ι → ℤ), gs v (E.l i) * ∫ (x : ι → ℝ), cos (E.l i ⬝ᵥ x) * cos (a ⬝ᵥ x) ∂gm T = ∑' (m : ι → ℤ), gs v (E.l m) * ∫ (x : ι → ℝ), (cos ((E.l m - a) ⬝ᵥ x) + 1 * cos ((E.l m + a) ⬝ᵥ x)) / 2 ∂gm T
  simp [cos_add, cos_sub]
def Gz (v T : ι → ℝ) := ∫ x, E.ρ v x * log (E.ρ v x) ∂gm T
lemma step (h : Pos v) (hK : 0 ≤ K) (hT : 0 ≤ T) {κ : Type} (s : Finset κ) (a : κ → ι → ℝ) (w : κ → ℝ) :
    E.Gz (v + K) T - E.Gz v (T + K) ≤ ∑ i ∈ s, w i * E.Fp (v + K) K T (a i) +
      ∑ i ∈ s, ∑ j ∈ s, w i * w j * bf K (a i) (a j) / 4 * (E.Fz (v + K) T (a i - a j) - E.Fz (v + K) T (a i + a j)) := by
  have h' := h.add hK
  --> h' : Pos (v + K)
  obtain ⟨σ, hσ⟩ : ∃ σ : κ → (ι → ℝ) → ℝ, σ = fun i x => ∑' m, gs (v + K) (E.l m) * bf K (E.l m) (a i) * sin (E.l m ⬝ᵥ x) := ⟨_, rfl⟩
  have b1 (i) : BC (σ i) := hσ ▸ .tsum (E.sum1 h' ..) fp fun _ _ => abs_sin_le_one _
  have b2 : BC (E.ρ (v + K)) := E.ρ_bc h' continuous_id
  have b3 := b2.ent
  --> b3 : BC fun x => E.ρ (v + K) x * log (E.ρ (v + K) x)
  have e1 (i x) : ∫ y, E.ρ v (x + y) * a i ⬝ᵥ y ∂gm K = -σ i x := by
    refine (int_tsum (E.sum0 h) fp (fun _ _ => abs_cos_le_one _) (gm_dot _)).trans ?_
    --> ⊢ ∑' (i_1 : ι → ℤ), gs v (E.l i_1) * ∫ (x_1 : ι → ℝ), cos (E.l i_1 ⬝ᵥ (x + x_1)) * a i ⬝ᵥ x_1 ∂gm K = -σ i x
    simp only [hσ, dotProduct_add, gm_cos_dot hK, ← tsum_neg]
    --> ⊢ ∑' (i_1 : ι → ℤ), gs v (E.l i_1) * (-(gs K (E.l i_1) * sin (E.l i_1 ⬝ᵥ x)) * bf K (E.l i_1) (a i)) = ∑' (b : ι → ℤ), -(gs (v + K) (E.l b) * bf K (E.l b) (a i) * sin (E.l b ⬝ᵥ x))
    refine tsum_congr fun m => ?_
    --> m : ι → ℤ
    --> ⊢ gs v (E.l m) * (-(gs K (E.l m) * sin (E.l m ⬝ᵥ x)) * bf K (E.l m) (a i)) = -(gs (v + K) (E.l m) * bf K (E.l m) (a i) * sin (E.l m ⬝ᵥ x))
    rw [show gs (v + K) (E.l m) = gs v (E.l m) * gs K (E.l m) by gsr]; /-> ⊢ … = -(gs v (E.l m) * gs K (E.l m) * bf K (E.l m) (a i) * sin (E.l m ⬝ᵥ x)) -/ ring
  have e2 (i) : ∫ x, σ i x * sin (a i ⬝ᵥ x) ∂gm T = -1 * E.Fp (v + K) K T (a i) := by
    simp only [hσ, Fp, mul_right_comm _ (gs T _)]
    --> ⊢ ∫ (x : ι → ℝ), (∑' (m : ι → ℤ), gs (v + K) (E.l m) * bf K (E.l m) (a i) * sin (E.l m ⬝ᵥ x)) * sin (a i ⬝ᵥ x) ∂gm T = -1 * ∑' (m : ι → ℤ), gs (v + K) (E.l m) * bf K (E.l m) (a i) * gs T (E.l m + a i)
    rw [int_tsum (E.sum1 h' ..) fp (fun _ _ => abs_sin_le_one _) (BC.int fp), ← E.tsum_sym hT (E.sum1 h' ..) _ sp (by simp [l_neg, bf])]
    --> ⊢ ∑' (i_1 : ι → ℤ), gs (v + K) (E.l i_1) * bf K (E.l i_1) (a i) * ∫ (x : ι → ℝ), sin (E.l i_1 ⬝ᵥ x) * sin (a i ⬝ᵥ x) ∂gm T = ∑' (m : ι → ℤ), … * ∫ (x : ι → ℝ), (cos ((E.l m - a i) ⬝ᵥ x) + -1 * cos ((E.l m + a i) ⬝ᵥ x)) / 2 ∂gm T
    simp [cos_add, cos_sub, add_comm (cos _ * _)]
  have I : Integrable (fun x => E.ρ v x * log (E.ρ v x)) (gm T ∗ gm K) := gm_conv hT hK ▸ (E.ρ_bc h continuous_id).ent.int
  have J := (I.comp_measurable measurable_add).integral_prod_left
  --> J : Integrable (fun x => ∫ (y : ι → ℝ), ((fun x => E.ρ v x * log (E.ρ v x)) ∘ fun x => x.1 + x.2) (x, y) ∂gm K) (gm T)
  have b4 (a) : BC fun x => E.ρ (v + K) x * cos (a ⬝ᵥ x) := b2.mul fp
  have b5 (i j) := (BC.const (w i * w j * bf K (a i) (a j) / 4)).mul ((b4 (a i - a j)).sub (b4 (a i + a j)))
  --> b5 : ∀ (i j : κ), BC fun x => w i * w j * bf K (a i) (a j) / 4 * (E.ρ (v + K) x * cos ((a i - a j) ⬝ᵥ x) - E.ρ (v + K) x * cos ((a i + a j) ⬝ᵥ x))
  have b6 (i) : BC fun x => w i * (σ i x * sin (a i ⬝ᵥ x)) := fp
  have b7 (i) := (b6 i).sub (.sum s (b5 i))
  --> b7 : ∀ (i : κ), BC fun x => w i * (σ i x * sin (a i ⬝ᵥ x)) - ∑ i_1 ∈ s, w i * w i_1 * bf K (a i) (a i_1) / 4 * (E.ρ (v + K) x * cos ((a i - a i_1) ⬝ᵥ x) - E.ρ (v + K) x * cos ((a i + a i_1) ⬝ᵥ x))
  have := integral_mono (b3.add (.sum s b7)).int J fun x => by
    --> x : ι → ℝ
    --> ⊢ E.ρ (v + K) x * log (E.ρ (v + K) x) + ∑ i ∈ s, (w i * (σ i x * sin (a i ⬝ᵥ x)) - ∑ i_1 ∈ s, w i * w i_1 * bf K (a i) (a i_1) / 4 * (E.ρ (v + K) x * cos ((a i - a i_1) ⬝ᵥ x) - E.ρ (v + K) x * cos ((a i + a i_1) ⬝ᵥ x))) ≤ ∫ (y : ι → ℝ), ((fun x => E.ρ v x * log (E.ρ v x)) ∘ fun x => x.1 + x.2) (x, y) ∂gm K
    have b := E.ρ_bc h (f := (x + ·)) fp
    --> b : BC fun x_1 => E.ρ v (x + x_1)
    refine le_trans (le_of_eq ?_) (gm_ent hK b (fun _ => E.ρ_pos h _) (E.ρ_conv h hK x) (E.ρ_pos h' _) (∑ i ∈ s, (-w i * sin (a i ⬝ᵥ x)) • a i))
    --> ⊢ … = E.ρ (v + K) x * log (E.ρ (v + K) x) + ∫ (x_1 : ι → ℝ), E.ρ v (x + x_1) * (∑ i ∈ s, (-w i * sin (a i ⬝ᵥ x)) • a i) ⬝ᵥ x_1 ∂gm K - E.ρ (v + K) x * bf K (∑ i ∈ s, (-w i * sin (a i ⬝ᵥ x)) • a i) (∑ i ∈ s, (-w i * sin (a i ⬝ᵥ x)) • a i) / 2
    have e (a b) : bf K a b = a ⬝ᵥ (K * b) := by bfr
    simp only [e, sum_dotProduct]
    simp only [smul_dotProduct, smul_eq_mul, Finset.mul_sum, mul_left_comm (E.ρ v _), dotProduct_sum, mul_smul_comm, dotProduct_smul, sum_div]
    rw [integral_finset_sum _ fun i _ => (b.mul_int (gm_dot _)).const_mul _, add_sub_assoc, ← sum_sub_distrib]
    congr 1; scongr i hi
    --> i : κ;  hi : i ∈ s
    --> ⊢ w i * (σ i x * sin (a i ⬝ᵥ x)) - ∑ x_1 ∈ s, w i * w x_1 * a i ⬝ᵥ (K * a x_1) / 4 * (E.ρ (v + K) x * cos ((a i - a x_1) ⬝ᵥ x) - E.ρ (v + K) x * cos ((a i + a x_1) ⬝ᵥ x)) = ∫ (a_1 : ι → ℝ), -w i * sin (a i ⬝ᵥ x) * (E.ρ v (x + a_1) * a i ⬝ᵥ a_1) ∂gm K - ∑ i_1 ∈ s, E.ρ (v + K) x * (-w i_1 * sin (a i_1 ⬝ᵥ x) * (-w i * sin (a i ⬝ᵥ x) * a i ⬝ᵥ (K * a i_1))) / 2
    rw [integral_const_mul, e1]; congr 1; /-> ⊢ w i * (σ i x * sin (a i ⬝ᵥ x)) = -w i * sin (a i ⬝ᵥ x) * -σ i x -/ ring
    --> ⊢ ∑ x_1 ∈ s, w i * w x_1 * a i ⬝ᵥ (K * a x_1) / 4 * (E.ρ (v + K) x * cos ((a i - a x_1) ⬝ᵥ x) - E.ρ (v + K) x * cos ((a i + a x_1) ⬝ᵥ x)) = ∑ i_1 ∈ s, E.ρ (v + K) x * (-w i_1 * sin (a i_1 ⬝ᵥ x) * (-w i * sin (a i ⬝ᵥ x) * a i ⬝ᵥ (K * a i_1))) / 2
    scongr j hj; simp only [sub_dotProduct, add_dotProduct, cos_add, cos_sub]; /-> j : κ;  hj : j ∈ s  ⊢ w i * w j * a i ⬝ᵥ (K * a j) / 4 * (E.ρ (v + K) x * (cos (a i ⬝ᵥ x) * cos (a j ⬝ᵥ x) + sin (a i ⬝ᵥ x) * sin (a j ⬝ᵥ x)) - E.ρ (v + K) x * (cos (a i ⬝ᵥ x) * cos (a j ⬝ᵥ x) - sin (a i ⬝ᵥ x) * sin (a j ⬝ᵥ x))) = E.ρ (v + K) x * (-w j * sin (a j ⬝ᵥ x) * (-w i * sin (a i ⬝ᵥ x) * a i ⬝ᵥ (K * a j))) / 2 -/ ring
  --> this : ∫ (x : ι → ℝ), E.ρ (v + K) x * log (E.ρ (v + K) x) + ∑ i ∈ s, (w i * (σ i x * sin (a i ⬝ᵥ x)) - ∑ i_1 ∈ s, w i * w i_1 * bf K (a i) (a i_1) / 4 * (E.ρ (v + K) x * cos ((a i - a i_1) ⬝ᵥ x) - E.ρ (v + K) x * cos ((a i + a i_1) ⬝ᵥ x))) ∂gm T ≤ ∫ (x : ι → ℝ), ∫ (y : ι → ℝ), ((fun x => E.ρ v x * log (E.ρ v x)) ∘ fun x => x.1 + x.2) (x, y) ∂gm K ∂gm T
  rw [integral_add b3.int (BC.sum s b7).int, integral_finset_sum _ fun i _ => (b7 i).int] at this
  --> this : ∫ (a : ι → ℝ), E.ρ (v + K) a * log (E.ρ (v + K) a) ∂gm T + ∑ i ∈ s, ∫ (a_1 : ι → ℝ), w i * (σ i a_1 * sin (a i ⬝ᵥ a_1)) - ∑ i_1 ∈ s, … * (E.ρ (v + K) a_1 * cos ((a i - a i_1) ⬝ᵥ a_1) - E.ρ (v + K) a_1 * cos ((a i + a i_1) ⬝ᵥ a_1)) ∂gm T ≤ …
  simp only [fun i => integral_sub ((b6 i).int (v := T)) (BC.sum s (b5 i)).int, fun i => integral_finset_sum s fun j _ => (b5 i j).int (v := T), integral_const_mul, e2, integral_sub (b4 _).int (b4 _).int, E.ρ_cos h' hT, sum_sub_distrib, neg_one_mul, _root_.mul_neg, sum_neg_distrib, Function.comp] at this
  --> this : … + (-∑ x ∈ s, w x * E.Fp (v + K) K T (a x) - ∑ x ∈ s, ∑ x_1 ∈ s, w x * w x_1 * bf K (a x) (a x_1) / 4 * (E.Fz (v + K) T (a x - a x_1) - E.Fz (v + K) T (a x + a x_1))) ≤ ∫ (x : ι → ℝ), ∫ (y : ι → ℝ), E.ρ v (x + y) * log (E.ρ v (x + y)) ∂gm K ∂gm T
  rw [Gz, Gz, gm_conv hT hK, integral_conv I]; /-> ⊢ ∫ (x : ι → ℝ), E.ρ (v + K) x * log (E.ρ (v + K) x) ∂gm T - ∫ (x : ι → ℝ), ∫ (y : ι → ℝ), E.ρ v (x + y) * log (E.ρ v (x + y)) ∂gm K ∂gm T ≤ … -/ linarith
lemma Gz_ge (h : Pos v) (hT : 0 ≤ T) : E.Z (v + T) * log (E.Z (v + T)) ≤ E.Gz v T := by
  simpa [bf, ρ_zero, Gz] using gm_ent hT (E.ρ_bc h fp) (fun _ => E.ρ_pos h _) (E.ρ_conv h hT 0) (E.ρ_pos (h.add hT) _) 0
lemma ρ_th {c} (h : 0 < c) (x) : E.ρ (fun _ => c) x = ∏ i, th c (E.U *ᵥ Pi.single i 1 ⬝ᵥ x) := by
  obtain ⟨x, rfl⟩ := E.surj x
  --> ⊢ E.ρ (fun x => c) (E.U *ᵥ x) = ∏ i, th c (E.U *ᵥ Pi.single i 1 ⬝ᵥ E.U *ᵥ x)
  simp only [E.ρ_const h, E.dot, single_one_dotProduct]
end Eig

end Numerics
end
end

section -- U.Theta


/-! The one-site factor, and the quadrature for the covariance. -/
noncomputable section
open Real Finset
namespace Numerics
def cw : ℝ := -2 * log zed
def C0 : ℝ := ∑ i ∈ range 8, log (1 - zed ^ (2 * (i + 1))) + 2 / 100000000000000
lemma JP_zero (i j) (h : i < j) : JP i j = 0 := by
  induction i generalizing j with
  --> h : 0 < j  ⊢ JP 0 j = 0
  | zero => rw [JP_eq]; /-> ⊢ (if 0 = 0 then ↑(if j = 0 then 1 else 0) else (1 - zed ^ (2 * 0)) * ((1 + zed ^ (4 * 0 - 2)) * JP (0 - 1) j + if j = 0 then 0 else 2 * zed ^ (2 * 0 - 1) * JP (0 - 1) (j - 1))) = 0 -/ simp [h.ne']
  --> ih : ∀ (j : ℕ), i < j → JP i j = 0;  h : i + 1 < j  ⊢ JP (i + 1) j = 0
  | succ i ih => rw [JP_eq]; /-> ⊢ (if i + 1 = 0 then ↑(if j = 0 then 1 else 0) else (1 - zed ^ (2 * (i + 1))) * ((1 + zed ^ (4 * (i + 1) - 2)) * JP (i + 1 - 1) j + if j = 0 then 0 else 2 * zed ^ (2 * (i + 1) - 1) * JP (i + 1 - 1) (j - 1))) = 0 -/ simp [ih j om, ih (j - 1) om]
lemma JP_sum (c : ℝ) (n) (h : n ≤ 8) : ∑ j ∈ range 9, JP n j * c ^ j = ∏ i ∈ range n, (1 - zed ^ (2 * (i + 1))) * (1 + (zed ^ (2 * i + 1)) ^ 2 + 2 * zed ^ (2 * i + 1) * c) := by
  induction n with
  --> h : 0 ≤ 8  ⊢ ∑ j ∈ range 9, JP 0 j * c ^ j = ∏ i ∈ range 0, …
  | zero => simp [JP_eq 0]
  | succ n ih =>
    --> ih : n ≤ 8 → ∑ j ∈ range 9, JP n j * c ^ j = ∏ i ∈ range n, (1 - zed ^ (2 * (i + 1))) * (1 + (zed ^ (2 * i + 1)) ^ 2 + 2 * zed ^ (2 * i + 1) * c)
    --> h : n + 1 ≤ 8  ⊢ ∑ j ∈ range 9, JP (n + 1) j * c ^ j = ∏ i ∈ range (n + 1), …
    have : c * ∑ j ∈ range 9, JP n j * c ^ j = ∑ j ∈ range 9, if j = 0 then 0 else JP n (j - 1) * c ^ j := by
      simp [sum_range_succ, JP_zero n 8 h]; /-> ⊢ c * (JP n 0 + JP n 1 * c + JP n 2 * c ^ 2 + JP n 3 * c ^ 3 + JP n 4 * c ^ 4 + JP n 5 * c ^ 5 + JP n 6 * c ^ 6 + JP n 7 * c ^ 7) = JP n 0 * c + JP n 1 * c ^ 2 + JP n 2 * c ^ 3 + JP n 3 * c ^ 4 + JP n 4 * c ^ 5 + JP n 5 * c ^ 6 + JP n 6 * c ^ 7 + JP n 7 * c ^ 8 -/ ring
    rw [prod_range_succ_comm, ← ih om, mul_assoc, add_mul, mul_assoc _ c, this]
    --> ⊢ ∑ j ∈ range 9, JP (n + 1) j * c ^ j = (1 - zed ^ (2 * (n + 1))) * ((1 + (zed ^ (2 * n + 1)) ^ 2) * ∑ j ∈ range 9, JP n j * c ^ j + 2 * zed ^ (2 * n + 1) * ∑ j ∈ range 9, if j = 0 then 0 else JP n (j - 1) * c ^ j)
    simp only [mul_sum, ← sum_add_distrib]
    --> ⊢ ∑ j ∈ range 9, JP (n + 1) j * c ^ j = ∑ i ∈ range 9, (1 - zed ^ (2 * (n + 1))) * ((1 + (zed ^ (2 * n + 1)) ^ 2) * (JP n i * c ^ i) + 2 * zed ^ (2 * n + 1) * if i = 0 then 0 else JP n (i - 1) * c ^ i)
    scongr j hj
    --> j : ℕ;  hj : j ∈ range 9
    --> ⊢ JP (n + 1) j * c ^ j = (1 - zed ^ (2 * (n + 1))) * ((1 + (zed ^ (2 * n + 1)) ^ 2) * (JP n j * c ^ j) + 2 * zed ^ (2 * n + 1) * if j = 0 then 0 else JP n (j - 1) * c ^ j)
    rw [JP_eq, if_neg om, Nat.add_sub_cancel, show 4 * (n + 1) - 2 = 4 * n + 2 by omega, show 2 * (n + 1) - 1 = 2 * n + 1 by omega]; /-> ⊢ (1 - zed ^ (2 * (n + 1))) * ((1 + zed ^ (4 * n + 2)) * JP n j + if j = 0 then 0 else 2 * zed ^ (2 * n + 1) * JP n (j - 1)) * c ^ j = … -/ split_ifs <;> ring
lemma log_factor {r : ℝ} (h0 : 0 ≤ r) (h : r ≤ 0.107) (x) : 0 < 1 + r ^ 2 + 2 * r * cos x ∧
    log (1 + r ^ 2 + 2 * r * cos x) ≤ ∑ n ∈ range 16, -2 * (-r) ^ (n + 1) / (n + 1 : ℕ) * cos ((n + 1 : ℕ) * x) + 1e-16 := by
  have p : 0 < 1 + r ^ 2 + 2 * r * cos x := by nlinarith [neg_one_le_cos x]
  have e : ‖r * Complex.exp (x * .I)‖ = r := by simpa
  have := (Complex.re_le_norm _).trans (Complex.norm_log_sub_logTaylor_le 16 (e.trans_lt lin))
  --> this : (Complex.log (1 + ↑r * Complex.exp (↑x * Complex.I)) - Complex.logTaylor (16 + 1) (↑r * Complex.exp (↑x * Complex.I))).re ≤ ‖↑r * Complex.exp (↑x * Complex.I)‖ ^ (16 + 1) * (1 - ‖↑r * Complex.exp (↑x * Complex.I)‖)⁻¹ / (↑16 + 1)
  have e2 : ‖1 + r * Complex.exp (x * .I)‖ = √(1 + r ^ 2 + 2 * r * cos x) := by
    rw [Complex.norm_eq_sqrt_sq_add_sq]; congr 1; simp [mul_pow, sin_sq]; /-> ⊢ (1 + r * cos x) ^ 2 + r ^ 2 * (1 - cos x ^ 2) = 1 + r ^ 2 + 2 * r * cos x -/ ring
  have e3 : ∑ n ∈ range 16, -2 * (-r) ^ (n + 1) / (n + 1 : ℕ) * cos ((n + 1 : ℕ) * x) = 2 * (Complex.logTaylor 17 (r * Complex.exp (x * .I))).re := by
    rw [Complex.logTaylor, sum_range_succ' _ 16, Nat.cast_zero, div_zero, add_zero, Complex.re_sum, mul_sum]
    --> ⊢ … = ∑ i ∈ range 16, 2 * ((-1) ^ (i + 1 + 1) * (↑r * Complex.exp (↑x * Complex.I)) ^ (i + 1) / ↑(i + 1)).re
    scongr n hn
    --> n : ℕ;  hn : n ∈ range 16
    --> ⊢ … = 2 * ((-1) ^ (n + 1 + 1) * (↑r * Complex.exp (↑x * Complex.I)) ^ (n + 1) / ↑(n + 1)).re
    rw [← Complex.exp_ofReal_mul_I_re, ← Complex.re_ofReal_mul, ← Complex.re_ofReal_mul, mul_pow, ← Complex.exp_nat_mul, neg_pow]
    --> ⊢ (↑(-2 * ((-1) ^ (n + 1) * r ^ (n + 1)) / ↑(n + 1)) * Complex.exp (↑(↑(n + 1) * x) * Complex.I)).re = (↑2 * ((-1) ^ (n + 1 + 1) * (↑r ^ (n + 1) * Complex.exp (↑(n + 1) * (↑x * Complex.I))) / ↑(n + 1))).re
    congr 1; push_cast; /-> ⊢ -2 * ((-1) ^ (n + 1) * ↑r ^ (n + 1)) / (↑n + 1) * Complex.exp ((↑n + 1) * ↑x * Complex.I) = 2 * ((-1) ^ (n + 1 + 1) * (↑r ^ (n + 1) * Complex.exp ((↑n + 1) * (↑x * Complex.I))) / (↑n + 1)) -/ ring_nf
  have b : r ^ 17 * (1 - r)⁻¹ ≤ 0.107 ^ 17 * (1 - 0.107)⁻¹ := by gcongr; /-> ⊢ 0 ≤ (1 - r)⁻¹ -/ exact inv_nonneg.2 lin
  rw [e, Complex.sub_re, Complex.log_re, e2, log_sqrt p.le] at this
  --> this : log (1 + r ^ 2 + 2 * r * cos x) / 2 - (Complex.logTaylor (16 + 1) (↑r * Complex.exp (↑x * Complex.I))).re ≤ r ^ (16 + 1) * (1 - r)⁻¹ / (↑16 + 1)
  norm_num at this b
  --> this : log (1 + r ^ 2 + 2 * r * cos x) / 2 ≤ r ^ 17 * (1 - r)⁻¹ / 17 + (Complex.logTaylor 17 (↑r * Complex.exp (↑x * Complex.I))).re
  --> b : r ^ 17 * (1 - r)⁻¹ ≤ 31588152109649857868144549324788907 / 893000000000000000000000000000000000000000000000000
  exact ⟨p, by rw [e3]; /-> ⊢ log (1 + r ^ 2 + 2 * r * cos x) ≤ 2 * (Complex.logTaylor 17 (↑r * Complex.exp (↑x * Complex.I))).re + 1e-16 -/ linarith⟩
variable [Fx]
lemma zed_pos : 0 < zed := Fx.nodes.1
lemma cw_pos : 0 < cw := by linarith [log_neg zed_pos Fx.nodes.2.1, cw.eq_1]
lemma th_near (x) : |th cw x - (1 + 2 * zed * cos x + 2 * zed ^ 4 * cos (2 * x) + 2 * zed ^ 9 * cos (3 * x))| ≤ 2e-15 := by
  have z0 := zed_pos
  --> z0 : 0 < zed
  have e (n : ℕ) : exp (-(cw * n * n) / 2) = zed ^ (n * n) := by rw [← exp_log z0, ← exp_nat_mul, cw]; push_cast; /-> ⊢ rexp (-(-2 * log zed * ↑n * ↑n) / 2) = rexp (↑n * ↑n * log zed) -/ ring_nf
  have := (Complex.hasSum_re (th_sum cw_pos x)).nat_add_neg
  --> this : HasSum (fun n => (↑(rexp (-(cw * ↑↑n * ↑↑n) / 2)) * Complex.exp (↑(↑↑n * x) * Complex.I)).re + (↑(rexp (-(cw * ↑(-↑n) * ↑(-↑n)) / 2)) * Complex.exp (↑(↑(-↑n) * x) * Complex.I)).re) ((↑(th cw x)).re + (↑(rexp (-(cw * ↑0 * ↑0) / 2)) * Complex.exp (↑(↑0 * x) * Complex.I)).re)
  simp only [Complex.re_ofReal_mul, Complex.exp_ofReal_mul_I_re, Int.cast_neg, Int.cast_natCast, mul_neg, neg_mul, neg_neg, cos_neg, e, ← add_mul] at this
  --> this : HasSum (fun n => (zed ^ (n * n) + zed ^ (n * n)) * cos (↑n * x)) ((↑(th cw x)).re + rexp (-(cw * ↑0 * ↑0) / 2) * cos (↑0 * x))
  refine le_of_eq_of_le ?_ (((hasSum_nat_add_iff' 4).2 this).norm_le_of_bounded (hasSum_geometric_two' _) fun n => (norm_mul_unit _ (abs_cos_le_one _)).trans ?_)
  --> ⊢ … = ‖(↑(th cw x)).re + rexp (-(cw * ↑0 * ↑0) / 2) * cos (↑0 * x) - ∑ i ∈ range 4, (zed ^ (i * i) + zed ^ (i * i)) * cos (↑i * x)‖
  · simp [sum_range_succ]; /-> ⊢ … = |th cw x + 1 - (1 + 1 + (zed + zed) * cos x + (zed ^ 4 + zed ^ 4) * cos (2 * x) + (zed ^ 9 + zed ^ 9) * cos (3 * x))| -/ ring_nf
  --> n : ℕ  ⊢ |zed ^ ((n + 4) * (n + 4)) + zed ^ ((n + 4) * (n + 4))| ≤ 2e-15 / 2 / 2 ^ n
  have z1 := Fx.theta.1
  --> z1 : zed ≤ 107 / 1000
  grw [abs_of_pos pos, pow_le_pow_of_le_one (m := 16 + n) z0.le lin (by nlinarith), pow_add, ← add_mul, div_eq_mul_inv, ← inv_pow, z1]
  --> ⊢ ((107 / 1000) ^ 16 + (107 / 1000) ^ 16) * zed ^ n ≤ 2e-15 / 2 * 2⁻¹ ^ n
  gcongr <;> linarith
lemma th_bd (x) : 0.78 ≤ th cw x ∧ th cw x ≤ 2 := by
  have z0 := zed_pos
  --> z0 : 0 < zed
  have b (n x) : |zed ^ n * cos x| ≤ (107 / 1000) ^ n := by grw [abs_mul, abs_cos_le_one, mul_one, abs_of_pos pos, Fx.theta.1]
  have := th_near x; have b1 := b 1 x; have b2 := b 4 (2 * x); have b3 := b 9 (3 * x)
  --> this : |th cw x - (1 + 2 * zed * cos x + 2 * zed ^ 4 * cos (2 * x) + 2 * zed ^ 9 * cos (3 * x))| ≤ 2e-15
  --> b1 : |zed ^ 1 * cos x| ≤ (107 / 1000) ^ 1;  b2 : |zed ^ 4 * cos (2 * x)| ≤ (107 / 1000) ^ 4
  --> b3 : |zed ^ 9 * cos (3 * x)| ≤ (107 / 1000) ^ 9
  rw [abs_le] at this b1 b2 b3
  --> this : -2e-15 ≤ … ∧ th cw x - (1 + 2 * zed * cos x + 2 * zed ^ 4 * cos (2 * x) + 2 * zed ^ 9 * cos (3 * x)) ≤ 2e-15
  --> b1 : -(107 / 1000) ^ 1 ≤ zed ^ 1 * cos x ∧ zed ^ 1 * cos x ≤ (107 / 1000) ^ 1
  --> b2 : -(107 / 1000) ^ 4 ≤ zed ^ 4 * cos (2 * x) ∧ zed ^ 4 * cos (2 * x) ≤ (107 / 1000) ^ 4
  --> b3 : -(107 / 1000) ^ 9 ≤ zed ^ 9 * cos (3 * x) ∧ zed ^ 9 * cos (3 * x) ≤ (107 / 1000) ^ 9
  constructor <;> linarith
lemma log_th (x) : log (th cw x) ≤ C0 + ∑ n ∈ range 16, harm n * cos ((n + 1 : ℕ) * x) := by
  have z0 := zed_pos
  --> z0 : 0 < zed
  have z1 (n) (h : n ≠ 0) : zed ^ n ≤ 0.107 := by linarith [Fx.theta.1, pow_le_of_le_one z0.le Fx.nodes.2.1.le h]
  have f (i) := log_factor pos (z1 (2 * i + 1) om) x
  --> f : ∀ (i : ℕ), 0 < 1 + (zed ^ (2 * i + 1)) ^ 2 + 2 * zed ^ (2 * i + 1) * cos x ∧ log (1 + (zed ^ (2 * i + 1)) ^ 2 + 2 * zed ^ (2 * i + 1) * cos x) ≤ ∑ n ∈ range 16, -2 * (-zed ^ (2 * i + 1)) ^ (n + 1) / ↑(n + 1) * cos (↑(n + 1) * x) + 1e-16
  have g (i) : 0 < 1 - zed ^ (2 * (i + 1)) := by linarith [z1 (2 * (i + 1)) om]
  have a := abs_le.1 ((norm_sum_le_of_le (range 9) fun j _ => norm_mul_unit (JP 8 j - thc j) (x := cos x ^ j) (by grw [abs_pow, abs_cos_le_one, one_pow])).trans Fx.theta.2)
  --> a : -(1 / 100000000000000) ≤ ∑ b ∈ range 9, (JP 8 b - thc b) * cos x ^ b ∧ ∑ b ∈ range 9, (JP 8 b - thc b) * cos x ^ b ≤ 1 / 100000000000000
  have b := abs_le.1 (th_near x)
  --> b : -2e-15 ≤ th cw x - (1 + 2 * zed * cos x + 2 * zed ^ 4 * cos (2 * x) + 2 * zed ^ 9 * cos (3 * x)) ∧ th cw x - (1 + 2 * zed * cos x + 2 * zed ^ 4 * cos (2 * x) + 2 * zed ^ 9 * cos (3 * x)) ≤ 2e-15
  simp only [sub_mul, sum_sub_distrib] at a
  --> a : -(1 / 100000000000000) ≤ ∑ x_1 ∈ range 9, JP 8 x_1 * cos x ^ x_1 - ∑ x_1 ∈ range 9, thc x_1 * cos x ^ x_1 ∧ ∑ x_1 ∈ range 9, JP 8 x_1 * cos x ^ x_1 - ∑ x_1 ∈ range 9, thc x_1 * cos x ^ x_1 ≤ 1 / 100000000000000
  have e := JP_sum (cos x) 8 om
  --> e : ∑ j ∈ range 9, JP 8 j * cos x ^ j = ∏ i ∈ range 8, (1 - zed ^ (2 * (i + 1))) * (1 + (zed ^ (2 * i + 1)) ^ 2 + 2 * zed ^ (2 * i + 1) * cos x)
  generalize ∑ j ∈ range 9, JP 8 j * cos x ^ j = P at a e
  --> P : ℝ;  a : -(1 / 100000000000000) ≤ P - … ∧ P - … ≤ 1 / 100000000000000
  --> e : P = ∏ i ∈ range 8, (1 - zed ^ (2 * (i + 1))) * (1 + (zed ^ (2 * i + 1)) ^ 2 + 2 * zed ^ (2 * i + 1) * cos x)
  have c := (th_bd x).1
  --> c : 0.78 ≤ th cw x
  have d : th cw x ≤ P + 12e-15 := by
    simp [sum_range_succ, thc_eq] at a; rw [cos_two_mul, cos_three_mul] at b; linarith
  have : log (th cw x) ≤ log P + 16e-15 := by
    rw [log_le_iff_le_exp lin, exp_add, exp_log lin]; /-> ⊢ th cw x ≤ P * rexp 16e-15 -/ nlinarith [add_one_le_exp 16e-15]
  grw [this, e, log_prod fun i _ => (mul_pos (g i) (f i).1).ne']
  --> ⊢ ∑ i ∈ range 8, log ((1 - zed ^ (2 * (i + 1))) * (1 + (zed ^ (2 * i + 1)) ^ 2 + 2 * zed ^ (2 * i + 1) * cos x)) + 16e-15 ≤ …
  simp only [log_mul (g _).ne' (f _).1.ne', sum_add_distrib, C0, harm_eq, sum_mul]
  --> ⊢ ∑ x ∈ range 8, log (1 - zed ^ (2 * (x + 1))) + ∑ x_1 ∈ range 8, log (1 + (zed ^ (2 * x_1 + 1)) ^ 2 + 2 * zed ^ (2 * x_1 + 1) * cos x) + 16e-15 ≤ ∑ x ∈ range 8, log (1 - zed ^ (2 * (x + 1))) + 2 / 100000000000000 + ∑ x_1 ∈ range 16, ∑ i ∈ range 8, -2 * (-zed ^ (2 * i + 1)) ^ (x_1 + 1) / ↑(x_1 + 1) * cos (↑(x_1 + 1) * x)
  grw [sum_le_sum fun i _ => (f i).2, sum_add_distrib, sum_comm, sum_const]
  --> ⊢ … + (∑ y ∈ range 16, ∑ x_1 ∈ range 8, -2 * (-zed ^ (2 * x_1 + 1)) ^ (y + 1) / ↑(y + 1) * cos (↑(y + 1) * x) + #(range 8) • 1e-16) + 16e-15 ≤ …
  simp only [card_range, nsmul_eq_mul]; /-> ⊢ … + (… + ↑8 * 1e-16) + 16e-15 ≤ … -/ linarith

omit [Fx] in
lemma quad2 (d D : ℕ) (h : 3 * (D : ℝ) ^ 2 + 1 ≤ (2 * d + D + 1 : ℕ) ^ 2) {x : ℝ} (hx : 0 ≤ x) :
    (2 * d + D + 1 : ℕ) * (x ^ d + x ^ (d + D)) ≤ 2 * ∑ j ∈ range (2 * d + D + 1), x ^ j := by
  replace hx : x ∈ closure (Set.range exp) := by simpa
  revert x; refine fun {x} hx => (isClosed_le (f := fun x : ℝ => _ * (x ^ d + x ^ (d + D))) (g := fun x => 2 * ∑ j ∈ _, x ^ j) fp fp).closure_subset_iff.2 ?_ hx
  --> ⊢ Set.range rexp ⊆ {b | ↑(2 * d + D + 1) * (b ^ d + b ^ (d + D)) ≤ 2 * ∑ j ∈ range (2 * d + D + 1), b ^ j}
  rintro _ ⟨s, rfl⟩
  --> s : ℝ
  --> ⊢ rexp s ∈ {b | ↑(2 * d + D + 1) * (b ^ d + b ^ (d + D)) ≤ 2 * ∑ j ∈ range (2 * d + D + 1), b ^ j}
  have e (i j : ℕ) (h : i + j = 2 * d + D) : exp s ^ i + exp s ^ j = 2 * exp ((d + D / 2) * s) * cosh ((d + D / 2 - i) * s) := by
    rify at h
    --> h : ↑i + ↑j = 2 * ↑d + ↑D
    rw [cosh_eq, mul_div_assoc', mul_assoc, mul_add, ← exp_add, ← exp_add, ← exp_nat_mul, ← exp_nat_mul, eq_sub_of_add_eq' h]; /-> ⊢ rexp (↑i * s) + rexp ((2 * ↑d + ↑D - ↑i) * s) = 2 * (rexp ((↑d + ↑D / 2) * s + (↑d + ↑D / 2 - ↑i) * s) + rexp ((↑d + ↑D / 2) * s + -((↑d + ↑D / 2 - ↑i) * s))) / 2 -/ ring_nf
  have sq (c : ℝ) (n) : ∑ i ∈ range n, (c - i) ^ 2 = n * ((c - (n - 1) / 2) ^ 2 + (n ^ 2 - 1) / 12) := by
    induction n <;> simp [sum_range_succ, *]; /-> a✝ : ∑ i ∈ range n✝, (c - ↑i) ^ 2 = ↑n✝ * ((c - (↑n✝ - 1) / 2) ^ 2 + (↑n✝ ^ 2 - 1) / 12)  ⊢ ↑n✝ * ((c - (↑n✝ - 1) / 2) ^ 2 + (↑n✝ ^ 2 - 1) / 12) + (c - ↑n✝) ^ 2 = (↑n✝ + 1) * ((c - ↑n✝ / 2) ^ 2 + ((↑n✝ + 1) ^ 2 - 1) / 12) -/ ring
  rw [Set.mem_setOf, two_mul (∑ _ ∈ _, _)]
  --> ⊢ ↑(2 * d + D + 1) * (rexp s ^ d + rexp s ^ (d + D)) ≤ ∑ x ∈ range (2 * d + D + 1), rexp s ^ x + ∑ x ∈ range (2 * d + D + 1), rexp s ^ x
  nth_rw 2 [← sum_range_reflect]
  --> ⊢ … ≤ … + ∑ j ∈ range (2 * d + D + 1), rexp s ^ (2 * d + D + 1 - 1 - j)
  rw [← sum_add_distrib, sum_congr rfl fun i hi => e _ _ (by grind), e _ _ om, ← mul_sum, mul_left_comm]
  --> ⊢ 2 * rexp ((↑d + ↑D / 2) * s) * (↑(2 * d + D + 1) * cosh ((↑d + ↑D / 2 - ↑d) * s)) ≤ 2 * rexp ((↑d + ↑D / 2) * s) * ∑ i ∈ range (2 * d + D + 1), cosh ((↑d + ↑D / 2 - ↑i) * s)
  gcongr
  --> ⊢ ↑(2 * d + D + 1) * cosh ((↑d + ↑D / 2 - ↑d) * s) ≤ ∑ i ∈ range (2 * d + D + 1), cosh ((↑d + ↑D / 2 - ↑i) * s)
  refine hasSum_le (fun n => ?_) ((hasSum_cosh _).mul_left _) (hasSum_sum fun _ _ => hasSum_cosh _)
  --> n : ℕ
  --> ⊢ ↑(2 * d + D + 1) * (((↑d + ↑D / 2 - ↑d) * s) ^ (2 * n) / ↑(2 * n).factorial) ≤ ∑ i ∈ range (2 * d + D + 1), ((↑d + ↑D / 2 - ↑i) * s) ^ (2 * n) / ↑(2 * n).factorial
  simp only [mul_pow, pow_mul, mul_div_assoc, ← sum_mul, ← mul_assoc]
  --> ⊢ ↑(2 * d + D + 1) * ((↑d + ↑D / 2 - ↑d) ^ 2) ^ n * ((s ^ 2) ^ n / ↑(2 * n).factorial) ≤ (∑ i ∈ range (2 * d + D + 1), ((↑d + ↑D / 2 - ↑i) ^ 2) ^ n) * ((s ^ 2) ^ n / ↑(2 * n).factorial)
  gcongr
  --> ⊢ ↑(2 * d + D + 1) * ((↑d + ↑D / 2 - ↑d) ^ 2) ^ n ≤ ∑ i ∈ range (2 * d + D + 1), ((↑d + ↑D / 2 - ↑i) ^ 2) ^ n
  have := Real.pow_arith_mean_le_arith_mean_pow (range (2 * d + D + 1)) (fun _ => ((2 * d + D + 1 : ℕ) : ℝ)⁻¹) (fun i => (d + D / 2 - i) ^ 2) (fun _ _ => pos) (by simp; field_simp) (fun _ _ => pos) n
  --> this : (∑ i ∈ range (2 * d + D + 1), (↑(2 * d + D + 1))⁻¹ * (↑d + ↑D / 2 - ↑i) ^ 2) ^ n ≤ ∑ i ∈ range (2 * d + D + 1), (↑(2 * d + D + 1))⁻¹ * ((↑d + ↑D / 2 - ↑i) ^ 2) ^ n
  rw [← mul_sum, ← mul_sum, sq, inv_mul_cancel_left₀ pos, le_inv_mul_iff₀ pos] at this
  --> this : ↑(2 * d + D + 1) * ((↑d + ↑D / 2 - (↑(2 * d + D + 1) - 1) / 2) ^ 2 + (↑(2 * d + D + 1) ^ 2 - 1) / 12) ^ n ≤ ∑ i ∈ range (2 * d + D + 1), ((↑d + ↑D / 2 - ↑i) ^ 2) ^ n
  refine le_trans ?_ this
  --> ⊢ … ≤ ↑(2 * d + D + 1) * ((↑d + ↑D / 2 - (↑(2 * d + D + 1) - 1) / 2) ^ 2 + (↑(2 * d + D + 1) ^ 2 - 1) / 12) ^ n
  gcongr _ * ?_ ^ n; push_cast at h ⊢; /-> h : 3 * ↑D ^ 2 + 1 ≤ (2 * ↑d + ↑D + 1) ^ 2  ⊢ (↑d + ↑D / 2 - ↑d) ^ 2 ≤ (↑d + ↑D / 2 - (2 * ↑d + ↑D + 1 - 1) / 2) ^ 2 + ((2 * ↑d + ↑D + 1) ^ 2 - 1) / 12 -/ linarith

def node (nu : ℕ) (x : ℝ) : ℝ := ncf nu * ((1 + x) / 2) ^ npw nu * x ^ (2 * nj nu)
def sym (lo hi : ℕ) (x : ℝ) : ℝ := ∑ nu ∈ Ico lo hi, node nu x
lemma ncf_nn (nu) : 0 ≤ ncf nu := by rw [ncf_eq]; dsimp only; /-> ⊢ 0 ≤ if nu < 3 then π ^ 2 * 5 / 11 else if nu < 2 * NBL + 3 then π ^ 2 * 10 / 11 * ↑(BJ ((nu - 3) / 2 + 1) - BJ ((nu - 3) / 2)) else 1 / 1000000000000000 -/ positivity
lemma sym_nn (a b) {x} (h : |x| ≤ 1) : 0 ≤ sym a b x := sum_nonneg fun nu _ => by
  --> ⊢ 0 ≤ node nu x
  have := ncf_nn nu; have : 0 ≤ 1 + x := by grind
  rw [node, pow_mul]; /-> ⊢ 0 ≤ ncf nu * ((1 + x) / 2) ^ npw nu * (x ^ 2) ^ nj nu -/ positivity
lemma sym_add {a b c} (h : a ≤ b) (k : b ≤ c) (x) : sym a b x + sym b c x = sym a c x := sum_Ico_consecutive _ h k
lemma node_last (x) : node (2 * NBL + 3) x = 1 / 1000000000000000 := by simp [node, ncf_eq, npw_eq, nj_eq]
lemma sym_le {x} (h : |x| < 1) : cw + sym 0 NN x ≤ 4 * π ^ 2 / (22 / 5 * (1 - x)) := by
  obtain ⟨-, -, h1, h2, h3, -⟩ := Fx.nodes
  --> h1 : 1 / 1000000000000000 - 2 * log zed ≤ π ^ 2 * 5 / 11;  h2 : BJ 0 = 0
  --> h3 : ∀ b < NBL, BJ b + 2 * BD b < BJ (b + 1) ∧ 3 * ↑(BJ (b + 1) - BJ b - 1 - 2 * BD b) ^ 2 + 1 ≤ ↑(BJ (b + 1) - BJ b) ^ 2
  rw [abs_lt] at h
  --> h : -1 < x ∧ x < 1
  have p : 0 < 1 + x := lin
  have q : 0 < 1 - x := lin
  have k (b) (hb : b ≤ NBL) : (π ^ 2 * 5 / 11 + ∑ nu ∈ range (2 * b + 3), node nu x) * (1 - x) ≤ π ^ 2 * 10 / 11 * (1 - ((1 + x) / 2) ^ 4 * (x ^ 2) ^ BJ b) := by
    induction b with
    --> hb : 0 ≤ NBL
    --> ⊢ (π ^ 2 * 5 / 11 + ∑ nu ∈ range (2 * 0 + 3), node nu x) * (1 - x) ≤ π ^ 2 * 10 / 11 * (1 - ((1 + x) / 2) ^ 4 * (x ^ 2) ^ BJ 0)
    | zero => simp [sum_range_succ, node, ncf_eq, npw_eq, nj_eq, h2]; /-> ⊢ (π ^ 2 * 5 / 11 + (π ^ 2 * 5 / 11 * ((1 + x) / 2) + π ^ 2 * 5 / 11 * ((1 + x) / 2) ^ 2 + π ^ 2 * 5 / 11 * ((1 + x) / 2) ^ 3)) * (1 - x) ≤ π ^ 2 * 10 / 11 * (1 - ((1 + x) / 2) ^ 4) -/ linarith
    | succ b ih =>
      --> ih : b ≤ NBL → (π ^ 2 * 5 / 11 + ∑ nu ∈ range (2 * b + 3), node nu x) * (1 - x) ≤ π ^ 2 * 10 / 11 * (1 - ((1 + x) / 2) ^ 4 * (x ^ 2) ^ BJ b)
      --> hb : b + 1 ≤ NBL
      --> ⊢ (π ^ 2 * 5 / 11 + ∑ nu ∈ range (2 * (b + 1) + 3), node nu x) * (1 - x) ≤ π ^ 2 * 10 / 11 * (1 - ((1 + x) / 2) ^ 4 * (x ^ 2) ^ BJ (b + 1))
      obtain ⟨h4, h5⟩ := h3 b hb
      --> h4 : BJ b + 2 * BD b < BJ (b + 1)
      --> h5 : 3 * ↑(BJ (b + 1) - BJ b - 1 - 2 * BD b) ^ 2 + 1 ≤ ↑(BJ (b + 1) - BJ b) ^ 2
      obtain ⟨D, hD⟩ := Nat.exists_eq_add_of_lt h4
      --> D : ℕ;  hD : BJ (b + 1) = BJ b + 2 * BD b + D + 1
      have e : BJ (b + 1) - BJ b = 2 * BD b + D + 1 := om
      rw [e, show 2 * BD b + D + 1 - 1 - 2 * BD b = D by omega] at h5
      --> h5 : 3 * ↑D ^ 2 + 1 ≤ ↑(2 * BD b + D + 1) ^ 2
      have := mul_le_mul_of_nonneg_left (quad2 _ _ h5 (sq_nonneg x)) (a := π ^ 2 * 10 / 11 * ((1 + x) / 2) ^ 5 * (x ^ 2) ^ BJ b * (1 - x)) pos
      --> this : π ^ 2 * 10 / 11 * ((1 + x) / 2) ^ 5 * (x ^ 2) ^ BJ b * (1 - x) * (↑(2 * BD b + D + 1) * ((x ^ 2) ^ BD b + (x ^ 2) ^ (BD b + D))) ≤ π ^ 2 * 10 / 11 * ((1 + x) / 2) ^ 5 * (x ^ 2) ^ BJ b * (1 - x) * (2 * ∑ j ∈ range (2 * BD b + D + 1), (x ^ 2) ^ j)
      rw [show 2 * (b + 1) + 3 = 2 * b + 3 + 1 + 1 by omega, sum_range_succ, sum_range_succ, node, node]
      --> ⊢ (π ^ 2 * 5 / 11 + (∑ x_1 ∈ range (2 * b + 3), node x_1 x + ncf (2 * b + 3) * ((1 + x) / 2) ^ npw (2 * b + 3) * x ^ (2 * nj (2 * b + 3)) + ncf (2 * b + 4) * ((1 + x) / 2) ^ npw (2 * b + 4) * x ^ (2 * nj (2 * b + 4)))) * (1 - x) ≤ …
      simp (disch := omega) only [ncf_eq, npw_eq, nj_eq, if_pos, if_neg, show (2 * b + 3 - 3) / 2 = b by omega, show (2 * b + 3 + 1 - 3) / 2 = b by omega, e, show BJ (b + 1) - 1 - BD b = BJ b + BD b + D by omega]
      --> ⊢ (π ^ 2 * 5 / 11 + (… + π ^ 2 * 10 / 11 * ↑(2 * BD b + D + 1) * ((1 + x) / 2) ^ 5 * x ^ (2 * (BJ b + BD b)) + π ^ 2 * 10 / 11 * ↑(2 * BD b + D + 1) * ((1 + x) / 2) ^ 5 * x ^ (2 * (BJ b + BD b + D)))) * (1 - x) ≤ …
      rw [hD]
      --> ⊢ … ≤ π ^ 2 * 10 / 11 * (1 - ((1 + x) / 2) ^ 4 * (x ^ 2) ^ (BJ b + 2 * BD b + D + 1))
      linear_combination ih om + this + π ^ 2 * 10 / 11 * ((1 + x) / 2) ^ 4 * (x ^ 2) ^ BJ b * geom_sum_mul_neg (x ^ 2) (2 * BD b + D + 1)
  rw [le_div_iff₀ pos, sym, ← range_eq_Ico, NN_eq, sum_range_succ, node_last, cw]
  --> ⊢ (-2 * log zed + (∑ x_1 ∈ range (2 * NBL + 3), node x_1 x + 1 / 1000000000000000)) * (22 / 5 * (1 - x)) ≤ 4 * π ^ 2
  have : 0 ≤ π ^ 2 * ((1 + x) / 2) ^ 4 * (x ^ 2) ^ BJ NBL := pos
  linarith [k _ le_rfl, mul_le_mul_of_nonneg_left h1 q.le]
lemma NF_zero : NF 0 = 0 := Fx.nodes.2.2.2.2.2.2.1
lemma NF_mono {i k} (h : i ≤ k) (hk : k ≤ 38) : NF i ≤ NF k := by
  induction k, h using Nat.le_induction with
  --> hk : i ≤ 38  ⊢ NF i ≤ NF i
  | base => rfl
  --> ih : k ≤ 38 → NF i ≤ NF k;  hk : k + 1 ≤ 38  ⊢ NF i ≤ NF (k + 1)
  | succ k _ ih => exact (ih om).trans (Fx.nodes.2.2.2.2.2.2.2 k hk).1
lemma NF_lt {k} (hk : k ≤ 38) : NF k < NN := (NF_mono (k := 37 + 1) hk om).trans_lt (Fx.nodes.2.2.2.2.2.2.2 37 om).2
lemma sym_sum (k n) (h : k + n ≤ 38) (x) : ∑ j ∈ range n, sym (NF (k + j)) (NF (k + j + 1)) x = sym (NF k) (NF (k + n)) x := by
  induction n with
  --> h : k + 0 ≤ 38  ⊢ ∑ j ∈ range 0, sym (NF (k + j)) (NF (k + j + 1)) x = sym (NF k) (NF (k + 0)) x
  | zero => simp [sym]
  --> ih : k + n ≤ 38 → ∑ j ∈ range n, sym (NF (k + j)) (NF (k + j + 1)) x = sym (NF k) (NF (k + n)) x
  --> h : k + (n + 1) ≤ 38
  --> ⊢ ∑ j ∈ range (n + 1), sym (NF (k + j)) (NF (k + j + 1)) x = sym (NF k) (NF (k + (n + 1))) x
  | succ n ih => rw [sum_range_succ, ih om, sym_add (NF_mono om om) (NF_mono om om)]; /-> ⊢ sym (NF k) (NF (k + n + 1)) x = sym (NF k) (NF (k + (n + 1))) x -/ rfl
lemma window {k} (hk : k < 38) {x} (h : |x| ≤ 1) : AL k ≤ 1024 ∧ 0 < sym (NF k) NN x ∧
    AL k * (sym (NF k) (NF (k + 1)) x / sym (NF k) NN x + sym (NF k) (NF (k + 1)) x / (cw + sym 0 (NF k) x)) ≤ 1024 := by
  obtain ⟨h0, h1, h2, h3⟩ := Fx.window
  --> h0 : GR 0 = 0;  h1 : GR NGR = 1;  h2 : ∀ i < NGR + 1, 0 ≤ GR i ∧ GR i ≤ 1
  --> h3 : ∀ i < NGR, ∀ s < 2, ∀ k < 38, AL k ≤ 1024 ∧ ↑(AL k) * (KS i s 1 k / (KS i s 1 k + (1 / 1000000000000000 + ∑ j ∈ range (37 - k), KS i s 0 (k + 1 + j))) + KS i s 1 k / (∑ j ∈ range k, KS i s 0 j - 2 * log zed)) ≤ 1024
  obtain ⟨i, hi, a, b⟩ : ∃ i < NGR, GR i ≤ |x| ∧ |x| ≤ GR (i + 1) := by
    by_contra! c
    --> c : ∀ i < NGR, GR i ≤ |x| → GR (i + 1) < |x|  ⊢ False
    have (i : ℕ) : i < NGR → GR (i + 1) < |x| := by induction i <;> grind
    cases e : NGR <;> grind
  obtain ⟨s, hs, B⟩ : ∃ s < 2, ∀ k, (0 ≤ KS i s 0 k ∧ KS i s 0 k ≤ sym (NF k) (NF (k + 1)) x) ∧ sym (NF k) (NF (k + 1)) x ≤ KS i s 1 k := by
    refine ⟨if 0 ≤ x then 0 else 1, by grind, fun k => ?_⟩
    --> hk : k✝ < 38
    --> ⊢ (0 ≤ KS i (if 0 ≤ x then 0 else 1) 0 k ∧ KS i (if 0 ≤ x then 0 else 1) 0 k ≤ sym (NF k) (NF (k + 1)) x) ∧ sym (NF k) (NF (k + 1)) x ≤ KS i (if 0 ≤ x then 0 else 1) 1 k
    have ⟨g0, _⟩ := h2 i om; have := h2 (i + 1) om
    --> g0 : 0 ≤ GR i;  right✝ : GR i ≤ 1;  this : 0 ≤ GR (i + 1) ∧ GR (i + 1) ≤ 1
    have : 0 ≤ 1 - GR (i + 1) ∧ 0 ≤ 1 + x ∧ 0 ≤ 1 - GR i := by grind
    casesm* _ ∧ _
    --> left✝² : 0 ≤ GR (i + 1);  right✝¹ : GR (i + 1) ≤ 1;  left✝¹ : 0 ≤ 1 - GR (i + 1);  left✝ : 0 ≤ 1 + x
    --> right✝ : 0 ≤ 1 - GR i
    simp only [KS_eq, sym, sum_Ico_eq_sum_range, node, ← (even_two_mul _).pow_abs x, add_zero, Nat.sub_zero, Nat.add_sub_cancel]
    refine ⟨⟨sum_nonneg ?_, sum_le_sum ?_⟩, sum_le_sum ?_⟩ <;> intro j _ <;> have := ncf_nn (NF k + j)
    --> j : ℕ;  a✝ : j ∈ range (NF (k + 1) - NF k);  this : 0 ≤ ncf (NF k + j)
    --> ⊢ 0 ≤ ncf (NF k + j) * (if (if 0 ≤ x then 0 else 1) = 0 then (1 + GR i) / 2 else (1 - GR (i + 1)) / 2) ^ npw (NF k + j) * GR i ^ (2 * nj (NF k + j))
    · positivity
    --> j : ℕ;  a✝ : j ∈ range (NF (k + 1) - NF k);  this : 0 ≤ ncf (NF k + j)
    --> ⊢ ncf (NF k + j) * (if (if 0 ≤ x then 0 else 1) = 0 then (1 + GR i) / 2 else (1 - GR (i + 1)) / 2) ^ npw (NF k + j) * GR i ^ (2 * nj (NF k + j)) ≤ ncf (NF k + j) * ((1 + x) / 2) ^ npw (NF k + j) * |x| ^ (2 * nj (NF k + j))
    all_goals gcongr _ * ?_ ^ _ * ?_ ^ _; clear h3 h2; grind
  obtain ⟨c, d⟩ := h3 i hi s hs k hk
  --> c : AL k ≤ 1024
  --> d : ↑(AL k) * (KS i s 1 k / (KS i s 1 k + (1 / 1000000000000000 + ∑ j ∈ range (37 - k), KS i s 0 (k + 1 + j))) + KS i s 1 k / (∑ j ∈ range k, KS i s 0 j - 2 * log zed)) ≤ 1024
  have e : 1 / 1000000000000000 + ∑ j ∈ range (37 - k), KS i s 0 (k + 1 + j) ≤ sym (NF (k + 1)) NN x := by
    have := NF_lt (k := k + 1 + (37 - k)) om
    --> this : NF (k + 1 + (37 - k)) < NN
    rw [← sym_add (NF_mono om om) this.le, ← sym_sum _ _ om, add_comm]
    --> ⊢ … + 1 / 1000000000000000 ≤ ∑ j ∈ range (37 - k), sym (NF (k + 1 + j)) (NF (k + 1 + j + 1)) x + sym (NF (k + 1 + (37 - k))) NN x
    gcongr; /-> j : ℕ;  a✝ : j ∈ range (37 - k)  ⊢ KS i s 0 (k + 1 + j) ≤ sym (NF (k + 1 + j)) (NF (k + 1 + j + 1)) x -/ exact (B _).1.2
    --> ⊢ 1 / 1000000000000000 ≤ sym (NF (k + 1 + (37 - k))) NN x
    rw [NN_eq] at this ⊢
    --> this : NF (k + 1 + (37 - k)) < 2 * NBL + 4
    --> ⊢ 1 / 1000000000000000 ≤ sym (NF (k + 1 + (37 - k))) (2 * NBL + 4) x
    rw [sym, sum_Ico_succ_top om, node_last]; /-> ⊢ 1 / 1000000000000000 ≤ ∑ k ∈ Ico (NF (k + 1 + (37 - k))) (2 * NBL + 3), node k x + 1 / 1000000000000000 -/ exact le_add_of_nonneg_left (sym_nn _ _ h)
  have f : ∑ j ∈ range k, KS i s 0 j - 2 * log zed = cw + ∑ j ∈ range k, KS i s 0 j := by rw [cw]; /-> ⊢ ∑ j ∈ range k, KS i s 0 j - 2 * log zed = -2 * log zed + ∑ j ∈ range k, KS i s 0 j -/ ring
  have p := sum_nonneg (s := range (37 - k)) fun j _ => (B (k + 1 + j)).1.1
  --> p : 0 ≤ ∑ i_1 ∈ range (37 - k), KS i s 0 (k + 1 + i_1)
  have q := sum_nonneg (s := range k) fun j _ => (B j).1.1
  --> q : 0 ≤ ∑ i_1 ∈ range k, KS i s 0 i_1
  have r := sym_nn (NF k) (NF (k + 1)) h
  --> r : 0 ≤ sym (NF k) (NF (k + 1)) x
  have t := (B k).2
  --> t : sym (NF k) (NF (k + 1)) x ≤ KS i s 1 k
  have := cw_pos
  --> this : 0 < cw
  rw [← sym_add (NF_mono k.le_succ om) (NF_lt om).le]
  --> ⊢ AL k ≤ 1024 ∧ 0 < sym (NF k) (NF k.succ) x + sym (NF k.succ) NN x ∧ ↑(AL k) * (sym (NF k) (NF (k + 1)) x / (sym (NF k) (NF k.succ) x + sym (NF k.succ) NN x) + …) ≤ 1024
  refine ⟨c, lin, le_trans ?_ d⟩
  --> ⊢ … ≤ ↑(AL k) * (KS i s 1 k / (KS i s 1 k + (1 / 1000000000000000 + ∑ j ∈ range (37 - k), KS i s 0 (k + 1 + j))) + KS i s 1 k / (∑ j ∈ range k, KS i s 0 j - 2 * log zed))
  gcongr _ * (?_ + ?_)
  --> ⊢ sym (NF k) (NF (k + 1)) x / (sym (NF k) (NF k.succ) x + sym (NF k.succ) NN x) ≤ KS i s 1 k / (KS i s 1 k + (1 / 1000000000000000 + ∑ j ∈ range (37 - k), KS i s 0 (k + 1 + j)))
  · rw [div_le_div_iff₀ lin lin]; /-> ⊢ sym (NF k) (NF (k + 1)) x * … ≤ KS i s 1 k * (sym (NF k) (NF k.succ) x + sym (NF k.succ) NN x) -/ nlinarith
  --> ⊢ sym (NF k) (NF (k + 1)) x / (cw + sym 0 (NF k) x) ≤ KS i s 1 k / (∑ j ∈ range k, KS i s 0 j - 2 * log zed)
  have := sym_sum 0 k om x
  --> this : ∑ j ∈ range k, sym (NF (0 + j)) (NF (0 + j + 1)) x = sym (NF 0) (NF (0 + k)) x
  simp only [zero_add, NF_zero] at this
  --> this : ∑ x_1 ∈ range k, sym (NF x_1) (NF (x_1 + 1)) x = sym 0 (NF k) x
  rw [f, ← this]; gcongr; linarith; /-> j : ℕ;  a✝ : j ∈ range k  ⊢ KS i s 0 j ≤ sym (NF j) (NF (j + 1)) x -/ exact (B _).1.2

end Numerics
end
end

section -- U.Box

/-! Random walks, and the partition function in a box. -/
noncomputable section
open MeasureTheory Real Finset Matrix
open Problem (Site)
namespace Numerics
def bw : ℕ → ℤ → ℝ
  | 0, u => if u = 0 then 1 else 0
  | n + 1, u => (bw n (u - 1) + bw n (u + 1)) / 2
lemma bw_nn (n u) : 0 ≤ bw n u := by induction n generalizing u <;> grind [bw]
lemma bw_neg (n u) : bw n (-u) = bw n u := by
  induction n generalizing u with
  | zero => simp [bw]
  | succ n ih => rw [bw, bw, ← ih (u - 1), ← ih (u + 1)]; ring_nf
lemma bw_abs (n) (u : ℤ) : bw n u.natAbs = bw n u := by rcases abs_choice u with h | h <;> simp [h, bw_neg]
lemma bw_zero (n : ℕ) (u : ℤ) (h : n < u.natAbs ∨ (n + u) % 2 = 1) : bw n u = 0 := by
  induction n generalizing u with
  | zero => exact if_neg om
  | succ n ih => rw [bw, ih _ om, ih _ om]; simp
lemma bw_choose (n i : ℕ) (u : ℤ) (h : n + u = 2 * i) : bw n u = n.choose i / 2 ^ n := by
  induction n generalizing u i with
  --> h : ↑0 + u = 2 * ↑i  ⊢ bw 0 u = ↑(Nat.choose 0 i) / 2 ^ 0
  | zero => cases i <;> simp [bw] <;> omega
  | succ n ih =>
    --> ih : ∀ (i : ℕ) (u : ℤ), ↑n + u = 2 * ↑i → bw n u = ↑(n.choose i) / 2 ^ n;  h : ↑(n + 1) + u = 2 * ↑i
    --> ⊢ bw (n + 1) u = ↑((n + 1).choose i) / 2 ^ (n + 1)
    rw [bw, ih i (u + 1) om]
    --> ⊢ (bw n (u - 1) + ↑(n.choose i) / 2 ^ n) / 2 = ↑((n + 1).choose i) / 2 ^ (n + 1)
    rcases i with _ | i
    --> h : ↑(n + 1) + u = 2 * ↑0
    --> ⊢ (bw n (u - 1) + ↑(n.choose 0) / 2 ^ n) / 2 = ↑((n + 1).choose 0) / 2 ^ (n + 1)
    · rw [bw_zero _ _ om]; simp; /-> ⊢ (2 ^ n)⁻¹ / 2 = (2 ^ (n + 1))⁻¹ -/ ring
    --> h : ↑(n + 1) + u = 2 * ↑(i + 1)
    --> ⊢ (bw n (u - 1) + ↑(n.choose (i + 1)) / 2 ^ n) / 2 = ↑((n + 1).choose (i + 1)) / 2 ^ (n + 1)
    · rw [ih i _ om, Nat.choose_succ_succ']; push_cast; /-> ⊢ (↑(n.choose i) / 2 ^ n + ↑(n.choose (i + 1)) / 2 ^ n) / 2 = (↑(n.choose i) + ↑(n.choose (i + 1))) / 2 ^ (n + 1) -/ ring
lemma bw_bino (n u : ℕ) : bw n u = if n % 2 = u % 2 then bino n u else 0 := by
  split_ifs
  --> h✝ : n % 2 = u % 2  ⊢ bw n ↑u = bino n u
  · rw [bino_eq]; /-> ⊢ bw n ↑u = ↑(n.choose ((n + u + 1) / 2)) / 2 ^ n -/ exact bw_choose _ _ _ om
  --> h✝ : ¬n % 2 = u % 2  ⊢ bw n ↑u = 0
  · exact bw_zero _ _ om
def walk (n : ℕ) (p : Site) : ℝ := bw n (p.1 + p.2) * bw n (p.1 - p.2)
def avg (f : Site → ℝ) : ℝ := (f (1, 0) + f (-(1, 0)) + f (0, 1) + f (-(0, 1))) / 4
def ninf (p : Site) : ℕ := max p.1.natAbs p.2.natAbs
def n1 (p : Site) : ℕ := p.1.natAbs + p.2.natAbs
lemma ninf_le {p n} : ninf p ≤ n ↔ -n ≤ p.1 ∧ p.1 ≤ n ∧ -n ≤ p.2 ∧ p.2 ≤ n := by unfold ninf; /-> ⊢ max p.1.natAbs p.2.natAbs ≤ n ↔ -↑n ≤ p.1 ∧ p.1 ≤ ↑n ∧ -↑n ≤ p.2 ∧ p.2 ≤ ↑n -/ omega
macro "geo" : term => `(by simp only [↓ninf_le, ninf, n1, Prod.ext_iff, Prod.fst_add, Prod.snd_add, Prod.fst_sub, Prod.snd_sub, Prod.fst_neg, Prod.snd_neg, Prod.fst_zero, Prod.snd_zero] at * <;> omega)
lemma mem_bx {n p} : p ∈ Problem.box n ↔ ninf p ≤ n := by simp only [Problem.box, mem_product, mem_Icc, ninf]; /-> ⊢ (-↑n ≤ p.1 ∧ p.1 ≤ ↑n) ∧ -↑n ≤ p.2 ∧ p.2 ≤ ↑n ↔ max p.1.natAbs p.2.natAbs ≤ n -/ omega
lemma card_bx (n) : #(Problem.box n) = (2 * n + 1) ^ 2 := by simp only [Problem.box, card_product, Int.card_Icc, sq]; congr <;> omega
lemma walk_nn (n p) : 0 ≤ walk n p := mul_nonneg (bw_nn ..) (bw_nn ..)
lemma walk_zero (p) : walk 0 p = if p = 0 then 1 else 0 := by
  simp only [walk, bw, ite_zero_mul_ite_zero, mul_one]; /-> ⊢ (if p.1 + p.2 = 0 ∧ p.1 - p.2 = 0 then 1 else 0) = if p = 0 then 1 else 0 -/ exact if_congr geo rfl rfl
lemma walk_succ (n p) : walk (n + 1) p = avg fun e => walk n (p + e) := by simp [walk, bw, avg]; /-> ⊢ (bw n (p.1 + p.2 - 1) + bw n (p.1 + p.2 + 1)) / 2 * ((bw n (p.1 - p.2 - 1) + bw n (p.1 - p.2 + 1)) / 2) = (bw n (p.1 + 1 + p.2) * bw n (p.1 + 1 - p.2) + bw n (p.1 + -1 + p.2) * bw n (p.1 + -1 - p.2) + bw n (p.1 + (p.2 + 1)) * bw n (p.1 - (p.2 + 1)) + bw n (p.1 + (p.2 + -1)) * bw n (p.1 - (p.2 + -1))) / 4 -/ ring_nf
lemma walk_eq (u : ℕ → Site → ℝ) (P : Site → Prop) (y) (h : ∀ n p, P p → u (n + 1) p = avg fun e => u n (p + e)) (n x)
    (k : ∀ p, ninf (p - x) ≤ n → P p ∧ u 0 p = if p = y then 1 else 0) : u n x = walk n (x - y) := by
  induction n generalizing x with
  --> k : ∀ (p : Site), ninf (p - x) ≤ 0 → P p ∧ u 0 p = if p = y then 1 else 0  ⊢ u 0 x = walk 0 (x - y)
  | zero => simp [walk_zero, k x geo, sub_eq_zero]
  | succ n ih =>
    --> ih : ∀ (x : Site), (∀ (p : Site), ninf (p - x) ≤ n → P p ∧ u 0 p = if p = y then 1 else 0) → u n x = walk n (x - y)
    --> k : ∀ (p : Site), ninf (p - x) ≤ n + 1 → P p ∧ u 0 p = if p = y then 1 else 0
    --> ⊢ u (n + 1) x = walk (n + 1) (x - y)
    simp only [h n x (k x geo).1, walk_succ, avg, sub_add_eq_add_sub]
    --> ⊢ (u n (x + (1, 0)) + u n (x + -(1, 0)) + u n (x + (0, 1)) + u n (x + -(0, 1))) / 4 = (walk n (x + (1, 0) - y) + walk n (x + -(1, 0) - y) + walk n (x + (0, 1) - y) + walk n (x + -(0, 1) - y)) / 4
    rw [ih, ih, ih, ih] <;> exact fun p hp => k p geo
def kern (lo hi : ℕ) (f : ℕ → ℝ) : ℝ := ∑ nu ∈ Ico lo hi, ∑ l ∈ range 6, ntc nu l * f (2 * nj nu + l)
lemma sym_kern (lo hi x) : sym lo hi x = kern lo hi (x ^ ·) := by
  scongr nu h
  --> nu : ℕ;  h : nu ∈ Ico lo hi
  --> ⊢ node nu x = ∑ l ∈ range 6, ntc nu l * (fun x_1 => x ^ x_1) (2 * nj nu + l)
  have : npw nu < 6 := by rw [npw_eq]; /-> ⊢ (if nu < 3 then nu + 1 else if nu < 2 * NBL + 3 then 5 else 0) < 6 -/ grind
  simp only [node, ntc_eq, sum_range_succ]
  interval_cases npw nu <;> simp [Nat.choose] <;> ring
variable [Fx]
lemma nj_lt (nu) : nj nu < §35 := by
  by_cases h : nu < NN
  --> h : nu < NN
  · exact Fx.nodes.2.2.2.2.2.1 nu h
  --> h : ¬nu < NN
  · rw [NN_eq] at h; /-> h : ¬nu < 2 * NBL + 4 -/ simp [nj_eq, show 2 * NBL + 3 ≤ nu by omega]
lemma kern_congr {lo hi} {f g : ℕ → ℝ} (h : ∀ n < §37, f n = g n) : kern lo hi f = kern lo hi g := by
  scongr nu a; scongr l b; /-> nu : ℕ;  a : nu ∈ Ico lo hi;  l : ℕ;  b : l ∈ range 6  ⊢ ntc nu l * f (2 * nj nu + l) = ntc nu l * g (2 * nj nu + l) -/ rw [h _ (by grind [nj_lt nu])]

def Θ {J : Type} [Fintype J] (G : J → J → ℝ) : ℝ := ∑' m : J → ℤ, gs (fun _ => cw) (m ·) * exp (-(∑ i, m i * ∑ j, m j * G i j) / 2)
namespace Eig
variable {ι : Type} [Fintype ι] [DecidableEq ι] {A : Matrix ι ι ℝ} (E : Eig A)
def S (lo hi : ℕ) (i : ι) : ℝ := sym lo hi (E.lam i)
def C : ι → ℝ := (fun _ => cw) + E.S 0 NN
omit [Fx] in lemma bf_S (lo hi a b) : bf (E.S lo hi) (E.U *ᵥ a) (E.U *ᵥ b) = kern lo hi fun n => a ⬝ᵥ A ^ n *ᵥ b := by
  simp only [← E.bf_pow, bf, S, sym_kern, kern, Finset.sum_mul, Finset.mul_sum, sum_comm (s := univ), mul_assoc]; /-> ⊢ ∑ x ∈ Ico lo hi, ∑ y ∈ range 6, ∑ x_1, ntc x y * (E.lam x_1 ^ (2 * nj x + y) * ((E.U *ᵥ a) x_1 * (E.U *ᵥ b) x_1)) = ∑ x ∈ Ico lo hi, ∑ x_1 ∈ range 6, ∑ i, ntc x x_1 * ((E.lam ^ (2 * nj x + x_1)) i * ((E.U *ᵥ a) i * (E.U *ᵥ b) i)) -/ rfl
lemma cmp (h : ∀ i, |E.lam i| ≤ 1) {J : Type} [Fintype J] (e : J ↪ ι) (G : J → J → ℕ → ℝ) (hG : ∀ i j, ∀ n < §37, (A ^ n) (e i) (e j) = G i j n) :
    |log (E.Z E.C) - log (Θ fun i j => kern 0 NN (G i j))| ≤ Fintype.card ι - Fintype.card J := by
  have hS : 0 ≤ E.S 0 NN := fun i => sym_nn _ _ (h i)
  have hc : Pos fun _ : ι => cw := fun _ => cw_pos
  --> hc : Pos fun x => cw
  let b (i) := E.U *ᵥ Pi.single i 1
  let g (x) := ∏ j, th cw (b (e j) ⬝ᵥ x)
  have s : Summable fun m : J → ℤ => gs (fun _ => cw) (m ·) := by simpa using (th_prod cw_pos (0 : J → ℝ)).summable
  --> s : Summable fun m => gs (fun x => cw) fun x => ↑(m x)
  have e1 (x) : g x = ∑' m : J → ℤ, gs (fun _ => cw) (m ·) * cos ((∑ j, (m j : ℝ) • b (e j)) ⬝ᵥ x) := by
    simp only [sum_dotProduct, smul_dotProduct]; /-> ⊢ g x = ∑' (m : J → ℤ), (gs (fun x => cw) fun x => ↑(m x)) * cos (∑ x_1, ↑(m x_1) • (b (e x_1) ⬝ᵥ x)) -/ exact (th_prod cw_pos _).tsum_eq.symm
  --> e1 : ∀ (x : ι → ℝ), g x = ∑' (m : J → ℤ), (gs (fun x => cw) fun x => ↑(m x)) * cos ((∑ j, ↑(m j) • b (e j)) ⬝ᵥ x)
  have bc : BC g := funext e1 ▸ .tsum s fp fun _ _ => abs_cos_le_one _
  have e2 : ∫ x, g x * 1 ∂gm (E.S 0 NN) = Θ fun i j => kern 0 NN (G i j) := by
    simp only [e1, ← kern_congr (hG _ _)]
    --> ⊢ ∫ (x : ι → ℝ), (∑' (m : J → ℤ), (gs (fun x => cw) fun x => ↑(m x)) * cos ((∑ j, ↑(m j) • b (e j)) ⬝ᵥ x)) * 1 ∂gm (E.S 0 NN) = Θ fun i j => kern 0 NN fun n => (A ^ n) (e i) (e j)
    refine (int_tsum s fp (fun _ _ => abs_cos_le_one _) (integrable_const 1)).trans (tsum_congr fun m => ?_)
    --> m : J → ℤ
    --> ⊢ (gs (fun x => cw) fun x => ↑(m x)) * ∫ (x : ι → ℝ), cos ((∑ j, ↑(m j) • b (e j)) ⬝ᵥ x) * 1 ∂gm (E.S 0 NN) = (gs (fun x => cw) fun x => ↑(m x)) * rexp ((-∑ i, ↑(m i) * ∑ j, ↑(m j) * (fun i j => …) i j) / 2)
    have := gm_cos hS 0
    --> this : ∀ (a : ι → ℝ), ∫ (x : ι → ℝ), cos (0 + a ⬝ᵥ x) ∂gm (E.S 0 NN) = gs (E.S 0 NN) a * cos 0
    have k (i j) : (kern 0 NN fun n => (A ^ n) i j) = bf (E.S 0 NN) (b i) (b j) := by rw [bf_S]; /-> ⊢ (kern 0 NN fun n => (A ^ n) i j) = kern 0 NN fun n => Pi.single i 1 ⬝ᵥ A ^ n *ᵥ Pi.single j 1 -/ simp
    simp only [zero_add, cos_zero, mul_one, k] at this ⊢
    --> this : ∀ (a : ι → ℝ), ∫ (x : ι → ℝ), cos (a ⬝ᵥ x) ∂gm (E.S 0 NN) = gs (E.S 0 NN) a
    --> ⊢ (gs (fun x => cw) fun x => ↑(m x)) * ∫ (x : ι → ℝ), cos ((∑ j, ↑(m j) • b (e j)) ⬝ᵥ x) ∂gm (E.S 0 NN) = (gs (fun x => cw) fun x => ↑(m x)) * rexp ((-∑ x, ↑(m x) * ∑ x_1, ↑(m x_1) * bf (E.S 0 NN) (b (e x)) (b (e x_1))) / 2)
    rw [this, gs.eq_1 (E.S _ _)]; congr 4
    --> ⊢ bf (E.S 0 NN) (∑ j, ↑(m j) • b (e j)) (∑ j, ↑(m j) • b (e j)) = …
    have e (K a b : ι → ℝ) : bf K a b = a ⬝ᵥ (K * b) := by bfr
    --> ⊢ bf (E.S 0 NN) (∑ j, ↑(m j) • b (e✝ j)) (∑ j, ↑(m j) • b (e✝ j)) = ∑ x, ↑(m x) * ∑ x_1, ↑(m x_1) * bf (E.S 0 NN) (b (e✝ x)) (b (e✝ x_1))
    simp only [e, sum_dotProduct, smul_dotProduct, smul_eq_mul]
    --> ⊢ ∑ x, ↑(m x) * b (e✝ x) ⬝ᵥ (E.S 0 NN * ∑ j, ↑(m j) • b (e✝ j)) = ∑ x, ↑(m x) * ∑ x_1, ↑(m x_1) * b (e✝ x) ⬝ᵥ (E.S 0 NN * b (e✝ x_1))
    simp [Finset.mul_sum, dotProduct_sum]
  have p (x) : 0 < th cw x := by linarith [(th_bd x).1]
  set n : ℝ := Fintype.card ι - Fintype.card J
  --> ⊢ |log (E.Z E.C) - log (Θ fun i j => kern 0 NN (G i j))| ≤ n
  have key {a b : ℝ} (ha : 0 < a) (hb : 0 < b) : |log a - log b| ≤ n ↔ a ≤ exp n * b ∧ b ≤ exp n * a := by
    simp [abs_sub_le_iff, log_le_iff_le_exp, exp_add, exp_log, ha, hb]
  have k (x) := (key (E.ρ_pos hc (0 + x)) (b := g x) (prod_pos fun _ _ => p _)).1 (by
    --> x : ι → ℝ  ⊢ |log (E.ρ (fun x => cw) (0 + x)) - log (g x)| ≤ n
    rw [zero_add, E.ρ_th cw_pos, log_prod fun _ _ => (p _).ne', log_prod fun _ _ => (p _).ne', ← sum_compl_add_sum (univ.map e), sum_map, add_sub_cancel_right]
    --> ⊢ |∑ i ∈ (Finset.map e univ)ᶜ, log (th cw (E.U *ᵥ Pi.single i 1 ⬝ᵥ x))| ≤ n
    refine (norm_sum_le_of_le (E := ℝ) _ (n := 1) fun i _ => ?_).trans (by simp [n, card_compl, Fintype.card_le_of_embedding e])
    --> i : ι;  x✝ : i ∈ (Finset.map e univ)ᶜ  ⊢ ‖log (th cw (E.U *ᵥ Pi.single i 1 ⬝ᵥ x))‖ ≤ 1 i
    obtain ⟨u, v⟩ := th_bd (b i ⬝ᵥ x)
    --> u : 0.78 ≤ th cw (b i ⬝ᵥ x);  v : th cw (b i ⬝ᵥ x) ≤ 2
    exact abs_le.2 ⟨by grw [← one_sub_inv_le_log_of_pos (p _), ← u]; norm_num, by grw [log_le_sub_one_of_pos (p _)]; /-> ⊢ th cw (E.U *ᵥ Pi.single i 1 ⬝ᵥ x) - 1 ≤ 1 i -/ exact (sub_le_sub_right v _).trans nn⟩)
  --> k : ∀ (x : ι → ℝ), E.ρ (fun x => cw) (0 + x) ≤ rexp n * g x ∧ g x ≤ rexp n * E.ρ (fun x => cw) (0 + x)
  have I := (E.ρ_bc hc (f := (0 + ·)) fp).int (v := E.S 0 NN)
  --> I : Integrable (fun x => E.ρ (fun x => cw) (0 + x)) (gm (E.S 0 NN))
  have u := integral_mono I (bc.int.const_mul _) fun x => (k x).1
  --> u : ∫ (x : ι → ℝ), E.ρ (fun x => cw) (0 + x) ∂gm (E.S 0 NN) ≤ ∫ (x : ι → ℝ), rexp n * g x ∂gm (E.S 0 NN)
  have v := integral_mono bc.int (I.const_mul _) fun x => (k x).2
  --> v : ∫ (x : ι → ℝ), g x ∂gm (E.S 0 NN) ≤ ∫ (x : ι → ℝ), rexp n * E.ρ (fun x => cw) (0 + x) ∂gm (E.S 0 NN)
  simp only [mul_one] at e2
  --> e2 : ∫ (x : ι → ℝ), g x ∂gm (E.S 0 NN) = Θ fun i j => kern 0 NN (G i j)
  rw [integral_const_mul, e2, E.ρ_conv hc hS, ρ_zero] at u v
  --> u : E.Z ((fun x => cw) + E.S 0 NN) ≤ rexp n * Θ fun i j => kern 0 NN (G i j)
  --> v : (Θ fun i j => kern 0 NN (G i j)) ≤ rexp n * E.Z ((fun x => cw) + E.S 0 NN)
  have z := E.Z_pos (hc.add hS)
  --> z : 0 < E.Z ((fun x => cw) + E.S 0 NN)
  exact (key z (pos_of_mul_pos_right (z.trans_le u) pos)).2 ⟨u, v⟩
end Eig

lemma gp_succ (i : ℕ) : gauss.p (i + 1) = gauss.p i * ((2 * i + 1) / (2 * i + 2)) ^ 2 := by
  rw [gauss.p]; /-> ⊢ (if i + 1 = 0 then 1 else gauss.p (i + 1 - 1) * (↑(2 * (i + 1) - 1) / ↑(2 * (i + 1))) ^ 2) = … -/ simp [mul_add]
lemma gp_eq (i) : walk (2 * i) 0 = gauss.p i := by
  simp only [walk, Prod.fst_zero, Prod.snd_zero, add_zero, sub_zero, bw_choose (2 * i) i 0 om, ← Nat.centralBinom_eq_two_mul_choose]
  --> ⊢ ↑i.centralBinom / 2 ^ (2 * i) * (↑i.centralBinom / 2 ^ (2 * i)) = gauss.p i
  induction i with
  --> ⊢ ↑(Nat.centralBinom 0) / 2 ^ (2 * 0) * (↑(Nat.centralBinom 0) / 2 ^ (2 * 0)) = gauss.p 0
  | zero => simp [gauss.p]
  | succ i ih =>
    --> ih : ↑i.centralBinom / 2 ^ (2 * i) * (↑i.centralBinom / 2 ^ (2 * i)) = gauss.p i
    --> ⊢ ↑(i + 1).centralBinom / 2 ^ (2 * (i + 1)) * (↑(i + 1).centralBinom / 2 ^ (2 * (i + 1))) = gauss.p (i + 1)
    have := Nat.succ_mul_centralBinom_succ i
    --> this : (i + 1) * (i + 1).centralBinom = 2 * (2 * i + 1) * i.centralBinom
    rify at this
    --> this : (↑i + 1) * ↑(i + 1).centralBinom = 2 * (2 * ↑i + 1) * ↑i.centralBinom
    rw [gp_succ, ← ih, (eq_inv_mul_iff_mul_eq₀ pos).2 this]; field_simp; /-> ⊢ 2 ^ 4 * ↑i.centralBinom ^ 2 * (2 ^ (2 * i)) ^ 2 = ↑i.centralBinom ^ 2 * (2 ^ (2 * (i + 1))) ^ 2 -/ ring
lemma gp_nn (i) : 0 ≤ gauss.p i := gp_eq i ▸ walk_nn ..
lemma gp_le (i : ℕ) : gauss.p i ≤ 1 / (2 * i + 1) := by
  induction i with
  --> ⊢ gauss.p 0 ≤ 1 / (2 * ↑0 + 1)
  | zero => simp [gauss.p]
  --> ih : gauss.p i ≤ 1 / (2 * ↑i + 1)  ⊢ gauss.p (i + 1) ≤ 1 / (2 * ↑(i + 1) + 1)
  | succ i ih => grw [gp_succ, ih]; push_cast; field_simp; /-> ⊢ (2 * ↑i + 1) * (2 * (↑i + 1) + 1) ≤ 2 ^ 2 * (↑i + 1) ^ 2 -/ linarith
lemma gauss_ge {n} (hn : 0 < n) (J) : ∑ j ∈ range J, walk (j + 1) 0 / (j + 1) ≤ 2 * gauss n - log (π * 5 / 11) := by
  have a (i) : ∑ j ∈ range (2 * i), walk (j + 1) 0 / (j + 1) = 2 * ∑ j ∈ range i, gauss.p (j + 1) / (4 * (j + 1) : ℕ) := by
    induction i with
    --> ⊢ ∑ j ∈ range (2 * 0), walk (j + 1) 0 / (↑j + 1) = 2 * ∑ j ∈ range 0, gauss.p (j + 1) / ↑(4 * (j + 1))
    | zero => simp
    --> ih : ∑ j ∈ range (2 * i), walk (j + 1) 0 / (↑j + 1) = 2 * ∑ j ∈ range i, gauss.p (j + 1) / ↑(4 * (j + 1))
    --> ⊢ ∑ j ∈ range (2 * (i + 1)), walk (j + 1) 0 / (↑j + 1) = 2 * ∑ j ∈ range (i + 1), gauss.p (j + 1) / ↑(4 * (j + 1))
    | succ i ih => rw [Nat.mul_succ, sum_range_succ, sum_range_succ, sum_range_succ, ih, ← gp_eq, walk, bw_zero _ _ sp]; push_cast; field_simp; /-> ⊢ 4 * (((2 * ∑ x ∈ range i, gauss.p (x + 1) / (4 * (↑x + 1))) * (2 * ↑i + 1) + 0 * bw (2 * i + 1) (0.1 - 0.2)) * (2 * ↑i + 1 + 1) + (2 * ↑i + 1) * walk (2 * i + 1 + 1) 0) * (↑i + 1) = 2 * (2 * ↑i + 1) * (2 * ↑i + 1 + 1) * ((4 * ∑ x ∈ range i, gauss.p (x + 1) / (4 * (↑x + 1))) * (↑i + 1) + walk (2 * (i + 1)) 0) -/ ring_nf
  have b : gauss (n + J) ≤ gauss n := by
    induction J with
    --> ⊢ gauss (n + 0) ≤ gauss n
    | zero => rfl
    | succ J ih =>
      --> ih : gauss (n + J) ≤ gauss n  ⊢ gauss (n + (J + 1)) ≤ gauss n
      grw [← ih, ← add_assoc]
      --> ⊢ gauss (n + J + 1) ≤ gauss (n + J)
      have : 0 < n + J := om
      generalize n + J = i at this
      --> i : ℕ;  this : 0 < i  ⊢ gauss (i + 1) ≤ gauss i
      simp only [gauss_eq, sum_range_succ, add_assoc]
      --> ⊢ log (π * 5 / 11) / 2 + (∑ i ∈ range i, gauss.p (i + 1) / ↑(4 * (i + 1)) + (gauss.p (i + 1) / ↑(4 * (i + 1)) + gauss.p (i + 1) * ↑(2 * (i + 1) + 1) / ↑(8 * (i + 1)))) ≤ log (π * 5 / 11) / 2 + (∑ i ∈ range i, gauss.p (i + 1) / ↑(4 * (i + 1)) + gauss.p i * ↑(2 * i + 1) / ↑(8 * i))
      gcongr _ + (_ + ?_)
      --> ⊢ gauss.p (i + 1) / ↑(4 * (i + 1)) + … ≤ gauss.p i * ↑(2 * i + 1) / ↑(8 * i)
      rw [gp_succ]; push_cast; field_simp; /-> ⊢ gauss.p i * ↑i * (2 * ↑i + 1) * (8 + 4 * (2 * (↑i + 1) + 1)) ≤ gauss.p i * 2 ^ 2 * (↑i + 1) ^ 3 * 4 -/ nlinarith [gp_nn i, i.cast_nonneg (α := ℝ)]
  grw [← b, sum_le_sum_of_subset_of_nonneg (range_mono (b := 2 * (n + J)) om) fun _ _ _ => div_nonneg (walk_nn ..) pos, a, gauss_eq]
  --> ⊢ 2 * ∑ j ∈ range (n + J), gauss.p (j + 1) / ↑(4 * (j + 1)) ≤ (2 * have p := gauss.p; log (π * 5 / 11) / 2 + ∑ i ∈ range (n + J), p (i + 1) / ↑(4 * (i + 1)) + p (n + J) * ↑(2 * (n + J) + 1) / ↑(8 * (n + J))) - log (π * 5 / 11)
  dsimp only; /-> ⊢ … ≤ 2 * (log (π * 5 / 11) / 2 + ∑ i ∈ range (n + J), gauss.p (i + 1) / ↑(4 * (i + 1)) + gauss.p (n + J) * ↑(2 * (n + J) + 1) / ↑(8 * (n + J))) - log (π * 5 / 11) -/ linarith [div_nonneg (mul_nonneg (gp_nn (n + J)) (2 * (n + J) + 1).cast_nonneg) (8 * (n + J)).cast_nonneg]

section
variable (n : ℕ)
def δD (p : Site) (y : Problem.box n) : ℝ := if p = y then 1 else 0
def AD : Matrix (Problem.box n) (Problem.box n) ℝ := .of fun x y => avg fun e => δD n (x + e) y
def ED : Eig (AD n) := eigOf <| .ext fun x y => by
  --> ⊢ star (AD n y x) = AD n x y
  have (e : Site) : δD n (y + e) x = δD n (x + -e) y := if_congr geo rfl rfl
  simp only [AD, of_apply, avg, this, star_trivial, neg_neg]; /-> ⊢ (δD n (↑x + -(1, 0)) y + δD n (↑x + (1, 0)) y + δD n (↑x + -(0, 1)) y + δD n (↑x + (0, 1)) y) / 4 = (δD n (↑x + (1, 0)) y + δD n (↑x + -(1, 0)) y + δD n (↑x + (0, 1)) y + δD n (↑x + -(0, 1)) y) / 4 -/ ring
variable {n}
lemma δD_in {p} (h : p ∈ Problem.box n) : δD n p = Pi.single ⟨p, h⟩ 1 := by ext ⟨y, _⟩; /-> y : Site;  property✝ : y ∈ Problem.box n  ⊢ δD n p ⟨y, property✝⟩ = Pi.single ⟨p, h⟩ 1 ⟨y, property✝⟩ -/ simp [δD, Pi.single_apply, eq_comm]
lemma δD_out {p} (h : p ∉ Problem.box n) : δD n p = 0 := funext fun y => if_neg (by grind)
lemma AD_mul {p} (h : p ∈ Problem.box n) (f) : δD n p ⬝ᵥ AD n *ᵥ f = avg fun e => δD n (p + e) ⬝ᵥ f := by
  simp only [δD_in h, single_one_dotProduct, mulVec, AD, of_apply, avg]; /-> ⊢ (fun j => (δD n (p + (1, 0)) j + δD n (p + -(1, 0)) j + δD n (p + (0, 1)) j + δD n (p + -(0, 1)) j) / 4) ⬝ᵥ f = (δD n (p + (1, 0)) ⬝ᵥ f + δD n (p + -(1, 0)) ⬝ᵥ f + δD n (p + (0, 1)) ⬝ᵥ f + δD n (p + -(0, 1)) ⬝ᵥ f) / 4 -/ bfr
lemma AD_le (y : Problem.box n) (j p) : δD n p ⬝ᵥ AD n ^ j *ᵥ Pi.single y 1 ≤ walk j (p - y) := by
  induction j generalizing p with
  --> ⊢ δD n p ⬝ᵥ AD n ^ 0 *ᵥ Pi.single y 1 ≤ walk 0 (p - ↑y)
  | zero => rw [pow_zero, one_mulVec]; /-> ⊢ δD n p ⬝ᵥ Pi.single y 1 ≤ walk 0 (p - ↑y) -/ simp [δD, walk_zero, sub_eq_zero]
  | succ j ih =>
    --> ih : ∀ (p : Site), δD n p ⬝ᵥ AD n ^ j *ᵥ Pi.single y 1 ≤ walk j (p - ↑y)
    --> ⊢ δD n p ⬝ᵥ AD n ^ (j + 1) *ᵥ Pi.single y 1 ≤ walk (j + 1) (p - ↑y)
    by_cases h : p ∈ Problem.box n
    --> h : p ∈ Problem.box n
    · simp only [pow_succ', ← mulVec_mulVec, AD_mul h, walk_succ, avg, sub_add_eq_add_sub]; /-> ⊢ (δD n (p + (1, 0)) ⬝ᵥ AD n ^ j *ᵥ Pi.single y 1 + δD n (p + -(1, 0)) ⬝ᵥ AD n ^ j *ᵥ Pi.single y 1 + δD n (p + (0, 1)) ⬝ᵥ AD n ^ j *ᵥ Pi.single y 1 + δD n (p + -(0, 1)) ⬝ᵥ AD n ^ j *ᵥ Pi.single y 1) / 4 ≤ (walk j (p + (1, 0) - ↑y) + walk j (p + -(1, 0) - ↑y) + walk j (p + (0, 1) - ↑y) + walk j (p + -(0, 1) - ↑y)) / 4 -/ gcongr <;> apply ih
    --> h : p ∉ Problem.box n
    · simp [δD_out h, walk_nn]
lemma AD_tr (n j) : ∑ i, (ED n).lam i ^ j ≤ (2 * n + 1) ^ 2 * walk j 0 := by
  have := congrArg (trace <| · * (ED n).Uᵀ) (SemiconjBy.pow_right (ED n).e j)
  --> this : ((ED n).U * AD n ^ j * (ED n).Uᵀ).trace = (diagonal (ED n).lam ^ j * (ED n).U * (ED n).Uᵀ).trace
  rw [trace_mul_cycle, (ED n).h, mul_assoc, mul_eq_one_comm.1 (ED n).h] at this
  --> this : (1 * AD n ^ j).trace = (diagonal (ED n).lam ^ j * 1).trace
  simp only [one_mul, mul_one, diagonal_pow, trace_diagonal] at this
  --> this : (AD n ^ j).trace = ∑ i, ((ED n).lam ^ j) i
  refine this.ge.trans ((sum_le_card_nsmul _ _ (walk j 0) fun y _ => ?_).trans (by simp [card_bx]))
  --> y : ↥(Problem.box n);  x✝ : y ∈ univ  ⊢ (AD n ^ j).diag y ≤ walk j 0
  simpa [δD_in y.2] using AD_le y j y
lemma AD_lt (i) : |(ED n).lam i| < 1 := by
  by_contra! h
  --> h : 1 ≤ |(ED n).lam i|  ⊢ False
  have := (single_le_sum (fun _ _ => (even_two_mul _).pow_nonneg _) (mem_univ i)).trans (AD_tr n (2 * (2 * n + 1) ^ 2))
  --> this : (ED n).lam i ^ (2 * (2 * n + 1) ^ 2) ≤ (2 * ↑n + 1) ^ 2 * walk (2 * (2 * n + 1) ^ 2) 0
  grw [← (even_two_mul _).pow_abs, ← h, one_pow, gp_eq, gp_le] at this
  --> this : 1 ≤ (2 * ↑n + 1) ^ 2 * (1 / (2 * ↑((2 * n + 1) ^ 2) + 1))
  push_cast at this; field_simp at this; /-> this : 2 * (2 * ↑n + 1) ^ 2 + 1 ≤ (2 * ↑n + 1) ^ 2 -/ nlinarith
lemma energy_eq (m) : Problem.energy n m = 4 * (((m ·) : _ → ℝ) ⬝ᵥ AD n ^ 0 *ᵥ (m ·) - ((m ·) : _ → ℝ) ⬝ᵥ AD n ^ 1 *ᵥ (m ·)) := by
  have H (p) : δD n p ⬝ᵥ (m ·) = Problem.height m p := by
    unfold Problem.height; split_ifs with h
    --> h : p ∈ Problem.box n  ⊢ (δD n p ⬝ᵥ fun x => ↑(m x)) = ↑(m ⟨p, h⟩)
    · simp [δD_in h]
    --> h : p ∉ Problem.box n  ⊢ (δD n p ⬝ᵥ fun x => ↑(m x)) = 0
    · simp [δD_out h]
  have S (e) (he : ninf e ≤ 1) (g : Site → ℝ) : ∑ x ∈ Problem.box (n + 1), Problem.height m (x + e) * g x = ∑ y, m y * g (y + -e) := by
    simp only [← H, dotProduct, Finset.sum_mul, δD, ← eq_add_neg_iff_add_eq]
    --> ⊢ ∑ x ∈ Problem.box (n + 1), ∑ i, (if x = ↑i + -e then 1 else 0) * ↑(m i) * g x = ∑ y, ↑(m y) * g (↑y + -e)
    rw [sum_comm]; scongr y hy
    --> y : ↥(Problem.box n);  hy : y ∈ univ
    --> ⊢ ∑ x ∈ Problem.box (n + 1), (if x = ↑y + -e then 1 else 0) * ↑(m y) * g x = ↑(m y) * g (↑y + -e)
    have := mem_bx.1 y.2
    --> this : ninf ↑y ≤ n
    simp [show y + -e ∈ Problem.box (n + 1) from mem_bx.2 geo]
  have T (e) (he : ninf e ≤ 1) : ∑ x ∈ Problem.box (n + 1), (Problem.height m (x + e) - Problem.height m x) ^ 2 = ∑ y, m y * (2 * m y - Problem.height m (y + e) - Problem.height m (y + -e)) := by
    let g (x) := Problem.height m (x + e) - Problem.height m x
    have := congrArg₂ (· - ·) (S e he g) (S 0 geo g)
    --> this : ∑ x ∈ Problem.box (n + 1), Problem.height m (x + e) * g x - ∑ x ∈ Problem.box (n + 1), Problem.height m (x + 0) * g x = ∑ y, ↑(m y) * g (↑y + -e) - ∑ y, ↑(m y) * g (↑y + -0)
    simp only [← sum_sub_distrib, g, add_zero, neg_zero, neg_add_cancel_right, ← sub_mul, ← sq] at this
    --> this : ∑ x ∈ Problem.box (n + 1), (Problem.height m (x + e) - Problem.height m x) ^ 2 = ∑ x, (↑(m x) * (Problem.height m ↑x - Problem.height m (↑x + -e)) - ↑(m x) * (Problem.height m (↑x + e) - Problem.height m ↑x))
    rw [this]; scongr y hy; rw [show Problem.height m y = m y from dif_pos y.2]; /-> y : ↥(Problem.box n);  hy : y ∈ univ  ⊢ ↑(m y) * (↑(m y) - Problem.height m (↑y + -e)) - ↑(m y) * (Problem.height m (↑y + e) - ↑(m y)) = … -/ ring
  have A (y : Problem.box n) := AD_mul y.2 (m ·)
  --> A : ∀ (y : ↥(Problem.box n)), (δD n ↑y ⬝ᵥ AD n *ᵥ fun x => ↑(m x)) = avg fun e => δD n (↑y + e) ⬝ᵥ fun x => ↑(m x)
  simp only [H, δD_in (Subtype.prop _), single_one_dotProduct] at A
  --> A : ∀ (y : ↥(Problem.box n)), (AD n *ᵥ fun x => ↑(m x)) ⟨↑y, ⋯⟩ = avg fun e => Problem.height m (↑y + e)
  rw [Problem.energy, sum_add_distrib, T _ geo, T _ geo, pow_zero, pow_one, one_mulVec]
  --> ⊢ ∑ y, ↑(m y) * (2 * ↑(m y) - Problem.height m (↑y + (1, 0)) - Problem.height m (↑y + -(1, 0))) + ∑ y, ↑(m y) * (2 * ↑(m y) - Problem.height m (↑y + (0, 1)) - Problem.height m (↑y + -(0, 1))) = 4 * (((fun x => ↑(m x)) ⬝ᵥ fun x => ↑(m x)) - (fun x => ↑(m x)) ⬝ᵥ AD n *ᵥ fun x => ↑(m x))
  bfr; rw [A, avg]; ring
def Θn (r : ℕ) := Θ fun i j : Problem.box r => kern 0 NN (walk · (i - j))
lemma box_le {r g} (hr : r + §37 ≤ n) (hg : 0 < g) : 0 ≤ log (Problem.partition n) ∧
    log (Problem.partition n) ≤ (2 * n + 1) ^ 2 * gauss g + log (Θn r) + ((2 * n + 1) ^ 2 - (2 * r + 1) ^ 2) := by
  have p (i) : 0 < 1 - (ED n).lam i := by grind [AD_lt i]
  have hv : Pos fun i => 22 / 5 * (1 - (ED n).lam i) := fun i => mul_pos pos (p i)
  have s := ((ED n).dual hv 0).congr_fun (g := fun m => exp (-(11 / 20) * Problem.energy n m)) fun m => by
    --> m : ↥(Problem.box n) → ℤ
    --> ⊢ rexp (-(11 / 20) * Problem.energy n m) = gs (fun i => 22 / 5 * (1 - (ED n).lam i)) ((ED n).l m + 0)
    simp only [energy_eq, ← (ED n).bf_pow]; gsr; simp [Eig.l]; /-> x✝¹ : ↥(Problem.box n);  x✝ : x✝¹ ∈ univ  ⊢ -(11 / 20 * (4 * (((ED n).U *ᵥ fun x => ↑(m x)) x✝¹ * ((ED n).U *ᵥ fun x => ↑(m x)) x✝¹ - (ED n).lam x✝¹ * ((ED n).U *ᵥ fun x => ↑(m x)) x✝¹ * ((ED n).U *ᵥ fun x => ↑(m x)) x✝¹))) = -(22 / 5 * (1 - (ED n).lam x✝¹) * ((ED n).U *ᵥ fun x => ↑(m x)) x✝¹ * ((ED n).U *ᵥ fun x => ↑(m x)) x✝¹) / 2 -/ ring
  --> s : HasSum (fun m => rexp (-(11 / 20) * Problem.energy n m)) ((∏ i, √(22 / 5 * (1 - (ED n).lam i) / (2 * π)))⁻¹ * (ED n).ρ (fun i => 4 * π ^ 2 / (22 / 5 * (1 - (ED n).lam i))) ((2 * π) • 0))
  rw [Problem.partition, s.tsum_eq]
  --> ⊢ 0 ≤ log ((∏ i, √(22 / 5 * (1 - (ED n).lam i) / (2 * π)))⁻¹ * (ED n).ρ (fun i => 4 * π ^ 2 / (22 / 5 * (1 - (ED n).lam i))) ((2 * π) • 0)) ∧ log ((∏ i, √(22 / 5 * (1 - (ED n).lam i) / (2 * π)))⁻¹ * (ED n).ρ (fun i => 4 * π ^ 2 / (22 / 5 * (1 - (ED n).lam i))) ((2 * π) • 0)) ≤ …
  refine ⟨log_nonneg (le_trans (by simp [energy_eq]) (le_hasSum s 0 fun _ _ => pos)), ?_⟩
  --> ⊢ log ((∏ i, √(22 / 5 * (1 - (ED n).lam i) / (2 * π)))⁻¹ * (ED n).ρ (fun i => 4 * π ^ 2 / (22 / 5 * (1 - (ED n).lam i))) ((2 * π) • 0)) ≤ (2 * ↑n + 1) ^ 2 * gauss g + log (Θn r) + ((2 * ↑n + 1) ^ 2 - (2 * ↑r + 1) ^ 2)
  have hw : Pos _ := fun i => div_pos (a := 4 * π ^ 2) pos (hv i)
  --> hw : Pos fun i => 4 * π ^ 2 / (22 / 5 * (1 - (ED n).lam i))
  have a := log_le_log ((ED n).Z_pos hw) (y := (ED n).Z (ED n).C) <| ((ED n).sum0 hw).tsum_le_tsum (fun _ => gs_anti (fun i => sym_le (AD_lt i)) _)
    ((ED n).sum0 (Pos.add (fun _ => cw_pos) fun i => sym_nn _ _ (AD_lt i).le))
  --> a : log ((ED n).Z fun i => 4 * π ^ 2 / (22 / 5 * (1 - (ED n).lam i))) ≤ log ((ED n).Z (ED n).C)
  have b := le_of_abs_le <| (ED n).cmp (fun i => (AD_lt i).le) (J := Problem.box r) (Subtype.impEmbedding _ _ (by grind [mem_bx])) (fun i j => (walk · (i - j))) fun ⟨i, hi⟩ ⟨j, hj⟩ k hk => by
    --> x✝¹ x✝ : ↥(Problem.box r);  k : ℕ;  hk : k < 137438953472;  i : Site;  hi : i ∈ Problem.box r
    --> j : Site;  hj : j ∈ Problem.box r
    --> ⊢ (AD n ^ k) ((Subtype.impEmbedding (Membership.mem (Problem.box r)) (Membership.mem (Problem.box n)) ⋯) ⟨i, hi⟩) ((Subtype.impEmbedding (Membership.mem (Problem.box r)) (Membership.mem (Problem.box n)) ⋯) ⟨j, hj⟩) = walk k (↑⟨i, hi⟩ - ↑⟨j, hj⟩)
    have h := mem_bx.1 hi
    --> h : ninf i ≤ r
    refine .trans ?_ (walk_eq (fun k p => δD n p ⬝ᵥ AD n ^ k *ᵥ Pi.single ⟨j, by grind [mem_bx]⟩ 1) (· ∈ Problem.box n) j (fun k p h => ?_) k i fun p hp => ⟨mem_bx.2 geo, ?_⟩)
    --> ⊢ … = δD n i ⬝ᵥ AD n ^ k *ᵥ Pi.single ⟨j, ⋯⟩ 1
    · simp [δD_in (mem_bx.2 (om : ninf i ≤ n))]; /-> ⊢ … = (AD n ^ k) ⟨i, ⋯⟩ ⟨j, ⋯⟩ -/ rfl
    --> hk : k✝ < 137438953472;  p : Site;  h : p ∈ Problem.box n
    --> ⊢ δD n p ⬝ᵥ AD n ^ (k + 1) *ᵥ Pi.single ⟨j, ⋯⟩ 1 = avg fun e => δD n (p + e) ⬝ᵥ AD n ^ k *ᵥ Pi.single ⟨j, ⋯⟩ 1
    · rw [pow_succ', ← mulVec_mulVec, AD_mul h]
    --> p : Site;  hp : ninf (p - i) ≤ k  ⊢ δD n p ⬝ᵥ AD n ^ 0 *ᵥ Pi.single ⟨j, ⋯⟩ 1 = if p = j then 1 else 0
    · rw [pow_zero, one_mulVec]; /-> ⊢ δD n p ⬝ᵥ Pi.single ⟨j, ⋯⟩ 1 = if p = j then 1 else 0 -/ simp [δD]
  --> b : log ((ED n).Z (ED n).C) - log (Θ fun i j => kern 0 NN fun x => walk x (↑i - ↑j)) ≤ ↑(Fintype.card ↥(Problem.box n)) - ↑(Fintype.card ↥(Problem.box r))
  have c : ∑ i, -log (1 - (ED n).lam i) ≤ (2 * n + 1) ^ 2 * (2 * gauss g - log (π * 5 / 11)) :=
    le_of_tendsto' (hasSum_sum fun i _ => hasSum_pow_div_log_of_abs_lt_one (AD_lt i)).tendsto_sum_nat fun J => by
      --> J : ℕ
      --> ⊢ ∑ i ∈ range J, ∑ i_1, (ED n).lam i_1 ^ (i + 1) / (↑i + 1) ≤ (2 * ↑n + 1) ^ 2 * (2 * gauss g - log (π * 5 / 11))
      grw [← gauss_ge hg J, Finset.mul_sum]; sle j hj; /-> j : ℕ;  hj : j ∈ range J  ⊢ ∑ i, (ED n).lam i ^ (j + 1) / (↑j + 1) ≤ (2 * ↑n + 1) ^ 2 * (walk (j + 1) 0 / (↑j + 1)) -/ grw [← sum_div, AD_tr, mul_div_assoc]
  have q (i) := (sqrt_pos.2 (div_pos (hv i) two_pi_pos)).ne'
  --> q : ∀ (i : ↥(Problem.box n)), √((fun i => 22 / 5 * (1 - (ED n).lam i)) i / (2 * π)) ≠ 0
  have e (i) : log √(22 / 5 * (1 - (ED n).lam i) / (2 * π)) = (log (1 - (ED n).lam i) - log (π * 5 / 11)) / 2 := by
    have := p i; rw [log_sqrt pos, ← log_div pos pos]; congr 2; field_simp; /-> this : 0 < 1 - (ED n).lam i  ⊢ 22 = 2 * 11 -/ ring
  rw [smul_zero, Eig.ρ_zero, log_mul (inv_ne_zero (prod_ne_zero_iff.2 fun i _ => q i)) ((ED n).Z_pos hw).ne', log_inv, log_prod fun i _ => q i]
  --> ⊢ -∑ i, log √((fun i => 22 / 5 * (1 - (ED n).lam i)) i / (2 * π)) + log ((ED n).Z fun i => …) ≤ …
  simp only [e, ← sum_div, sum_sub_distrib, sum_neg_distrib, sum_const, card_univ, Fintype.card_coe, card_bx, nsmul_eq_mul, Θn] at b c ⊢
  --> b : … ≤ ↑((2 * n + 1) ^ 2) - ↑((2 * r + 1) ^ 2)
  --> c : -∑ x, log (1 - (ED n).lam x) ≤ (2 * ↑n + 1) ^ 2 * (2 * gauss g - log (π * 5 / 11))
  --> ⊢ -((∑ x, log (1 - (ED n).lam x) - ↑((2 * n + 1) ^ 2) * log (π * 5 / 11)) / 2) + … ≤ (2 * ↑n + 1) ^ 2 * gauss g + log (Θ fun i j => kern 0 NN fun x => walk x (↑i - ↑j)) + …
  push_cast at b ⊢; /-> b : … ≤ (2 * ↑n + 1) ^ 2 - (2 * ↑r + 1) ^ 2  ⊢ -((∑ x, log (1 - (ED n).lam x) - (2 * ↑n + 1) ^ 2 * log (π * 5 / 11)) / 2) + … ≤ … -/ linarith
end

end Numerics
end
end

section -- U.Torus

/-! The flow on a large torus. -/
noncomputable section
open MeasureTheory Real Finset Matrix
open Problem (Site)
namespace Numerics
section
variable {α : Type} [AddCommGroup α]
def ngt (s : ℕ) (x : α) := if s % 2 = 0 then x else -x
def rot (g : ℕ) (p : α × α) : α × α := if g % 2 = 0 then (ngt (g / 2 + g / 4) p.1, ngt (g / 4) p.2) else (ngt (g / 4) p.2, ngt (g / 2 + g / 4) p.1)
lemma rot_add (g) (p q : α × α) : rot g (p + q) = rot g p + rot g q := by unfold rot ngt; split_ifs <;> simp [add_comm, Prod.ext_iff]
lemma rot_mod (g) (p : α × α) : rot (g % 8) p = rot g p := by
  simp only [rot, ngt, show g % 8 % 2 = g % 2 ∧ g % 8 / 4 % 2 = g / 4 % 2 ∧ (g % 8 / 2 + g % 8 / 4) % 2 = (g / 2 + g / 4) % 2 by omega]
def m8 (g h : Fin 8) : Fin 8 := ⟨(g + h) % 2 + 2 * ((g / 2 + h / 2) % 2) + 4 * ((g / 4 + h / 4 + h * (g / 2)) % 2), om⟩
lemma rot_m8 (g h : Fin 8) (p : α × α) : rot g (rot h p) = rot (m8 g h) p := by fin_cases g <;> fin_cases h <;> simp [rot, ngt, m8]
lemma avg_rot (g f) : avg (fun e => f (rot g e)) = avg f := by unfold rot ngt avg; split_ifs <;> simp <;> ring
end
class Sz where
  n : ℕ
  big : §40 ≤ n
variable [Sz]
abbrev Γ := ZMod (2 * Sz.n + 1) × ZMod (2 * Sz.n + 1)
abbrev Ch := Γ → ℝ
def pr : Site →+ Γ := (Int.castAddHom _).prodMap (Int.castAddHom _)
lemma pr_eq {p q} (h : ninf (p - q) ≤ 2 * Sz.n) : pr p = pr q ↔ p = q := by
  have k (a b : ℤ) (e : (a : ZMod (2 * Sz.n + 1)) = b) (h : (a - b).natAbs ≤ 2 * Sz.n) : a = b :=
    sub_eq_zero.1 (Int.eq_zero_of_dvd_of_natAbs_lt_natAbs ((ZMod.intCast_eq_intCast_iff_dvd_sub ..).1 e.symm) om)
  exact ⟨fun e => Prod.ext (k _ _ congr($e.1) geo) (k _ _ congr($e.2) geo), congrArg _⟩
lemma pr_surj (x : Γ) : ∃ p, ninf p ≤ Sz.n ∧ pr p = x :=
  have := x.1.natAbs_valMinAbs_le; have := x.2.natAbs_valMinAbs_le
  ⟨(x.1.valMinAbs, x.2.valMinAbs), geo, by simp [pr]⟩
lemma pr_rot (g p) : pr (rot g p) = rot g (pr p) := by unfold rot ngt; split_ifs <;> simp [pr, Prod.map]
def δ (p : Site) : Ch := Pi.single (pr p) 1
def mv (g : ℕ) (x : Γ) : Γ ≃ Γ := .ofBijective (rot g · + x) <| Finite.injective_iff_bijective.1 fun a b => by
  --> ⊢ rot g a + x = rot g b + x → a = b
  unfold rot ngt; /-> ⊢ (if g % 2 = 0 then (if (g / 2 + g / 4) % 2 = 0 then a.1 else -a.1, if g / 4 % 2 = 0 then a.2 else -a.2) else (if g / 4 % 2 = 0 then a.2 else -a.2, if (g / 2 + g / 4) % 2 = 0 then a.1 else -a.1)) + x = (if g % 2 = 0 then (if (g / 2 + g / 4) % 2 = 0 then b.1 else -b.1, if g / 4 % 2 = 0 then b.2 else -b.2) else (if g / 4 % 2 = 0 then b.2 else -b.2, if (g / 2 + g / 4) % 2 = 0 then b.1 else -b.1)) + x → a = b -/ split_ifs <;> simp +contextual [Prod.ext_iff]
lemma mv_app (g x p) : mv g x p = rot g p + x := rfl
def act (g : ℕ) (x : Γ) : Ch →ₗ[ℝ] Ch := .funLeft ℝ ℝ (mv g x).symm
lemma act_mv (g x q) : act g x q ∘ mv g x = q := by ext; /-> ⊢ ((act g x) q ∘ ⇑(mv g x)) x✝ = q x✝ -/ simp [act]
lemma act_single (g x p) : act g x (Pi.single p 1) = Pi.single (rot g p + x) 1 := Pi.single_comp_equiv ..
lemma act_δ (g x p) : act g (pr x) (δ p) = δ (rot g p + x) := by simp [δ, act_single, pr_rot]
lemma act_mod (g x) : act (g % 8) x = act g x := by simp only [act, mv, rot_mod]
lemma act_act (g h : Fin 8) (x y q) : act g x (act h y q) = act (m8 g h) (mv g x y) q := by
  rw [act.eq_1 (m8 g h), show mv (m8 g h) (mv g x y) = (mv h y).trans (mv g x) from Equiv.ext (by simp [mv_app, rot_add, rot_m8, add_assoc])]; /-> ⊢ (act (↑g) x) ((act (↑h) y) q) = (LinearMap.funLeft ℝ ℝ ⇑((mv (↑h) y).trans (mv (↑g) x)).symm) q -/ rfl
def orb (f : Ch → ℝ) (q : Ch) := ∑ g : Fin 8, ∑ x, f (act g x q)
def NV : ℝ := (2 * Sz.n + 1) ^ 2
lemma NV_pos : 0 < NV := by unfold NV; /-> ⊢ 0 < (2 * ↑Sz.n + 1) ^ 2 -/ positivity
lemma card_Γ : Fintype.card Γ = NV := by simp [NV, sq]
lemma orb_const {f : Ch → ℝ} {q} (h : ∀ (g : Fin 8) x, f (act g x q) = f q) : orb f q = 8 * (NV * f q) := by simp [orb, h, ← card_Γ]
lemma orb_orb {f : Ch → Ch → ℝ} (h : ∀ g x a b, f (act g x a) (act g x b) = f a b) (a b) : orb (fun a => orb (f a) b) a = 8 * (NV * orb (f a) b) :=
  orb_const fun g x => .symm <| Fintype.sum_bijective (m8 g) ((by decide : ∀ g, (m8 g).Bijective) g) _ _ fun _ => Fintype.sum_equiv (mv g x) _ _ fun _ => by rw [← act_act, h]
def AT : Matrix Γ Γ ℝ := .of fun x y => avg fun e => if y = x + pr e then 1 else 0
lemma AT_mul (f x) : (AT *ᵥ f) x = avg fun e => f (x + pr e) := by simp [AT, mulVec, dotProduct, avg, div_mul_eq_mul_div, ← sum_div, add_mul, sum_add_distrib]
@[irreducible] def ET : Eig AT := eigOf <| .ext fun x y => by
  --> ⊢ star (AT y x) = AT x y
  simp only [AT, of_apply, avg, star_trivial, map_neg, eq_add_neg_iff_add_eq, eq_comm (a := _ + pr _)]; /-> ⊢ ((((if x = y + pr (1, 0) then 1 else 0) + if y = x + pr (1, 0) then 1 else 0) + if x = y + pr (0, 1) then 1 else 0) + if y = x + pr (0, 1) then 1 else 0) / 4 = ((((if y = x + pr (1, 0) then 1 else 0) + if x = y + pr (1, 0) then 1 else 0) + if y = x + pr (0, 1) then 1 else 0) + if x = y + pr (0, 1) then 1 else 0) / 4 -/ ring
lemma ET_le (i) : |ET.lam i| ≤ 1 := by
  obtain ⟨q, h⟩ := ET.surj (Pi.single i 1)
  --> q : Γ → ℝ;  h : ET.U *ᵥ q = Pi.single i 1
  have a := ET.bf_pow 1 q q
  --> a : bf (ET.lam ^ 1) (ET.U *ᵥ q) (ET.U *ᵥ q) = q ⬝ᵥ AT ^ 1 *ᵥ q
  have b := ET.dot q q
  --> b : ET.U *ᵥ q ⬝ᵥ ET.U *ᵥ q = q ⬝ᵥ q
  simp [h, bf, Pi.single_apply] at a b
  --> a : ET.lam i = q ⬝ᵥ AT *ᵥ q;  b : 1 = q ⬝ᵥ q
  have c (e) : |∑ x, q x * q (x + pr e)| ≤ 1 := by
    grw [← sq_le_one_iff_abs_le_one, sum_mul_sq_le_sq_mul_sq, show ∑ x, q (x + pr e) ^ 2 = _ from Equiv.sum_comp (.addRight (pr e)) (q · ^ 2)]
    --> ⊢ (∑ i, q i ^ 2) * ∑ i, q i ^ 2 ≤ 1
    simp [sq, ← dotProduct.eq_1, ← b]
  simp only [a, dotProduct, AT_mul, avg, ← mul_div_assoc, ← sum_div, mul_add, sum_add_distrib]
  --> ⊢ |(∑ x, q x * q (x + pr (1, 0)) + ∑ x, q x * q (x + pr (-(1, 0))) + ∑ x, q x * q (x + pr (0, 1)) + ∑ x, q x * q (x + pr (-(0, 1)))) / 4| ≤ 1
  grw [abs_div, abs_add_le, abs_add_three, c, c, c, c]; /-> ⊢ (1 + 1 + 1 + 1) / |4| ≤ 1 -/ norm_num
def Inva (v : Ch) := ∀ g x a b, bf v (ET.U *ᵥ (a ∘ mv g x)) (ET.U *ᵥ (b ∘ mv g x)) = bf v (ET.U *ᵥ a) (ET.U *ᵥ b)
lemma inva_pow (n : ℕ) : Inva (ET.lam ^ n) := fun g x a b => by
  --> ⊢ bf (ET.lam ^ n) (ET.U *ᵥ a ∘ ⇑(mv g x)) (ET.U *ᵥ b ∘ ⇑(mv g x)) = bf (ET.lam ^ n) (ET.U *ᵥ a) (ET.U *ᵥ b)
  rw [ET.bf_pow, ET.bf_pow]
  --> ⊢ a ∘ ⇑(mv g x) ⬝ᵥ AT ^ n *ᵥ b ∘ ⇑(mv g x) = a ⬝ᵥ AT ^ n *ᵥ b
  induction n generalizing b with
  --> ⊢ a ∘ ⇑(mv g x) ⬝ᵥ AT ^ 0 *ᵥ b ∘ ⇑(mv g x) = a ⬝ᵥ AT ^ 0 *ᵥ b
  | zero => simp
  | succ n ih =>
    --> ih : ∀ (b : Γ → ℝ), a ∘ ⇑(mv g x) ⬝ᵥ AT ^ n *ᵥ b ∘ ⇑(mv g x) = a ⬝ᵥ AT ^ n *ᵥ b
    --> ⊢ a ∘ ⇑(mv g x) ⬝ᵥ AT ^ (n + 1) *ᵥ b ∘ ⇑(mv g x) = a ⬝ᵥ AT ^ (n + 1) *ᵥ b
    rw [pow_succ, ← mulVec_mulVec, ← mulVec_mulVec, ← ih]; congr 2; ext y
    --> y : Γ  ⊢ (AT *ᵥ b ∘ ⇑(mv g x)) y = ((AT *ᵥ b) ∘ ⇑(mv g x)) y
    simp only [Function.comp, AT_mul]
    --> ⊢ (avg fun e => b ((mv g x) (y + pr e))) = avg fun e => b ((mv g x) y + pr e)
    symm; rw [← avg_rot g]; /-> ⊢ (avg fun e => b ((mv g x) y + pr (rot g e))) = avg fun e => b ((mv g x) (y + pr e)) -/ simp only [mv_app, pr_rot, rot_add, add_right_comm _ x]
lemma inva_S (lo hi) : Inva (ET.S lo hi) := fun g x a b => by simp only [ET.bf_S, ← ET.bf_pow, inva_pow _ g x]
lemma bf_add (v w a b : Ch) : bf (v + w) a b = bf v a b + bf w a b := by bfr
lemma bf_sub (v w a b : Ch) : bf (v - w) a b = bf v a b - bf w a b := by bfr
lemma bf_smul (v a b : Ch) (t : ℝ) : bf (t • v) a b = t * bf v a b := by bfr
def SS (kk : ℕ) : Ch := ET.S (NF (kk / 2)) (nend kk)
lemma SS_even (k) : SS (2 * k) = ET.S (NF k) (NF (k + 1)) := by simp [SS, nend_eq]
lemma SS_odd (k) : SS (2 * k + 1) = ET.S (NF k) NN := by simp [SS, nend_eq, Nat.mul_add_div]
def BB (kk : ℕ) : LinearMap.BilinForm ℝ Ch := .comp (LinearMap.mk₂ ℝ (bf (SS kk)) (by intros; bfr) (by intros; bfr) (by intros; bfr) (by intros; bfr)) ET.U.mulVecLin ET.U.mulVecLin
lemma BB_def (kk a b) : BB kk a b = bf (SS kk) (ET.U *ᵥ a) (ET.U *ᵥ b) := rfl
lemma BB_symm (kk a b) : BB kk a b = BB kk b a := by rw [BB_def, BB_def]; /-> ⊢ bf (SS kk) (ET.U *ᵥ a) (ET.U *ᵥ b) = bf (SS kk) (ET.U *ᵥ b) (ET.U *ᵥ a) -/ bfr
lemma BB_act (kk g x a b) : BB kk (act g x a) (act g x b) = BB kk a b := by rw [BB_def, SS, ← inva_S _ _ g x, act_mv, act_mv]; /-> ⊢ bf (ET.S (NF (kk / 2)) (nend kk)) (ET.U *ᵥ a) (ET.U *ᵥ b) = ((BB kk) a) b -/ rfl
def KK (kk : ℕ) (p : Site) : ℝ := kern (NF (kk / 2)) (nend kk) (walk · p)
def Tt (k : ℕ) (t : ℝ) : Ch := SS (2 * k + 1) - t • SS (2 * k)
def Vt (k : ℕ) (t : ℝ) : Ch := ET.C - SS (2 * k + 1) + t • SS (2 * k)
lemma Vt_Tt (k t) : Vt k t + Tt k t = ET.C := by simp [Vt, Tt]
def ZZ := ET.Z ET.C
def FF (k : ℕ) (t : ℝ) (q : Ch) := ET.Fz (Vt k t) (Tt k t) (ET.U *ᵥ q) / ZZ
def FP (k : ℕ) (t : ℝ) (q : Ch) := ET.Fp (Vt k t) (SS (2 * k)) (Tt k t) (ET.U *ᵥ q) / ZZ
def EE (k : ℕ) (q : Ch) := BB (2 * k + 1) q q / 2
def ee (k : ℕ) (q : Ch) := BB (2 * k) q q / 2
def En (k : ℕ) (t : ℝ) (q : Ch) := EE k q - t * ee k q
def bb (k : ℕ) (t : ℝ) (q : Ch) := exp (-En k t q)
def DD (k : ℕ) (t : ℝ) (q : Ch) := FF k t q - bb k t q
lemma En_def (k t q) : En k t q = bf (Tt k t) (ET.U *ᵥ q) (ET.U *ᵥ q) / 2 := by simp only [En, EE, ee, BB_def, Tt]; /-> ⊢ bf (SS (2 * k + 1)) (ET.U *ᵥ q) (ET.U *ᵥ q) / 2 - t * (bf (SS (2 * k)) (ET.U *ᵥ q) (ET.U *ᵥ q) / 2) = bf (SS (2 * k + 1) - t • SS (2 * k)) (ET.U *ᵥ q) (ET.U *ᵥ q) / 2 -/ bfr
lemma FF_act (k t g x q) : FF k t (act g x q) = FF k t q := by
  conv_rhs => rw [← act_mv g x q, FF, Eig.Fz, ← ((mv g x).symm.arrowCongr (.refl ℤ)).tsum_eq]
  --> ⊢ FF k t ((act g x) q) = (∑' (c : Γ → ℤ), gs (Vt k t) (ET.l (((mv g x).symm.arrowCongr (Equiv.refl ℤ)) c)) * gs (Tt k t) (ET.l (((mv g x).symm.arrowCongr (Equiv.refl ℤ)) c) + ET.U *ᵥ (act g x) q ∘ ⇑(mv g x))) / ZZ
  refine congrArg (· / ZZ) (tsum_congr fun m => .symm ?_)
  --> m : Γ → ℤ
  --> ⊢ gs (Vt k t) (ET.l (… m)) * gs (Tt k t) (ET.l (… m) + ET.U *ᵥ (act g x) q ∘ ⇑(mv g x)) = gs (Vt k t) (ET.l m) * gs (Tt k t) (ET.l m + ET.U *ᵥ (act g x) q)
  simp only [Eig.l, ← mulVec_add]
  --> ⊢ gs (Vt k t) (ET.U *ᵥ fun x_1 => ↑(… m x_1)) * gs (Tt k t) (ET.U *ᵥ ((fun x_1 => ↑(… m x_1)) + (act g x) q ∘ ⇑(mv g x))) = gs (Vt k t) (ET.U *ᵥ fun x => ↑(m x)) * gs (Tt k t) (ET.U *ᵥ ((fun x => ↑(m x)) + (act g x) q))
  change gs _ (_ *ᵥ ((fun i => (m i : ℝ)) ∘ mv g x)) * gs _ (_ *ᵥ (((fun i => (m i : ℝ)) + act g x q) ∘ mv g x)) = _
  --> ⊢ gs (Vt k t) (ET.U *ᵥ (fun i => ↑(m i)) ∘ ⇑(mv g x)) * gs (Tt k t) (ET.U *ᵥ ((fun i => ↑(m i)) + (act g x) q) ∘ ⇑(mv g x)) = …
  simp only [gs, Vt, Tt, Eig.C, SS, show (fun _ => cw) = cw • ET.lam ^ 0 by ext; simp, bf_add, bf_sub, bf_smul, inva_S _ _ g x, inva_pow _ g x]
lemma FF_neg (k t q) : FF k t (-q) = FF k t q := by
  rw [FF, Eig.Fz, ← tsum_comp_neg]; simp only [Eig.l_neg, mulVec_neg, ← neg_add, gs_neg]; /-> ⊢ (∑' (d : Γ → ℤ), gs (Vt k t) (ET.l d) * gs (Tt k t) (ET.l d + ET.U *ᵥ q)) / ZZ = FF k t q -/ rfl
lemma DD_act (k t g x q) : DD k t (act g x q) = DD k t q := by simp only [DD, bb, En, EE, ee, FF_act, BB_act]
lemma DD_neg (k t q) : DD k t (-q) = DD k t q := by simp [DD, bb, En, EE, ee, FF_neg]
lemma En_smul (k t q) (μ : ℝ) : En k t (μ • q) = μ ^ 2 * En k t q := by simp [En, EE, ee]; /-> ⊢ μ * (μ * ((BB (2 * k + 1)) q) q) / 2 - t * (μ * (μ * ((BB (2 * k)) q) q) / 2) = μ ^ 2 * (((BB (2 * k + 1)) q) q / 2 - t * (((BB (2 * k)) q) q / 2)) -/ ring
def P1 (k : ℕ) (t : ℝ) (a b : Ch) := BB (2 * k) a b * (FF k t (a - b) - FF k t (a + b))
lemma P1_act (k t g x a b) : P1 k t (act g x a) (act g x b) = P1 k t a b := by simp only [P1, ← map_add, ← map_sub, FF_act, BB_act]
def PP (k : ℕ) (t : ℝ) (a b : Ch) := orb (P1 k t a) b / 32
lemma PP_symm (k t a b) : PP k t a b = PP k t b a := by
  have : orb (fun a => orb (P1 k t a) b) a = orb (fun b => orb (P1 k t b) a) b := by
    simp only [orb, ← Fintype.sum_prod_type' (α₂ := Γ)]
    --> ⊢ ∑ x, ∑ x_1, P1 k t ((act (↑x.1) x.2) a) ((act (↑x_1.1) x_1.2) b) = ∑ x, ∑ x_1, P1 k t ((act (↑x.1) x.2) b) ((act (↑x_1.1) x_1.2) a)
    rw [sum_comm]; scongr x h; scongr y h; /-> x : Fin 8 × Γ;  h✝ : x ∈ univ;  y : Fin 8 × Γ;  h : y ∈ univ  ⊢ P1 k t ((act (↑y.1) y.2) a) ((act (↑x.1) x.2) b) = P1 k t ((act (↑x.1) x.2) b) ((act (↑y.1) y.2) a) -/ rw [P1, P1, BB_symm, ← FF_neg, neg_sub, add_comm (act _ _ a)]
  simpa [orb_orb (P1_act k t), PP, NV_pos.ne'] using this

variable [Fx] {k : ℕ} {t : ℝ}
lemma BB_δ (kk) {p q} (h : ninf (p - q) ≤ Sz.n) : BB kk (δ p) (δ q) = KK kk (p - q) := by
  rw [BB_def, SS, ET.bf_S]
  --> ⊢ (kern (NF (kk / 2)) (nend kk) fun n => δ p ⬝ᵥ AT ^ n *ᵥ δ q) = KK kk (p - q)
  refine kern_congr fun n hn => walk_eq (fun n p => δ p ⬝ᵥ AT ^ n *ᵥ δ q) ⊤ q (fun n p _ => ?_) n p fun r hr => ⟨trivial, ?_⟩
  --> h : ninf (p✝ - q) ≤ Sz.n;  hn : n✝ < 137438953472;  n : ℕ;  x✝ : ⊤ p
  --> ⊢ δ p ⬝ᵥ AT ^ (n + 1) *ᵥ δ q = avg fun e => δ (p + e) ⬝ᵥ AT ^ n *ᵥ δ q
  · simp only [δ, single_one_dotProduct, pow_succ', ← mulVec_mulVec, AT_mul, map_add]
  --> n : ℕ;  hn : n < 137438953472;  r : Site;  hr : ninf (r - p) ≤ n
  --> ⊢ δ r ⬝ᵥ AT ^ 0 *ᵥ δ q = if r = q then 1 else 0
  · have := Sz.big
    --> this : 1099511627776 ≤ Sz.n
    simp only [pow_zero, one_mulVec, δ, single_one_dotProduct, Pi.single_apply, pr_eq (p := r) (q := q) geo]
lemma SS_nn (kk) : 0 ≤ SS kk := fun i => sym_nn _ _ (ET_le i)
lemma BB_nn (kk q) : 0 ≤ BB kk q q := bf_nonneg (SS_nn _) _
lemma SS_split (h : k < 38) : SS (2 * k + 1) = SS (2 * k) + SS (2 * (k + 1) + 1) := by
  rw [SS_odd, SS_odd, SS_even]; /-> ⊢ ET.S (NF k) NN = ET.S (NF k) (NF (k + 1)) + ET.S (NF (k + 1)) NN -/ exact funext fun _ => (sym_add (NF_mono om h) (NF_lt h).le _).symm
lemma BB_split (h : k < 38) (a b) : BB (2 * k + 1) a b = BB (2 * k) a b + BB (2 * (k + 1) + 1) a b := by simp only [BB_def, SS_split h, bf_add]
lemma EE_split (h : k < 38) (q) : EE k q = ee k q + EE (k + 1) q := by simp only [EE, ee, BB_split h, add_div]
lemma Tt_succ (h : k < 38) : Tt (k + 1) 0 = Tt k 1 := by simp [Tt, SS_split h]
lemma Vt_succ (h : k < 38) : Vt (k + 1) 0 = Vt k 1 := by simp [Vt, SS_split h]; /-> ⊢ ET.C - SS (2 * (k + 1) + 1) = ET.C - (SS (2 * k) + SS (2 * (k + 1) + 1)) + SS (2 * k) -/ ring
lemma DD_succ (h : k < 38) (q) : DD (k + 1) 0 q = DD k 1 q := by simp only [DD, FF, bb, En_def, Tt_succ h, Vt_succ h]
lemma C_pos : Pos ET.C := .add (fun _ => cw_pos) fun i => sym_nn _ _ (ET_le i)
lemma ZZ_pos : 0 < ZZ := ET.Z_pos C_pos
lemma FF_M (k t q) : FF k t q = bb k t q * ET.M ET.C (-Tt k t * ET.U *ᵥ q) / ZZ := by
  rw [FF, Eig.Fz, (ET.Fz_sum (Vt_Tt k t ▸ C_pos) _).tsum_eq, Vt_Tt, bb, En_def, gs, neg_div]
lemma DD_M (k t q) : DD k t q = bb k t q / ZZ * (ET.M ET.C (-Tt k t * ET.U *ᵥ q) - ET.Z ET.C) := by
  have := ZZ_pos; rw [DD, FF_M, ← ZZ]; /-> this : 0 < ZZ  ⊢ bb k t q * ET.M ET.C (-Tt k t * ET.U *ᵥ q) / ZZ - bb k t q = bb k t q / ZZ * (ET.M ET.C (-Tt k t * ET.U *ᵥ q) - ZZ) -/ field_simp
lemma DD_nn (k t q) : 0 ≤ DD k t q := DD_M k t q ▸ mul_nonneg (div_pos (exp_pos _) ZZ_pos).le (ET.M_ge C_pos _)
lemma DD_scale (k t q) {μ : ℝ} (h : 1 ≤ μ) : μ ^ 2 * DD k t q ≤ exp ((μ ^ 2 - 1) * En k t q) * DD k t (μ • q) := by
  have := ZZ_pos
  --> this : 0 < ZZ
  rw [DD_M, DD_M, mulVec_smul, mul_smul_comm, bb, bb, En_smul]
  --> ⊢ μ ^ 2 * (rexp (-En k t q) / ZZ * (ET.M ET.C (-Tt k t * ET.U *ᵥ q) - ET.Z ET.C)) ≤ rexp ((μ ^ 2 - 1) * En k t q) * (rexp (-(μ ^ 2 * En k t q)) / ZZ * (ET.M ET.C (μ • (-Tt k t * ET.U *ᵥ q)) - ET.Z ET.C))
  grw [← ET.M_scale C_pos _ h, mul_left_comm, ← mul_assoc (exp _), ← mul_div_assoc, ← exp_add]
  --> ⊢ rexp (-En k t q) / ZZ * (μ ^ 2 * …) ≤ rexp ((μ ^ 2 - 1) * En k t q + -(μ ^ 2 * En k t q)) / ZZ * (μ ^ 2 * (ET.M ET.C (-Tt k t * ET.U *ᵥ q) - ET.Z ET.C))
  apply le_of_eq; congr 3; /-> ⊢ -En k t q = (μ ^ 2 - 1) * En k t q + -(μ ^ 2 * En k t q) -/ ring
lemma FF_rsd (k t a b) : 2 * (FF k t a * FF k t b) ≤ FF k t (a + b) + FF k t (a - b) := by
  have := ET.rsd (Vt_Tt k t ▸ C_pos) (ET.U *ᵥ a) (ET.U *ᵥ b)
  --> this : 2 * (ET.Fz (Vt k t) (Tt k t) (ET.U *ᵥ a) * ET.Fz (Vt k t) (Tt k t) (ET.U *ᵥ b)) ≤ ET.Fz (Vt k t) (Tt k t) (ET.U *ᵥ a + ET.U *ᵥ b) * ET.Fz (Vt k t) (Tt k t) 0 + ET.Fz (Vt k t) (Tt k t) (ET.U *ᵥ a - ET.U *ᵥ b) * ET.Fz (Vt k t) (Tt k t) 0
  rw [show ET.Fz (Vt k t) (Tt k t) 0 = ZZ from tsum_congr fun _ => by rw [← Vt_Tt k t]; gsr] at this
  --> this : … ≤ … * ZZ + … * ZZ
  have z := ZZ_pos
  --> z : 0 < ZZ
  simp only [FF, mulVec_add, mulVec_sub]; field_simp; /-> ⊢ 2 * ET.Fz (Vt k t) (Tt k t) (ET.U *ᵥ a) * ET.Fz (Vt k t) (Tt k t) (ET.U *ᵥ b) ≤ ZZ * (ET.Fz (Vt k t) (Tt k t) (ET.U *ᵥ a + ET.U *ᵥ b) + ET.Fz (Vt k t) (Tt k t) (ET.U *ᵥ a - ET.U *ᵥ b)) -/ linarith
lemma V0_eq (h : k ≤ 38) (i) : ET.C i - SS (2 * k + 1) i = cw + sym 0 (NF k) (ET.lam i) := by
  simp [Eig.C, SS_odd, Eig.S, ← sym_add (Nat.zero_le _) (NF_lt h).le]; /-> ⊢ cw + (sym 0 (NF k) (ET.lam i) + sym (NF k) NN (ET.lam i)) - sym (NF k) NN (ET.lam i) = cw + sym 0 (NF k) (ET.lam i) -/ ring
lemma V0_pos (h : k ≤ 38) : Pos (ET.C - SS (2 * k + 1)) := fun i => (add_pos_of_pos_of_nonneg cw_pos (sym_nn _ _ (ET_le i))).trans_eq (V0_eq h i).symm
lemma FF_le (h : k < 37) (h0 : 0 ≤ t) (h1 : t ≤ 1) (q) : FF k t q ≤ exp (-((1 - t) * (AL k / 1024 * ee k q) + t * (AL (k + 1) / 1024 * ee (k + 1) q))) := by
  have w (k) (h : k < 38) (i) : AL k / 1024 * SS (2 * k) i * ET.C i ≤ SS (2 * k + 1) i * (ET.C i - SS (2 * k + 1) i) := by
    obtain ⟨-, a, b⟩ := window h (ET_le i)
    --> a : 0 < sym (NF k) NN (ET.lam i)
    --> b : ↑(AL k) * (sym (NF k) (NF (k + 1)) (ET.lam i) / sym (NF k) NN (ET.lam i) + sym (NF k) (NF (k + 1)) (ET.lam i) / (cw + sym 0 (NF k) (ET.lam i))) ≤ 1024
    have c := V0_pos h.le i
    --> c : 0 < (ET.C - SS (2 * k + 1)) i
    simp only [← V0_eq h.le, Pi.sub_apply] at b c
    --> c : 0 < ET.C i - SS (2 * k + 1) i
    --> b : ↑(AL k) * (… + sym (NF k) (NF (k + 1)) (ET.lam i) / (ET.C i - SS (2 * k + 1) i)) ≤ 1024
    simp only [SS_odd, SS_even, Eig.S] at b c ⊢
    --> b : ↑(AL k) * (… + sym (NF k) (NF (k + 1)) (ET.lam i) / (ET.C i - sym (NF k) NN (ET.lam i))) ≤ 1024
    --> c : 0 < ET.C i - sym (NF k) NN (ET.lam i)
    --> ⊢ ↑(AL k) / 1024 * sym (NF k) (NF (k + 1)) (ET.lam i) * ET.C i ≤ sym (NF k) NN (ET.lam i) * (ET.C i - sym (NF k) NN (ET.lam i))
    field_simp at b; /-> b : ↑(AL k) * sym (NF k) (NF (k + 1)) (ET.lam i) * (ET.C i - sym (NF k) NN (ET.lam i) + sym (NF k) NN (ET.lam i)) ≤ sym (NF k) NN (ET.lam i) * (ET.C i - sym (NF k) NN (ET.lam i)) * 1024 -/ linarith
  have := ET.M_le C_pos (Tt k t * ET.U *ᵥ q / ET.C)
  --> this : gs ET.C (Tt k t * ET.U *ᵥ q / ET.C) * ET.M ET.C (-ET.C * (Tt k t * ET.U *ᵥ q / ET.C)) ≤ ET.Z ET.C
  rw [show -ET.C * (Tt k t * ET.U *ᵥ q / ET.C) = -Tt k t * ET.U *ᵥ q by ext i; have := C_pos i; dsimp; field_simp, ← le_inv_mul_iff₀ (gs_pos ..)] at this
  --> this : ET.M ET.C (-Tt k t * ET.U *ᵥ q) ≤ (gs ET.C (Tt k t * ET.U *ᵥ q / ET.C))⁻¹ * ET.Z ET.C
  grw [FF_M, div_le_iff₀ ZZ_pos, bb, this, ← mul_assoc, gs, ← exp_neg, ← exp_add]
  --> ⊢ rexp (-En k t q + -(-bf ET.C (Tt k t * ET.U *ᵥ q / ET.C) (Tt k t * ET.U *ᵥ q / ET.C) / 2)) * ET.Z ET.C ≤ … * ZZ
  refine mul_le_mul_of_nonneg_right (exp_le_exp.2 ?_) ZZ_pos.le
  --> ⊢ -En k t q + … ≤ -…
  simp only [En_def, ee, BB_def, bf, ← sum_neg_distrib, sum_div, Finset.mul_sum, ← sum_add_distrib]
  --> ⊢ ∑ x, (-(Tt k t x * (ET.U *ᵥ q) x * (ET.U *ᵥ q) x / 2) + -(-(ET.C x * (Tt k t * ET.U *ᵥ q / ET.C) x * (Tt k t * ET.U *ᵥ q / ET.C) x) / 2)) ≤ ∑ x, -((1 - t) * (↑(AL k) / 1024 * (SS (2 * k) x * (ET.U *ᵥ q) x * (ET.U *ᵥ q) x / 2)) + t * (↑(AL (k + 1)) / 1024 * (SS (2 * (k + 1)) x * (ET.U *ᵥ q) x * (ET.U *ᵥ q) x / 2)))
  sle i hi
  --> i : Γ;  hi : i ∈ univ
  --> ⊢ -(Tt k t i * (ET.U *ᵥ q) i * (ET.U *ᵥ q) i / 2) + -(-(ET.C i * (Tt k t * ET.U *ᵥ q / ET.C) i * (Tt k t * ET.U *ᵥ q / ET.C) i) / 2) ≤ -((1 - t) * (↑(AL k) / 1024 * (SS (2 * k) i * (ET.U *ᵥ q) i * (ET.U *ᵥ q) i / 2)) + t * (↑(AL (k + 1)) / 1024 * (SS (2 * (k + 1)) i * (ET.U *ᵥ q) i * (ET.U *ᵥ q) i / 2)))
  have c := C_pos i
  --> c : 0 < ET.C i
  have : 0 ≤ 1 - t := lin
  have p : 0 ≤ t * (1 - t) * SS (2 * k) i ^ 2 := pos
  have a := w k om i
  --> a : ↑(AL k) / 1024 * SS (2 * k) i * ET.C i ≤ SS (2 * k + 1) i * (ET.C i - SS (2 * k + 1) i)
  simp only [Tt, SS_split (om : k < 38)] at a ⊢; dsimp at a ⊢; field_simp
  --> a : … ≤ (SS (2 * k) i + SS (2 * (k + 1) + 1) i) * (ET.C i - (SS (2 * k) i + SS (2 * (k + 1) + 1) i))
  --> ⊢ (SS (2 * k) i + SS (2 * (k + 1) + 1) i - SS (2 * k) i * t) * (ET.U *ᵥ q) i ^ 2 * (-ET.C i + (SS (2 * k) i + SS (2 * (k + 1) + 1) i - SS (2 * k) i * t)) * 1024 ≤ -((ET.U *ᵥ q) i ^ 2 * ET.C i * (SS (2 * k) i * (1 - t) * ↑(AL k) + t * ↑(AL (k + 1)) * SS (2 * (k + 1)) i))
  linear_combination 1024 * (ET.U *ᵥ q) i ^ 2 * ((1 - t) * a + t * w (k + 1) om i + p)
lemma FP_all (k q t) : ContinuousAt (FP k · q) t ∧ HasDerivAt (DD k · q) (FP k t q + ee k q * DD k t q) t := by
  obtain ⟨a, b⟩ := ET.Fz_deriv (v := ET.C - SS (2 * k + 1)) (T := SS (2 * k + 1)) (by simpa using C_pos) (SS (2 * k)) (ET.U *ᵥ q) t
  --> a : ContinuousAt (fun t => ET.Fp (ET.C - SS (2 * k + 1) + t • SS (2 * k)) (SS (2 * k)) (SS (2 * k + 1) - t • SS (2 * k)) (ET.U *ᵥ q)) t
  --> b : HasDerivAt (fun t => ET.Fz (ET.C - SS (2 * k + 1) + t • SS (2 * k)) (SS (2 * k + 1) - t • SS (2 * k)) (ET.U *ᵥ q)) (ET.Fp (ET.C - SS (2 * k + 1) + t • SS (2 * k)) (SS (2 * k)) (SS (2 * k + 1) - t • SS (2 * k)) (ET.U *ᵥ q) + ET.Fz (ET.C - SS (2 * k + 1) + t • SS (2 * k)) (SS (2 * k + 1) - t • SS (2 * k)) (ET.U *ᵥ q) * (bf (SS (2 * k)) (ET.U *ᵥ q) (ET.U *ᵥ q) / 2)) t
  refine ⟨a.div_const _, ((b.div_const _).sub ((hasDerivAt_mul_const _).const_sub _).neg.exp).congr_deriv ?_⟩
  --> ⊢ (ET.Fp (ET.C - SS (2 * k + 1) + t • SS (2 * k)) (SS (2 * k)) (SS (2 * k + 1) - t • SS (2 * k)) (ET.U *ᵥ q) + ET.Fz (ET.C - SS (2 * k + 1) + t • SS (2 * k)) (SS (2 * k + 1) - t • SS (2 * k)) (ET.U *ᵥ q) * (bf (SS (2 * k)) (ET.U *ᵥ q) (ET.U *ᵥ q) / 2)) / ZZ - rexp ((-fun x => EE k q - x * ee k q) t) * - -ee k q = FP k t q + ee k q * DD k t q
  simp only [FP, DD, FF, bb, En, ee, BB_def, Vt, Tt, Pi.neg_apply]; ring
@[fun_prop] lemma FP_cont (k q) : Continuous (FP k · q) := continuous_iff_continuousAt.2 fun t => (FP_all k q t).1
@[fun_prop] lemma DD_cont (k q) : Continuous (DD k · q) := continuous_iff_continuousAt.2 fun t => (FP_all k q t).2.continuousAt
@[fun_prop] lemma bb_cont (k q) : Continuous (bb k · q) := by unfold bb En; /-> ⊢ Continuous fun x => rexp (-(EE k q - x * ee k q)) -/ fun_prop
def GG (k : ℕ) (t : ℝ) := ET.Gz (Vt k t) (Tt k t) / (ZZ * NV)
lemma GG_step (h : k < 38) {s : ℝ} (h0 : 0 ≤ s) (hs : s ≤ t) (h1 : t ≤ 1) (A : Finset ℕ) (q : ℕ → Ch) (w : ℕ → ℝ) :
    GG k t - GG k s ≤ (t - s) * ∑ a ∈ A, (w a * FP k t (q a) + ∑ b ∈ A, w a * w b * PP k t (q a) (q b)) := by
  have := ET.step (v := Vt k s) (T := Tt k t) ((V0_pos h.le).add (smul_nonneg h0 (SS_nn _))) (smul_nonneg (sub_nonneg.2 hs) (SS_nn (2 * k)))
    ((add_nonneg (smul_nonneg (sub_nonneg.2 h1) (SS_nn (2 * k))) (SS_nn (2 * (k + 1) + 1))).trans_eq (by rw [Tt, SS_split h]; /-> ⊢ (1 - t) • SS (2 * k) + SS (2 * (k + 1) + 1) = SS (2 * k) + SS (2 * (k + 1) + 1) - t • SS (2 * k) -/ module))
    (A ×ˢ (univ : Finset (Fin 8 × Γ))) (fun a => ET.U *ᵥ act a.2.1 a.2.2 (q a.1)) (w ·.1 / 8)
  rw [show Vt k s + (t - s) • SS (2 * k) = Vt k t by unfold Vt; module, show Tt k t + (t - s) • SS (2 * k) = Tt k s by unfold Tt; module] at this
  have z := ZZ_pos
  --> z : 0 < ZZ
  grw [GG, GG, ← sub_div, div_le_iff₀' (mul_pos z NV_pos), this]
  simp only [sum_add_distrib, mul_add, Finset.mul_sum, sum_product, sum_comm (t := A) (s := univ)]
  apply le_of_eq; congr 1 <;> scongr a ha
  --> a : ℕ;  ha : a ∈ A
  --> ⊢ ∑ x, w a / 8 * ET.Fp (Vt k t) ((t - s) • SS (2 * k)) (Tt k t) (ET.U *ᵥ (act (↑x.1) x.2) (q a)) = ZZ * NV * ((t - s) * (w a * FP k t (q a)))
  · trans ZZ * (t - s) * w a / 8 * orb (FP k t) (q a)
    --> ⊢ … = ZZ * (t - s) * w a / 8 * orb (FP k t) (q a)
    · rw [orb, ← Fintype.sum_prod_type', Finset.mul_sum]; scongr x hx
      --> x : Fin 8 × Γ;  hx : x ∈ univ  ⊢ … = ZZ * (t - s) * w a / 8 * FP k t ((act (↑x.1) x.2) (q a))
      simp only [FP, Eig.Fp, bf_smul, mul_left_comm _ (t - s), tsum_mul_left]; /-> ⊢ (t - s) * (w a / 8 * ∑' (x_1 : Γ → ℤ), gs (Vt k t) (ET.l x_1) * gs (Tt k t) (ET.l x_1 + ET.U *ᵥ (act (↑x.1) x.2) (q a)) * bf (SS (2 * k)) (ET.l x_1) (ET.U *ᵥ (act (↑x.1) x.2) (q a))) = ZZ * (t - s) * w a / 8 * ((∑' (m : Γ → ℤ), gs (Vt k t) (ET.l m) * gs (Tt k t) (ET.l m + ET.U *ᵥ (act (↑x.1) x.2) (q a)) * bf (SS (2 * k)) (ET.l m) (ET.U *ᵥ (act (↑x.1) x.2) (q a))) / ZZ) -/ field_simp
    --> ⊢ ZZ * (t - s) * w a / 8 * orb (FP k t) (q a) = ZZ * NV * ((t - s) * (w a * FP k t (q a)))
    rw [orb_const]; /-> ⊢ ZZ * (t - s) * w a / 8 * (8 * (NV * FP k t (q a))) = ZZ * NV * ((t - s) * (w a * FP k t (q a))) -/ ring
    --> ⊢ ∀ (g : Fin 8) (x : Γ), FP k t ((act (↑g) x) (q a)) = FP k t (q a)
    intro g x
    --> g : Fin 8;  x : Γ
    have := (FP_all k (act g x (q a)) t).2
    --> this : HasDerivAt (fun x_1 => DD k x_1 ((act (↑g) x) (q a))) (FP k t ((act (↑g) x) (q a)) + ee k ((act (↑g) x) (q a)) * DD k t ((act (↑g) x) (q a))) t
    simp only [DD_act] at this
    --> this : HasDerivAt (fun x => DD k x (q a)) (FP k t ((act (↑g) x) (q a)) + ee k ((act (↑g) x) (q a)) * DD k t (q a)) t
    simpa [ee, BB_act] using this.unique (FP_all ..).2
  --> a : ℕ;  ha : a ∈ A
  --> ⊢ ∑ y ∈ A, ∑ x, ∑ x_1, w a / 8 * (w y / 8) * bf ((t - s) • SS (2 * k)) (ET.U *ᵥ (act (↑x.1) x.2) (q a)) (ET.U *ᵥ (act (↑x_1.1) x_1.2) (q y)) / 4 * (ET.Fz (Vt k t) (Tt k t) (ET.U *ᵥ (act (↑x.1) x.2) (q a) - ET.U *ᵥ (act (↑x_1.1) x_1.2) (q y)) - ET.Fz (Vt k t) (Tt k t) (ET.U *ᵥ (act (↑x.1) x.2) (q a) + ET.U *ᵥ (act (↑x_1.1) x_1.2) (q y))) = ∑ i ∈ A, ZZ * NV * ((t - s) * (w a * w i * PP k t (q a) (q i)))
  scongr b hb
  --> b : ℕ;  hb : b ∈ A
  --> ⊢ ∑ x, ∑ x_1, w a / 8 * (w b / 8) * bf ((t - s) • SS (2 * k)) (ET.U *ᵥ (act (↑x.1) x.2) (q a)) (ET.U *ᵥ (act (↑x_1.1) x_1.2) (q b)) / 4 * (ET.Fz (Vt k t) (Tt k t) (ET.U *ᵥ (act (↑x.1) x.2) (q a) - ET.U *ᵥ (act (↑x_1.1) x_1.2) (q b)) - ET.Fz (Vt k t) (Tt k t) (ET.U *ᵥ (act (↑x.1) x.2) (q a) + ET.U *ᵥ (act (↑x_1.1) x_1.2) (q b))) = ZZ * NV * ((t - s) * (w a * w b * PP k t (q a) (q b)))
  trans ZZ * (t - s) * w a * w b / 256 * orb (fun a => orb (P1 k t a) (q b)) (q a)
  --> ⊢ … = ZZ * (t - s) * w a * w b / 256 * orb (fun a => orb (P1 k t a) (q b)) (q a)
  · simp only [orb, ← Fintype.sum_prod_type' (α₂ := Γ), Finset.mul_sum]; scongr x hx; scongr y hy
    --> x : Fin 8 × Γ;  hx : x ∈ univ;  y : Fin 8 × Γ;  hy : y ∈ univ
    --> ⊢ w a / 8 * (w b / 8) * bf ((t - s) • SS (2 * k)) (ET.U *ᵥ (act (↑x.1) x.2) (q a)) (ET.U *ᵥ (act (↑y.1) y.2) (q b)) / 4 * (ET.Fz (Vt k t) (Tt k t) (ET.U *ᵥ (act (↑x.1) x.2) (q a) - ET.U *ᵥ (act (↑y.1) y.2) (q b)) - ET.Fz (Vt k t) (Tt k t) (ET.U *ᵥ (act (↑x.1) x.2) (q a) + ET.U *ᵥ (act (↑y.1) y.2) (q b))) = ZZ * (t - s) * w a * w b / 256 * P1 k t ((act (↑x.1) x.2) (q a)) ((act (↑y.1) y.2) (q b))
    simp only [P1, FF, BB_def, bf_smul, mulVec_add, mulVec_sub]; field_simp; /-> ⊢ w a * w b * (t - s) * bf (SS (2 * k)) (ET.U *ᵥ (act (↑x.1) x.2) (q a)) (ET.U *ᵥ (act (↑y.1) y.2) (q b)) * … * 256 = w a * 8 ^ 2 * w b * (t - s) * bf (SS (2 * k)) (ET.U *ᵥ (act (↑x.1) x.2) (q a)) (ET.U *ᵥ (act (↑y.1) y.2) (q b)) * 4 * (ET.Fz (Vt k t) (Tt k t) (ET.U *ᵥ (act (↑x.1) x.2) (q a) - ET.U *ᵥ (act (↑y.1) y.2) (q b)) - ET.Fz (Vt k t) (Tt k t) (ET.U *ᵥ (act (↑x.1) x.2) (q a) + ET.U *ᵥ (act (↑y.1) y.2) (q b))) -/ ring
  --> ⊢ ZZ * (t - s) * w a * w b / 256 * orb (fun a => orb (P1 k t a) (q b)) (q a) = …
  rw [orb_orb (P1_act k t), PP]; /-> ⊢ ZZ * (t - s) * w a * w b / 256 * (8 * (NV * orb (P1 k t (q a)) (q b))) = ZZ * NV * ((t - s) * (w a * w b * (orb (P1 k t (q a)) (q b) / 32))) -/ ring
lemma master (h : k < 38) (A : Finset ℕ) (q : ℕ → Ch) (w : ℕ → ℝ → ℝ) {R : ℝ → ℝ} (I : IntervalIntegrable R volume 0 1)
    (H : ∀ t ∈ Set.Ioo 0 1, ∑ a ∈ A, (w a t * FP k t (q a) + ∑ b ∈ A, w a t * w b t * PP k t (q a) (q b)) ≤ R t) : GG (k + 1) 0 - GG k 0 ≤ ∫ t in 0..1, R t := by
  have m : MonotoneOn (-GG k) (Set.uIcc 0 1) := by
    rw [Set.uIcc_of_le nn]; intro s hs t ht l; /-> s : ℝ;  hs : s ∈ Set.Icc 0 1;  t : ℝ;  ht : t ∈ Set.Icc 0 1;  l : s ≤ t  ⊢ (-GG k) s ≤ (-GG k) t -/ simpa using GG_step h hs.1 l ht.2 ∅ 0 0
  have a : ∫ t in 0..1, deriv (-GG k) t ≤ (-GG k) 1 - (-GG k) 0 := m.intervalIntegral_deriv_mem_uIcc.2.trans (max_le (sub_nonneg.2 (m sp sp nn)) le_rfl)
  have b := intervalIntegral.integral_mono_ae_restrict zero_le_one I.neg m.intervalIntegrable_deriv (by
    --> ⊢ -R ≤ᵐ[volume.restrict (Set.Icc 0 1)] deriv (-GG k)
    rw [← restrict_Ioo_eq_restrict_Icc, Filter.EventuallyLE, ae_restrict_iff' measurableSet_Ioo]
    --> ⊢ ∀ᵐ (x : ℝ), x ∈ Set.Ioo 0 1 → (-R) x ≤ deriv (-GG k) x
    filter_upwards [m.ae_differentiableWithinAt_of_mem] with t d ht
    --> t : ℝ;  d : t ∈ Set.uIcc 0 1 → DifferentiableWithinAt ℝ (-GG k) (Set.uIcc 0 1) t
    --> ht : t ∈ Set.Ioo 0 1  ⊢ (-R) t ≤ deriv (-GG k) t
    refine ge_of_tendsto (hasDerivAt_iff_tendsto_slope_left_right.1 ((d (by simp; grind)).differentiableAt (by simpa using ht)).hasDerivAt).1 ?_
    --> ⊢ ∀ᶠ (c : ℝ) in nhdsWithin t (Set.Iio t), (-R) t ≤ slope (-GG k) t c
    filter_upwards [Ioo_mem_nhdsLT ht.1] with s hs
    --> s : ℝ;  hs : s ∈ Set.Ioo 0 t  ⊢ (-R) t ≤ slope (-GG k) t s
    have p := sub_pos.2 hs.2
    --> p : 0 < t - s
    have := GG_step h hs.1.le hs.2.le ht.2.le A q (w · t)
    --> this : GG k t - GG k s ≤ (t - s) * ∑ a ∈ A, (w a t * FP k t (q a) + ∑ b ∈ A, w a t * w b t * PP k t (q a) (q b))
    grw [H t ht] at this
    --> this : GG k t - GG k s ≤ (t - s) * R t
    rw [slope_comm, slope_def_field, le_div_iff₀ p]; dsimp; /-> ⊢ -R t * (t - s) ≤ -GG k t - -GG k s -/ linarith)
  --> b : ∫ (u : ℝ) in 0..1, (-R) u ≤ ∫ (u : ℝ) in 0..1, deriv (-GG k) u
  simp only [Pi.neg_apply, intervalIntegral.integral_neg] at a b
  --> a : ∫ (t : ℝ) in 0..1, deriv (-GG k) t ≤ -GG k 1 - -GG k 0
  --> b : -∫ (x : ℝ) in 0..1, R x ≤ ∫ (u : ℝ) in 0..1, deriv (-GG k) u
  rw [GG, Vt_succ h, Tt_succ h, ← GG]; /-> ⊢ GG k 1 - GG k 0 ≤ ∫ (t : ℝ) in 0..1, R t -/ linarith
def V0 := C0 + ∑ n ∈ range 16, harm n * FF 0 0 (((n + 1 : ℕ) : ℝ) • δ 0)
lemma logZ_le : log ZZ / NV ≤ V0 + ∑ k ∈ range 35, (GG (k + 1) 0 - GG k 0) := by
  have z := ZZ_pos; have n := NV_pos
  --> z : 0 < ZZ;  n : 0 < NV
  have a : log ZZ / NV ≤ GG 35 0 := by
    grw [GG, ← ET.Gz_ge (by simpa [Vt] using V0_pos (k := 35) om) (by simp [Tt, SS_nn]), Vt_Tt, ← ZZ, mul_div_mul_left _ _ z.ne']
  have e : Vt 0 0 = fun _ => cw := by rw [Vt, SS_odd]; /-> ⊢ ET.C - ET.S (NF 0) NN + 0 • SS (2 * 0) = fun x => cw -/ simp [Eig.C, NF_zero]
  --> e : Vt 0 0 = fun x => cw
  have p : Pos fun _ : Γ => cw := fun _ => cw_pos
  --> p : Pos fun x => cw
  have c := ET.ρ_bc p continuous_id'
  --> c : BC fun x => ET.ρ (fun x => cw) x
  have T : 0 ≤ Tt 0 0 := by simp [Tt, SS_nn]
  let u (i : Γ) (n : ℕ) := ET.U *ᵥ act 0 i (((n + 1 : ℕ) : ℝ) • δ 0)
  have I (i n) := (c.mul (.cos (f := (u i n ⬝ᵥ ·)) fp)).int (v := Tt 0 0) |>.const_mul (harm n)
  --> I : ∀ (i : Γ) (n : ℕ), Integrable (fun x => harm n * (ET.ρ (fun x => cw) x * cos (u i n ⬝ᵥ x))) (gm (Tt 0 0))
  have J (i) := integrable_finset_sum (range 16) fun n _ => I i n
  --> J : ∀ (i : Γ), Integrable (fun a => ∑ i_1 ∈ range 16, harm i_1 * (ET.ρ (fun x => cw) a * cos (u i i_1 ⬝ᵥ a))) (gm (Tt 0 0))
  have K (i) (_ : i ∈ univ) := (c.int.const_mul C0).add (J i)
  --> K : ∀ i ∈ univ, Integrable ((fun x => C0 * ET.ρ (fun x => cw) x) + fun a => ∑ i_1 ∈ range 16, harm i_1 * (ET.ρ (fun x => cw) a * cos (u i i_1 ⬝ᵥ a))) (gm (Tt 0 0))
  have b : GG 0 0 ≤ V0 := by
    rw [GG, div_le_iff₀ pos, e]
    --> ⊢ ET.Gz (fun x => cw) (Tt 0 0) ≤ V0 * (ZZ * NV)
    refine (integral_mono c.ent.int (integrable_finset_sum _ K) fun x => ?_).trans ?_
    --> x : Γ → ℝ
    --> ⊢ ET.ρ (fun x => cw) x * log (ET.ρ (fun x => cw) x) ≤ ∑ i, ((fun x => C0 * ET.ρ (fun x => cw) x) + fun a => ∑ i_1 ∈ range 16, harm i_1 * (ET.ρ (fun x => cw) a * cos (u i i_1 ⬝ᵥ a))) x
    · simp only [Pi.add_apply, mul_left_comm (harm _), mul_comm C0, ← Finset.mul_sum, ← mul_add]
      --> ⊢ … ≤ ET.ρ (fun x => cw) x * ∑ i, (C0 + ∑ i_1 ∈ range 16, harm i_1 * cos (u i i_1 ⬝ᵥ x))
      refine mul_le_mul_of_nonneg_left ?_ (ET.ρ_pos p _).le
      --> ⊢ log (ET.ρ (fun x => cw) x) ≤ ∑ i, (C0 + ∑ i_1 ∈ range 16, harm i_1 * cos (u i i_1 ⬝ᵥ x))
      rw [ET.ρ_th cw_pos, log_prod fun _ _ => (lt_of_lt_of_le nn (th_bd _).1).ne']
      --> ⊢ ∑ i, log (th cw (ET.U *ᵥ Pi.single i 1 ⬝ᵥ x)) ≤ ∑ i, (C0 + ∑ i_1 ∈ range 16, harm i_1 * cos (u i i_1 ⬝ᵥ x))
      sle i hi; grw [log_th]; simp only [u, map_smul, δ, act_single, mulVec_smul]; /-> i : Γ;  hi : i ∈ univ  ⊢ C0 + ∑ n ∈ range 16, harm n * cos (↑(n + 1) * ET.U *ᵥ Pi.single i 1 ⬝ᵥ x) ≤ C0 + ∑ x_1 ∈ range 16, harm x_1 * cos (↑(x_1 + 1) • ET.U *ᵥ Pi.single (rot 0 (pr 0) + i) 1 ⬝ᵥ x) -/ simp [rot, ngt, Prod.mk_zero_zero]
    --> ⊢ ∫ (x : Γ → ℝ), ∑ i, ((fun x => C0 * ET.ρ (fun x => cw) x) + fun a => ∑ i_1 ∈ range 16, harm i_1 * (ET.ρ (fun x => cw) a * cos (u i i_1 ⬝ᵥ a))) x ∂gm (Tt 0 0) ≤ V0 * (ZZ * NV)
    have f := ET.ρ_conv p T 0
    --> f : ∫ (y : Γ → ℝ), ET.ρ (fun x => cw) (0 + y) ∂gm (Tt 0 0) = ET.ρ ((fun x => cw) + Tt 0 0) 0
    have g (q) : ET.Fz (fun _ => cw) (Tt 0 0) (ET.U *ᵥ q) = FF 0 0 q * ZZ := by simp [FF, e, z.ne']
    --> g : ∀ (q : Γ → ℝ), ET.Fz (fun x => cw) (Tt 0 0) (ET.U *ᵥ q) = FF 0 0 q * ZZ
    rw [show _ + _ = ET.C from (congrArg (· + _) e).symm.trans (Vt_Tt 0 0), ET.ρ_zero, ← ZZ] at f
    --> f : ∫ (y : Γ → ℝ), ET.ρ (fun x => cw) (0 + y) ∂gm (Tt 0 0) = ZZ
    simp only [zero_add] at f
    --> f : ∫ (y : Γ → ℝ), ET.ρ (fun x => cw) y ∂gm (Tt 0 0) = ZZ
    simp only [integral_finset_sum _ K, integral_add' (c.int.const_mul C0) (J _), fun i => integral_finset_sum (range 16) fun n _ => I i n, integral_const_mul, ET.ρ_cos p T, f]
    --> ⊢ ∑ x, (C0 * ZZ + ∑ x_1 ∈ range 16, harm x_1 * ET.Fz (fun x => cw) (Tt 0 0) (u x x_1)) ≤ V0 * (ZZ * NV)
    simp only [u, g, FF_act, sum_const, card_univ, nsmul_eq_mul, card_Γ, V0, ← mul_assoc, ← Finset.sum_mul]; /-> ⊢ NV * (C0 * ZZ + (∑ i ∈ range 16, harm i * FF 0 0 (↑(i + 1) • δ 0)) * ZZ) ≤ (C0 + ∑ n ∈ range 16, harm n * FF 0 0 (↑(n + 1) • δ 0)) * ZZ * NV -/ linarith
  rw [sum_range_sub (GG · 0)]; /-> ⊢ log ZZ / NV ≤ V0 + (GG 35 0 - GG 0 0) -/ linarith
lemma torus_ge {r} (hr : r + §37 ≤ Sz.n) : log (Θn r) ≤ log ZZ + (NV - (2 * r + 1) ^ 2) := by
  have := neg_le_of_abs_le <| ET.cmp ET_le (J := Problem.box r) ⟨(pr ·), fun i j e => have := mem_bx.1 i.2; have := mem_bx.1 j.2; Subtype.ext ((pr_eq geo).1 e)⟩ (fun i j => (walk · (i - j))) fun i j n hn => by
    --> i j : ↥(Problem.box r);  n : ℕ;  hn : n < 137438953472
    --> ⊢ (AT ^ n) ({ toFun := fun x => pr ↑x, inj' := ⋯ } i) ({ toFun := fun x => pr ↑x, inj' := ⋯ } j) = walk n (↑i - ↑j)
    have := mem_bx.1 i.2; have := mem_bx.1 j.2
    --> this✝ : ninf ↑i ≤ r;  this : ninf ↑j ≤ r
    refine .trans (by simp; rfl) (walk_eq (fun n p => (AT ^ n *ᵥ Pi.single (pr j) 1) (pr p)) ⊤ j (fun n p _ => ?_) n i fun p hp => ⟨trivial, ?_⟩)
    --> hn : n✝ < 137438953472;  p : Site;  x✝ : ⊤ p
    --> ⊢ (AT ^ (n + 1) *ᵥ Pi.single (pr ↑j) 1) (pr p) = avg fun e => (AT ^ n *ᵥ Pi.single (pr ↑j) 1) (pr (p + e))
    · simp only [pow_succ', ← mulVec_mulVec, AT_mul, map_add]
    --> p : Site;  hp : ninf (p - ↑i) ≤ n  ⊢ (AT ^ 0 *ᵥ Pi.single (pr ↑j) 1) (pr p) = if p = ↑j then 1 else 0
    · simp only [pow_zero, one_mulVec, Pi.single_apply, pr_eq (p := p) (q := j) geo]
  --> this : -(↑(Fintype.card Γ) - ↑(Fintype.card ↥(Problem.box r))) ≤ log (ET.Z ET.C) - log (Θ fun i j => kern 0 NN fun x => walk x (↑i - ↑j))
  rw [card_Γ, Fintype.card_coe, card_bx, ← ZZ, ← Θn] at this
  --> this : -(NV - ↑((2 * r + 1) ^ 2)) ≤ log ZZ - log (Θn r)
  push_cast at this; /-> this : -(NV - (2 * ↑r + 1) ^ 2) ≤ log ZZ - log (Θn r) -/ linarith
omit [Sz] in
open Filter in
lemma value_le {g} (hg : 0 < g) {c} (h : ∀ [Sz], log ZZ / NV ≤ c) : value ≤ gauss g + c := by
  refine le_of_forall_pos_le_add fun ε he => limsup_le_of_le (isCoboundedUnder_le_of_eventually_le _ ((eventually_ge_atTop _).mono fun n h => div_nonneg (box_le (r := 0) h hg).1 pos)) ?_
  --> ε : ℝ;  he : 0 < ε
  --> ⊢ ∀ᶠ (n : ℕ) in atTop, log (Problem.partition n) / (2 * ↑n + 1) ^ 2 ≤ gauss g + c + ε
  filter_upwards [eventually_ge_atTop §40, tendsto_natCast_atTop_atTop.eventually_ge_atTop (§40 / ε)] with n a b
  --> n : ℕ;  a : 1099511627776 ≤ n;  b : 1099511627776 / ε ≤ ↑n
  obtain ⟨r, hr⟩ : ∃ r, r + §37 = n := ⟨n - §37, om⟩
  have h1 := (box_le hr.le hg).2
  --> h1 : log (Problem.partition n) ≤ (2 * ↑n + 1) ^ 2 * gauss g + log (Θn r) + ((2 * ↑n + 1) ^ 2 - (2 * ↑r + 1) ^ 2)
  have h2 := @torus_ge ⟨n, a⟩ _ r hr.le
  --> h2 : log (Θn r) ≤ log ZZ + (NV - (2 * ↑r + 1) ^ 2)
  have h3 := @h ⟨n, a⟩
  --> h3 : log ZZ / NV ≤ c
  simp only [NV, Sz.n] at h2 h3
  --> h2 : log (Θn r) ≤ log ZZ + ((2 * ↑n + 1) ^ 2 - (2 * ↑r + 1) ^ 2);  h3 : log ZZ / (2 * ↑n + 1) ^ 2 ≤ c
  rw [div_le_iff₀ pos] at b h3 ⊢
  --> b : 1099511627776 ≤ ↑n * ε;  h3 : log ZZ ≤ c * (2 * ↑n + 1) ^ 2
  --> ⊢ log (Problem.partition n) ≤ (gauss g + c + ε) * (2 * ↑n + 1) ^ 2
  rify at hr
  --> hr : ↑r + 137438953472 = ↑n
  have : 0 ≤ ε * (4 * n ^ 2 + n + 1) := pos
  rw [eq_sub_of_add_eq hr] at h1 h2
  --> h1 : log (Problem.partition n) ≤ … + ((2 * ↑n + 1) ^ 2 - (2 * (↑n - 137438953472) + 1) ^ 2)
  --> h2 : log (Θn r) ≤ log ZZ + ((2 * ↑n + 1) ^ 2 - (2 * (↑n - 137438953472) + 1) ^ 2)
  nlinarith [n.cast_nonneg (α := ℝ)]
attribute [irreducible] BB FF FP GG act

end Numerics
end
end

section -- U.Kern


/-! The tables of the kernels. -/
noncomputable section
open Real Finset
open Problem (Site)
namespace Numerics
lemma sum_near {s : Finset ℕ} {f g e : ℕ → ℝ} (h : ∀ i ∈ s, |f i - g i| ≤ e i) : |∑ i ∈ s, f i - ∑ i ∈ s, g i| ≤ ∑ i ∈ s, e i :=
  sum_sub_distrib f g ▸ norm_sum_le_of_le (E := ℝ) s h
lemma sum_abs {n : ℕ} {f : ℕ → ℝ} {e : ℝ} (h : ∀ i < n, |f i| ≤ e) : |∑ i ∈ range n, f i| ≤ n * e := by
  simpa using norm_sum_le_of_le (E := ℝ) (range n) fun i hi => h i (mem_range.1 hi)
lemma bino_nn (n u) : 0 ≤ bino n u := by rw [bino_eq]; /-> ⊢ 0 ≤ ↑(n.choose ((n + u + 1) / 2)) / 2 ^ n -/ positivity
lemma bino_anti (n) : Antitone (bino n) := antitone_nat_of_succ_le fun u => by
  --> ⊢ bino n (u + 1) ≤ bino n u
  rw [bino_eq, bino_eq]; gcongr (?_ : ℕ) / _
  --> ⊢ n.choose ((n + (u + 1) + 1) / 2) ≤ n.choose ((n + u + 1) / 2)
  rcases (om : (n + (u + 1) + 1) / 2 = (n + u + 1) / 2 ∨ (n + (u + 1) + 1) / 2 = (n + u + 1) / 2 + 1) with h | h <;> rw [h]
  --> h : (n + (u + 1) + 1) / 2 = (n + u + 1) / 2 + 1
  --> ⊢ n.choose ((n + u + 1) / 2 + 1) ≤ n.choose ((n + u + 1) / 2)
  exact Nat.le_of_mul_le_mul_right ((Nat.choose_succ_right_eq ..).trans_le (Nat.mul_le_mul_left _ om)) om
def wk (u v n : ℕ) := if n % 2 = u % 2 then bino n u * bino n v else 0
lemma walk_wk (n p) : walk n p = wk (n1 p) (dst p.1.natAbs p.2.natAbs) n := by
  trans bw n (n1 p) * bw n (dst p.1.natAbs p.2.natAbs)
  --> ⊢ walk n p = bw n ↑(n1 p) * bw n ↑(dst p.1.natAbs p.2.natAbs)
  · rw [walk, ← bw_abs, ← bw_abs n (_ - _), n1, dst]
    --> ⊢ bw n ↑(p.1 + p.2).natAbs * bw n ↑(p.1 - p.2).natAbs = bw n ↑(p.1.natAbs + p.2.natAbs) * bw n ↑(p.1.natAbs + p.2.natAbs - 2 * min p.1.natAbs p.2.natAbs)
    by_cases h : (p.1 + p.2).natAbs = p.1.natAbs + p.2.natAbs
    --> h : (p.1 + p.2).natAbs = p.1.natAbs + p.2.natAbs
    · congr 2 <;> omega
    --> h : ¬(p.1 + p.2).natAbs = p.1.natAbs + p.2.natAbs
    · rw [mul_comm]; /-> ⊢ bw n ↑(p.1 - p.2).natAbs * bw n ↑(p.1 + p.2).natAbs = … -/ congr 2 <;> omega
  --> ⊢ bw n ↑(n1 p) * bw n ↑(dst p.1.natAbs p.2.natAbs) = wk (n1 p) (dst p.1.natAbs p.2.natAbs) n
  simp +contextual [bw_bino, wk, show dst p.1.natAbs p.2.natAbs % 2 = n1 p % 2 by unfold dst n1; /-> ⊢ (p.1.natAbs + p.2.natAbs - 2 * min p.1.natAbs p.2.natAbs) % 2 = (p.1.natAbs + p.2.natAbs) % 2 -/ omega]
variable [Fx]
lemma ntc_nn (nu l) : 0 ≤ ntc nu l := by have := ncf_nn nu; rw [ntc_eq]; /-> this : 0 ≤ ncf nu  ⊢ 0 ≤ ncf nu * ↑((npw nu).choose l) / 2 ^ npw nu -/ positivity
lemma KK_nn (kk p) : 0 ≤ KK kk p := by unfold KK kern; /-> ⊢ 0 ≤ ∑ nu ∈ Ico (NF (kk / 2)) (nend kk), ∑ l ∈ range 6, ntc nu l * (fun x => walk x p) (2 * nj nu + l) -/ exact sum_nonneg fun _ _ => sum_nonneg fun _ _ => mul_nonneg (ntc_nn ..) (walk_nn ..)
lemma bt_bd {nu u v} (hn : nu < NN) (hv : v ≤ u) (hp : v % 2 = u % 2) (i) (hi : i < 3) :
    |((if u < 2 * BL nu then mul56 (BT (BO nu + 3 * u + i)) (BT (BO nu + 3 * v + i)) else 0 : ℕ) : ℝ) - §56 * (ntc nu (2 * i + u % 2) * wk u v (2 * nj nu + (2 * i + u % 2)))| ≤ 2 + BE nu := by
  generalize hl : 2 * i + u % 2 = l
  --> l : ℕ;  hl : 2 * i + u % 2 = l
  --> ⊢ |… - 72057594037927936 * (ntc nu l * wk u v (2 * nj nu + l))| ≤ 2 + ↑(BE nu)
  have := Fx.kern.1 (6 * nu + l) om
  --> this : bchk ((6 * nu + l) / 6) ((6 * nu + l) % 6) = 1
  rw [show (6 * nu + l) / 6 = nu by omega, show (6 * nu + l) % 6 = l by omega, bchk_eq] at this
  --> this : (have n := 2 * nj nu + l; have x := √(ntc nu l) * bino n 0 * 72057594037927936; have r := bchk.r n x; if (∀ w < BL nu, |↑(BT (BO nu + 3 * (2 * w + l % 2) + l / 2)) - r w| ≤ 3) ∧ r (BL nu) ≤ 3 ∧ 6 * x + 9 ≤ ↑(BE nu) * 72057594037927936 then 1 else 0) = 1
  obtain ⟨h1, h2, h3⟩ := of_ite this
  --> h1 : ∀ w < BL nu, |↑(BT (BO nu + 3 * (2 * w + l % 2) + l / 2)) - bchk.r (2 * nj nu + l) (√(ntc nu l) * bino (2 * nj nu + l) 0 * 72057594037927936) w| ≤ 3
  --> h2 : bchk.r (2 * nj nu + l) (√(ntc nu l) * bino (2 * nj nu + l) 0 * 72057594037927936) (BL nu) ≤ 3
  --> h3 : 6 * (√(ntc nu l) * bino (2 * nj nu + l) 0 * 72057594037927936) + 9 ≤ ↑(BE nu) * 72057594037927936
  clear this
  generalize hn : 2 * nj nu + l = n at *
  --> n : ℕ;  hn : 2 * nj nu + l = n
  --> h1 : ∀ w < BL nu, |… - bchk.r n (√(ntc nu l) * bino n 0 * 72057594037927936) w| ≤ 3
  --> h2 : bchk.r n (√(ntc nu l) * bino n 0 * 72057594037927936) (BL nu) ≤ 3
  --> h3 : 6 * (√(ntc nu l) * bino n 0 * 72057594037927936) + 9 ≤ ↑(BE nu) * 72057594037927936
  --> ⊢ |… - 72057594037927936 * (ntc nu l * wk u v n)| ≤ 2 + ↑(BE nu)
  obtain ⟨f, hf⟩ : ∃ f : ℕ → ℝ, ∀ u, √(ntc nu l) * bino n u * §56 = f u := ⟨_, fun _ => rfl⟩
  have r (w) : bchk.r n (f 0) w = f (2 * w + l % 2) := by
    induction w with
    --> ⊢ bchk.r n (f 0) 0 = f (2 * 0 + l % 2)
    | zero => rw [bchk.r, if_pos rfl]; simp only [← hf, bino_eq]; congr 5; /-> ⊢ (n + 0 + 1) / 2 = (n + (2 * 0 + l % 2) + 1) / 2 -/ omega
    | succ w ih =>
      --> ih : bchk.r n (f 0) w = f (2 * w + l % 2)  ⊢ bchk.r n (f 0) (w + 1) = f (2 * (w + 1) + l % 2)
      rw [bchk.r, if_neg om, Nat.add_sub_cancel, ih, div_eq_iff pos]
      --> ⊢ f (2 * w + l % 2) * ↑(n / 2 + 1 - (w + 1)) = f (2 * (w + 1) + l % 2) * ↑((n + 1) / 2 + (w + 1))
      have := congrArg (Nat.cast (R := ℝ)) (n.choose_succ_right_eq ((n + 1) / 2 + w))
      --> this : ↑(n.choose ((n + 1) / 2 + w + 1) * ((n + 1) / 2 + w + 1)) = ↑(n.choose ((n + 1) / 2 + w) * (n - ((n + 1) / 2 + w)))
      simp only [← hf, bino_eq, show (n + (2 * w + l % 2) + 1) / 2 = (n + 1) / 2 + w ∧ (n + (2 * (w + 1) + l % 2) + 1) / 2 = (n + 1) / 2 + w + 1 ∧ n / 2 + 1 - (w + 1) = n - ((n + 1) / 2 + w) by omega]
      --> ⊢ √(ntc nu l) * (↑(n.choose ((n + 1) / 2 + w)) / 2 ^ n) * 72057594037927936 * ↑(n - ((n + 1) / 2 + w)) = √(ntc nu l) * (↑(n.choose ((n + 1) / 2 + w + 1)) / 2 ^ n) * 72057594037927936 * ↑((n + 1) / 2 + (w + 1))
      push_cast at this ⊢; /-> this : ↑(n.choose ((n + 1) / 2 + w + 1)) * (↑((n + 1) / 2) + ↑w + 1) = ↑(n.choose ((n + 1) / 2 + w)) * ↑(n - ((n + 1) / 2 + w))  ⊢ … = … * (↑((n + 1) / 2) + (↑w + 1)) -/ linear_combination -√(ntc nu l) * §56 / 2 ^ n * this
  have m {a b} (h : a ≤ b) : f b ≤ f a := by grw [← hf, ← hf, bino_anti n h]
  have p (a) : 0 ≤ f a := by have := bino_nn n a; rw [← hf]; /-> this : 0 ≤ bino n a  ⊢ 0 ≤ √(ntc nu l) * bino n a * 72057594037927936 -/ positivity
  simp only [hf, r] at h1 h2 h3
  --> h1 : ∀ w < BL nu, |↑(BT (BO nu + 3 * (2 * w + l % 2) + l / 2)) - f (2 * w + l % 2)| ≤ 3
  --> h2 : f (2 * BL nu + l % 2) ≤ 3;  h3 : 6 * f 0 + 9 ≤ ↑(BE nu) * 72057594037927936
  have e : §56 * (ntc nu l * wk u v n) = f u * f v / §56 := by rw [wk, if_pos om, ← hf, ← hf]; ring_nf; rw [sq_sqrt (ntc_nn ..)]; /-> ⊢ ntc nu l * bino n u * bino n v * 72057594037927936 = bino n u * bino n v * ntc nu l * 72057594037927936 -/ ring
  have := p 0; have := m u.zero_le; have := m v.zero_le; have := p u; have := p v
  --> this✝³ : 0 ≤ f 0;  this✝² : f u ≤ f 0;  this✝¹ : f v ≤ f 0;  this✝ : 0 ≤ f u;  this : 0 ≤ f v
  rw [e, abs_le]; split_ifs with c
  --> c : u < 2 * BL nu
  --> ⊢ -(2 + ↑(BE nu)) ≤ ↑(mul56 (BT (BO nu + 3 * u + i)) (BT (BO nu + 3 * v + i))) - f u * f v / 72057594037927936 ∧ ↑(mul56 (BT (BO nu + 3 * u + i)) (BT (BO nu + 3 * v + i))) - f u * f v / 72057594037927936 ≤ 2 + ↑(BE nu)
  · have a := h1 (u / 2) om; have b := h1 (v / 2) om
    --> a : |↑(BT (BO nu + 3 * (2 * (u / 2) + l % 2) + l / 2)) - f (2 * (u / 2) + l % 2)| ≤ 3
    --> b : |↑(BT (BO nu + 3 * (2 * (v / 2) + l % 2) + l / 2)) - f (2 * (v / 2) + l % 2)| ≤ 3
    simp only [show 2 * (u / 2) + l % 2 = u ∧ 2 * (v / 2) + l % 2 = v ∧ l / 2 = i by omega] at a b
    --> a : |↑(BT (BO nu + 3 * u + i)) - f u| ≤ 3;  b : |↑(BT (BO nu + 3 * v + i)) - f v| ≤ 3
    generalize BT (BO nu + 3 * u + i) = x, BT (BO nu + 3 * v + i) = y at *
    --> x y : ℕ;  a : |↑x - f u| ≤ 3;  b : |↑y - f v| ≤ 3
    --> ⊢ -(2 + ↑(BE nu)) ≤ ↑(mul56 x y) - f u * f v / 72057594037927936 ∧ ↑(mul56 x y) - f u * f v / 72057594037927936 ≤ 2 + ↑(BE nu)
    have := abs_le.1 (norm_mul_le_of_le (α := ℝ) a b)
    --> this : -(3 * 3) ≤ (↑x - f u) * (↑y - f v) ∧ (↑x - f u) * (↑y - f v) ≤ 3 * 3
    have := abs_le.1 (norm_mul_le_of_le a ((norm_of_nonneg (p v)).trans_le (m v.zero_le)))
    --> this : -(3 * f 0) ≤ (↑x - f u) * f v ∧ (↑x - f u) * f v ≤ 3 * f 0
    have := abs_le.1 (norm_mul_le_of_le b ((norm_of_nonneg (p u)).trans_le (m u.zero_le)))
    --> this : -(3 * f 0) ≤ (↑y - f v) * f u ∧ (↑y - f v) * f u ≤ 3 * f 0
    have := m56_bd x y
    --> this : ↑(m56 x y) * 72057594037927936 ≤ ↑x * ↑y ∧ ↑x * ↑y ≤ (↑(m56 x y) + 2) * 72057594037927936
    rw [mul56_eq]; /-> ⊢ -(2 + ↑(BE nu)) ≤ ↑(m56 x y) - f u * f v / 72057594037927936 ∧ ↑(m56 x y) - f u * f v / 72057594037927936 ≤ 2 + ↑(BE nu) -/ constructor <;> linarith
  --> c : ¬u < 2 * BL nu
  --> ⊢ -(2 + ↑(BE nu)) ≤ ↑0 - f u * f v / 72057594037927936 ∧ ↑0 - f u * f v / 72057594037927936 ≤ 2 + ↑(BE nu)
  have := (m (b := u) om).trans h2
  --> this : f u ≤ 3
  push_cast; /-> ⊢ -(2 + ↑(BE nu)) ≤ 0 - f u * f v / 72057594037927936 ∧ 0 - f u * f v / 72057594037927936 ≤ 2 + ↑(BE nu) -/ constructor <;> nlinarith
lemma nsum_Ico (lo hi x y) : nsum lo hi x y = ∑ nu ∈ Ico lo hi, if x + y < 2 * BL nu then nval nu (x + y) (dst x y) else 0 := by rw [nsum_eq, sum_Ico_eq_sum_range]
lemma tslow_bd {kk} (h : kk < 76) (p : Site) : |tslow kk p.1.natAbs p.2.natAbs * SH kk - §46 * KK kk p| ≤ SH kk + TER - 1 / 1024 := by
  simp only [KK, walk_wk, n1, tslow_eq]
  --> ⊢ |↑(nsum (NF (kk / 2)) (nend kk) p.1.natAbs p.2.natAbs / (1024 * SH kk)) * ↑(SH kk) - 70368744177664 * kern (NF (kk / 2)) (nend kk) fun x => wk (p.1.natAbs + p.2.natAbs) (dst p.1.natAbs p.2.natAbs) x| ≤ ↑(SH kk) + ↑TER - 1 / 1024
  generalize p.1.natAbs = x, p.2.natAbs = y
  --> x y : ℕ
  --> ⊢ |↑(nsum (NF (kk / 2)) (nend kk) x y / (1024 * SH kk)) * ↑(SH kk) - 70368744177664 * kern (NF (kk / 2)) (nend kk) fun x_1 => wk (x + y) (dst x y) x_1| ≤ ↑(SH kk) + ↑TER - 1 / 1024
  have n : nend kk ≤ NN := by rw [nend_eq]; split_ifs; /-> h✝ : kk % 2 = 0  ⊢ NF (kk / 2 + 1) ≤ NN -/ exacts [(NF_lt om).le, le_rfl]
  have a : |nsum (NF (kk / 2)) (nend kk) x y - §56 * kern (NF (kk / 2)) (nend kk) (wk (x + y) (dst x y))| ≤ (∑ nu ∈ Ico (NF (kk / 2)) (nend kk), (6 + 3 * BE nu) : ℕ) := by
    rw [nsum_Ico, kern, mul_sum, Nat.cast_sum, Nat.cast_sum]
    --> ⊢ |∑ x_1 ∈ Ico (NF (kk / 2)) (nend kk), ↑(if x + y < 2 * BL x_1 then nval x_1 (x + y) (dst x y) else 0) - ∑ i ∈ Ico (NF (kk / 2)) (nend kk), 72057594037927936 * ∑ l ∈ range 6, ntc i l * wk (x + y) (dst x y) (2 * nj i + l)| ≤ ∑ x ∈ Ico (NF (kk / 2)) (nend kk), ↑(6 + 3 * BE x)
    refine sum_near fun nu hn => ?_
    --> nu : ℕ;  hn : nu ∈ Ico (NF (kk / 2)) (nend kk)
    --> ⊢ |↑(if x + y < 2 * BL nu then nval nu (x + y) (dst x y) else 0) - 72057594037927936 * ∑ l ∈ range 6, ntc nu l * wk (x + y) (dst x y) (2 * nj nu + l)| ≤ ↑(6 + 3 * BE nu)
    have : dst x y ≤ x + y ∧ dst x y % 2 = (x + y) % 2 := by unfold dst; /-> ⊢ x + y - 2 * min x y ≤ x + y ∧ (x + y - 2 * min x y) % 2 = (x + y) % 2 -/ omega
    generalize x + y = u at *
    --> u : ℕ;  this : dst x y ≤ u ∧ dst x y % 2 = u % 2
    --> ⊢ |↑(if u < 2 * BL nu then nval nu u (dst x y) else 0) - 72057594037927936 * ∑ l ∈ range 6, ntc nu l * wk u (dst x y) (2 * nj nu + l)| ≤ ↑(6 + 3 * BE nu)
    refine le_trans (le_of_eq (congrArg _ ?_)) ((sum_abs (bt_bd (nu := nu) (by grind) this.1 this.2)).trans (by push_cast; /-> ⊢ 3 * (2 + ↑(BE nu)) ≤ 6 + 3 * ↑(BE nu) -/ linarith))
    --> ⊢ … = ∑ i ∈ range 3, (↑(if u < 2 * BL nu then mul56 (BT (BO nu + 3 * u + i)) (BT (BO nu + 3 * dst x y + i)) else 0) - 72057594037927936 * (ntc nu (2 * i + u % 2) * wk u (dst x y) (2 * nj nu + (2 * i + u % 2))))
    by_cases c : u < 2 * BL nu <;> rcases u.mod_two_eq_zero_or_one with e | e <;> simp [sum_range_succ, wk, e, c, nval_eq, nterm_eq, mul_add]
  have b : ∑ nu ∈ Ico (NF (kk / 2)) (nend kk), (6 + 3 * BE nu) + 1 ≤ 1024 * TER := by
    grw [sum_le_sum_of_subset (t := range NN) (by grind), TER_eq]; /-> ⊢ ∑ x ∈ range NN, (6 + 3 * BE x) + 1 ≤ 1024 * ((∑ nu ∈ range NN, (6 + 3 * BE nu)) / 1024 + 1) -/ omega
  have s := Fx.kern.2.1 kk h
  --> s : 0 < SH kk
  have c := div_bd (nsum (NF (kk / 2)) (nend kk) x y) (1024 * SH kk) om
  --> c : ↑(nsum (NF (kk / 2)) (nend kk) x y / (1024 * SH kk)) * ↑(1024 * SH kk) ≤ ↑(nsum (NF (kk / 2)) (nend kk) x y) ∧ ↑(nsum (NF (kk / 2)) (nend kk) x y) + 1 ≤ ↑(nsum (NF (kk / 2)) (nend kk) x y / (1024 * SH kk)) * ↑(1024 * SH kk) + ↑(1024 * SH kk)
  rify at a b c s; rw [abs_le] at a ⊢; constructor <;> linarith
lemma tab_eq {kk} (h : kk < 76) (u v) : (if u < 1800 ∧ v < 1200 then TT ((kk * 1200 + v) * 1800 + u) else tslow kk u v) = tslow kk u v := by
  refine ite_eq_right_iff.2 fun c => ?_
  --> c : u < 1800 ∧ v < 1200  ⊢ TT ((kk * 1200 + v) * 1800 + u) = tslow kk u v
  have a (k) (h : k < 38) : KT ((v * 1800 + u) * 38 + k) = nsum (NF k) (NF (k + 1)) u v := by
    rw [KT_eq]; /-> ⊢ (have k_1 := ((v * 1800 + u) * 38 + k) % 38; nsum (NF k_1) (NF (k_1 + 1)) (((v * 1800 + u) * 38 + k) / 38 % 1800) (((v * 1800 + u) * 38 + k) / 38 / 1800)) = nsum (NF k) (NF (k + 1)) u v -/ exact congr(nsum (NF $(om)) (NF $(om)) $(om) $(om))
  have b (k n) (h : k + n ≤ 38) : ∑ j ∈ range n, KT ((v * 1800 + u) * 38 + (k + j)) = nsum (NF k) (NF (k + n)) u v := by
    induction n with
    --> h : k + 0 ≤ 38  ⊢ ∑ j ∈ range 0, KT ((v * 1800 + u) * 38 + (k + j)) = nsum (NF k) (NF (k + 0)) u v
    | zero => simp [nsum_Ico]
    --> ih : k + n ≤ 38 → ∑ j ∈ range n, KT ((v * 1800 + u) * 38 + (k + j)) = nsum (NF k) (NF (k + n)) u v
    --> h : k + (n + 1) ≤ 38
    --> ⊢ ∑ j ∈ range (n + 1), KT ((v * 1800 + u) * 38 + (k + j)) = nsum (NF k) (NF (k + (n + 1))) u v
    | succ n ih => rw [sum_range_succ, ih om, a _ om]; simp only [nsum_Ico]; /-> ⊢ ((∑ nu ∈ Ico (NF k) (NF (k + n)), if u + v < 2 * BL nu then nval nu (u + v) (dst u v) else 0) + ∑ nu ∈ Ico (NF (k + n)) (NF (k + n + 1)), if u + v < 2 * BL nu then nval nu (u + v) (dst u v) else 0) = ∑ nu ∈ Ico (NF k) (NF (k + (n + 1))), if u + v < 2 * BL nu then nval nu (u + v) (dst u v) else 0 -/ exact sum_Ico_consecutive _ (NF_mono om om) (NF_mono om om)
  generalize hi : (kk * 1200 + v) * 1800 + u = i
  --> i : ℕ;  hi : (kk * 1200 + v) * 1800 + u = i  ⊢ TT i = tslow kk u v
  simp only [TT_eq, tslow_eq, nend_eq, show i / 2160000 = kk ∧ i % 2160000 = v * 1800 + u ∧ (v * 1800 + u) % 1800 = u ∧ (v * 1800 + u) / 1800 = v by omega]
  --> ⊢ (if kk % 2 = 0 then KT ((v * 1800 + u) * 38 + kk / 2) else ∑ x ∈ range (38 - kk / 2), KT ((v * 1800 + u) * 38 + (kk / 2 + x)) + nsum (NF 38) NN u v) / (1024 * SH kk) = nsum (NF (kk / 2)) (if kk % 2 = 0 then NF (kk / 2 + 1) else NN) u v / (1024 * SH kk)
  rw [a _ om, b _ _ om, Nat.add_sub_cancel' om]; split_ifs; /-> h✝ : kk % 2 = 0  ⊢ nsum (NF (kk / 2)) (NF (kk / 2 + 1)) u v / (1024 * SH kk) = nsum (NF (kk / 2)) (NF (kk / 2 + 1)) u v / (1024 * SH kk) -/ rfl
  --> h✝ : ¬kk % 2 = 0
  --> ⊢ (nsum (NF (kk / 2)) (NF 38) u v + nsum (NF 38) NN u v) / (1024 * SH kk) = nsum (NF (kk / 2)) NN u v / (1024 * SH kk)
  simp only [nsum_Ico]; /-> ⊢ ((∑ nu ∈ Ico (NF (kk / 2)) (NF 38), if u + v < 2 * BL nu then nval nu (u + v) (dst u v) else 0) + ∑ nu ∈ Ico (NF 38) NN, if u + v < 2 * BL nu then nval nu (u + v) (dst u v) else 0) / (1024 * SH kk) = (∑ nu ∈ Ico (NF (kk / 2)) NN, if u + v < 2 * BL nu then nval nu (u + v) (dst u v) else 0) / (1024 * SH kk) -/ rw [sum_Ico_consecutive _ (NF_mono om om) (NF_lt om).le]
lemma KK_le {u v p} (kk) (h : u ≤ n1 p ∧ u % 2 = n1 p % 2 ∧ v ≤ u % 2) : KK kk p ≤ kern (NF (kk / 2)) (nend kk) (wk u v) := by
  unfold KK kern; sle nu a; sle l b
  --> nu : ℕ;  a : nu ∈ Ico (NF (kk / 2)) (nend kk);  l : ℕ;  b : l ∈ range 6
  --> ⊢ ntc nu l * (fun x => walk x p) (2 * nj nu + l) ≤ ntc nu l * wk u v (2 * nj nu + l)
  refine mul_le_mul_of_nonneg_left ?_ (ntc_nn ..)
  --> ⊢ (fun x => walk x p) (2 * nj nu + l) ≤ wk u v (2 * nj nu + l)
  simp only [walk_wk, wk, h.2.1]
  --> ⊢ (if (2 * nj nu + l) % 2 = n1 p % 2 then bino (2 * nj nu + l) (n1 p) * bino (2 * nj nu + l) (dst p.1.natAbs p.2.natAbs) else 0) ≤ if (2 * nj nu + l) % 2 = n1 p % 2 then bino (2 * nj nu + l) u * bino (2 * nj nu + l) v else 0
  split_ifs; swap; /-> h✝ : ¬(2 * nj nu + l) % 2 = n1 p % 2  ⊢ 0 ≤ 0 -/ rfl
  --> h✝ : (2 * nj nu + l) % 2 = n1 p % 2
  --> ⊢ bino (2 * nj nu + l) (n1 p) * bino (2 * nj nu + l) (dst p.1.natAbs p.2.natAbs) ≤ bino (2 * nj nu + l) u * bino (2 * nj nu + l) v
  exact mul_le_mul (bino_anti _ h.1) (bino_anti _ (by unfold dst n1 at *; omega)) (bino_nn ..) (bino_nn ..)
lemma EJ_ge {k} (h : k < 36) : (SH (2 * k) + TER : ℝ) ≤ EJ k := mod_cast (Fx.kern.2.2.1 k h 0 om).1
lemma KB_ge {k s p} (h : k < 36) (hs : s * BW k ≤ n1 p) : §46 * KK (2 * k) p + 1 / 1024 ≤ KB k s := by
  simp only [KB_eq]; generalize s * BW k = r at *
  --> r : ℕ;  hs : r ≤ n1 p
  --> ⊢ … ≤ ↑(max (tslow (2 * k) ((r + 1) / 2) (r / 2)) (tslow (2 * k) ((r + 2) / 2) ((r + 1) / 2)) * SH (2 * k) + EJ k)
  have a (u) (hu : u ≤ n1 p ∧ u % 2 = n1 p % 2) : §46 * KK (2 * k) p + 1 / 1024 ≤ tslow (2 * k) ((u + 1) / 2) (u / 2) * SH (2 * k) + EJ k := by
    have := neg_le_of_abs_le (tslow_bd (kk := 2 * k) om (((u + 1) / 2 : ℕ), (u / 2 : ℕ)))
    --> this : -(↑(SH (2 * k)) + ↑TER - 1 / 1024) ≤ ↑(tslow (2 * k) (↑((u + 1) / 2), ↑(u / 2)).1.natAbs (↑((u + 1) / 2), ↑(u / 2)).2.natAbs) * ↑(SH (2 * k)) - 70368744177664 * KK (2 * k) (↑((u + 1) / 2), ↑(u / 2))
    simp only [KK, walk_wk, n1, Int.natAbs_natCast, show (u + 1) / 2 + u / 2 = u by omega] at this
    --> this : -(↑(SH (2 * k)) + ↑TER - 1 / 1024) ≤ ↑(tslow (2 * k) ((u + 1) / 2) (u / 2)) * ↑(SH (2 * k)) - 70368744177664 * kern (NF (2 * k / 2)) (nend (2 * k)) fun x => wk u (dst ((u + 1) / 2) (u / 2)) x
    linarith [EJ_ge h, KK_le (v := dst ((u + 1) / 2) (u / 2)) (2 * k) ⟨hu.1, hu.2, by unfold dst; /-> ⊢ (u + 1) / 2 + u / 2 - 2 * min ((u + 1) / 2) (u / 2) ≤ u % 2 -/ omega⟩]
  push_cast; by_cases c : r % 2 = n1 p % 2
  --> c : r % 2 = n1 p % 2  ⊢ … ≤ max ↑… ↑… * ↑(SH (2 * k)) + ↑(EJ k)
  · grw [a r om, ← le_max_left]
  --> c : ¬r % 2 = n1 p % 2  ⊢ … ≤ max ↑… ↑… * ↑(SH (2 * k)) + ↑(EJ k)
  · grw [a (r + 1) om, ← le_max_right]
lemma KK_far {k p} (h : k < 35) (hs : 255 * BW k ≤ n1 p) : KK (2 * k) p ≤ 1 / §280 := by
  have n := NF_lt (k := k + 1) om
  --> n : NF (k + 1) < NN
  have n0 : 0 < NN := om
  rw [KK, nend_eq, if_pos om, show 2 * k / 2 = k by omega, kern, sum_Ico_eq_sum_range]
  --> ⊢ ∑ k_1 ∈ range (NF (k + 1) - NF k), ∑ l ∈ range 6, ntc (NF k + k_1) l * walk (2 * nj (NF k + k_1) + l) p ≤ …
  refine (sum_le_card_nsmul _ _ ((1 / §56) ^ 5 / NN : ℝ) fun i hi => ?_).trans ?_
  --> i : ℕ;  hi : i ∈ range (NF (k + 1) - NF k)
  --> ⊢ ∑ l ∈ range 6, ntc (NF k + i) l * walk (2 * nj (NF k + i) + l) p ≤ (1 / 72057594037927936) ^ 5 / ↑NN
  · grw [← (Fx.fam.2.1 k h).2.2 i (mem_range.1 hi), mul_div_cancel_right₀ _ pos]
    --> ⊢ … ≤ ∑ l ∈ range 6, ntc (NF k + i) l * bino (2 * nj (NF k + i) + l) (255 * BW k)
    sle l hl; refine mul_le_mul_of_nonneg_left ?_ (ntc_nn ..)
    --> l : ℕ;  hl : l ∈ range 6
    --> ⊢ walk (2 * nj (NF k + i) + l) p ≤ bino (2 * nj (NF k + i) + l) (255 * BW k)
    rw [walk_wk, wk]; split_ifs; swap; /-> h✝ : ¬(2 * nj (NF k + i) + l) % 2 = n1 p % 2  ⊢ 0 ≤ bino (2 * nj (NF k + i) + l) (255 * BW k) -/ apply bino_nn
    --> h✝ : (2 * nj (NF k + i) + l) % 2 = n1 p % 2
    --> ⊢ bino (2 * nj (NF k + i) + l) (n1 p) * bino (2 * nj (NF k + i) + l) (dst p.1.natAbs p.2.natAbs) ≤ …
    refine (mul_le_of_le_one_right (bino_nn ..) ?_).trans (bino_anti _ hs)
    --> ⊢ bino (2 * nj (NF k + i) + l) (dst p.1.natAbs p.2.natAbs) ≤ 1
    rw [bino_eq, div_le_one pos]; /-> ⊢ ↑((2 * nj (NF k + i) + l).choose ((2 * nj (NF k + i) + l + dst p.1.natAbs p.2.natAbs + 1) / 2)) ≤ 2 ^ (2 * nj (NF k + i) + l) -/ exact mod_cast Nat.choose_le_two_pow ..
  --> ⊢ #(range (NF (k + 1) - NF k)) • ((1 / 72057594037927936) ^ 5 / ↑NN) ≤ …
  grw [card_range, nsmul_eq_mul, Nat.sub_le, n]; field_simp; norm_num
lemma KK_out (kk) {p} (h : §37 ≤ ninf p) : KK kk p = 0 :=
  (kern_congr (g := 0) fun n hn => by
    --> ⊢ walk n p = 0 n
    rcases (geo : n < (p.1 + p.2).natAbs ∨ n < (p.1 - p.2).natAbs) with h | h <;> simp [walk, bw_zero _ _ (.inl h)]).trans (by simp [kern])
variable [Sz]
lemma BB_sq (kk a b) (c : ℝ) : BB kk (a + c • b) (a + c • b) = BB kk a a + 2 * c * BB kk a b + c * c * BB kk b b := by simp [BB_symm kk b a]; /-> ⊢ ((BB kk) a) a + c * ((BB kk) a) b + c * (((BB kk) a) b + c * ((BB kk) b) b) = … -/ ring
lemma BB_cs (kk a b) : BB kk a b ^ 2 ≤ BB kk a a * BB kk b b := by
  have := discrim_le_zero (a := BB kk b b) (b := 2 * BB kk a b) (c := BB kk a a) fun c => by linarith [BB_nn kk (a + c • b), BB_sq kk a b c]
  --> this : discrim (((BB kk) b) b) (2 * ((BB kk) a) b) (((BB kk) a) a) ≤ 0
  rw [discrim] at this; /-> this : (2 * ((BB kk) a) b) ^ 2 - 4 * ((BB kk) b) b * ((BB kk) a) a ≤ 0 -/ linarith
lemma tslow_le {kk} (h : kk < 76) {p : Site} (hp : ninf p ≤ Sz.n) : tslow kk p.1.natAbs p.2.natAbs ≤ TM kk := by
  have a := BB_nn kk (δ p + (-1 : ℝ) • δ 0)
  --> a : 0 ≤ ((BB kk) (δ p + -1 • δ 0)) (δ p + -1 • δ 0)
  rw [BB_sq, BB_δ _ geo, BB_δ _ geo, BB_δ _ geo, sub_self, sub_self, sub_zero] at a
  --> a : 0 ≤ KK kk 0 + 2 * -1 * KK kk p + -1 * -1 * KK kk 0
  have b := abs_le.1 (tslow_bd h p); have c := abs_le.1 (tslow_bd h 0); have s : 1 ≤ SH kk := Fx.kern.2.1 kk h
  --> b : -(↑(SH kk) + ↑TER - 1 / 1024) ≤ ↑(tslow kk p.1.natAbs p.2.natAbs) * ↑(SH kk) - 70368744177664 * KK kk p ∧ ↑(tslow kk p.1.natAbs p.2.natAbs) * ↑(SH kk) - 70368744177664 * KK kk p ≤ ↑(SH kk) + ↑TER - 1 / 1024
  --> c : -(↑(SH kk) + ↑TER - 1 / 1024) ≤ ↑(tslow kk 0.1.natAbs 0.2.natAbs) * ↑(SH kk) - 70368744177664 * KK kk 0 ∧ ↑(tslow kk 0.1.natAbs 0.2.natAbs) * ↑(SH kk) - 70368744177664 * KK kk 0 ≤ ↑(SH kk) + ↑TER - 1 / 1024
  simp only [Prod.fst_zero, Prod.snd_zero, Int.natAbs_zero] at c
  --> c : -(↑(SH kk) + ↑TER - 1 / 1024) ≤ ↑(tslow kk 0 0) * ↑(SH kk) - 70368744177664 * KK kk 0 ∧ ↑(tslow kk 0 0) * ↑(SH kk) - 70368744177664 * KK kk 0 ≤ ↑(SH kk) + ↑TER - 1 / 1024
  rw [TM_eq]; rify at s ⊢; /-> s : 1 ≤ ↑(SH kk)  ⊢ ↑(tslow kk p.1.natAbs p.2.natAbs) ≤ ↑(tslow kk 0 0) + 2 * ↑TER + 2 -/ nlinarith [TER.cast_nonneg (α := ℝ)]

end Numerics
end
end

section -- U.Geo

/-! Points, charges and their energies. -/
noncomputable section
open Real Finset
open Problem (Site)
namespace Numerics
section
set_option hygiene false
macro:max "S[" a:term "]" : term => `(E R $a 21)
macro:max "k[" a:term "]" : term => `(fk (E R $a 21))
macro:max "n[" a:term "]" : term => `(fn (E R $a 21))
macro:max "P[" a:term "," i:term "]" : term => `(pt R $a (pto $a) $i)
macro:max "CR[" i:term "]" : term => `(cross R a b S[a] S[b] (2 * k[a] + $i) z)
macro:max "CJ" : term => `(cross R a b S[a] S[b] (2 * k[a]) z)
end
def ps (p : ℕ) : Site := (px p - §23, py p - §23)
def zv (z : ℕ) : Site := (zx z - §25, zy z - §25)
def pc (p : ℕ) : ℝ := sv (p / §48)
def df (z p s : ℕ) : Site := ps p - (rot z (ps s) + zv z)
lemma zn_zv (z) : zn z = n1 (zv z) := by simp only [zn, n1, zv, dst]; /-> ⊢ zx z + 33554432 - 2 * min (zx z) 33554432 + (zy z + 33554432 - 2 * min (zy z) 33554432) = (↑(zx z) - 33554432).natAbs + (↑(zy z) - 33554432).natAbs -/ omega
lemma n1_rot (g p) : n1 (rot g p) = n1 p := by unfold rot ngt; /-> ⊢ n1 (if g % 2 = 0 then (if (g / 2 + g / 4) % 2 = 0 then p.1 else -p.1, if g / 4 % 2 = 0 then p.2 else -p.2) else (if g / 4 % 2 = 0 then p.2 else -p.2, if (g / 2 + g / 4) % 2 = 0 then p.1 else -p.1)) = n1 p -/ split_ifs <;> exact geo
lemma rot_ps (g p) : rot g (ps p) = ((rx g p - §23, ry g p - §23) : Site) ∧ rx g p ≤ §24 ∧ ry g p ≤ §24 := by
  unfold rot ngt rx ry Numerics.refl ps px py; refine ⟨Prod.ext ?_ ?_, om, om⟩ <;> split_ifs <;> dsimp only <;> omega
lemma df_dst (z p s) : dst (px p + §25) (rx z s + zx z) = (df z p s).1.natAbs ∧ dst (py p + §25) (ry z s + zy z) = (df z p s).2.natAbs := by
  rw [df, (rot_ps ..).1]; unfold ps zv dst; exact geo
lemma pc_eq (p) : pc p = sg (p / §48) * (p / §49 : ℕ) := sv_of _ _ om rfl
lemma mvp_ok {z p} (h : n1 (ps p) + zn z < §23) (s) : ps (mvp z s p) = rot z (ps p) + zv z ∧ mvp z s p / §48 = flp (p / §48) s := by
  rw [zn_zv, ← n1_rot z] at h
  --> h : n1 (rot z (ps p)) + n1 (zv z) < 8388608
  rw [(rot_ps ..).1] at *
  --> h : n1 (↑(rx z p) - 8388608, ↑(ry z p) - 8388608) + n1 (zv z) < 8388608
  --> ⊢ ps (mvp z s p) = (↑(rx z p) - 8388608, ↑(ry z p) - 8388608) + zv z ∧ …
  have k {x y f n : ℕ} (e : n = (f * §24 + y) * §24 + x) (h : x < §24 ∧ y < §24) : px n = x ∧ py n = y ∧ n / §48 = f := by
    have : n / §24 = f * §24 + y := om
    rw [px, py, this]; /-> ⊢ n % 16777216 = x ∧ (f * 16777216 + y) % 16777216 = y ∧ n / 281474976710656 = f -/ omega
  simp only [n1, zv, ps, Prod.mk_add_mk, Prod.mk.injEq] at h ⊢
  --> h : (↑(rx z p) - 8388608).natAbs + (↑(ry z p) - 8388608).natAbs + ((↑(zx z) - 33554432).natAbs + (↑(zy z) - 33554432).natAbs) < 8388608
  --> ⊢ (↑(px (mvp z s p)) - 8388608 = ↑(rx z p) - 8388608 + (↑(zx z) - 33554432) ∧ ↑(py (mvp z s p)) - 8388608 = ↑(ry z p) - 8388608 + (↑(zy z) - 33554432)) ∧ …
  have := k (mvp_eq z s p) om
  --> this : px (mvp z s p) = rx z p + zx z - 33554432 ∧ py (mvp z s p) = ry z p + zy z - 33554432 ∧ mvp z s p / 281474976710656 = flp (p / 281474976710656) s
  omega
def Shape (R : ℕ → ℕ → ℕ) (a : ℕ) := ∀ i < n[a], P[a, i] / §49 ≤ fq S[a] ∧ n1 (ps P[a, i]) ≤ frb S[a]
def Near (R : ℕ → ℕ → ℕ) (a b z : ℕ) := ∃ j < n[b], ∃ i < n[a], n1 (df z P[a, i] P[b, j]) < 255 * BW k[a]
def NQ (S : ℕ) : ℝ := fn S * fq S
lemma NQ_nn (S) : 0 ≤ NQ S := by unfold NQ; /-> ⊢ 0 ≤ ↑(fn S) * ↑(fq S) -/ positivity
lemma NQ_le (S) : NQ S ≤ 64 * §15 := by unfold NQ fn fq; /-> ⊢ ↑(S / 256 % 64) * ↑(S / 262144 % 32768) ≤ 64 * 32768 -/ gcongr <;> norm_cast <;> omega
lemma er_val (S) : er S = NQ S ^ 2 * ER (fk S) := by simp [er, NQ, sq]
lemma er2_val (S T) : er2 S T = (NQ S + NQ T) ^ 2 * ER (fk S) := by simp [er2, NQ, sq]
lemma erJ_val (S T) : erJ S T = NQ S * NQ T * EJ (fk S) := by simp [erJ, NQ]
structure InS (j : ℕ) (t : ℝ) : Prop where
  lt : j < §28
  lo : j ≤ t * §28
  hi : t * §28 ≤ j + 1
abbrev I01 (t : ℝ) := 0 ≤ t ∧ t ≤ 1
variable {R : ℕ → ℕ → ℕ} {a b z k j A0 A1 A2 e : ℕ} {t : ℝ}
lemma InS.i (h : InS j t) : I01 t := by
  obtain ⟨a : j + 1 ≤ _, b, c⟩ := h; rify at a; /-> b : ↑j ≤ t * 268435456;  c : t * 268435456 ≤ ↑j + 1;  a : ↑j + 1 ≤ 268435456 -/ constructor <;> linarith [j.cast_nonneg (α := ℝ)]
lemma InS.lerp (h : InS j t) (x y : ℕ) : lerpL x y j ≤ (1 - t) * x + t * y ∧ (1 - t) * x + t * y ≤ lerpU x y j := by
  obtain ⟨l, u, v⟩ := h
  --> l : j < 268435456;  u : ↑j ≤ t * 268435456;  v : t * 268435456 ≤ ↑j + 1
  have a := (m28_bd x (268435455 - j)).1; have b := (m28_bd y j).1; have c := (m28_bd x (§28 - j)).2; have d := (m28_bd y (j + 1)).2
  --> a : ↑(m28 x (268435455 - j)) * 268435456 ≤ ↑x * ↑(268435455 - j)
  --> b : ↑(m28 y j) * 268435456 ≤ ↑y * ↑j
  --> c : ↑x * ↑(268435456 - j) ≤ ↑(m28 x (268435456 - j)) * 268435456 + 268435456
  --> d : ↑y * ↑(j + 1) ≤ ↑(m28 y (j + 1)) * 268435456 + 268435456
  rw [Nat.cast_sub om] at a c
  --> a : ↑(m28 x (268435455 - j)) * 268435456 ≤ ↑x * (↑268435455 - ↑j)
  --> c : ↑x * (↑268435456 - ↑j) ≤ ↑(m28 x (268435456 - j)) * 268435456 + 268435456
  unfold lerpL lerpU; push_cast at *
  --> a : ↑(m28 x (268435455 - j)) * 268435456 ≤ ↑x * (268435455 - ↑j)
  --> c : ↑x * (268435456 - ↑j) ≤ ↑(m28 x (268435456 - j)) * 268435456 + 268435456
  --> d : ↑y * (↑j + 1) ≤ ↑(m28 y (j + 1)) * 268435456 + 268435456
  --> ⊢ ↑(m28 x (268435455 - j)) + ↑(m28 y j) ≤ (1 - t) * ↑x + t * ↑y ∧ (1 - t) * ↑x + t * ↑y ≤ ↑(m28 x (268435456 - j)) + ↑(m28 y (j + 1)) + 2
  exact ⟨by linear_combination (a + b + (x : ℝ) * v + (y : ℝ) * u) / §28, by linear_combination (c + d + (x : ℝ) * u + (y : ℝ) * v) / §28⟩
variable [Fx] [Sz] {q : Ch}
def ch (p : ℕ) : Ch := pc p • δ (ps p)
def τ (z : ℕ) := act z (pr (zv z))
def QQ (R : ℕ → ℕ → ℕ) (a : ℕ) : Ch := ∑ i ∈ range n[a], ch P[a, i]
def MQ (R : ℕ → ℕ → ℕ) (a b z s : ℕ) : Ch := QQ R a + sg s • τ z (QQ R b)
open Classical in
def JN (R : ℕ → ℕ → ℕ) (a b z : ℕ) : ℝ := if Near R a b z then BB (2 * k[a]) (QQ R a) (τ z (QQ R b)) else 0
lemma ch_mvp {p} (h : n1 (ps p) + zn z < §23) (s) : ch (mvp z s p) = sg s • τ z (ch p) := by
  simp only [ch, pc, mvp_ok h, sv_flp, map_smul, τ, act_δ, mul_smul]
lemma τ_Z0 {g} (h : g < 8) : τ (18014398777917440 + g) = act g 0 := by
  rw [τ, ← act_mod, ← map_zero pr]; congr 2; omega; unfold zv zx zy; /-> ⊢ (↑((18014398777917440 + g) / 8 % 67108864) - 33554432, ↑((18014398777917440 + g) / 536870912) - 33554432) = 0 -/ exact geo
lemma act_id (q) : act 0 0 q = q := (funext fun x => by simp [mv_app, rot, ngt]).trans (act_mv 0 0 q)
lemma df_le (h : z < §60) (p s) : ninf (df z p s) ≤ Sz.n := by
  have := Sz.big; have := (rot_ps z s).2
  --> this✝ : 1099511627776 ≤ Sz.n;  this : rx z s ≤ 16777216 ∧ ry z s ≤ 16777216
  simp only [ninf, ← (df_dst ..).1, ← (df_dst ..).2, dst, px, py, zx, zy]; /-> ⊢ max (p % 16777216 + 33554432 + (rx z s + z / 8 % 67108864) - 2 * min (p % 16777216 + 33554432) (rx z s + z / 8 % 67108864)) (p / 16777216 % 16777216 + 33554432 + (ry z s + z / 536870912) - 2 * min (p / 16777216 % 16777216 + 33554432) (ry z s + z / 536870912)) ≤ Sz.n -/ omega
lemma BB_pts (kk g x) : BB kk (QQ R a) (act g x (QQ R b)) = ∑ j ∈ range n[b], ∑ i ∈ range n[a], pc P[a, i] * pc P[b, j] * BB kk (δ (ps P[a, i])) (act g x (δ (ps P[b, j]))) := by
  simp only [QQ, map_sum, LinearMap.sum_apply]; scongr j hj; scongr i hi; simp [ch]; /-> j : ℕ;  hj : j ∈ range (fn (E R b 21));  i : ℕ;  hi : i ∈ range (fn (E R a 21))  ⊢ pc (pt R b (pto b) j) * (pc (pt R a (pto a) i) * …) = pc (pt R a (pto a) i) * pc (pt R b (pto b) j) * ((BB kk) (δ (ps (pt R a (pto a) i)))) ((act g x) (δ (ps (pt R b (pto b) j)))) -/ ring
lemma BB_QQ (h : z < §60) (kk) : BB kk (QQ R a) (τ z (QQ R b)) = ∑ j ∈ range n[b], ∑ i ∈ range n[a], pc P[a, i] * pc P[b, j] * KK kk (df z P[a, i] P[b, j]) := by
  simp only [τ, BB_pts, act_δ, BB_δ _ (df_le h _ _), df]
lemma Shape.mul (ha : Shape R a) (hb : Shape R b) {i} (hi : i < n[a]) (hj : j < n[b]) {x y : ℝ} (h : |x| ≤ y) : |pc P[a, i] * pc P[b, j] * x| ≤ fq S[a] * fq S[b] * y := by
  simp only [pc_eq, abs_mul, sg_abs, one_mul, Nat.abs_cast]; /-> ⊢ ↑(pt R a (pto a) i / 562949953421312) * ↑(pt R b (pto b) j / 562949953421312) * |x| ≤ … -/ grw [(ha i hi).1, (hb j hj).1, h]
lemma Shape.sum (ha : Shape R a) (hb : Shape R b) {x : ℕ → ℕ → ℝ} {y} (h : ∀ j < n[b], ∀ i < n[a], |x j i| ≤ y) :
    |∑ j ∈ range n[b], ∑ i ∈ range n[a], pc P[a, i] * pc P[b, j] * x j i| ≤ NQ S[a] * NQ S[b] * y :=
  (sum_abs fun j hj => sum_abs fun i hi => ha.mul hb hi hj (h j hj i hi)).trans_eq (by unfold NQ; /-> ⊢ ↑(fn (E R b 21)) * (↑(fn (E R a 21)) * (↑(fq (E R a 21)) * ↑(fq (E R b 21)) * y)) = ↑(fn (E R a 21)) * ↑(fq (E R a 21)) * (↑(fn (E R b 21)) * ↑(fq (E R b 21))) * y -/ ring)
omit [Fx] [Sz] in
lemma dsf_eq (x y) : dsf x y = dst x y := by unfold dsf; /-> ⊢ (if y < x then x - y else y - x) = dst x y -/ omega
lemma crow_val {kk} (hk : kk < 76) (n oa o p) : crow R a n oa kk o z p =
    ∑ i ∈ range n, offs o (tslow kk (dst (px (pt R a oa i) + §25) (rx z p + zx z)) (dst (py (pt R a oa i) + §25) (ry z p + zy z)) * (pt R a oa i / §49 * (p / §48 / 2))) (pt R a oa i / §48 + p / §48) := by
  have f (u v) : tfar kk u v = tslow kk u v := by simp only [tfar_eq, tab_eq hk]; /-> ⊢ tslow kk v u = tslow kk u v -/ simp only [tslow_eq, nsum_eq, dst, add_comm u, min_comm u]
  rw [crow_eq]; extract_lets x y c t s
  --> x y c t s : ℕ  ⊢ (if s < 288230376151711744 then s else cslow R a n oa kk o c x y) = …
  trans cslow R a n oa kk o c x y; swap; /-> ⊢ cslow R a n oa kk o c x y = … -/ simp only [cslow_eq, cterm_eq, f, tab_eq hk, dsf_eq, x, y, c]
  --> ⊢ (if s < 288230376151711744 then s else cslow R a n oa kk o c x y) = cslow R a n oa kk o c x y
  have e : s = ∑ i ∈ range n, fterm t o c x y (pt R a oa i) := by unfold s pt; split_ifs; /-> h✝ : a < NL  ⊢ cfastL n oa t o c x y = ∑ x_1 ∈ range n, fterm t o c x y (LP (oa + x_1)) -/ exacts [cfastL_eq .., cfastR_eq ..]
  rw [e, cslow_eq]; refine ite_eq_right_iff.2 fun h => sum_congr rfl fun i hi => ?_
  --> h : ∑ i ∈ range n, fterm t o c x y (pt R a oa i) < 288230376151711744;  i : ℕ;  hi : i ∈ range n
  --> ⊢ fterm t o c x y (pt R a oa i) = cterm kk o c x y (pt R a oa i)
  replace h := (single_le_sum sp hi).trans_lt h
  --> h : fterm t o c x y (pt R a oa i) < 288230376151711744
  simp only [fterm_eq, cterm_eq] at h ⊢; split_ifs at h ⊢; swap; /-> h✝ : ¬(dsf (px (pt R a oa i) + 33554432) x < 1800 ∧ dsf (py (pt R a oa i) + 33554432) y < 1200);  h : 288230376151711744 < 288230376151711744  ⊢ 288230376151711744 = offs o (tfar kk (dsf (px (pt R a oa i) + 33554432) x) (dsf (py (pt R a oa i) + 33554432) y) * (pt R a oa i / 562949953421312 * (c / 2))) (pt R a oa i / 281474976710656 + c) -/ omega
  --> h✝ : dsf (px (pt R a oa i) + 33554432) x < 1800 ∧ dsf (py (pt R a oa i) + 33554432) y < 1200
  --> h : fsign o (TT (t + (dsf (py (pt R a oa i) + 33554432) y * 1800 + dsf (px (pt R a oa i) + 33554432) x)) * (pt R a oa i / 562949953421312 * (c / 2))) (pt R a oa i / 281474976710656 + c) < 288230376151711744
  --> ⊢ fsign o (TT (t + (dsf (py (pt R a oa i) + 33554432) y * 1800 + dsf (px (pt R a oa i) + 33554432) x)) * (pt R a oa i / 562949953421312 * (c / 2))) (pt R a oa i / 281474976710656 + c) = offs o (TT ((kk * 1200 + dsf (py (pt R a oa i) + 33554432) y) * 1800 + dsf (px (pt R a oa i) + 33554432) x) * (pt R a oa i / 562949953421312 * (c / 2))) (pt R a oa i / 281474976710656 + c)
  rw [fsign_eq, offs]; rcases sg_cases (pt R a oa i / §48 + c) with h | h <;> rw [h.1] <;> unfold t <;> rw [mul_comm kk, (rg : (kk * 1200 + _) * 1800 + _ = 2160000 * kk + (dsf (py (pt R a oa i) + §25) y * 1800 + dsf (px (pt R a oa i) + §25) x))] <;> omega
lemma cross_lib (ha : a < NL) (hb : b < NL) (R R') : cross R a b = cross R' a b := by
  ext; /-> ⊢ cross R a b x✝³ x✝² x✝¹ x✝ = cross R' a b x✝³ x✝² x✝¹ x✝ -/ simp only [cross_eq, crow_eq, cslow_eq, pt, ha, hb, if_true]
lemma cross_bd (ha : Shape R a) (hb : Shape R b) (h : z < §60) (kk) (hk : kk < 76) :
    |sv (cross R a b S[a] S[b] kk z) - §46 * BB kk (QQ R a) (τ z (QQ R b))| ≤ NQ S[a] * NQ S[b] * (SH kk + TER - 1 / 1024) := by
  refine le_trans (le_of_eq (congrArg _ ?_)) (ha.sum hb fun j _ i _ => tslow_bd hk (df z P[a, i] P[b, j]))
  --> ⊢ … = ∑ j ∈ range (fn (E R b 21)), ∑ i ∈ range (fn (E R a 21)), pc (pt R a (pto a) i) * pc (pt R b (pto b) j) * (↑(tslow kk (df z (pt R a (pto a) i) (pt R b (pto b) j)).1.natAbs (df z (pt R a (pto a) i) (pt R b (pto b) j)).2.natAbs) * ↑(SH kk) - 70368744177664 * KK kk (df z (pt R a (pto a) i) (pt R b (pto b) j)))
  have e (x) : sv (x / 2 * SH kk * 2 + x % 2) = sv x * SH kk := by rw [sv_of (x / 2 * SH kk) x om om, sv]; /-> ⊢ sg x * ↑(x / 2 * SH kk) = sg x * ↑(x / 2) * ↑(SH kk) -/ simp [mul_assoc]
  have c (S x : ℕ) : fn S * x = ∑ i ∈ range (fn S), x := sp
  simp only [cross_eq, e, sv_sd, crow_val hk, df_dst, BB_QQ h, c, Nat.cast_sum, ← sum_sub_distrib, sum_mul, mul_sum]
  scongr j hj; scongr i hi
  --> j : ℕ;  hj : j ∈ range (fn (E R b 21));  i : ℕ;  hi : i ∈ range (fn (E R a 21))  ⊢ (long)
  rw [offs_val (Nat.mul_le_mul (tslow_le hk (df_le h ..)) (Nat.mul_le_mul (ha i (mem_range.1 hi)).1 (le_trans om (hb j (mem_range.1 hj)).1))), pc_eq, pc, sv, sg_add]
  push_cast; ring
lemma JN_bd (ha : Shape R a) (hb : Shape R b) (h : z < §60) (hk : k[a] < 35) : |§46 * JN R a b z - sv CJ| ≤ erJ S[a] S[b] := by
  have p := mul_nonneg (NQ_nn S[a]) (NQ_nn S[b])
  --> p : 0 ≤ NQ (E R a 21) * NQ (E R b 21)
  have c := cross_bd ha hb h (2 * k[a]) om
  --> c : |sv (cross R a b (E R a 21) (E R b 21) (2 * fk (E R a 21)) z) - 70368744177664 * ((BB (2 * fk (E R a 21))) (QQ R a)) ((τ z) (QQ R b))| ≤ NQ (E R a 21) * NQ (E R b 21) * (↑(SH (2 * fk (E R a 21))) + ↑TER - 1 / 1024)
  grw [EJ_ge om] at c
  --> c : … ≤ NQ (E R a 21) * NQ (E R b 21) * (↑(EJ (fk (E R a 21))) - 1 / 1024)
  rw [JN, erJ_val]; rw [abs_le] at c ⊢; split_ifs with n
  --> c : -(NQ (E R a 21) * NQ (E R b 21) * (↑(EJ (fk (E R a 21))) - 1 / 1024)) ≤ … ∧ sv (cross R a b (E R a 21) (E R b 21) (2 * fk (E R a 21)) z) - 70368744177664 * ((BB (2 * fk (E R a 21))) (QQ R a)) ((τ z) (QQ R b)) ≤ …
  --> n : Near R a b z
  --> ⊢ -(NQ (E R a 21) * NQ (E R b 21) * ↑(EJ (fk (E R a 21)))) ≤ 70368744177664 * ((BB (2 * fk (E R a 21))) (QQ R a)) ((τ z) (QQ R b)) - … ∧ 70368744177664 * ((BB (2 * fk (E R a 21))) (QQ R a)) ((τ z) (QQ R b)) - sv (cross R a b (E R a 21) (E R b 21) (2 * fk (E R a 21)) z) ≤ NQ (E R a 21) * NQ (E R b 21) * ↑(EJ (fk (E R a 21)))
  · constructor <;> linarith
  --> c : -(NQ (E R a 21) * NQ (E R b 21) * (↑(EJ (fk (E R a 21))) - 1 / 1024)) ≤ … ∧ sv (cross R a b (E R a 21) (E R b 21) (2 * fk (E R a 21)) z) - 70368744177664 * ((BB (2 * fk (E R a 21))) (QQ R a)) ((τ z) (QQ R b)) ≤ …
  --> n : ¬Near R a b z
  --> ⊢ -(NQ (E R a 21) * NQ (E R b 21) * ↑(EJ (fk (E R a 21)))) ≤ 70368744177664 * 0 - … ∧ 70368744177664 * 0 - sv (cross R a b (E R a 21) (E R b 21) (2 * fk (E R a 21)) z) ≤ NQ (E R a 21) * NQ (E R b 21) * ↑(EJ (fk (E R a 21)))
  have := ha.sum hb fun j hj i hi => (abs_of_nonneg (KK_nn ..)).trans_le (KK_far hk (not_lt.1 fun h => n ⟨j, hj, i, hi, h⟩))
  rw [← BB_QQ h, abs_le] at this; constructor <;> linarith
def E1 (k : ℕ) (q : Ch) (A e : ℕ) := |A - §47 * EE k q| ≤ e
def Ens (k : ℕ) (q : Ch) (A0 A1 A2 e : ℕ) := k < 36 ∧ E1 k q A0 e ∧ E1 (k + 1) q A1 e ∧ E1 (k + 1 + 1) q A2 e
lemma EE_nn (k q) : 0 ≤ EE k q := div_nonneg (BB_nn ..) nn
lemma ee_nn (k q) : 0 ≤ ee k q := div_nonneg (BB_nn ..) nn
lemma BB_MQ (kk s) : BB kk (MQ R a b z s) (MQ R a b z s) = BB kk (QQ R a) (QQ R a) + 2 * sg s * BB kk (QQ R a) (τ z (QQ R b)) + BB kk (QQ R b) (QQ R b) := by
  rw [MQ, BB_sq, sg_sq, one_mul, τ, BB_act]
lemma E1.bd (h : E1 k q A0 e) : (A0 - e : ℕ) ≤ §47 * EE k q ∧ §47 * EE k q ≤ (A0 + e : ℕ) := by
  rw [E1, abs_le] at h; have := EE_nn k q; rw [cast_tsub]; push_cast; /-> h : -↑e ≤ ↑A0 - 140737488355328 * EE k q ∧ ↑A0 - 140737488355328 * EE k q ≤ ↑e;  this : 0 ≤ EE k q  ⊢ max (↑A0 - ↑e) 0 ≤ 140737488355328 * EE k q ∧ 140737488355328 * EE k q ≤ ↑A0 + ↑e -/ exact ⟨max_le lin lin, lin⟩
def eb (k : ℕ) (q : Ch) := AL k / 1024 * ee k q
def Eb (k : ℕ) (t : ℝ) (q : Ch) := (1 - t) * eb k q + t * eb (k + 1) q
lemma E1.dif (h : E1 k q A0 e) (l : E1 (k + 1) q A1 e) (hk : k < 38) :
    (A0 - A1 - 2 * e : ℕ) ≤ §47 * ee k q ∧ §47 * ee k q ≤ (A0 + 2 * e - A1 : ℕ) ∧ ebar k A0 A1 e ≤ §47 * eb k q ∧ eb k q ≤ ee k q := by
  rw [E1, abs_le] at h l; have := ee_nn k q; have := EE_split hk q
  --> h : -↑e ≤ ↑A0 - 140737488355328 * EE k q ∧ ↑A0 - 140737488355328 * EE k q ≤ ↑e
  --> l : -↑e ≤ ↑A1 - 140737488355328 * EE (k + 1) q ∧ ↑A1 - 140737488355328 * EE (k + 1) q ≤ ↑e
  --> this✝ : 0 ≤ ee k q;  this : EE k q = ee k q + EE (k + 1) q
  have a : (A0 - A1 - 2 * e : ℕ) ≤ §47 * ee k q := by rw [Nat.sub_sub, cast_tsub]; push_cast; /-> ⊢ max (↑A0 - (↑A1 + 2 * ↑e)) 0 ≤ 140737488355328 * ee k q -/ exact max_le lin lin
  refine ⟨a, by rw [cast_tsub]; push_cast; exact le_max_of_le_left lin, ?_, by grw [eb, (window hk (x := 0) sp).1]; /-> ⊢ ↑1024 / 1024 * ee k q ≤ ee k q -/ simp⟩
  --> ⊢ ↑(ebar k A0 A1 e) ≤ 140737488355328 * eb k q
  have := (div_bd _ 1024).1.trans a
  --> this : ↑((A0 - A1 - 2 * e) / 1024) * ↑1024 ≤ 140737488355328 * ee k q
  rw [ebar, eb]; push_cast at this ⊢; /-> this : ↑((A0 - A1 - 2 * e) / 1024) * 1024 ≤ 140737488355328 * ee k q  ⊢ ↑((A0 - A1 - 2 * e) / 1024) * ↑(AL k) ≤ 140737488355328 * (↑(AL k) / 1024 * ee k q) -/ linear_combination AL k / 1024 * this
lemma En_eq (h : k < 38) (t q) : En k t q = (1 - t) * EE k q + t * EE (k + 1) q := by rw [En, EE_split h]; /-> ⊢ ee k q + EE (k + 1) q - t * ee k q = (1 - t) * (ee k q + EE (k + 1) q) + t * EE (k + 1) q -/ ring
lemma I01.mix (h : I01 t) {x y u v : ℝ} (a : x ≤ u) (b : y ≤ v) : (1 - t) * x + t * y ≤ (1 - t) * u + t * v := by nlinarith [h.1, h.2]
lemma exp_dif (x y : ℝ) : exp (-x) - exp (-y) ≤ exp (-x) * (y - x) := by
  rw [show -y = -x + (x - y) by ring, exp_add]; /-> ⊢ rexp (-x) - rexp (-x) * rexp (x - y) ≤ rexp (-x) * (y - x) -/ linear_combination exp (-x) * add_one_le_exp (x - y)
lemma dlog_bd (hk : k < 37) (ht : I01 t) {lo hi : ℕ} (a : lo ≤ §47 * Eb k t q) (b : §47 * En k t q ≤ hi) : Ub (DD k t q) (dlog lo hi - §55) := by
  have c : DD k t q ≤ exp (-(lo / §47)) - exp (-(hi / §47)) := sub_le_sub ((FF_le hk ht.1 ht.2 q).trans (exp_le_exp.2 (show -Eb k t q ≤ _ from lin))) (exp_le_exp.2 lin)
  have d := exp_ub (x := -(lo / §47)) (a := -lo) (by push_cast; /-> ⊢ 140737488355328 * -(↑lo / 140737488355328) ≤ -↑lo -/ linarith)
  --> d : Ub (rexp (-(↑lo / 140737488355328))) (-↑lo)
  refine .of (DD_nn ..) (c.trans ?_)
  --> ⊢ rexp (-(↑lo / 140737488355328)) - rexp (-(↑hi / 140737488355328)) ≤ L (↑(dlog lo hi) - 36028797018963968)
  rw [dlog_eq]; split_ifs
  --> h✝ : 140737488355328 + lo ≤ hi  ⊢ … ≤ L (↑(36028797018963968 - lo) - 36028797018963968)
  · exact (sub_le_self _ pos).trans d.mono.le
  --> h✝ : ¬140737488355328 + lo ≤ hi
  --> ⊢ … ≤ L (↑(lg (hi - lo) + 31443862737141143 - lo) - 36028797018963968)
  refine (exp_dif ..).trans (le_trans ?_ (d.mul ((ubN (hi - lo)).div (ap2 47).lo)).mono.le)
  --> ⊢ rexp (-(↑lo / 140737488355328)) * (↑hi / 140737488355328 - ↑lo / 140737488355328) ≤ rexp (-(↑lo / 140737488355328)) * (↑(hi - lo) / 2 ^ 47)
  grw [cast_tsub, ← le_max_left]; /-> ⊢ … ≤ rexp (-(↑lo / 140737488355328)) * ((↑hi - ↑lo) / 2 ^ 47) -/ linarith
lemma Ens.dbar (h : Ens k q A0 A1 A2 e) (ht : I01 t) (hj : j < §28 → InS j t) : Ub (DD k t q) (dbar k A0 A1 A2 e j - §55) := by
  obtain ⟨hk, a, b, c⟩ := h
  --> hk : k < 36;  a : E1 k q A0 e;  b : E1 (k + 1) q A1 e;  c : E1 (k + 1 + 1) q A2 e
  have u := (a.dif b om).2.2.1; have v := (b.dif c om).2.2.1
  --> u : ↑(ebar k A0 A1 e) ≤ 140737488355328 * eb k q
  --> v : ↑(ebar (k + 1) A1 A2 e) ≤ 140737488355328 * eb (k + 1) q
  simp only [dbar_eq]; split_ifs with l <;> apply dlog_bd om ht <;> simp only [Eb, En_eq (om : k < 38)]
  --> l : j < 268435456
  --> ⊢ ↑(lerpL (ebar k A0 A1 e) (ebar (k + 1) A1 A2 e) j) ≤ 140737488355328 * ((1 - t) * eb k q + t * eb (k + 1) q)
  · grw [((hj l).lerp ..).1, ht.mix u v]; /-> ⊢ (1 - t) * (140737488355328 * eb k q) + t * (140737488355328 * eb (k + 1) q) ≤ … -/ linarith
  --> l : j < 268435456
  --> ⊢ 140737488355328 * ((1 - t) * EE k q + t * EE (k + 1) q) ≤ ↑(lerpU (A0 + e) (A1 + e) j)
  · grw [← ((hj l).lerp ..).2, ← ht.mix a.bd.2 b.bd.2]; /-> ⊢ … ≤ (1 - t) * (140737488355328 * EE k q) + t * (140737488355328 * EE (k + 1) q) -/ linarith
  --> l : ¬j < 268435456
  --> ⊢ ↑(min (ebar k A0 A1 e) (ebar (k + 1) A1 A2 e)) ≤ 140737488355328 * ((1 - t) * eb k q + t * eb (k + 1) q)
  · push_cast; /-> ⊢ min ↑(ebar k A0 A1 e) ↑(ebar (k + 1) A1 A2 e) ≤ 140737488355328 * ((1 - t) * eb k q + t * eb (k + 1) q) -/ linarith [ht.mix ((min_le_left _ (ebar (k + 1) A1 A2 e : ℝ)).trans u) ((min_le_right (ebar k A0 A1 e : ℝ) _).trans v)]
  --> l : ¬j < 268435456  ⊢ 140737488355328 * ((1 - t) * EE k q + t * EE (k + 1) q) ≤ ↑(A0 + e)
  · linarith [a.bd.2, En_eq (om : k < 38) t q, En.eq_1 k t q, mul_nonneg ht.1 (ee_nn k q)]

def pv (P : ℕ) (x : ℝ) := ∑ i ∈ range (pdeg P), sv (PC (P / §13 + i)) * x ^ i
def poly (P : ℕ) (t : ℝ) := pv P (2 * t - 1) * unit (psc P)
lemma I01.abs (h : I01 t) : |2 * t - 1| ≤ 1 := abs_le.2 ⟨by linarith [h.1], by linarith [h.2]⟩
lemma pow_unit {x : ℝ} (h : |x| ≤ 1) (c : ℝ) (n : ℕ) : |c * x ^ n| ≤ |c| := norm_mul_unit c (by grw [abs_pow, h, one_pow])
lemma horner_succ (o j n s) : horner o j (n + 1) s = horner o j n (hone (PC (o + n)) j s) := by
  induction n using Nat.strong_induction_on generalizing s with | _ n ih
  --> ih : ∀ m < n, ∀ (s : ℕ), horner o j (m + 1) s = horner o j m (hone (PC (o + m)) j s)
  rw [horner_eq, horner_eq o j n]
  --> ⊢ (have r := hopt o j (n + 1 - 3) (hopt o j (n + 1 - 2) (hopt o j (n + 1 - 1) (hopt o j (n + 1) s))); if n + 1 ≤ 4 then r else horner o j (n + 1 - 4) r) = have r := hopt o j (n - 3) (hopt o j (n - 2) (hopt o j (n - 1) (hopt o j n (hone (PC (o + n)) j s)))); if n ≤ 4 then r else horner o j (n - 4) r
  rcases n with _ | _ | _ | _ | _ | n <;> simp [hopt_eq]
  --> ih : ∀ m < 0 + 1 + 1 + 1 + 1, ∀ (s : ℕ), horner o j (m + 1) s = horner o j m (hone (PC (o + m)) j s)
  --> ⊢ horner o j 1 (hone (PC (o + 1)) j (hone (PC (o + 2)) j (hone (PC (o + 3)) j (hone (PC (o + 4)) j s)))) = hone (PC o) j (hone (PC (o + 1)) j (hone (PC (o + 2)) j (hone (PC (o + 3)) j (hone (PC (o + 4)) j s))))
  rw [horner_eq]; simp [hopt_eq]; /-> ih : ∀ m < n + 1 + 1 + 1 + 1 + 1, ∀ (s : ℕ), horner o j (m + 1) s = horner o j m (hone (PC (o + m)) j s)  ⊢ (long) -/ exact ih _ om _
lemma horner_bd {x : ℝ} (h : |x| ≤ 1) (hj : j = (x + 1) * §27) (o n s : ℕ) (hs : |(s - §58 : ℝ)| + ∑ i ∈ range n, |sv (PC (o + i))| + n ≤ §57) :
    |horner o j n s - §58 - (s - §58) * x ^ n - ∑ i ∈ range n, sv (PC (o + i)) * x ^ i| ≤ n := by
  induction n generalizing s with
  --> hs : |↑s - 288230376151711744| + ∑ i ∈ range 0, |sv (PC (o + i))| + ↑0 ≤ 144115188075855872
  --> ⊢ |↑(horner o j 0 s) - 288230376151711744 - (↑s - 288230376151711744) * x ^ 0 - ∑ i ∈ range 0, sv (PC (o + i)) * x ^ i| ≤ ↑0
  | zero => rw [horner_eq]; /-> ⊢ |↑(have r := hopt o j (0 - 3) (hopt o j (0 - 2) (hopt o j (0 - 1) (hopt o j 0 s))); if 0 ≤ 4 then r else horner o j (0 - 4) r) - 288230376151711744 - (↑s - 288230376151711744) * x ^ 0 - …| ≤ ↑0 -/ simp [hopt_eq]
  | succ n ih =>
    --> ih : ∀ (s : ℕ), |↑s - 288230376151711744| + ∑ i ∈ range n, |sv (PC (o + i))| + ↑n ≤ 144115188075855872 → |↑(horner o j n s) - 288230376151711744 - (↑s - 288230376151711744) * x ^ n - ∑ i ∈ range n, sv (PC (o + i)) * x ^ i| ≤ ↑n
    --> hs : |↑s - 288230376151711744| + ∑ i ∈ range (n + 1), |sv (PC (o + i))| + ↑(n + 1) ≤ 144115188075855872
    --> ⊢ |↑(horner o j (n + 1) s) - 288230376151711744 - (↑s - 288230376151711744) * x ^ (n + 1) - ∑ i ∈ range (n + 1), sv (PC (o + i)) * x ^ i| ≤ ↑(n + 1)
    rw [horner_succ, hone_eq]; simp only [sum_range_succ] at hs ⊢
    --> hs : |↑s - 288230376151711744| + (∑ i ∈ range n, |sv (PC (o + i))| + |sv (PC (o + n))|) + ↑(n + 1) ≤ 144115188075855872
    --> ⊢ |↑(horner o j n (offs 576460752303423488 (PC (o + n) / 2) (PC (o + n)) + m28 s (2 * j) - (s + j * 2147483648))) - 288230376151711744 - … - (∑ i ∈ range n, sv (PC (o + i)) * x ^ i + sv (PC (o + n)) * x ^ n)| ≤ ↑(n + 1)
    generalize PC (o + n) = c at *
    --> c : ℕ
    --> hs : |↑s - 288230376151711744| + (∑ i ∈ range n, |sv (PC (o + i))| + |sv c|) + ↑(n + 1) ≤ 144115188075855872
    --> ⊢ |↑(horner o j n (offs 576460752303423488 (c / 2) c + m28 s (2 * j) - (s + j * 2147483648))) - 288230376151711744 - … - (… + sv c * x ^ n)| ≤ ↑(n + 1)
    generalize e : _ - (s + j * _) = r
    --> r : ℕ;  e : offs 576460752303423488 (c / 2) c + m28 s (2 * j) - (s + j * 2147483648) = r
    --> ⊢ |↑(horner o j n r) - 288230376151711744 - … - …| ≤ ↑(n + 1)
    have a := m28_bd s (2 * j); have b : |_| ≤ _ := norm_mul_unit (s - §58) h
    --> a : ↑(m28 s (2 * j)) * 268435456 ≤ ↑s * ↑(2 * j) ∧ ↑s * ↑(2 * j) ≤ ↑(m28 s (2 * j)) * 268435456 + 268435456
    --> b : |(↑s - 288230376151711744) * x| ≤ |↑s - 288230376151711744|
    have p : 0 ≤ ∑ i ∈ range n, |sv (PC (o + i))| + n := pos
    have := abs_le.1 b; have := abs_le.1 (le_refl |sv c|)
    --> this✝ : -|↑s - 288230376151711744| ≤ (↑s - 288230376151711744) * x ∧ (↑s - 288230376151711744) * x ≤ |↑s - 288230376151711744|
    --> this : -|sv c| ≤ sv c ∧ sv c ≤ |sv c|
    replace e := congrArg (Nat.cast (R := ℝ)) e
    --> e : ↑(offs 576460752303423488 (c / 2) c + m28 s (2 * j) - (s + j * 2147483648)) = ↑r
    rw [cast_tsub] at e; push_cast [offs_max, hj] at e a hs ⊢
    --> e : max (max (576460752303423488 + sg c * ↑(c / 2)) 0 + ↑(m28 s (2 * j)) - (↑s + (x + 1) * 134217728 * 2147483648)) 0 = ↑r
    --> a : ↑(m28 s (2 * j)) * 268435456 ≤ ↑s * (2 * ((x + 1) * 134217728)) ∧ ↑s * (2 * ((x + 1) * 134217728)) ≤ …
    --> hs : |↑s - 288230376151711744| + (∑ i ∈ range n, |sv (PC (o + i))| + |sv c|) + (↑n + 1) ≤ 144115188075855872
    --> ⊢ |↑(horner o j n r) - 288230376151711744 - (↑s - 288230376151711744) * x ^ (n + 1) - (∑ i ∈ range n, sv (PC (o + i)) * x ^ i + sv c * x ^ n)| ≤ ↑n + 1
    rw [← sv, max_eq_left (a := _ + _) lin, max_eq_left lin] at e
    --> e : 576460752303423488 + sv c + ↑(m28 s (2 * j)) - (↑s + (x + 1) * 134217728 * 2147483648) = ↑r
    have u := ih r (by linarith [(abs_le.2 ⟨lin, lin⟩ : |(r - §58 : ℝ)| ≤ |(s - §58 : ℝ)| + |sv c| + 1)])
    --> u : |↑(horner o j n r) - 288230376151711744 - (↑r - 288230376151711744) * x ^ n - ∑ i ∈ range n, sv (PC (o + i)) * x ^ i| ≤ ↑n
    have v := (pow_unit h (r - §58 - sv c - (s - §58) * x) n).trans (abs_le.2 ⟨lin, lin⟩ : _ ≤ (1 : ℝ))
    --> v : |(↑r - 288230376151711744 - sv c - (↑s - 288230376151711744) * x) * x ^ n| ≤ 1
    rw [abs_le] at u v ⊢; rw [pow_succ]; constructor <;> linarith only [u.1, u.2, v.1, v.2]
lemma peval_bd {P} (hP : cterms P 0 ≤ §56) (hj : j ≤ §28) (ht : I01 t) {h : ℝ} (hh : |t * §28 - j| ≤ h) : |pv P (2 * t - 1) - sv (peval P j)| ≤ cterms P 1 * h / §27 + pdeg P := by
  rify at hj
  --> hj : ↑j ≤ 268435456
  have x := I01.abs (t := j / §28) ⟨pos, lin⟩
  --> x : |2 * (↑j / 268435456) - 1| ≤ 1
  refine (abs_sub_le _ (pv P (2 * (j / §28) - 1)) _).trans (add_le_add ?_ ?_)
  --> ⊢ |pv P (2 * t - 1) - pv P (2 * (↑j / 268435456) - 1)| ≤ ↑(cterms P 1) * h / 134217728
  · simp only [cterms_eq, one_ne_zero, if_false, Nat.cast_sum, sum_mul, sum_div]
    --> ⊢ … ≤ ∑ i ∈ range (pdeg P), ↑(PC (P / 8192 + i) / 2 * i) * h / 134217728
    refine sum_near fun i _ => ?_
    --> i : ℕ;  x✝ : i ∈ range (pdeg P)
    --> ⊢ |sv (PC (P / 8192 + i)) * (2 * t - 1) ^ i - sv (PC (P / 8192 + i)) * (2 * (↑j / 268435456) - 1) ^ i| ≤ …
    rw [abs_le] at hh
    --> hh : -h ≤ t * 268435456 - ↑j ∧ t * 268435456 - ↑j ≤ h
    grw [← mul_sub, abs_mul, sv_abs, abs_pow_sub_pow_le, x, ht.abs, (abs_le.2 ⟨lin, lin⟩ : |2 * t - 1 - (2 * (j / §28) - 1)| ≤ h / §27)]; simp; /-> ⊢ ↑(PC (P / 8192 + i) / 2) * (h / 134217728 * ↑i) ≤ ↑(PC (P / 8192 + i) / 2) * ↑i * h / 134217728 -/ linarith
  --> ⊢ |pv P (2 * (↑j / 268435456) - 1) - sv (peval P j)| ≤ ↑(pdeg P)
  have := horner_bd (j := j) x rg (P / §13) (pdeg P) §58 (by
    --> ⊢ |↑288230376151711744 - 288230376151711744| + ∑ i ∈ range (pdeg P), |sv (PC (P / 8192 + i))| + ↑(pdeg P) ≤ 144115188075855872
    have : pdeg P < 64 := Nat.mod_lt _ om
    simp [cterms_eq, sv_abs] at hP ⊢; norm_cast; /-> hP : ∑ x ∈ range (pdeg P), PC (P / 8192 + x) / 2 ≤ 72057594037927936  ⊢ ∑ x ∈ range (pdeg P), PC (P / 8192 + x) / 2 + pdeg P ≤ 144115188075855872 -/ omega)
  --> this : |↑(horner (P / 8192) j (pdeg P) 288230376151711744) - 288230376151711744 - (↑288230376151711744 - 288230376151711744) * (2 * (↑j / 268435456) - 1) ^ pdeg P - ∑ i ∈ range (pdeg P), sv (PC (P / 8192 + i)) * (2 * (↑j / 268435456) - 1) ^ i| ≤ ↑(pdeg P)
  rw [abs_sub_comm]; /-> ⊢ |sv (peval P j) - pv P (2 * (↑j / 268435456) - 1)| ≤ ↑(pdeg P) -/ simpa [peval_eq, sv_sd, pv] using this
lemma ap_unit (P) : Ap (unit (psc P)) (-(56 + psc P) * 97551793252583) 200 ∧ psc P < 128 := by
  have : psc P < 128 := Nat.mod_lt _ om
  exact ⟨unit_eq _ ▸ (ap1.div (ap2 _)).mono, this⟩
lemma polyok_dec {P r W l x} (h : polyok P r W l = 1) (hj : InS j t) (x1 : x ≤ 2048) (x2 : x ≤ l * (j / §24)) : Ub (poly P t) (W / 2 - §55 - x * §40) := by
  obtain ⟨a, -, c⟩ := of_ite (polyok_eq .. ▸ h)
  --> a : cterms P 0 ≤ 72057594037927936
  --> c : l = 0 ∧ cterms P 0 ≤ exL (W / 2 + (56 + psc P) * 97551793252583 - 524288) ∨ 0 < hstep P W ∧ ∀ i < 268435455 / (2 * hstep P W) + 1, peval P (min 268435456 ((2 * i + 1) * hstep P W)) / 2 + m28 (cterms P 1) (2 * hstep P W) + 1 + pdeg P ≤ exL (W / 2 + (56 + psc P) * 97551793252583 - 524288 - min 2048 (l * (((2 * i + 1) * hstep P W + hstep P W - 1) / 16777216)) * 1099511627776)
  obtain ⟨u, _⟩ := ap_unit P
  --> u : Ap (unit (psc P)) (-(56 + ↑(psc P)) * 97551793252583) 200;  right✝ : psc P < 128
  have ht := hj.i; obtain ⟨j0, j1, j2⟩ := hj
  --> ht : I01 t;  j0 : j < 268435456;  j1 : ↑j ≤ t * 268435456;  j2 : t * 268435456 ≤ ↑j + 1
  generalize hl : W / 2 + _ - _ = L, hstep P W = s at c
  --> L s : ℕ;  hl : W / 2 + (56 + psc P) * 97551793252583 - 524288 = L
  --> c : l = 0 ∧ cterms P 0 ≤ exL L ∨ 0 < s ∧ ∀ i < 268435455 / (2 * s) + 1, peval P (min 268435456 ((2 * i + 1) * s)) / 2 + m28 (cterms P 1) (2 * s) + 1 + pdeg P ≤ exL (L - min 2048 (l * (((2 * i + 1) * s + s - 1) / 16777216)) * 1099511627776)
  have K (y) (_ : x ≤ y ∧ y ≤ 2048) (k : |pv P (2 * t - 1)| ≤ exL (L - y * §40)) : Ub (poly P t) (W / 2 - §55 - x * §40) := (Ub.mul ⟨k.trans (exL_le _)⟩ u.ub).mono (by clear c; /-> y : ℕ;  x✝ : x ≤ y ∧ y ≤ 2048;  k : |pv P (2 * t - 1)| ≤ ↑(exL (L - y * 1099511627776))  ⊢ ↑(L - y * 1099511627776) - 36028797018963968 + (-(56 + ↑(psc P)) * 97551793252583 + 200) ≤ ↑W / 2 - 36028797018963968 - ↑x * 1099511627776 -/ omega)
  rcases c with ⟨rfl, c⟩ | ⟨s0, c⟩
  --> c : cterms P 0 ≤ exL L;  h : polyok P r W 0 = 1;  x2 : x ≤ 0 * (j / 16777216)
  · refine K 0 om ?_; rw [zero_mul, Nat.sub_zero]; grw [← c, cterms_eq, Nat.cast_sum]; /-> ⊢ |pv P (2 * t - 1)| ≤ ∑ x ∈ range (pdeg P), ↑(PC (P / 8192 + x) / 2 * if 0 = 0 then 1 else x) -/ exact norm_sum_le_of_le (E := ℝ) _ fun i _ => (pow_unit ht.abs ..).trans (by simp [sv_abs])
  --> s0 : 0 < s
  --> c : ∀ i < 268435455 / (2 * s) + 1, peval P (min 268435456 ((2 * i + 1) * s)) / 2 + m28 (cterms P 1) (2 * s) + 1 + pdeg P ≤ exL (L - min 2048 (l * (((2 * i + 1) * s + s - 1) / 16777216)) * 1099511627776)
  have d : (2 * (j / (2 * s)) + 1) * s ≤ j + s ∧ j < (2 * (j / (2 * s)) + 1) * s + s := by constructor <;> nlinarith only [j.div_mul_le_self (2 * s), Nat.lt_div_mul_add (a := j) (om : 0 < 2 * s)]
  specialize c (j / (2 * s)) (Nat.lt_add_one_of_le (Nat.div_le_div_right om))
  --> c : peval P (min 268435456 ((2 * (j / (2 * s)) + 1) * s)) / 2 + m28 (cterms P 1) (2 * s) + 1 + pdeg P ≤ exL (L - min 2048 (l * (((2 * (j / (2 * s)) + 1) * s + s - 1) / 16777216)) * 1099511627776)
  refine K _ ⟨le_min x1 (x2.trans (Nat.mul_le_mul_left l (Nat.div_le_div_right (Nat.le_sub_one_of_lt d.2)))), min_le_left ..⟩ ?_
  --> ⊢ |pv P (2 * t - 1)| ≤ ↑(exL (L - min 2048 (l * (((2 * (j / (2 * s)) + 1) * s + s - 1) / 16777216)) * 1099511627776))
  generalize hi : min §28 (_ * s) = i at c
  --> i : ℕ;  hi : min 268435456 ((2 * (j / (2 * s)) + 1) * s) = i
  --> c : peval P i / 2 + m28 (cterms P 1) (2 * s) + 1 + pdeg P ≤ …
  have d : i ≤ j + s ∧ j + 1 ≤ i + s := om
  have v := peval_bd a (j := i) om ht (h := s) (by rify at d; /-> d : ↑i ≤ ↑j + ↑s ∧ ↑j + 1 ≤ ↑i + ↑s  ⊢ |t * 268435456 - ↑i| ≤ ↑s -/ exact abs_le.2 ⟨lin, lin⟩)
  --> v : |pv P (2 * t - 1) - sv (peval P i)| ≤ ↑(cterms P 1) * ↑s / 134217728 + ↑(pdeg P)
  have := m28_bd (cterms P 1) (2 * s)
  --> this : ↑(m28 (cterms P 1) (2 * s)) * 268435456 ≤ ↑(cterms P 1) * ↑(2 * s) ∧ ↑(cterms P 1) * ↑(2 * s) ≤ ↑(m28 (cterms P 1) (2 * s)) * 268435456 + 268435456
  grw [← abs_sub_abs_le_abs_sub, sv_abs] at v
  --> v : |pv P (2 * t - 1)| - ↑(peval P i / 2) ≤ ↑(cterms P 1) * ↑s / 134217728 + ↑(pdeg P)
  grw [← c]; push_cast at this ⊢; /-> this : … ≤ ↑(cterms P 1) * (2 * ↑s) ∧ ↑(cterms P 1) * (2 * ↑s) ≤ …  ⊢ |pv P (2 * t - 1)| ≤ ↑(peval P i / 2) + ↑(m28 (cterms P 1) (2 * s)) + 1 + ↑(pdeg P) -/ linarith only [this.2, v]
lemma polyok_ok {P r W l} (h : polyok P r W l = 1) : cterms P 0 ≤ §56 ∧ (∀ w j t, InS j t → Bn w (pball w P r j) (poly P t)) ∧ ∀ t, I01 t → Ub (poly P t) (W / 2 - §55) := by
  obtain ⟨a, b, -⟩ := of_ite (polyok_eq .. ▸ h)
  --> a : cterms P 0 ≤ 72057594037927936;  b : cterms P 1 / 134217728 + 1 + pdeg P ≤ r
  obtain ⟨u, _⟩ := ap_unit P
  --> u : Ap (unit (psc P)) (-(56 + ↑(psc P)) * 97551793252583) 200;  right✝ : psc P < 128
  refine ⟨a, fun w j t h => pball_eq .. ▸ bn_ball w ?_ u.mono, fun t ht => ?_⟩
  --> w j : ℕ;  t : ℝ;  h : InS j t  ⊢ |pv P (2 * t - 1) - sv (peval P j)| ≤ ↑r
  · grw [peval_bd a h.lt.le h.i (h := 1) (by cases h; exact abs_le.2 ⟨lin, lin⟩), ← b]
    --> ⊢ ↑(cterms P 1) * 1 / 134217728 + ↑(pdeg P) ≤ ↑(cterms P 1 / 134217728 + 1 + pdeg P)
    have := div_bd (cterms P 1) §27; push_cast at *; /-> this : ↑(cterms P 1 / 134217728) * 134217728 ≤ ↑(cterms P 1) ∧ ↑(cterms P 1) + 1 ≤ ↑(cterms P 1 / 134217728) * 134217728 + 134217728  ⊢ ↑(cterms P 1) * 1 / 134217728 + ↑(pdeg P) ≤ ↑(cterms P 1 / 134217728) + 1 + ↑(pdeg P) -/ linarith
  --> t : ℝ;  ht : I01 t
  obtain ⟨j, k⟩ : ∃ j, InS j t := by
    rcases ht.2.eq_or_lt with rfl | h
    --> ht : I01 1  ⊢ ∃ j, InS j 1
    · exact ⟨268435455, nn, nn, nn⟩
    --> h : t < 1
    have := ht.1
    --> this : 0 ≤ t
    exact ⟨⌊t * §28⌋₊, (Nat.floor_lt pos).2 (by simpa), Nat.floor_le pos, (Nat.lt_floor_add_one _).le⟩
  exact (polyok_dec (x := 0) h k om om).mono
set_option allowUnsafeReducibility true in
attribute [irreducible] Nat.mul Nat.sub Int.subNatNat

end Numerics
end
end

section -- U.Part

/-! Particles, their weights, and bounds on their interaction. -/
noncomputable section
open Real Finset
namespace Numerics
variable [Fx] [Sz] {R R' : ℕ → ℕ → ℕ} {a b z j x y : ℕ} {t : ℝ} {q : Ch}
structure Ok (R : ℕ → ℕ → ℕ) (a : ℕ) : Prop where
  cl : fcl S[a] < 3
  sh : Shape R a
  en : Ens k[a] (QQ R a) (E R a 18) (E R a 19) (E R a 20) (er S[a])
  gd : good (E R a 17) (E R a 18) (E R a 19) (E R a 20) S[a] (E R a 22) (E R a 23) (E R a 24) = 1
  ng : fng S[a] = 8 ∨ a < NL ∧ 8 % fng S[a] = 0
def Ok.g (h : Ok R a) := of_ite ((good_eq ..).symm.trans h.gd)
lemma Ok.k (h : Ok R a) : k[a] < 35 := h.g.1
variable {k : ℕ}
lemma Ok.n (h : Ok R a) : 0 < n[a] := h.g.2.1
lemma Ok.ngs (h : Ok R a) : fng S[a] = 1 ∨ fng S[a] = 2 ∨ fng S[a] = 4 ∨ fng S[a] = 8 :=
  (by decide : ∀ n < 16, n = 8 ∨ 8 % n = 0 → n = 1 ∨ n = 2 ∨ n = 4 ∨ n = 8) _ (Nat.mod_lt _ om) (h.ng.imp_right (·.2))
lemma Ok.dif (h : Ok R a) : type_of% (h.en.2.1.dif h.en.2.2.1 (h.k.trans om)) := h.en.2.1.dif h.en.2.2.1 (h.k.trans om)
def Rng (x : ℕ) (N : ℝ) := (x % 4096 : ℕ) ≤ 32 * N ∧ (x / 4096 % 4096 < 2048 → 32 * N ≤ (x / 4096 % 4096 : ℕ))
def Nb (k : ℕ) (t : ℝ) (q : Ch) (x : ℕ) := Rng x (Eb k t q) ∧ Rng (x / §24) (En k t q)
lemma Rng.mono {N} (h : Rng x N) (a : y % 4096 ≤ x % 4096) (b : x / 4096 % 4096 ≤ y / 4096 % 4096) : Rng y N :=
  ⟨by grw [a, h.1], fun c => by grw [h.2 om, b]⟩
lemma En_bd (hk : k < 38) (ht : I01 t) (q) : EE (k + 1) q ≤ En k t q ∧ En k t q ≤ EE k q := by
  rw [En, EE_split hk]; /-> ⊢ EE (k + 1) q ≤ ee k q + EE (k + 1) q - t * ee k q ∧ ee k q + EE (k + 1) q - t * ee k q ≤ ee k q + EE (k + 1) q -/ constructor <;> nlinarith [ee_nn k q, ht.1, ht.2]
lemma Ok.nb (h : Ok R a) (ht : I01 t) : Nb k[a] t (QQ R a) (E R a 22) ∧ Nb k[a] t (QQ R a) (CW (k[a] * 3 + fcl S[a])) := by
  obtain ⟨hk, -, -, -, a1, a2, a3, a4, -, b1, b2, b3, b4, -⟩ := h.g
  --> hk : fk (E R a 21) < 35
  --> a1 : nlo 0 (E R a 22) * 4398046511104 ≤ min (ebar (fk (E R a 21)) (E R a 18) (E R a 19) (er (E R a 21))) (ebar (fk (E R a 21) + 1) (E R a 19) (E R a 20) (er (E R a 21)))
  --> a2 : 2048 ≤ nhi 0 (E R a 22) ∨ max (E R a 18 + 2 * er (E R a 21) - E R a 19) (E R a 19 + 2 * er (E R a 21) - E R a 20) ≤ nhi 0 (E R a 22) * 4398046511104
  --> a3 : nlo 1 (E R a 22) * 4398046511104 ≤ E R a 19 - er (E R a 21)
  --> a4 : 2048 ≤ nhi 1 (E R a 22) ∨ E R a 18 + er (E R a 21) ≤ nhi 1 (E R a 22) * 4398046511104
  --> b1 : nlo 0 (CW (fk (E R a 21) * 3 + fcl (E R a 21))) ≤ nlo 0 (E R a 22)
  --> b2 : nhi 0 (E R a 22) ≤ nhi 0 (CW (fk (E R a 21) * 3 + fcl (E R a 21)))
  --> b3 : nlo 1 (CW (fk (E R a 21) * 3 + fcl (E R a 21))) ≤ nlo 1 (E R a 22)
  --> b4 : nhi 1 (E R a 22) ≤ nhi 1 (CW (fk (E R a 21) * 3 + fcl (E R a 21)))
  obtain ⟨-, e0, e1, e2⟩ := h.en
  --> e0 : E1 (fk (E R a 21)) (QQ R a) (E R a 18) (er (E R a 21))
  --> e1 : E1 (fk (E R a 21) + 1) (QQ R a) (E R a 19) (er (E R a 21))
  --> e2 : E1 (fk (E R a 21) + 1 + 1) (QQ R a) (E R a 20) (er (E R a 21))
  obtain ⟨-, c1, c2, c3⟩ := h.dif; obtain ⟨-, d1, d2, d3⟩ := e1.dif e2 om
  --> c1 : 140737488355328 * ee (fk (E R a 21)) (QQ R a) ≤ ↑(E R a 18 + 2 * er (E R a 21) - E R a 19)
  --> c2 : ↑(ebar (fk (E R a 21)) (E R a 18) (E R a 19) (er (E R a 21))) ≤ 140737488355328 * eb (fk (E R a 21)) (QQ R a)
  --> c3 : eb (fk (E R a 21)) (QQ R a) ≤ ee (fk (E R a 21)) (QQ R a)
  --> d1 : 140737488355328 * ee (fk (E R a 21) + 1) (QQ R a) ≤ ↑(E R a 19 + 2 * er (E R a 21) - E R a 20)
  --> d2 : ↑(ebar (fk (E R a 21) + 1) (E R a 19) (E R a 20) (er (E R a 21))) ≤ 140737488355328 * eb (fk (E R a 21) + 1) (QQ R a)
  --> d3 : eb (fk (E R a 21) + 1) (QQ R a) ≤ ee (fk (E R a 21) + 1) (QQ R a)
  simp only [nlo, nhi, if_true, one_ne_zero, if_false, le_min_iff, max_le_iff] at a1 a2 a3 a4 b1 b2 b3 b4
  --> a1 : E R a 22 % 4096 * 4398046511104 ≤ ebar (fk (E R a 21)) (E R a 18) (E R a 19) (er (E R a 21)) ∧ E R a 22 % 4096 * 4398046511104 ≤ ebar (fk (E R a 21) + 1) (E R a 19) (E R a 20) (er (E R a 21))
  --> a2 : 2048 ≤ E R a 22 / 4096 % 4096 ∨ E R a 18 + 2 * er (E R a 21) - E R a 19 ≤ E R a 22 / 4096 % 4096 * 4398046511104 ∧ E R a 19 + 2 * er (E R a 21) - E R a 20 ≤ E R a 22 / 4096 % 4096 * 4398046511104
  --> a3 : E R a 22 / 16777216 % 4096 * 4398046511104 ≤ E R a 19 - er (E R a 21)
  --> a4 : 2048 ≤ E R a 22 / 16777216 / 4096 % 4096 ∨ E R a 18 + er (E R a 21) ≤ E R a 22 / 16777216 / 4096 % 4096 * 4398046511104
  --> b1 : CW (fk (E R a 21) * 3 + fcl (E R a 21)) % 4096 ≤ E R a 22 % 4096
  --> b2 : E R a 22 / 4096 % 4096 ≤ CW (fk (E R a 21) * 3 + fcl (E R a 21)) / 4096 % 4096
  --> b3 : CW (fk (E R a 21) * 3 + fcl (E R a 21)) / 16777216 % 4096 ≤ E R a 22 / 16777216 % 4096
  --> b4 : E R a 22 / 16777216 / 4096 % 4096 ≤ CW (fk (E R a 21) * 3 + fcl (E R a 21)) / 16777216 / 4096 % 4096
  suffices n : Nb _ _ _ _ from ⟨n, n.1.mono b1 b2, n.2.mono b3 b4⟩
  --> ⊢ Nb (fk (E R a 21)) t (QQ R a) (E R a 22)
  have := En_bd (k := k[a]) om ht (QQ R a)
  --> this : EE (fk (E R a 21) + 1) (QQ R a) ≤ En (fk (E R a 21)) t (QQ R a) ∧ En (fk (E R a 21)) t (QQ R a) ≤ EE (fk (E R a 21)) (QQ R a)
  have l {x y : ℕ} {N : ℝ} (a : x * §42 ≤ y) (b : y ≤ §47 * N) : x ≤ 32 * N := by rify at a; /-> a : ↑x * 4398046511104 ≤ ↑y -/ linarith only [a, b]
  have u {x y : ℕ} {N : ℝ} (a : y ≤ x * §42) (b : §47 * N ≤ y) : 32 * N ≤ x := by rify at a; /-> a : ↑y ≤ ↑x * 4398046511104 -/ linarith only [a, b]
  refine ⟨⟨?_, fun c => ?_⟩, ?_, fun c => ?_⟩
  --> ⊢ ↑(E R a 22 % 4096) ≤ 32 * Eb (fk (E R a 21)) t (QQ R a)
  · rw [Eb]; /-> ⊢ ↑(E R a 22 % 4096) ≤ 32 * ((1 - t) * eb (fk (E R a 21)) (QQ R a) + t * eb (fk (E R a 21) + 1) (QQ R a)) -/ linarith only [ht.mix (l a1.1 c2) (l a1.2 d2)]
  --> c : E R a 22 / 4096 % 4096 < 2048  ⊢ 32 * Eb (fk (E R a 21)) t (QQ R a) ≤ ↑(E R a 22 / 4096 % 4096)
  · have := a2.resolve_left c.not_ge; rw [Eb]; /-> this : E R a 18 + 2 * er (E R a 21) - E R a 19 ≤ E R a 22 / 4096 % 4096 * 4398046511104 ∧ E R a 19 + 2 * er (E R a 21) - E R a 20 ≤ E R a 22 / 4096 % 4096 * 4398046511104  ⊢ 32 * ((1 - t) * eb (fk (E R a 21)) (QQ R a) + t * eb (fk (E R a 21) + 1) (QQ R a)) ≤ ↑(E R a 22 / 4096 % 4096) -/ linarith only [ht.mix (u this.1 c1) (u this.2 d1), ht.mix c3 d3]
  --> ⊢ ↑(E R a 22 / 16777216 % 4096) ≤ 32 * En (fk (E R a 21)) t (QQ R a)
  · grw [l a3 e1.bd.1, this.1]
  --> c : E R a 22 / 16777216 / 4096 % 4096 < 2048
  --> ⊢ 32 * En (fk (E R a 21)) t (QQ R a) ≤ ↑(E R a 22 / 16777216 / 4096 % 4096)
  · grw [this.2, u (a4.resolve_left c.not_ge) e0.bd.2]
def UU (R : ℕ → ℕ → ℕ) (a : ℕ) := L (fen (E R a 23) * §42 - E R a 17 / 2) / n[a]
lemma Ok.uu (h : Ok R a) : fq S[a] ≤ UU R a ∧ ee k[a] (QQ R a) ≤ UU R a * UU R a * L ((128 - S0 (k[a] * 3 + fcl S[a])) * §42) := by
  obtain ⟨-, -, -, -, -, -, -, -, -, -, -, -, -, -, -, u, v, -⟩ := h.g
  --> u : E R a 17 / 2 + lg (fn (E R a 21)) + 1048576 + lg (fq (E R a 21)) ≤ fen (E R a 23) * 4398046511104
  --> v : 2 * (E R a 17 / 2 + lg (fn (E R a 21)) + 1048576) + lg (E R a 18 + 2 * er (E R a 21) - E R a 19) + S0 (fk (E R a 21) * 3 + fcl (E R a 21)) * 4398046511104 ≤ fen (E R a 23) * 8796093022208 + 5147884236292713
  have p : Ap (UU R a) _ _ := (apL _).div (apN h.n)
  --> p : Ap (UU R a) (↑(fen (E R a 23)) * 4398046511104 - ↑(E R a 17) / 2 - ↑(lg (fn (E R a 21)))) (0 + 524288)
  exact ⟨(ubN _).mono.le.trans p.lo, le_trans (by linarith only [h.dif.2.1]) (((ubN (E R a 18 + 2 * er S[a] - E R a 19)).div (ap2 47).lo).mono.le.trans ((p.mul p).mul (apL _)).lo)⟩
lemma Ok.ms (h : Ok R a) : L ((fen (E R a 23) + (ftt (CW (k[a] * 3 + fcl S[a])) - ftt (E R a 22)) - 6976 : ℕ) * §42) ≤ E R a 24 ∧ 0 < E R a 24 ∧ E R a 24 ≤ 2 ^ 63 := by
  obtain ⟨-, -, -, -, -, -, -, -, -, -, -, -, -, u, v, -⟩ := h.g
  --> u : ce (fen (E R a 23) + (ftt (CW (fk (E R a 21) * 3 + fcl (E R a 21))) - ftt (E R a 22)) - 6976) ≤ E R a 24
  --> v : E R a 24 ≤ 9223372036854775808
  exact ⟨by grw [ce_ge, u], (ce_pos _).trans_le u, v⟩
lemma Ok.tt (h : Ok R a) : min 1 (2 * EE k[a] (QQ R a)) ≤ L (-ftt (E R a 22) * §42) := by
  obtain ⟨-, -, -, -, -, -, -, -, u | u, -⟩ := h.g
  --> u : ftt (E R a 22) = 0
  · simp [u]
  --> u : lg (E R a 18 + er (E R a 21)) + ftt (E R a 22) * 4398046511104 ≤ 4487382488570242
  exact min_le_of_right_le (le_trans (by linarith only [h.en.2.1.bd.2]) ((ubN (E R a 18 + er S[a])).div (ap2 46).lo).mono.le)

lemma ex_birth (k q W j) : ∃ s, j < §28 → InS j s ∧ ∀ t, InS j t → Val W * DD k t q ≤ Val W * DD k s q := by
  obtain ⟨s, ⟨a, b⟩, c⟩ := (isCompact_Icc (a := (j / §28 : ℝ)) (b := (j + 1) / §28)).exists_isMaxOn (Set.nonempty_Icc.2 lin) (f := fun t => Val W * DD k t q) fp
  --> s : ℝ;  c : IsMaxOn (fun t => Val W * DD k t q) (Set.Icc (↑j / 268435456) ((↑j + 1) / 268435456)) s
  --> a : ↑j / 268435456 ≤ s;  b : s ≤ (↑j + 1) / 268435456
  exact ⟨s, fun h => ⟨⟨h, lin, lin⟩, fun t ⟨_, _, _⟩ => c ⟨lin, lin⟩⟩⟩
def birth (k : ℕ) (q : Ch) (W j : ℕ) := (ex_birth k q W j).choose
def BTH (R : ℕ → ℕ → ℕ) (a : ℕ) := birth k[a] (QQ R a) (E R a 17) (fsl (E R a 23))
def DB (R : ℕ → ℕ → ℕ) (a : ℕ) := DD k[a] (BTH R a) (QQ R a)
lemma BTH_ok (R a) : InS (fsl (E R a 23)) (BTH R a) ∧ ∀ t, InS (fsl (E R a 23)) t → Val (E R a 17) * DD k[a] t (QQ R a) ≤ Val (E R a 17) * DB R a :=
  (ex_birth ..).choose_spec (Nat.mod_lt _ om)
def WW (R : ℕ → ℕ → ℕ) (a : ℕ) (t : ℝ) := if a < NL then poly (LB a 26) t else if BTH R a ≤ t then Val (E R a 17) * exp (-(ee k[a] (QQ R a) * (t - BTH R a))) else 0
def rec_ok (h : a < NL) := of_ite ((recok_eq a).symm.trans (Fx.recs.1 a h))
def lib_w (h : a < NL) := polyok_ok (rec_ok h).2.2.2.2.2.2.2.2.2.2.1
def lib_q (h : a < NL) := polyok_ok (rec_ok h).2.2.2.2.2.2.2.2.2.2.2.1
lemma E_lib (h : a < NL) : E R a = LB a := funext fun _ => if_pos h
lemma E_row (i) : E R (NL + i) = R i := by ext; /-> ⊢ E R (NL + i) x✝ = R i x✝ -/ simp [E]
lemma pt_row (i o j) : pt R (NL + i) o j = R i (38 + j) := by simp [pt]
lemma lib_ts (h : a < NL) : fsl (E R a 23) = 0 := by have := (rec_ok h).2.2.1; rw [E_lib h, fsl]; /-> this : LB a 23 % 268435456 = 0  ⊢ LB a 23 % 268435456 = 0 -/ omega
lemma WW_dec (h : ¬a < NL) {x : ℤ} (k : BTH R a ≤ t → x ≤ §47 * ee k[a] (QQ R a) * (t - BTH R a)) : Ub (WW R a t) (E R a 17 / 2 - §55 - x) := by
  rw [WW, if_neg h]; split_ifs with c
  --> c : BTH R a ≤ t  ⊢ Ub (Val (E R a 17) * rexp (-(ee (fk (E R a 21)) (QQ R a) * (t - BTH R a)))) …
  · exact ((Val_ub _).mul (exp_ub (a := -x) (by push_cast; /-> ⊢ 140737488355328 * -(ee (fk (E R a 21)) (QQ R a) * (t - BTH R a)) ≤ -↑x -/ linarith [k c])))
  --> c : ¬BTH R a ≤ t  ⊢ Ub 0 (↑(E R a 17) / 2 - 36028797018963968 - x)
  · exact .zero
lemma WW_ub (R a) (ht : I01 t) : Ub (WW R a t) (E R a 17 / 2 - §55) := by
  by_cases h : a < NL
  --> h : a < NL
  · rw [WW, if_pos h, E_lib h]; /-> ⊢ Ub (poly (LB a 26) t) (↑(LB a 17) / 2 - 36028797018963968) -/ exact (lib_w h).2.2 t ht
  --> h : ¬a < NL
  exact (WW_dec (R := R) h (x := 0) fun c => by push_cast; nlinarith [ee_nn k[a] (QQ R a)]).mono
lemma Ok.dec (h : Ok R a) (ht : InS j t) {s} (hs : fsl (E R a 23) + s * tlen (E R a 23) ≤ j) : Ub (WW R a t) (E R a 17 / 2 - §55 - (flev (E R a 23) * s * §40 - §25)) := by
  by_cases l : a < NL
  --> l : a < NL
  · rw [tlen, lib_ts l] at hs; have := ht.lt; rw [WW, if_pos l, E_lib l]
    --> hs : 0 + s * ((268435471 - 0) / 16) ≤ j;  this : j < 268435456
    --> ⊢ Ub (poly (LB a 26) t) (↑(LB a 17) / 2 - 36028797018963968 - (↑(flev (LB a 23)) * ↑s * 1099511627776 - 33554432))
    exact (polyok_dec (rec_ok l).2.2.2.2.2.2.2.2.2.2.1 ht (Nat.mul_le_mul (om : flev (LB a 23) ≤ 128) (om : s ≤ 16)) (Nat.mul_le_mul_left _ om)).mono (by rw [Nat.cast_mul]; /-> ⊢ ↑(LB a 17) / 2 - 36028797018963968 - … ≤ ↑(LB a 17) / 2 - 36028797018963968 - (↑(flev (LB a 23)) * ↑s * 1099511627776 - 33554432) -/ omega)
  --> l : ¬a < NL
  refine WW_dec l fun c => ?_
  --> c : BTH R a ≤ t  ⊢ ↑… ≤ 140737488355328 * ee (fk (E R a 21)) (QQ R a) * (t - BTH R a)
  obtain ⟨-, -, -, -, -, -, -, -, -, -, -, -, -, -, -, -, -, u, -⟩ := h.g
  --> u : flev (E R a 23) * 1099511627776 ≤ m28 (min (E R a 18 - E R a 19 - 2 * er (E R a 21)) 9007199254740992) (tlen (E R a 23))
  generalize he : min _ §53 = e at u
  --> e : ℕ;  he : min (E R a 18 - E R a 19 - 2 * er (E R a 21)) 9007199254740992 = e
  --> u : flev (E R a 23) * 1099511627776 ≤ m28 e (tlen (E R a 23))
  have c := sub_nonneg.2 c
  --> c : 0 ≤ t - BTH R a
  grw [← h.dif.1, ← (om : e ≤ E R a 18 - E R a 19 - 2 * er S[a])]
  --> ⊢ ↑(↑(flev (E R a 23)) * ↑s * 1099511627776 - 33554432) ≤ ↑e * (t - BTH R a)
  have v : e ≤ §53 := om
  rify at u v hs; push_cast
  --> u : ↑(flev (E R a 23)) * 1099511627776 ≤ ↑(m28 e (tlen (E R a 23)));  v : ↑e ≤ 9007199254740992
  --> hs : ↑(fsl (E R a 23)) + ↑s * ↑(tlen (E R a 23)) ≤ ↑j
  --> ⊢ ↑(flev (E R a 23)) * ↑s * 1099511627776 - 33554432 ≤ ↑e * (t - BTH R a)
  linear_combination (s : ℝ) * u + (v + (s : ℝ) * (m28_bd e (tlen (E R a 23))).1 + (e : ℝ) * (hs + ht.lo + (BTH_ok R a).1.hi)) / §28
lemma Ok.wt (h : Ok R a) (ht : InS j t) (w) : Bn w (wt R w a j) (WW R a t) := by
  rw [wt_eq, wt2_eq, wraw_eq]; split_ifs with l
  --> l : a < NL
  --> ⊢ Bn w (ball w (peval (LB a 26) j) (LB a 27) (36028797018963968 - (56 + psc (LB a 26)) * 97551793252583)) (WW R a t)
  · rw [WW, if_pos l, ← pball_eq]; /-> ⊢ Bn w (pball w (LB a 26) (LB a 27) j) (poly (LB a 26) t) -/ exact (lib_w l).2.1 w j t ht
  --> l : ¬a < NL
  --> ⊢ Bn w (rball w (R (a - NL) 17) (R (a - NL) 18) (R (a - NL) 19) (R (a - NL) 21) (fsl (R (a - NL) 23)) j) (WW R a t)
  rw [show R (a - NL) = E R a from funext fun _ => (if_neg l).symm]
  --> ⊢ Bn w (rball w (E R a 17) (E R a 18) (E R a 19) (E R a 21) (fsl (E R a 23)) j) (WW R a t)
  obtain ⟨-, s1, s2⟩ := (BTH_ok R a).1; obtain ⟨-, t1, t2⟩ := ht; obtain ⟨e1, e2, -⟩ := h.dif
  --> s1 : ↑(fsl (E R a 23)) ≤ BTH R a * 268435456;  s2 : BTH R a * 268435456 ≤ ↑(fsl (E R a 23)) + 1
  --> t1 : ↑j ≤ t * 268435456;  t2 : t * 268435456 ≤ ↑j + 1
  --> e1 : ↑(E R a 18 - E R a 19 - 2 * er (E R a 21)) ≤ 140737488355328 * ee (fk (E R a 21)) (QQ R a)
  --> e2 : 140737488355328 * ee (fk (E R a 21)) (QQ R a) ≤ ↑(E R a 18 + 2 * er (E R a 21) - E R a 19)
  simp only [rball_eq, Bn]; generalize fsl _ = s, E R a 18 - _ - _ = x, E R a 18 + _ - _ = y at *
  --> s x y : ℕ;  s1 : ↑s ≤ BTH R a * 268435456;  s2 : BTH R a * 268435456 ≤ ↑s + 1
  --> e1 : ↑x ≤ 140737488355328 * ee (fk (E R a 21)) (QQ R a)
  --> e2 : 140737488355328 * ee (fk (E R a 21)) (QQ R a) ≤ ↑y  ⊢ (long)
  split_ifs with _ c _ c
  --> _ : w = 0;  c : j + 1 < s  ⊢ Ub (WW R a t) (↑(0 * 2 + E R a 17 % 2) / 2 - 36028797018963968)
  · have c : (j + 1 : ℝ) < s := mod_cast c
    rw [WW, if_neg l, if_neg lin]; /-> ⊢ Ub 0 (↑(0 * 2 + E R a 17 % 2) / 2 - 36028797018963968) -/ exact .zero
  --> _ : w = 0;  c : ¬j + 1 < s
  --> ⊢ Ub (WW R a t) (↑((E R a 17 / 2 - m28 x (j - s - 1)) * 2 + E R a 17 % 2) / 2 - 36028797018963968)
  · refine (WW_dec (R := R) l (x := m28 x (j - s - 1)) fun c => ?_).mono
    --> c : BTH R a ≤ t
    --> ⊢ ↑↑(m28 x (j - s - 1)) ≤ 140737488355328 * ee (fk (E R a 21)) (QQ R a) * (t - BTH R a)
    have : (j - s - 1 : ℕ) ≤ (t - BTH R a) * §28 := by rw [Nat.sub_sub, cast_tsub]; push_cast; /-> ⊢ max (↑j - (↑s + 1)) 0 ≤ (t - BTH R a) * 268435456 -/ exact max_le lin lin
    push_cast; /-> ⊢ ↑(m28 x (j - s - 1)) ≤ 140737488355328 * ee (fk (E R a 21)) (QQ R a) * (t - BTH R a) -/ linarith [(m28_bd x (j - s - 1)).1, mul_le_mul e1 this pos (le_trans pos e1)]
  --> _✝ : ¬w = 0;  _ : j + 1 < s
  --> ⊢ 2 ≤ 0 * 2 + E R a 17 % 2 → L (↑(0 * 2 + E R a 17 % 2) / 2 - 36028797018963968) ≤ sg (0 * 2 + E R a 17 % 2) * WW R a t
  omega; swap; /-> _✝ : ¬w = 0;  _ : ¬j + 1 < s;  c : ¬s < j  ⊢ 2 ≤ 0 * 2 + E R a 17 % 2 → L (↑(0 * 2 + E R a 17 % 2) / 2 - 36028797018963968) ≤ sg (0 * 2 + E R a 17 % 2) * WW R a t -/ omega
  --> _✝ : ¬w = 0;  _ : ¬j + 1 < s;  c : s < j
  --> ⊢ 2 ≤ (E R a 17 / 2 - (m28 y (j + 1 - s) + 1)) * 2 + E R a 17 % 2 → L (↑((E R a 17 / 2 - (m28 y (j + 1 - s) + 1)) * 2 + E R a 17 % 2) / 2 - 36028797018963968) ≤ sg ((E R a 17 / 2 - (m28 y (j + 1 - s) + 1)) * 2 + E R a 17 % 2) * WW R a t
  intro _
  --> a✝ : 2 ≤ (E R a 17 / 2 - (m28 y (j + 1 - s) + 1)) * 2 + E R a 17 % 2
  have u := (m28_bd y (j + 1 - s)).2
  --> u : ↑y * ↑(j + 1 - s) ≤ ↑(m28 y (j + 1 - s)) * 268435456 + 268435456
  have c : (s + 1 : ℝ) ≤ j := mod_cast c
  rw [Nat.cast_sub om] at u
  --> u : ↑y * (↑(j + 1) - ↑s) ≤ ↑(m28 y (j + 1 - s)) * 268435456 + 268435456
  rw [sg_congr (b := E R a 17) om, WW, if_neg l, if_pos lin, Val, ← mul_assoc, ← mul_assoc, sg_sq, one_mul]
  --> ⊢ … ≤ L (↑(E R a 17) / 2 - 36028797018963968) * rexp (-(ee (fk (E R a 21)) (QQ R a) * (t - BTH R a)))
  refine (L_mono om).trans ((L_add _ (-(m28 y (j + 1 - s) + 1))).trans_le (mul_le_mul_of_nonneg_left (exp_le_exp.2 ?_) (L_pos _).le))
  --> ⊢ ↑(-(↑(m28 y (j + 1 - s)) + 1)) / 140737488355328 ≤ -(ee (fk (E R a 21)) (QQ R a) * (t - BTH R a))
  push_cast at u ⊢; /-> u : ↑y * (↑j + 1 - ↑s) ≤ ↑(m28 y (j + 1 - s)) * 268435456 + 268435456  ⊢ -(↑(m28 y (j + 1 - s)) + 1) / 140737488355328 ≤ -(ee (fk (E R a 21)) (QQ R a) * (t - BTH R a)) -/ linarith [mul_le_mul e2 (lin : (t - BTH R a) * §28 ≤ j + 1 - s) lin pos]

structure Pr (R : ℕ → ℕ → ℕ) (a b : ℕ) : Prop where
  ha : Ok R a
  hb : Ok R b
  k : k[b] = k[a]
lemma E1.merge {A B : ℕ} {c} (ha : E1 k (QQ R a) A (er S[a])) (hb : E1 k (QQ R b) B (er S[b])) (e : k[b] = k[a])
    (h : |sv c - §46 * BB (2 * k + 1) (QQ R a) (τ z (QQ R b))| ≤ NQ S[a] * NQ S[b] * ER k[a]) (s) : E1 k (MQ R a b z s) (mA (A + B) c s) (er2 S[a] S[b]) := by
  have := EE_nn k (MQ R a b z s)
  --> this : 0 ≤ EE k (MQ R a b z s)
  grw [E1, mA, offs_max, ← max_eq_left (pos : 0 ≤ §47 * EE k (MQ R a b z s)), abs_max_sub_max_le_abs]
  --> ⊢ |↑(A + B) + sg (c + s) * ↑(c / 2 * 2) - 140737488355328 * EE k (MQ R a b z s)| ≤ ↑(er2 (E R a 21) (E R b 21))
  simp only [E1, EE, BB_MQ, er_val, er2_val, e, sv, abs_le, sg_add] at *; push_cast
  --> ha : -(NQ (E R a 21) ^ 2 * ↑(ER (fk (E R a 21)))) ≤ ↑A - 140737488355328 * (((BB (2 * k + 1)) (QQ R a)) (QQ R a) / 2) ∧ ↑A - 140737488355328 * (((BB (2 * k + 1)) (QQ R a)) (QQ R a) / 2) ≤ NQ (E R a 21) ^ 2 * ↑(ER (fk (E R a 21)))
  --> hb : -(NQ (E R b 21) ^ 2 * ↑(ER (fk (E R a 21)))) ≤ ↑B - 140737488355328 * (((BB (2 * k + 1)) (QQ R b)) (QQ R b) / 2) ∧ ↑B - 140737488355328 * (((BB (2 * k + 1)) (QQ R b)) (QQ R b) / 2) ≤ NQ (E R b 21) ^ 2 * ↑(ER (fk (E R a 21)))
  --> e : True
  --> h : -(NQ (E R a 21) * NQ (E R b 21) * ↑(ER (fk (E R a 21)))) ≤ sg c * ↑(c / 2) - … ∧ sg c * ↑(c / 2) - 70368744177664 * ((BB (2 * k + 1)) (QQ R a)) ((τ z) (QQ R b)) ≤ …
  --> this : 0 ≤ (((BB (2 * k + 1)) (QQ R a)) (QQ R a) + 2 * sg s * ((BB (2 * k + 1)) (QQ R a)) ((τ z) (QQ R b)) + ((BB (2 * k + 1)) (QQ R b)) (QQ R b)) / 2
  --> ⊢ (long)
  rcases sg_cases s with c | c <;> rw [c.2] <;> constructor <;> linarith
lemma ER_ge (h : k < 36) (i) (hi : i < 3) : (SH (2 * (k + i) + 1) + TER + EJ k : ℝ) ≤ ER k := mod_cast (Fx.kern.2.2.1 k h i hi).2
lemma cross_odd (ha : Shape R a) (hb : Shape R b) (h : z < §60) (hk : k < 36) (i) (hi : i < 3) :
    |sv (cross R a b S[a] S[b] (2 * (k + i) + 1) z) - §46 * BB (2 * (k + i) + 1) (QQ R a) (τ z (QQ R b))| ≤ NQ S[a] * NQ S[b] * ER k :=
  (cross_bd ha hb h _ om).trans (mul_le_mul_of_nonneg_left (by linarith [ER_ge hk i hi, (EJ k).cast_nonneg (α := ℝ)]) (mul_nonneg (NQ_nn _) (NQ_nn _)))
lemma Pr.c0 (p : Pr R a b) (h : z < §60) : |sv (sadd CJ CR[3]) - §46 * BB (2 * k[a] + 1) (QQ R a) (τ z (QQ R b))| ≤ NQ S[a] * NQ S[b] * ER k[a] := by
  have k := p.ha.k
  --> k : fk (E R a 21) < 35
  have := mul_nonneg (NQ_nn S[a]) (NQ_nn S[b])
  --> this : 0 ≤ NQ (E R a 21) * NQ (E R b 21)
  have c := cross_bd p.ha.sh p.hb.sh h
  --> c : ∀ kk < 76, |sv (cross R a b (E R a 21) (E R b 21) kk z) - 70368744177664 * ((BB kk) (QQ R a)) ((τ z) (QQ R b))| ≤ NQ (E R a 21) * NQ (E R b 21) * (↑(SH kk) + ↑TER - 1 / 1024)
  grw [sv_sadd, BB_split om, mul_add, add_sub_add_comm, show 2 * k[a] + 3 = 2 * (k[a] + 1) + 1 by omega, abs_add_le, c _ om, c _ om, ← ER_ge om 1 om, ← EJ_ge om]; /-> ⊢ NQ (E R a 21) * NQ (E R b 21) * (↑(SH (2 * fk (E R a 21))) + ↑TER - 1 / 1024) + NQ (E R a 21) * NQ (E R b 21) * (↑(SH (2 * (fk (E R a 21) + 1) + 1)) + ↑TER - 1 / 1024) ≤ NQ (E R a 21) * NQ (E R b 21) * (↑(SH (2 * (fk (E R a 21) + 1) + 1)) + ↑TER + (↑(SH (2 * fk (E R a 21))) + ↑TER)) -/ linarith
lemma Pr.ens (p : Pr R a b) (h : z < §60) (s) : Ens k[a] (MQ R a b z s) (mA (E R a 18 + E R b 18) (sadd CJ CR[3]) s) (mA (E R a 19 + E R b 19) CR[3] s) (mA (E R a 20 + E R b 20) CR[5] s) (er2 S[a] S[b]) := by
  obtain ⟨k, a0, a1, a2⟩ := p.ha.en; obtain ⟨-, b0, b1, b2⟩ := p.k ▸ p.hb.en
  --> k : fk (E R a 21) < 36;  a0 : E1 (fk (E R a 21)) (QQ R a) (E R a 18) (er (E R a 21))
  --> a1 : E1 (fk (E R a 21) + 1) (QQ R a) (E R a 19) (er (E R a 21))
  --> a2 : E1 (fk (E R a 21) + 1 + 1) (QQ R a) (E R a 20) (er (E R a 21))
  --> b0 : E1 (fk (E R a 21)) (QQ R b) (E R b 18) (er (E R b 21))
  --> b1 : E1 (fk (E R a 21) + 1) (QQ R b) (E R b 19) (er (E R b 21))
  --> b2 : E1 (fk (E R a 21) + 1 + 1) (QQ R b) (E R b 20) (er (E R b 21))
  have c := cross_odd p.ha.sh p.hb.sh h k
  --> c : ∀ i < 3, |sv (cross R a b (E R a 21) (E R b 21) (2 * (fk (E R a 21) + i) + 1) z) - 70368744177664 * ((BB (2 * (fk (E R a 21) + i) + 1)) (QQ R a)) ((τ z) (QQ R b))| ≤ NQ (E R a 21) * NQ (E R b 21) * ↑(ER (fk (E R a 21)))
  refine ⟨k, a0.merge b0 p.k (p.c0 h) s, a1.merge b1 p.k ?_ s, a2.merge b2 p.k ?_ s⟩
  --> ⊢ |sv … - 70368744177664 * ((BB (2 * (fk (E R a 21) + 1) + 1)) (QQ R a)) ((τ z) (QQ R b))| ≤ NQ (E R a 21) * NQ (E R b 21) * ↑(ER (fk (E R a 21)))
  · rw [show 2 * k[a] + 3 = 2 * (k[a] + 1) + 1 by omega]; /-> ⊢ |sv (cross R a b (E R a 21) (E R b 21) (2 * (fk (E R a 21) + 1) + 1) z) - …| ≤ … -/ exact c 1 om
  --> ⊢ |sv … - 70368744177664 * ((BB (2 * (fk (E R a 21) + 1 + 1) + 1)) (QQ R a)) ((τ z) (QQ R b))| ≤ NQ (E R a 21) * NQ (E R b 21) * ↑(ER (fk (E R a 21)))
  · rw [show 2 * k[a] + 5 = 2 * (k[a] + 2) + 1 by omega, add_assoc k[a]]; /-> ⊢ |sv (cross R a b (E R a 21) (E R b 21) (2 * (fk (E R a 21) + 2) + 1) z) - 70368744177664 * ((BB (2 * (fk (E R a 21) + (1 + 1)) + 1)) (QQ R a)) ((τ z) (QQ R b))| ≤ … -/ exact c 2 om
def cf (R : ℕ → ℕ → ℕ) (a b z : ℕ) (t : ℝ) := WW R a t * WW R b t * JN R a b z
lemma Pr.J (p : Pr R a b) (h : z < §60) (w) : Bn w (ball w CJ (erJ S[a] S[b]) 31541414529345150) (JN R a b z) := by
  simpa [mul_right_comm _ (JN ..), show (2 : ℝ) ^ 46 = §46 from nn] using bn_ball (p := 31541414529345150) w (JN_bd p.ha.sh p.hb.sh h p.ha.k) (ap1.div (ap2 46)).mono
lemma Pr.coef (p : Pr R a b) (h : z < §60) (ht : InS j t) {ρ} {r : ℕ} (hr : Ap ρ (r - §55) §24) (w) : Bn w (coef R w a b S[a] S[b] CJ j r) (cf R a b z t * ρ) := by
  rw [coef_eq, coef2_eq]; /-> ⊢ Bn w (have u := bmul w (bmul w (wt R w a j) (wt R w b j)) (ball w … (erJ (E R a 21) (E R b 21)) 31541414529345150); bsh w u r 36028797018963968) (cf R a b z t * ρ) -/ exact (((p.ha.wt ht w).mul (p.hb.wt ht w)).mul (p.J h w)).sh hr.mono
lemma Pr.cf (p : Pr R a b) (h : z < §60) (ht : I01 t) : Ub (cf R a b z t) (E R a 17 / 2 + E R b 17 / 2 + lg (CJ / 2 + erJ S[a] S[b]) + §20 - §56 - 46 * 97551793252583) :=
  (((WW_ub R a ht).mul (WW_ub R b ht)).mul (p.J h 0).ub).mono (by rw [ball_eq, if_pos rfl]; omega)
abbrev lst (a b z : ℕ) := a < NL ∧ listed a b z = 1
def Phi (h : ℕ) (R : ℕ → ℕ → ℕ) (a b z s : ℕ) (t : ℝ) := if h = 0 then if lst a b (2 * z + s) then 0 else DD k[a] t (MQ R a b z s) else bb k[a] t (MQ R a b z s)
def uu (h : ℕ) (R : ℕ → ℕ → ℕ) (a b z : ℕ) (t : ℝ) := cf R a b z t * (Phi h R a b z 1 t - Phi h R a b z 0 t)
lemma bb_pos (k t q) : 0 < bb k t q := exp_pos _
lemma Phi_nn (h R a b z s t) : 0 ≤ Phi h R a b z s t := by unfold Phi; split_ifs; /-> h✝¹ : h = 0;  h✝ : lst a b (2 * z + s)  ⊢ 0 ≤ 0 -/ exacts [le_rfl, DD_nn .., (bb_pos ..).le]
lemma Phi_le (s) : Phi 0 R a b z s t ≤ DD k[a] t (MQ R a b z s) := by rw [Phi, if_pos rfl]; split_ifs; /-> h✝ : lst a b (2 * z + s)  ⊢ 0 ≤ DD (fk (E R a 21)) t (MQ R a b z s) -/ exacts [DD_nn .., le_rfl]
lemma Phi_dif {h c} (k : ∀ s < 2, Phi h R a b z s t ≤ c) : |Phi h R a b z 1 t - Phi h R a b z 0 t| ≤ c :=
  abs_sub_le_of_nonneg_of_le (Phi_nn ..) (k 1 om) (Phi_nn ..) (k 0 om)
lemma BB_tri (R a b z s kk) : let A := BB kk (QQ R a) (QQ R a); let B := BB kk (QQ R b) (QQ R b); let C := BB kk (MQ R a b z s) (MQ R a b z s)
    0 ≤ C ∧ A ≤ 2 * C + 2 * B ∧ B ≤ 2 * C + 2 * A ∧ C ≤ 2 * A + 2 * B := by
  have h (c) := BB_sq .. ▸ BB_nn kk (QQ R a + (c : ℝ) • τ z (QQ R b))
  --> h : ∀ (c : ℝ), 0 ≤ ((BB kk) (QQ R a)) (QQ R a) + 2 * c * ((BB kk) (QQ R a)) ((τ z) (QQ R b)) + c * c * ((BB kk) ((τ z) (QQ R b))) ((τ z) (QQ R b))
  refine ⟨BB_nn .., ?_⟩
  --> ⊢ ((BB kk) (QQ R a)) (QQ R a) ≤ 2 * … + 2 * ((BB kk) (QQ R b)) (QQ R b) ∧ ((BB kk) (QQ R b)) (QQ R b) ≤ 2 * ((BB kk) (MQ R a b z s)) (MQ R a b z s) + 2 * ((BB kk) (QQ R a)) (QQ R a) ∧ ((BB kk) (MQ R a b z s)) (MQ R a b z s) ≤ 2 * ((BB kk) (QQ R a)) (QQ R a) + 2 * ((BB kk) (QQ R b)) (QQ R b)
  simp only [BB_MQ, τ, BB_act] at h ⊢
  --> h : ∀ (c : ℝ), 0 ≤ ((BB kk) (QQ R a)) (QQ R a) + 2 * c * ((BB kk) (QQ R a)) ((act z (pr (zv z))) (QQ R b)) + c * c * ((BB kk) (QQ R b)) (QQ R b)
  --> ⊢ (long)
  rcases sg_cases s with c | c <;> rw [c.2] <;> and_intros <;> linarith [h 1, h (-1), h 2, h (-2), h (1 / 2), h (-1 / 2)]
lemma gap_bd (N : Ch → ℝ) (i j) {c d : ℝ} (hc : 0 ≤ c) (hd : 0 ≤ d) (e : ∀ q, N q = c * BB i q q + d * BB j q q) (ha : Rng x (N (QQ R a))) (hb : Rng y (N (QQ R b))) (s) :
    exp (-N (MQ R a b z s)) ≤ L (-gap x y * §42) := by
  obtain ⟨a0, a1, a2, -⟩ := BB_tri R a b z s i; obtain ⟨b0, b1, b2, -⟩ := BB_tri R a b z s j
  --> a0 : 0 ≤ ((BB i) (MQ R a b z s)) (MQ R a b z s)
  --> a1 : ((BB i) (QQ R a)) (QQ R a) ≤ 2 * ((BB i) (MQ R a b z s)) (MQ R a b z s) + 2 * ((BB i) (QQ R b)) (QQ R b)
  --> a2 : ((BB i) (QQ R b)) (QQ R b) ≤ 2 * ((BB i) (MQ R a b z s)) (MQ R a b z s) + 2 * ((BB i) (QQ R a)) (QQ R a)
  --> b0 : 0 ≤ ((BB j) (MQ R a b z s)) (MQ R a b z s)
  --> b1 : ((BB j) (QQ R a)) (QQ R a) ≤ 2 * ((BB j) (MQ R a b z s)) (MQ R a b z s) + 2 * ((BB j) (QQ R b)) (QQ R b)
  --> b2 : ((BB j) (QQ R b)) (QQ R b) ≤ 2 * ((BB j) (MQ R a b z s)) (MQ R a b z s) + 2 * ((BB j) (QQ R a)) (QQ R a)
  have k {x y A B} (u : Rng x A) (v : Rng y B) (h : A ≤ 2 * N (MQ R a b z s) + 2 * B) : (x % 4096 / 2 - y / 4096 % 4096 : ℕ) ≤ 32 * N (MQ R a b z s) := by
    by_cases l : x % 4096 / 2 ≤ y / 4096 % 4096
    --> l : x % 4096 / 2 ≤ y / 4096 % 4096
    · rw [Nat.sub_eq_zero_of_le l, e, Nat.cast_zero]; /-> ⊢ 0 ≤ 32 * (c * ((BB i) (MQ R a b z s)) (MQ R a b z s) + d * ((BB j) (MQ R a b z s)) (MQ R a b z s)) -/ positivity
    --> l : ¬x % 4096 / 2 ≤ y / 4096 % 4096
    have := (div_bd (x % 4096) 2).1
    --> this : ↑(x % 4096 / 2) * ↑2 ≤ ↑(x % 4096)
    rw [Nat.cast_sub om]; push_cast at this; /-> this : ↑(x % 4096 / 2) * 2 ≤ ↑(x % 4096)  ⊢ ↑(x % 4096 / 2) - ↑(y / 4096 % 4096) ≤ 32 * N (MQ R a b z s) -/ linarith [u.1, v.2 om]
  have := max_le (k ha hb (by simp only [e]; linear_combination c * a1 + d * b1)) (k hb ha (by simp only [e]; /-> ⊢ c * ((BB i) (QQ R b)) (QQ R b) + d * ((BB j) (QQ R b)) (QQ R b) ≤ 2 * (c * ((BB i) (MQ R a b z s)) (MQ R a b z s) + d * ((BB j) (MQ R a b z s)) (MQ R a b z s)) + 2 * (c * ((BB i) (QQ R a)) (QQ R a) + d * ((BB j) (QQ R a)) (QQ R a)) -/ linear_combination c * a2 + d * b2))
  --> this : max ↑(x % 4096 / 2 - y / 4096 % 4096) ↑(y % 4096 / 2 - x / 4096 % 4096) ≤ 32 * N (MQ R a b z s)
  exact (exp_ub (by unfold gap; rw [Int.cast_mul, Int.cast_neg, Int.cast_natCast]; push_cast; linarith)).le
lemma Pr.phi (p : Pr R a b) (ht : I01 t) (hy : Nb k[b] t (QQ R b) y) (h z) : Ub (Phi h R a b z 1 t - Phi h R a b z 0 t) (((ftt y - ftt (E R b 22) : ℕ) - phi h (E R a 22) y) * §42) := by
  have k := p.ha.k; have hx := (p.ha.nb ht).1; have ta := p.ha.tt; have tb := p.hb.tt
  --> k : fk (E R a 21) < 35;  hx : Nb (fk (E R a 21)) t (QQ R a) (E R a 22)
  --> ta : min 1 (2 * EE (fk (E R a 21)) (QQ R a)) ≤ L (-↑(ftt (E R a 22)) * 4398046511104)
  --> tb : min 1 (2 * EE (fk (E R b 21)) (QQ R b)) ≤ L (-↑(ftt (E R b 22)) * 4398046511104)
  rw [p.k] at hy tb
  --> hy : Nb (fk (E R a 21)) t (QQ R b) y
  --> tb : min 1 (2 * EE (fk (E R a 21)) (QQ R b)) ≤ L (-↑(ftt (E R b 22)) * 4398046511104)
  generalize E R a 22 = x, ftt (E R b 22) = w at *
  --> x w : ℕ;  hx : Nb (fk (E R a 21)) t (QQ R a) x
  --> ta : min 1 (2 * EE (fk (E R a 21)) (QQ R a)) ≤ L (-↑(ftt x) * 4398046511104)
  --> tb : min 1 (2 * EE (fk (E R a 21)) (QQ R b)) ≤ L (-↑w * 4398046511104)
  --> ⊢ Ub (Phi h R a b z 1 t - Phi h R a b z 0 t) ((↑(ftt y - w) - ↑(Numerics.phi h x y)) * 4398046511104)
  have t0 := ht.1; have t1 := sub_nonneg.2 ht.2
  --> t0 : 0 ≤ t;  t1 : 0 ≤ 1 - t
  have F (s) := (FF_le om ht.1 ht.2 (MQ R a b z s)).trans (gap_bd (Eb k[a] t) (2 * k[a]) (2 * (k[a] + 1)) (c := (1 - t) * AL k[a] / 2048) (d := t * AL (k[a] + 1) / 2048) pos pos (fun _ => by unfold Eb eb ee; ring) hx.1 hy.1 s)
  --> F : ∀ (s : ℕ), FF (fk (E R a 21)) t (MQ R a b z s) ≤ L (-↑(gap x y) * 4398046511104)
  have g0 := Phi_dif (h := h) (R := R) (a := a) (b := b) (z := z) (t := t) fun s _ => le_trans (by
    --> s : ℕ;  x✝ : s < 2  ⊢ Phi h R a b z s t ≤ FF (fk (E R a 21)) t (MQ R a b z s)
    have := DD_nn k[a] t (MQ R a b z s); have := bb_pos k[a] t (MQ R a b z s); unfold Phi DD at *; split_ifs <;> linarith) (F s)
  --> g0 : |Phi h R a b z 1 t - Phi h R a b z 0 t| ≤ L (-↑(gap x y) * 4398046511104)
  have l1 : L (-gap x y * §42) ≤ 1 := (apL _).ub.one
  rw [phi_eq]; refine ⟨?_⟩
  --> ⊢ |Phi h R a b z 1 t - Phi h R a b z 0 t| ≤ L ((↑(ftt y - w) - ↑(max (max (gap x y) (if h = 0 then 0 else gap (x / 16777216) (y / 16777216))) (min (ftt x) (ftt y) - LA (dst (ftt x) (ftt y))))) * 4398046511104)
  rcases le_or_gt (min (ftt x) (ftt y) - LA (dst (ftt x) (ftt y))) (max (gap x y) (if h = 0 then 0 else gap (x / §24) (y / §24))) with c | c
  --> c : min (ftt x) (ftt y) - LA (dst (ftt x) (ftt y)) ≤ max (gap x y) (if h = 0 then 0 else gap (x / 16777216) (y / 16777216))
  · rw [max_eq_left c]; clear c
    --> ⊢ … ≤ L ((↑(ftt y - w) - ↑…) * 4398046511104)
    by_cases d : h = 0 ∨ gap (x / §24) (y / §24) ≤ gap x y
    --> d : h = 0 ∨ gap (x / 16777216) (y / 16777216) ≤ gap x y
    · exact g0.trans (L_mono (by split_ifs <;> omega))
    --> d : ¬(h = 0 ∨ gap (x / 16777216) (y / 16777216) ≤ gap x y)
    refine Phi_dif fun s _ => ?_
    --> s : ℕ;  x✝ : s < 2  ⊢ Phi h R a b z s t ≤ …
    rw [Phi, if_neg om, if_neg om, max_eq_right om]
    --> ⊢ bb (fk (E R a 21)) t (MQ R a b z s) ≤ L ((↑(ftt y - w) - ↑(gap (x / 16777216) (y / 16777216))) * 4398046511104)
    refine le_trans ?_ (L_mono (a := -gap (x / §24) (y / §24) * §42) om)
    --> ⊢ bb (fk (E R a 21)) t (MQ R a b z s) ≤ L (-↑(gap (x / 16777216) (y / 16777216)) * 4398046511104)
    exact gap_bd (En k[a] t) (2 * k[a] + 1) (2 * (k[a] + 1) + 1) (c := (1 - t) / 2) (d := t / 2) pos pos (fun _ => by rw [En_eq om, EE, EE]; ring) hx.2 hy.2 s
  --> c : max (gap x y) (if h = 0 then 0 else gap (x / 16777216) (y / 16777216)) < min (ftt x) (ftt y) - LA (dst (ftt x) (ftt y))
  rw [max_eq_right c.le]; replace c := Nat.zero_lt_of_lt c
  --> c : 0 < min (ftt x) (ftt y) - LA (dst (ftt x) (ftt y))  ⊢ … ≤ L ((↑(ftt y - w) - ↑…) * 4398046511104)
  have B (s) : 1 - (2 * EE k[a] (QQ R a) + 2 * EE k[a] (QQ R b)) ≤ bb k[a] t (MQ R a b z s) := by
    grw [bb, ← add_one_le_exp, (En_bd om ht _).2]; unfold EE; /-> ⊢ 1 - (2 * (((BB (2 * fk (E R a 21) + 1)) (QQ R a)) (QQ R a) / 2) + 2 * (((BB (2 * fk (E R a 21) + 1)) (QQ R b)) (QQ R b) / 2)) ≤ -(((BB (2 * fk (E R a 21) + 1)) (MQ R a b z s)) (MQ R a b z s) / 2) + 1 -/ linarith [(BB_tri R a b z s (2 * k[a] + 1)).2.2.2]
  have g1 : |Phi h R a b z 1 t - Phi h R a b z 0 t| ≤ 2 * EE k[a] (QQ R a) + 2 * EE k[a] (QQ R b) := by
    by_cases e : h = 0
    --> e : h = 0
    · exact Phi_dif fun s _ => by grw [e, Phi_le, DD]; /-> s : ℕ;  x✝ : s < 2  ⊢ FF (fk (E R a 21)) t (MQ R a b z s) - bb (fk (E R a 21)) t (MQ R a b z s) ≤ … -/ linarith [B s, F s]
    --> e : ¬h = 0
    have u (s) := (sub_nonneg.1 (DD_nn ..)).trans (F s)
    --> u : ∀ (s : ℕ), bb (fk (E R a 21)) t (MQ R a b z s) ≤ L (-↑(gap x y) * 4398046511104)
    simp only [Phi, if_neg e, abs_le]; /-> ⊢ -(2 * EE (fk (E R a 21)) (QQ R a) + 2 * EE (fk (E R a 21)) (QQ R b)) ≤ bb (fk (E R a 21)) t (MQ R a b z 1) - bb (fk (E R a 21)) t (MQ R a b z 0) ∧ bb (fk (E R a 21)) t (MQ R a b z 1) - bb (fk (E R a 21)) t (MQ R a b z 0) ≤ … -/ constructor <;> linarith [u 0, u 1, B 0, B 1]
  trans L (-ftt x * §42) + L (-w * §42)
  --> ⊢ |Phi h R a b z 1 t - Phi h R a b z 0 t| ≤ L (-↑(ftt x) * 4398046511104) + L (-↑w * 4398046511104)
  · have := L_pos (-ftt x * §42); have := L_pos (-w * §42)
    --> this✝ : 0 < L (-↑(ftt x) * 4398046511104);  this : 0 < L (-↑w * 4398046511104)
    rcases min_le_iff.1 ta with _ | _ <;> rcases min_le_iff.1 tb with _ | _ <;> linarith
  --> ⊢ L (-↑(ftt x) * 4398046511104) + L (-↑w * 4398046511104) ≤ …
  generalize hs : ftt y - w = s
  --> s : ℕ;  hs : ftt y - w = s  ⊢ … ≤ L ((↑s - …) * 4398046511104)
  have := Fx.arith.2.2.2 (dst (ftt x) (ftt y)) (by unfold dst ftt; /-> ⊢ x / 281474976710656 % 1024 + y / 281474976710656 % 1024 - 2 * min (x / 281474976710656 % 1024) (y / 281474976710656 % 1024) < 1024 -/ omega)
  --> this : 1 + rexp (-(↑(dst (ftt x) (ftt y)) / 32)) ≤ rexp (↑(LA (dst (ftt x) (ftt y))) / 32)
  generalize hd : dst (ftt x) (ftt y) = d at *
  --> d : ℕ;  hd : dst (ftt x) (ftt y) = d;  c : 0 < min (ftt x) (ftt y) - LA d
  --> this : 1 + rexp (-(↑d / 32)) ≤ rexp (↑(LA d) / 32)
  --> ⊢ … ≤ L ((↑s - ↑(min (ftt x) (ftt y) - LA d)) * 4398046511104)
  unfold dst at hd
  --> hd : ftt x + ftt y - 2 * min (ftt x) (ftt y) = d
  trans L ((s - min (ftt x) (ftt y)) * §42) * (1 + L (-d * §42))
  --> ⊢ … ≤ L ((↑s - ↑(min (ftt x) (ftt y))) * 4398046511104) * (1 + L (-↑d * 4398046511104))
  · rw [mul_add, mul_one, ← L_add]; rcases le_total (ftt x) (ftt y) with _ | _
    --> h✝ : ftt x ≤ ftt y  ⊢ … ≤ … + L ((↑s - ↑(min (ftt x) (ftt y))) * 4398046511104 + -↑d * 4398046511104)
    · exact add_le_add (L_mono om) (L_mono om)
    --> h✝ : ftt y ≤ ftt x  ⊢ … ≤ … + L ((↑s - ↑(min (ftt x) (ftt y))) * 4398046511104 + -↑d * 4398046511104)
    · rw [add_comm]; /-> ⊢ L (-↑w * 4398046511104) + L (-↑(ftt x) * 4398046511104) ≤ … -/ exact add_le_add (L_mono om) (L_mono om)
  --> ⊢ L ((↑s - ↑(min (ftt x) (ftt y))) * 4398046511104) * (1 + L (-↑d * 4398046511104)) ≤ …
  refine le_trans ?_ ((L_add ((s - min (ftt x) (ftt y)) * §42) (LA d * §42)).ge.trans (L_mono om))
  --> ⊢ … ≤ L ((↑s - ↑(min (ftt x) (ftt y))) * 4398046511104) * L (↑(LA d) * 4398046511104)
  exact mul_le_mul_of_nonneg_left (by simp only [L_cu]; simpa [neg_div]) (L_pos _).le

def fam_ok {f} (h : f < 5040) := of_ite ((famok_eq f).symm.trans (Fx.fam.1 f h))
lemma Ok.fam (h : Ok R a) {c} (hc : c < 3) (D) : let f := fam S[a] c D; f < 5040 ∧ f / 144 = k[a] ∧ f / 48 % 3 = fcl S[a] ∧ f / 16 % 3 = c ∧ f % 16 = dj D := by
  have := h.k; have := h.cl; simp only [Numerics.fam, dj]; /-> this✝ : fk (E R a 21) < 35;  this : fcl (E R a 21) < 3  ⊢ (long) -/ omega
def HTd (f w r : ℕ) := HT (f * 256 + min 255 (r / w))
lemma dens_val (f) : dens R a b S[a] S[b] f z = ∑ x ∈ range n[b] ×ˢ range n[a], HTd f (BW k[a]) (n1 (df z P[a, x.2] P[b, x.1])) := by
  by_cases h : a < NL <;> simp only [dens_eq, drow_eq, pt.eq_1 R a, h, ↓reduceIte, drowL_eq, drowR_eq, dsf_eq, show ∀ r w : ℕ, (if w = 1 then r else r / w) = r / w by simp +contextual, dterm_eq, df_dst, sum_product, HTd, n1]
lemma BW_pos (h : k < 35) : 0 < BW k := (Fx.fam.2.1 k h).1
lemma HTd_pos {f} (h : f < 5040) (hk : k < 35) (r) : (0 < HTd f (BW k) r ↔ r < 255 * BW k) ∧ HTd f (BW k) r ≤ §63 := by
  obtain ⟨-, a, b⟩ := fam_ok h
  --> a : HT (f * 256 + 255) = 0
  rw [← Nat.div_lt_iff_lt_mul (BW_pos hk), HTd]
  --> ⊢ (0 < HT (f * 256 + min 255 (r / BW k)) ↔ r / BW k < 255) ∧ HT (f * 256 + min 255 (r / BW k)) ≤ 9223372036854775808
  rcases le_or_gt 255 (r / BW k) with c | c
  --> c : 255 ≤ r / BW k
  · simp [c, a]
  --> c : r / BW k < 255
  · simp only [c, min_eq_right c.le, b _ c, and_self]
lemma dens_pos {f} (h : f < 5040) (hk : k[a] < 35) : (0 < dens R a b S[a] S[b] f z ↔ Near R a b z) ∧ dens R a b S[a] S[b] f z ≤ 2 ^ 75 := by
  rw [dens_val]; refine ⟨by simp [sum_pos_iff, (HTd_pos h hk _).1, Near, and_assoc], ?_⟩
  --> ⊢ ∑ x ∈ range (fn (E R b 21)) ×ˢ range (fn (E R a 21)), HTd f (BW (fk (E R a 21))) (n1 (df z (pt R a (pto a) x.2) (pt R b (pto b) x.1))) ≤ 2 ^ 75
  grw [sum_le_card_nsmul _ _ _ fun _ _ => (HTd_pos h hk _).2, card_product, card_range, card_range, fn, fn, smul_eq_mul, Nat.mod_lt _ om, Nat.mod_lt _ om]; /-> ⊢ 64 * 64 * 9223372036854775808 ≤ 2 ^ 75 -/ norm_num
lemma Pr.env (p : Pr R a b) (hz : z < §60) (hn : Near R a b z) {D f} (hf : fam S[a] (fcl S[b]) D = f) (hm : MAR (k[a] * 16 + dj D) ≤ zn z - (frb S[a] + frb S[b])) :
    |JN R a b z| ≤ UU R a * UU R b * (L §42 * (L ((HE f - 1024) * §42) / HZ f * dens R a b S[a] S[b] f z)) := by
  obtain ⟨f0, f1⟩ := hf ▸ p.ha.fam p.hb.cl D
  --> f0 : f < 5040
  --> f1 : f / 144 = fk (E R a 21) ∧ f / 48 % 3 = fcl (E R a 21) ∧ f / 16 % 3 = fcl (E R b 21) ∧ f % 16 = dj D
  have k := p.ha.k; have F := (fam_ok f0).2.2
  --> k : fk (E R a 21) < 35
  simp only [f1, show exp (HE f / 32 - 32) = L ((HE f - 1024) * §42) by rw [L_cu]; push_cast; ring_nf] at F
  have x0 : 0 ≤ L ((HE f - 1024) * §42) / HZ f := div_nonneg (L_pos _).le pos
  generalize L ((HE f - 1024) * §42) / HZ f = x at *
  --> x : ℝ;  x0 : 0 ≤ x
  --> ⊢ |JN R a b z| ≤ UU R a * UU R b * (L 4398046511104 * (x * ↑(dens R a b (E R a 21) (E R b 21) f z)))
  obtain ⟨a1, a2⟩ := p.ha.uu; obtain ⟨b1, b2⟩ := p.hb.uu
  --> a1 : ↑(fq (E R a 21)) ≤ UU R a
  --> a2 : ee (fk (E R a 21)) (QQ R a) ≤ UU R a * UU R a * L ((128 - ↑(S0 (fk (E R a 21) * 3 + fcl (E R a 21)))) * 4398046511104)
  --> b1 : ↑(fq (E R b 21)) ≤ UU R b
  --> b2 : ee (fk (E R b 21)) (QQ R b) ≤ UU R b * UU R b * L ((128 - ↑(S0 (fk (E R b 21) * 3 + fcl (E R b 21)))) * 4398046511104)
  have a0 : 0 ≤ UU R a := le_trans pos a1; have b0 : 0 ≤ UU R b := le_trans pos b1
  rw [JN, if_pos hn, dens_val, Nat.cast_sum, mul_sum]
  --> ⊢ |((BB (2 * fk (E R a 21))) (QQ R a)) ((τ z) (QQ R b))| ≤ UU R a * UU R b * (L 4398046511104 * ∑ i ∈ range (fn (E R b 21)) ×ˢ range (fn (E R a 21)), x * ↑(HTd f (BW (fk (E R a 21))) (n1 (df z (pt R a (pto a) i.2) (pt R b (pto b) i.1)))))
  grw [← (le_trans nn (add_one_le_exp _) : 33 / 32 ≤ L §42)]
  --> ⊢ … ≤ UU R a * UU R b * (33 / 32 * …)
  set cap := 2 * exp _
  set g := fun i : ℕ × ℕ => x * HTd f (BW k[a]) (n1 (df z P[a, i.2] P[b, i.1]))
  --> ⊢ … ≤ UU R a * UU R b * (33 / 32 * (range (fn (E R b 21)) ×ˢ range (fn (E R a 21))).sum g)
  set I := range n[b] ×ˢ range n[a]
  --> ⊢ |((BB (2 * fk (E R a 21))) (QQ R a)) ((τ z) (QQ R b))| ≤ UU R a * UU R b * (33 / 32 * I.sum g)
  have g0 (i) : 0 ≤ g i := pos
  by_cases c : cap ≤ I.sum g
  --> c : cap ≤ I.sum g
  · refine (abs_le_of_sq_le_sq ((BB_cs ..).trans ?_) (pos : 0 ≤ UU R a * UU R b * cap)).trans (by gcongr; /-> ⊢ cap ≤ 33 / 32 * I.sum g -/ linarith [(pos : 0 ≤ cap)])
    --> ⊢ ((BB (2 * fk (E R a 21))) (QQ R a)) (QQ R a) * ((BB (2 * fk (E R a 21))) ((τ z) (QQ R b))) ((τ z) (QQ R b)) ≤ (UU R a * UU R b * cap) ^ 2
    have := mul_le_mul a2 b2 (ee_nn ..) ((ee_nn ..).trans a2)
    --> this : ee (fk (E R a 21)) (QQ R a) * ee (fk (E R b 21)) (QQ R b) ≤ UU R a * UU R a * L ((128 - ↑(S0 (fk (E R a 21) * 3 + fcl (E R a 21)))) * 4398046511104) * (UU R b * UU R b * L ((128 - ↑(S0 (fk (E R b 21) * 3 + fcl (E R b 21)))) * 4398046511104))
    rw [mul_mul_mul_comm, p.k, show L _ * L _ = cap ^ 2 / 4 by simp only [cap, L_cu, mul_pow, ← exp_nat_mul, ← exp_add]; push_cast; ring_nf, ee, ee] at this
    --> this : ((BB (2 * fk (E R a 21))) (QQ R a)) (QQ R a) / 2 * (((BB (2 * fk (E R a 21))) (QQ R b)) (QQ R b) / 2) ≤ UU R a * UU R a * (UU R b * UU R b) * (cap ^ 2 / 4)
    rw [τ, BB_act]; /-> ⊢ … * ((BB (2 * fk (E R a 21))) (QQ R b)) (QQ R b) ≤ (UU R a * UU R b * cap) ^ 2 -/ linarith only [this]
  --> c : ¬cap ≤ I.sum g
  have G (i) (hi : i ∈ I) (h : n1 (df z P[a, i.2] P[b, i.1]) < 255 * BW k[a]) : KK (2 * k[a]) (df z P[a, i.2] P[b, i.1]) + 1 / §56 ≤ g i := by
    have u := single_le_sum (fun i _ => g0 i) hi
    --> u : g i ≤ ∑ x ∈ I, g x
    simp only [I, mem_product, mem_range] at hi
    --> hi : i.1 < fn (E R b 21) ∧ i.2 < fn (E R a 21)
    have v : zn z ≤ n1 (df z P[a, i.2] P[b, i.1]) + frb S[a] + frb S[b] := by
      grw [← (p.ha.sh _ hi.2).2, ← (p.hb.sh _ hi.1).2, zn_zv, df, ← n1_rot z (ps P[b, _])]
      --> ⊢ n1 (zv z) ≤ n1 (ps (pt R a (pto a) i.2) - (rot z (ps (pt R b (pto b) i.1)) + zv z)) + n1 (ps (pt R a (pto a) i.2)) + n1 (rot z (ps (pt R b (pto b) i.1)))
      have w (a b c : ℤ) : c.natAbs ≤ (a - (b + c)).natAbs + a.natAbs + b.natAbs := by clear * -; omega
      generalize ps P[a, _] = A, rot z (ps _) = B
      --> A : Problem.Site;  B : ℤ × ℤ  ⊢ n1 (zv z) ≤ n1 (A - (B + zv z)) + n1 A + n1 B
      unfold n1; dsimp; /-> ⊢ (zv z).1.natAbs + (zv z).2.natAbs ≤ (A.1 - (B.1 + (zv z).1)).natAbs + (A.2 - (B.2 + (zv z).2)).natAbs + (A.1.natAbs + A.2.natAbs) + (B.1.natAbs + B.2.natAbs) -/ linarith only [w A.1 B.1 (zv z).1, w A.2 B.2 (zv z).2]
    rw [← Nat.div_lt_iff_lt_mul (BW_pos k)] at h
    --> h : n1 (df z (pt R a (pto a) i.2) (pt R b (pto b) i.1)) / BW (fk (E R a 21)) < 255
    have w := (F _ h).2.2.2.resolve_left (by have := Nat.lt_div_mul_add (a := n1 (df z P[a, i.2] P[b, i.1])) (BW_pos k); rw [add_mul]; /-> this : n1 (df z (pt R a (pto a) i.2) (pt R b (pto b) i.1)) < n1 (df z (pt R a (pto a) i.2) (pt R b (pto b) i.1)) / BW (fk (E R a 21)) * BW (fk (E R a 21)) + BW (fk (E R a 21))  ⊢ ¬n1 … / BW (fk (E R a 21)) * BW (fk (E R a 21)) + 1 * BW (fk (E R a 21)) ≤ MAR (fk (E R a 21) * 16 + dj D) -/ omega)
    --> w : min (↑(KB (fk (E R a 21)) (n1 (df z (pt R a (pto a) i.2) (pt R b (pto b) i.1)) / BW (fk (E R a 21)))) / 70368744177664) cap ≤ x * ↑(HT (f * 256 + n1 (df z (pt R a (pto a) i.2) (pt R b (pto b) i.1)) / BW (fk (E R a 21))))
    rw [← min_eq_right h.le] at w
    --> w : min (↑(KB (fk (E R a 21)) (min 255 …)) / 70368744177664) cap ≤ x * ↑(HT (f * 256 + min 255 (… / BW (fk (E R a 21)))))
    linarith only [((min_le_iff.1 w).resolve_right fun l => c (l.trans u) : _ ≤ g i), KB_ge (k := k[a]) om (Nat.div_mul_le_self (n1 (df z P[a, i.2] P[b, i.1])) _), congrArg (fun s => (KB k[a] s : ℝ)) (min_eq_right h.le), show g i = x * HT _ from rfl]
  obtain ⟨j, hj, i, hi, h⟩ := hn
  --> j : ℕ;  hj : j < fn (E R b 21);  i : ℕ;  hi : i < fn (E R a 21)
  --> h : n1 (df z (pt R a (pto a) i) (pt R b (pto b) j)) < 255 * BW (fk (E R a 21))
  have m : (j, i) ∈ I := by simp [I, hi, hj]
  have u := (le_add_of_nonneg_left (KK_nn ..)).trans ((G _ m h).trans (single_le_sum (fun i _ => g0 i) m))
  --> u : 1 / 72057594037927936 ≤ ∑ x ∈ I, g x
  rw [BB_QQ hz, ← sum_product']
  --> ⊢ |∑ x ∈ range (fn (E R b 21)) ×ˢ range (fn (E R a 21)), pc (pt R a (pto a) x.2) * pc (pt R b (pto b) x.1) * KK (2 * fk (E R a 21)) (df z (pt R a (pto a) x.2) (pt R b (pto b) x.1))| ≤ …
  refine (norm_sum_le_of_le (E := ℝ) I (n := fun i => UU R a * UU R b * (g i + 1 / §280)) fun i hi => ?_).trans ?_
  · have := hi; simp only [I, mem_product, mem_range] at this
    have := g0 i
    grw [← a1, ← b1]; refine p.ha.sh.mul p.hb.sh om om ?_
    rw [abs_of_nonneg (KK_nn ..)]
    rcases lt_or_ge (n1 (df z P[a, i.2] P[b, i.1])) (255 * BW k[a]) with h | h
    · linarith only [G i hi h]
    · linarith only [KK_far k h, this]
  rw [← mul_sum, sum_add_distrib, sum_const, nsmul_eq_mul]; gcongr
  have : #I ≤ 64 * 64 := by simp only [I, card_product, card_range, fn]; /-> ⊢ E R b 21 / 256 % 64 * (E R a 21 / 256 % 64) ≤ 64 * 64 -/ gcongr <;> omega
  grw [this]; push_cast; linarith only [u]

end Numerics
end
end

section -- U.Lib

/-! The records of the library are particles. -/
noncomputable section
open Real Finset
namespace Numerics
lemma mono_of {f : ℕ → ℕ} {n} (H : ∀ i < n, f i ≤ f (i + 1)) (i k) (h : i ≤ k := by omega) (hk : k ≤ n := by omega) : f i ≤ f k := by
  induction k, h using Nat.le_induction with
  --> hk : i ≤ n  ⊢ f i ≤ f i
  | base => rfl
  --> ih : k ≤ n → f i ≤ f k;  hk : k + 1 ≤ n  ⊢ f i ≤ f (k + 1)
  | succ k _ ih => exact (ih om).trans (H k hk)
def R0 : ℕ → ℕ → ℕ := fun _ _ => 0
variable [Fx] [Sz] {R R' : ℕ → ℕ → ℕ} {a b z k : ℕ}
def QH (H : ℕ) : Ch := ∑ i ∈ range (H % 64), ch (LP (H / 64 + i))
lemma hand_dm (a) : hand a / 64 = LB a 25 ∧ hand a % 64 = fn (LB a 21) := by rw [hand_eq, fn]; /-> ⊢ (LB a 25 * 64 + LB a 21 / 256 % 64) / 64 = LB a 25 ∧ (LB a 25 * 64 + LB a 21 / 256 % 64) % 64 = LB a 21 / 256 % 64 -/ omega
lemma pt_lib (h : a < NL) (i) : P[a, i] = LP (LB a 25 + i) := by simp only [pt, pto, if_pos h]
lemma QQ_lib (h : a < NL) : QQ R a = QH (hand a) := by simp only [QQ, QH, pt_lib h, E_lib h, hand_dm]
def lib_f (h : a < NL) := (rec_ok h).2.2.2.2.2.2.2
def lib_p (h : a < NL) := (lib_f h).2.2.2.2.2
lemma FIRST_mono (i k) (h : i ≤ k := by omega) (hk : k ≤ 35 := by omega) : FIRST i ≤ FIRST k := mono_of (fun k h => (Fx.tasks.2.2.2.1 k h 0 om).1) i k
lemma FIRST_le (h : k ≤ 35) : FIRST k ≤ NL := Fx.tasks.2.1 ▸ FIRST_mono _ _
lemma self_bd (h : Shape R a) {kk} (hk : kk < 76) : |sv (cross R a a S[a] S[a] kk 18014398777917440) - §46 * BB kk (QQ R a) (QQ R a)| ≤ NQ S[a] ^ 2 * (SH kk + TER) := by
  have := cross_bd h h (z := 18014398777917440 + 0) om kk hk
  --> this : |sv (cross R a a (E R a 21) (E R a 21) kk (18014398777917440 + 0)) - 70368744177664 * ((BB kk) (QQ R a)) ((τ (18014398777917440 + 0)) (QQ R a))| ≤ NQ (E R a 21) * NQ (E R a 21) * (↑(SH kk) + ↑TER - 1 / 1024)
  rw [τ_Z0 om, act_id] at this; /-> this : |… - 70368744177664 * ((BB kk) (QQ R a)) (QQ R a)| ≤ … -/ nlinarith [sq_nonneg (NQ S[a])]
lemma self_E1 (h : Shape R a) (hk : k < 36) (i) (hi : i < 3) : E1 (k + i) (QQ R a) (spos (cross R a a S[a] S[a] (2 * (k + i) + 1) 18014398777917440)) (n[a] * fq S[a] * (n[a] * fq S[a]) * ER k) := by
  have e (x) : (spos x : ℝ) = max (sv x) 0 := by rcases sg_cases x with h | h <;> simp [sv, spos, Nat.add_mod, h]
  have := EE_nn (k + i) (QQ R a)
  --> this : 0 ≤ EE (k + i) (QQ R a)
  grw [E1, e, ← max_eq_left (pos : 0 ≤ §47 * EE (k + i) (QQ R a)), abs_max_sub_max_le_abs]
  --> ⊢ |sv … - 140737488355328 * EE (k + i) (QQ R a)| ≤ ↑…
  refine le_trans (by rw [EE]; ring_nf; rfl) ((self_bd h (kk := 2 * (k + i) + 1) om).trans ?_)
  --> ⊢ NQ (E R a 21) ^ 2 * (↑(SH (2 * (k + i) + 1)) + ↑TER) ≤ …
  push_cast; grw [← ER_ge hk i hi, ← (EJ k).zero_le]; /-> ⊢ … ≤ ↑(fn (E R a 21)) * ↑(fq (E R a 21)) * (↑(fn (E R a 21)) * ↑(fq (E R a 21))) * (↑(SH (2 * (k + i) + 1)) + ↑TER + ↑0) -/ simp [NQ, sq]
lemma lib_ok (R) (h : a < NL) : Ok R a := by
  induction a using Nat.strong_induction_on with | _ a ih
  --> ih : ∀ m < a, m < NL → Ok R m
  obtain ⟨c, g, -, -, p, e, s, -⟩ := rec_ok h
  --> c : fcl (LB a 21) < 3
  --> g : good (LB a 17) (LB a 18) (LB a 19) (LB a 20) (LB a 21) (LB a 22) (LB a 23) (LB a 24) = 1
  --> p : ∀ i < fn (LB a 21), ptok (LP (LB a 25 + i)) (LB a 21) = 1
  --> e : ∀ i < 3, i < 2 ∧ LB a 31 < a ∧ LB a (18 + i) = LB (LB a 31) (18 + (i + 1)) ∨ LB a (18 + i) * 2 = crossL a a (2 * (fk (LB a 21) + i) + 1) 18014398777917440
  --> s : fng (LB a 21) = 8 ∨ 8 % fng (LB a 21) = 0 ∧ ∀ g < 8, hsym a g / 2 % 8 = g ∧ cong 0 (hand a) (2 * (18014398777917440 + g % fng (LB a 21))) (hand a) (hsym a g) = 1
  have k := (of_ite ((good_eq ..).symm.trans g)).1
  --> k : fk (LB a 21) < 35
  have sh : Shape R a := fun i hi => by
    --> i : ℕ;  hi : i < fn (E R a 21)
    --> ⊢ pt R a (pto a) i / 562949953421312 ≤ fq (E R a 21) ∧ n1 (ps (pt R a (pto a) i)) ≤ frb (E R a 21)
    rw [E_lib h] at *; have := of_ite (ptok_eq .. ▸ p i hi)
    --> hi : i < fn (LB a 21)
    --> this : LP (LB a 25 + i) / 562949953421312 ≤ fq (LB a 21) ∧ dst (px (LP (LB a 25 + i))) 8388608 + dst (py (LP (LB a 25 + i))) 8388608 ≤ frb (LB a 21)
    --> ⊢ pt R a (pto a) i / 562949953421312 ≤ fq (LB a 21) ∧ n1 (ps (pt R a (pto a) i)) ≤ frb (LB a 21)
    rw [pt_lib h]; unfold ps dst at *; /-> this : … ∧ px (LP (LB a 25 + i)) + 8388608 - 2 * min (px (LP (LB a 25 + i))) 8388608 + (py (LP (LB a 25 + i)) + 8388608 - 2 * min (py (LP (LB a 25 + i))) 8388608) ≤ frb (LB a 21)  ⊢ LP (LB a 25 + i) / 562949953421312 ≤ fq (LB a 21) ∧ n1 (↑(px (LP (LB a 25 + i))) - 8388608, ↑(py (LP (LB a 25 + i))) - 8388608) ≤ frb (LB a 21) -/ exact geo
  have en (i) (hi : i < 3) : E1 (k[a] + i) (QQ R a) (E R a (18 + i)) (er S[a]) := by
    rcases e i hi with ⟨i2, l, e⟩ | e
    --> i2 : i < 2;  l : LB a 31 < a;  e : LB a (18 + i) = LB (LB a 31) (18 + (i + 1))
    · have l' := l.trans h
      --> l' : LB a 31 < NL
      obtain ⟨-, u, v, w⟩ := (if_pos l').mp (lib_p h).2.1
      --> u : hand (LB a 31) = hand a;  v : fq (LB (LB a 31) 21) = fq (LB a 21)
      --> w : fk (LB (LB a 31) 21) + 1 = fk (LB a 21)
      obtain ⟨-, -, e1, e2⟩ := (ih _ l l').en
      --> e1 : E1 (fk (E R (LB a 31) 21) + 1) (QQ R (LB a 31)) (E R (LB a 31) 19) (er (E R (LB a 31) 21))
      --> e2 : E1 (fk (E R (LB a 31) 21) + 1 + 1) (QQ R (LB a 31)) (E R (LB a 31) 20) (er (E R (LB a 31) 21))
      simp only [E_lib h, E_lib l', QQ_lib h, QQ_lib l', u, w, e] at e1 e2 ⊢
      --> e1 : E1 (fk (LB a 21)) (QH (hand a)) (LB (LB a 31) 19) (er (LB (LB a 31) 21))
      --> e2 : E1 (fk (LB a 21) + 1) (QH (hand a)) (LB (LB a 31) 20) (er (LB (LB a 31) 21))
      --> ⊢ E1 (fk (LB a 21) + i) (QH (hand a)) (LB (LB a 31) (18 + (i + 1))) (er (LB a 21))
      refine le_trans (b := (er (LB (LB a 31) 21) : ℝ)) (by interval_cases i <;> assumption) ?_
      --> ⊢ ↑(er (LB (LB a 31) 21)) ≤ ↑(er (LB a 21))
      simp only [er, ← (hand_dm _).2, u, v, ← w]; /-> ⊢ ↑(hand a % 64 * fq (LB a 21) * (hand a % 64 * fq (LB a 21)) * ER (fk (LB (LB a 31) 21))) ≤ ↑(hand a % 64 * fq (LB a 21) * (hand a % 64 * fq (LB a 21)) * ER (fk (LB (LB a 31) 21) + 1)) -/ grw [Fx.kern.2.2.2 _ om]
    --> e : LB a (18 + i) * 2 = crossL a a (2 * (fk (LB a 21) + i) + 1) 18014398777917440
    have := self_E1 sh (k := fk (LB a 21)) om i hi
    --> this : E1 (fk (LB a 21) + i) (QQ R a) (spos (cross R a a (E R a 21) (E R a 21) (2 * (fk (LB a 21) + i) + 1) 18014398777917440)) (fn (E R a 21) * fq (E R a 21) * (fn (E R a 21) * fq (E R a 21)) * ER (fk (LB a 21)))
    rw [show cross R a a _ _ _ _ = LB a (18 + i) * 2 by simp only [e, crossL_eq, cross_lib h h R fun _ _ => 0, E_lib h]] at this
    --> this : E1 (fk (LB a 21) + i) (QQ R a) (spos (LB a (18 + i) * 2)) …
    simpa [spos, E_lib h, er] using this
  rw [← E_lib (R := R) h] at c g s k
  --> c : fcl (E R a 21) < 3
  --> g : good (E R a 17) (E R a 18) (E R a 19) (E R a 20) (E R a 21) (E R a 22) (E R a 23) (E R a 24) = 1
  --> s : fng (E R a 21) = 8 ∨ 8 % fng (E R a 21) = 0 ∧ ∀ g < 8, hsym a g / 2 % 8 = g ∧ cong 0 (hand a) (2 * (18014398777917440 + g % fng (E R a 21))) (hand a) (hsym a g) = 1
  --> k : fk (E R a 21) < 35
  exact ⟨c, sh, ⟨om, en 0 om, en 1 om, en 2 om⟩, g, s.imp_right (⟨h, ·.1⟩)⟩
lemma lib_step (R) (hk : k < 35) : FIRST k ≤ a ∧ a < FIRST (k + 1) ↔ a < NL ∧ k[a] = k := by
  have := FIRST_le (k := k + 1) hk
  --> this : FIRST (k + 1) ≤ NL
  by_cases h : a < NL; swap; /-> h : ¬a < NL -/ omega
  --> h : a < NL
  obtain ⟨u, v, -⟩ := lib_f h; have := (lib_ok R h).k
  --> u : FIRST (fk (LB a 21)) ≤ a;  v : a < FIRST (fk (LB a 21) + 1);  this : fk (E R a 21) < 35
  rw [← E_lib (R := R) h] at u v
  --> u : FIRST (fk (E R a 21)) ≤ a;  v : a < FIRST (fk (E R a 21) + 1)
  rcases lt_trichotomy k[a] k with c | rfl | c
  --> c : fk (E R a 21) < k
  · have := FIRST_mono (k[a] + 1) k; /-> this : FIRST (fk (E R a 21) + 1) ≤ FIRST k -/ omega
  --> hk : fk (E R a 21) < 35;  this : FIRST (fk (E R a 21) + 1) ≤ NL
  --> ⊢ FIRST (fk (E R a 21)) ≤ a ∧ a < FIRST (fk (E R a 21) + 1) ↔ a < NL ∧ fk (E R a 21) = fk (E R a 21)
  · omega
  --> c : k < fk (E R a 21)
  · have := FIRST_mono (k + 1) k[a]; /-> this : FIRST (k + 1) ≤ FIRST (fk (E R a 21)) -/ omega
def Small (H : ℕ) := ∀ i < H % 64, n1 (ps (LP (H / 64 + i))) < §22
lemma lib_small (h : a < NL) : Small (hand a) := fun i hi => by
  --> ⊢ n1 (ps (LP (hand a / 64 + i))) < 4194304
  have := (lib_ok R0 h).sh i
  --> this : i < fn (E R0 a 21) → pt R0 a (pto a) i / 562949953421312 ≤ fq (E R0 a 21) ∧ n1 (ps (pt R0 a (pto a) i)) ≤ frb (E R0 a 21)
  simp only [pt_lib h, E_lib h, hand_dm] at *; /-> hi : i < fn (LB a 21);  this : i < fn (LB a 21) → LP (LB a 25 + i) / 562949953421312 ≤ fq (LB a 21) ∧ n1 (ps (LP (LB a 25 + i))) ≤ frb (LB a 21)  ⊢ n1 (ps (LP (LB a 25 + i))) < 4194304 -/ exact (this hi).2.trans_lt (rec_ok h).2.2.2.1
lemma lib_ch (h : a < NL) (i) (hi : i < hand a % 64) : LP (hand a / 64 + i) / §49 ≤ §15 := by
  have := (lib_ok R0 h).sh i
  --> this : i < fn (E R0 a 21) → pt R0 a (pto a) i / 562949953421312 ≤ fq (E R0 a 21) ∧ n1 (ps (pt R0 a (pto a) i)) ≤ frb (E R0 a 21)
  simp only [pt_lib h, E_lib h, hand_dm] at *; /-> hi : i < fn (LB a 21);  this : i < fn (LB a 21) → LP (LB a 25 + i) / 562949953421312 ≤ fq (LB a 21) ∧ n1 (ps (LP (LB a 25 + i))) ≤ frb (LB a 21)  ⊢ LP (LB a 25 + i) / 562949953421312 ≤ 32768 -/ exact (this hi).1.trans (Nat.mod_lt _ om).le
open Classical in
lemma net_zero {n} {P : ℕ → ℕ} (h : ∀ i < n, ∑ j ∈ range n, chat (P j) (P i % §48) = n * §15) (b : ∀ i < n, P i / §49 ≤ §15) : ∑ i ∈ range n, ch (P i) = 0 := by
  refine sum_cancels_of_partition_cancels (.ker (P · % §48)) fun i hi => ?_
  --> i : ℕ;  hi : i ∈ range n
  --> ⊢ ∑ a ∈ range n with (Setoid.ker fun x => P x % 281474976710656) a i, ch (P a) = 0
  have := congrArg (fun x : ℕ => (x : ℝ) • δ (ps (P i))) (h i (mem_range.1 hi))
  --> this : ↑(∑ j ∈ range n, chat (P j) (P i % 281474976710656)) • δ (ps (P i)) = ↑(n * 32768) • δ (ps (P i))
  rw [Nat.cast_sum, sum_smul, sum_congr rfl (g := fun j => (§15 : ℝ) • δ (ps (P i)) + if P j % §48 = P i % §48 then ch (P j) else 0) fun j hj => ?_] at this
  --> this : ∑ j ∈ range n, (32768 • δ (ps (P i)) + if P j % 281474976710656 = P i % 281474976710656 then ch (P j) else 0) = ↑(n * 32768) • δ (ps (P i))
  · simpa [sum_add_distrib, mul_smul, sum_filter, Setoid.ker_def, Nat.cast_smul_eq_nsmul, -nsmul_eq_mul] using this
  --> this : ∑ i_1 ∈ range n, ↑(chat (P i_1) (P i % 281474976710656)) • δ (ps (P i)) = ↑(n * 32768) • δ (ps (P i))
  --> j : ℕ;  hj : j ∈ range n
  --> ⊢ ↑(chat (P j) (P i % 281474976710656)) • δ (ps (P i)) = 32768 • δ (ps (P i)) + if P j % 281474976710656 = P i % 281474976710656 then ch (P j) else 0
  have := b j (mem_range.1 hj)
  --> this : P j / 562949953421312 ≤ 32768
  rw [chat_eq]; split_ifs <;> rw [offs_val om]
  --> h✝ : P j % 281474976710656 = P i % 281474976710656
  --> ⊢ (↑32768 + sg (P j / 281474976710656) * ↑(P j / 562949953421312 * 1)) • δ (ps (P i)) = 32768 • δ (ps (P i)) + ch (P j)
  · rw [mul_one, ← pc_eq, add_smul, ch]; congr 3; unfold ps px py; /-> ⊢ (↑(P i % 16777216) - 8388608, ↑(P i / 16777216 % 16777216) - 8388608) = (↑(P j % 16777216) - 8388608, ↑(P j / 16777216 % 16777216) - 8388608) -/ exact Prod.ext (by dsimp only; omega) (by dsimp only; /-> ⊢ ↑(P i / 16777216 % 16777216) - 8388608 = ↑(P j / 16777216 % 16777216) - 8388608 -/ omega)
  --> h✝ : ¬P j % 281474976710656 = P i % 281474976710656
  --> ⊢ (↑32768 + sg (P j / 281474976710656) * ↑(P j / 562949953421312 * 0)) • δ (ps (P i)) = 32768 • δ (ps (P i)) + 0
  · simp
lemma cong_ok {A y} (hA : ∀ i < A % 64, LP (A / 64 + i) / §49 ≤ §15) (ha : a < NL) (hb : b < NL) (h : cong A (hand a) z (hand b) y = 1) :
    z / 2 < §55 ∧ QH A + sg (z % 2) • τ (z / 2) (QQ R a) + sg (y % 2) • τ (y / 2) (QQ R b) = 0 := by
  obtain ⟨u, v, w⟩ := of_ite ((cong_eq ..).symm.trans h)
  --> u : zn (z / 2) < 4194304;  v : zn (y / 2) < 4194304
  have k {a z} (ha : a < NL) (hz : zn z < §22) (s) : (∀ i < hand a % 64, mvp z s (LP (hand a / 64 + i)) / §49 ≤ §15) ∧ sg s • τ z (QQ R a) = ∑ i ∈ range (hand a % 64), ch (mvp z s (LP (hand a / 64 + i))) := by
    have l (i) (hi : i < hand a % 64) := Nat.add_lt_add (lib_small ha i hi) hz
    --> l : ∀ i < hand a % 64, n1 (ps (LP (hand a / 64 + i))) + zn z < 4194304 + 4194304
    refine ⟨fun i hi => ?_, by rw [QQ_lib ha, QH, map_sum, smul_sum]; scongr i hi; /-> i : ℕ;  hi : i ∈ range (hand a % 64)  ⊢ sg s • (τ z) (ch (LP (hand a / 64 + i))) = ch (mvp z s (LP (hand a / 64 + i))) -/ rw [ch_mvp (l i (mem_range.1 hi))]⟩
    --> i : ℕ;  hi : i < hand a % 64  ⊢ mvp z s (LP (hand a / 64 + i)) / 562949953421312 ≤ 32768
    have := (mvp_ok (l i hi) s).2; have := lib_ch ha i hi; unfold flp at *; /-> this✝ : mvp z s (LP (hand a / 64 + i)) / 281474976710656 = LP (hand a / 64 + i) / 281474976710656 / 2 * 2 + (LP (hand a / 64 + i) / 281474976710656 + s) % 2;  this : LP (hand a / 64 + i) / 562949953421312 ≤ 32768 -/ omega
  refine ⟨by unfold zn dst zy at u; omega, .trans ?_ (net_zero w fun i hi => ?_)⟩
  --> ⊢ … = ∑ i ∈ range (A % 64 + hand a % 64 + hand b % 64), ch (if i < A % 64 then LP (A / 64 + i) else if i < A % 64 + hand a % 64 then mvp (z / 2) (z % 2) (LP (hand a / 64 + (i - A % 64))) else mvp (y / 2) (y % 2) (LP (hand b / 64 + (i - (A % 64 + hand a % 64)))))
  · rw [sum_range_add, sum_range_add, (k ha u _).2, (k hb v _).2, QH]
    refine congrArg₂ _ (congrArg₂ _ ?_ ?_) ?_ <;> scongr i hi <;> rw [mem_range] at hi <;> simp (disch := omega) only [if_pos, if_neg, Nat.add_sub_cancel_left]
  --> i : ℕ;  hi : i < A % 64 + hand a % 64 + hand b % 64
  --> ⊢ (if i < A % 64 then LP (A / 64 + i) else if i < A % 64 + hand a % 64 then mvp (z / 2) (z % 2) (LP (hand a / 64 + (i - A % 64))) else mvp (y / 2) (y % 2) (LP (hand b / 64 + (i - (A % 64 + hand a % 64))))) / 562949953421312 ≤ 32768
  split_ifs; /-> h✝ : i < A % 64  ⊢ LP (A / 64 + i) / 562949953421312 ≤ 32768 -/ exacts [hA _ om, (k ha u _).1 _ om, (k hb v _).1 _ om]
lemma Ok.sym (h : Ok R a) (g) (hg : g < 8) : ∃ x s, act (g % fng S[a]) 0 (QQ R a) = sg s • act g x (QQ R a) := by
  by_cases e : fng S[a] = 8
  --> e : fng (E R a 21) = 8
  · exact ⟨0, 0, by simp [e, act_mod]⟩
  --> e : ¬fng (E R a 21) = 8
  have l := (h.ng.resolve_left e).1
  --> l : a < NL
  rw [E_lib l] at e ⊢
  --> e : ¬fng (LB a 21) = 8  ⊢ ∃ x s, (act (g % fng (LB a 21)) 0) (QQ R a) = sg s • (act g x) (QQ R a)
  obtain ⟨u, v⟩ := ((rec_ok l).2.2.2.2.2.2.1.resolve_left e).2 g hg
  --> u : hsym a g / 2 % 8 = g
  --> v : cong 0 (hand a) (2 * (18014398777917440 + g % fng (LB a 21))) (hand a) (hsym a g) = 1
  have := (cong_ok (R := R) sp l l v).2
  --> this : QH 0 + sg (2 * (18014398777917440 + g % fng (LB a 21)) % 2) • (τ (2 * (18014398777917440 + g % fng (LB a 21)) / 2)) (QQ R a) + sg (hsym a g % 2) • (τ (hsym a g / 2)) (QQ R a) = 0
  rw [Nat.mul_div_cancel_left _ om, τ_Z0 ((g.mod_le _).trans_lt hg), τ, ← act_mod (_ / 2), u, add_eq_zero_iff_eq_neg] at this
  --> this : QH 0 + … • (act (g % fng (LB a 21)) 0) (QQ R a) = -(sg (hsym a g % 2) • (act g (pr (zv (hsym a g / 2)))) (QQ R a))
  exact ⟨pr (zv (hsym a g / 2)), hsym a g % 2 + 1, by simpa [QH, sg_add] using this⟩
lemma same_pt (e : E R a = E R' a) : pt R a = pt R' a := by
  ext o i; have := congrFun e (38 + i); unfold E pt at *; /-> e : (fun j => if a < NL then LB a j else R (a - NL) j) = fun j => if a < NL then LB a j else R' (a - NL) j;  o i : ℕ;  this : (if a < NL then LB a (38 + i) else R (a - NL) (38 + i)) = if a < NL then LB a (38 + i) else R' (a - NL) (38 + i)  ⊢ (if a < NL then LP (o + i) else R (a - NL) (38 + i)) = if a < NL then LP (o + i) else R' (a - NL) (38 + i) -/ split_ifs at * <;> trivial
lemma same_QQ (e : E R a = E R' a) : QQ R a = QQ R' a := by simp only [QQ, e, same_pt e]
lemma same_WW (e : E R a = E R' a) : WW R a = WW R' a ∧ BTH R a = BTH R' a ∧ DB R a = DB R' a := by unfold WW DB BTH; simp only [e, same_QQ e, and_self]
lemma Ok.same (h : Ok R' a) (e : E R a = E R' a) : Ok R a := by
  cases h; /-> cl✝ : fcl (E R' a 21) < 3;  sh✝ : Shape R' a;  en✝ : Ens (fk (E R' a 21)) (QQ R' a) (E R' a 18) (E R' a 19) (E R' a 20) (er (E R' a 21));  gd✝ : good (E R' a 17) (E R' a 18) (E R' a 19) (E R' a 20) (E R' a 21) (E R' a 22) (E R' a 23) (E R' a 24) = 1;  ng✝ : fng (E R' a 21) = 8 ∨ a < NL ∧ 8 % fng (E R' a 21) = 0 -/ constructor <;> simp only [Shape, e, same_pt e, same_QQ e] <;> assumption
lemma same_uu (e : E R a = E R' a) (f : E R b = E R' b) (h) : uu h R a b = uu h R' a b := by
  unfold uu cf Phi JN Near MQ; rw [e, f, same_QQ e, same_QQ f, same_pt e, same_pt f, (same_WW e).1, (same_WW f).1]

end Numerics
end
end

section -- U.Prob


/-! A logic for expectations of programs that read the random numbers in increasing order. -/
open MeasureTheory ProbabilityTheory Finset Chance
namespace Numerics
inductive Ex {α : Type} (j : ℕ) (P : α → ℝ → Prop) : ℕ → (Draw → α) → ℝ → Prop
  | pure {x c} : P x c → Ex j P j (fun _ => x) c
  | draw {i n : ℕ} (X : ℕ → Draw → α) (f : ℕ → ℝ) : 0 < n → (∀ u < n, Ex j P (i + 1) (X u) (f u)) → Ex j P i (fun d => X (randint d i n) d) ((∑ u ∈ range n, f u) / n)
  | mono {i i' X c c'} : Ex j P i' X c' → i ≤ i' → c' ≤ c → Ex j P i X c
variable {α β : Type} {i j k : ℕ} {P : α → ℝ → Prop} {Q : β → ℝ → Prop} {X : Draw → α} {c κ : ℝ}
lemma Ex.ret {x} (h : P x c) (k : i ≤ j := by omega) : Ex j P i (fun _ => x) c := (Ex.pure h).mono k le_rfl
lemma Ex.congr {Y} (h : Ex j P i X c) (e : ∀ d, Y d = X d) : Ex j P i Y c := funext e ▸ h
lemma Ex.avg {n : ℕ} (X : ℕ → Draw → α) (f : ℕ → ℝ) (hn : 0 < n) (h : ∀ u < n, Ex j P (i + 1) (X u) (1 - f u)) (e : n * c ≤ ∑ u ∈ range n, f u) :
    Ex j P i (fun d => X (randint d i n) d) (1 - c) :=
  (Ex.draw X _ hn h).mono le_rfl (by rw [div_le_iff₀ pos]; simp; /-> ⊢ ↑n ≤ (1 - c) * ↑n + ∑ x ∈ range n, f x -/ linarith)
lemma Ex.bind (h : Ex j P i X c) (Y : α → Draw → β) (hκ : 0 ≤ κ) (H : ∀ x c, P x c → Ex k Q j (Y x) (κ * c)) : Ex k Q i (fun d => Y (X d) d) (κ * c) := by
  induction h with
  --> x✝ : α;  p : P x✝ c✝  ⊢ Ex k Q j (fun d => Y ((fun x => x✝) d) d) (κ * c✝)
  | pure p => exact H _ _ p
  --> X : ℕ → Draw → α;  f : ℕ → ℝ;  n : 0 < n✝;  a✝ : ∀ u < n✝, Ex j P (i✝ + 1) (X u) (f u)
  --> ih : ∀ u < n✝, Ex k Q (i✝ + 1) (fun d => Y (X u d) d) (κ * f u)
  --> ⊢ Ex k Q i✝ (fun d => Y ((fun d => X (randint d i✝ n✝) d) d) d) (κ * ((∑ u ∈ range n✝, f u) / ↑n✝))
  | draw X f n _ ih => rw [← mul_div_assoc, mul_sum]; /-> ⊢ Ex k Q i✝ (fun d => Y ((fun d => X (randint d i✝ n✝) d) d) d) ((∑ i ∈ range n✝, κ * f i) / ↑n✝) -/ exact .draw _ _ n ih
  --> a✝ : Ex j P i'✝ X✝ c'✝;  a : i✝ ≤ i'✝;  b : c'✝ ≤ c✝;  ih : Ex k Q i'✝ (fun d => Y (X✝ d) d) (κ * c'✝)
  --> ⊢ Ex k Q i✝ (fun d => Y (X✝ d) d) (κ * c✝)
  | mono _ a b ih => exact ih.mono a (by gcongr)
abbrev σ1 (i) := MeasurableSpace.comap (uniform · i) inferInstance
lemma σ_mono (h : i ≤ j) : ⨆ l ∈ Set.Iio i, σ1 l ≤ ⨆ l ∈ Set.Iio j, σ1 l := biSup_mono fun _ a => lt_of_lt_of_le a h
def Pb (i : ℕ) (G : Draw → Prop) (c : ℝ) := ∀ S, MeasurableSet[⨆ l ∈ Set.Iio i, σ1 l] S → law.real (S ∩ {d | G d}) ≤ c * law.real S
variable {A B : Draw → Prop} {Y Z : Draw → ℕ} {e : ℝ}
lemma Pb.mono (h : Pb j A c) (k : ∀ d, B d → A d) (u : c ≤ e) (l : i ≤ j := by omega) : Pb i B e := fun S hS => by
  --> ⊢ law.real (S ∩ {d | B d}) ≤ e * law.real S
  grw [← u, ← h S (σ_mono l _ hS)]; /-> ⊢ law.real (S ∩ {d | B d}) ≤ law.real (S ∩ {d | A d}) -/ exact measureReal_mono (Set.inter_subset_inter_right _ k)
lemma Pb.wit (h : 0 ≤ c) (k : ∀ d, A d → Pb i A c) : Pb i A c := (em (∃ d, A d)).elim (·.elim k) fun e S _ => by simp [not_exists.1 e]; /-> ⊢ 0 ≤ c * law.real S -/ positivity
lemma Ex.pb (h : Ex j P i X c) (hκ : 0 ≤ κ) (G : α → Draw → Prop) (H : ∀ x c, P x c → Pb j (G x) (κ * c)) : Pb i (fun d => G (X d) d) (κ * c) := by
  let m := σ1; have mo := @σ_mono
  --> mo : ∀ {i j : ℕ}, i ≤ j → ⨆ l ∈ Set.Iio i, σ1 l ≤ ⨆ l ∈ Set.Iio j, σ1 l
  induction h with intro S hS
  --> x✝ : α;  p : P x✝ c✝;  S : Set Draw;  hS : MeasurableSet S
  --> ⊢ law.real (S ∩ {d | (fun d => G ((fun x => x✝) d) d) d}) ≤ κ * c✝ * law.real S
  | pure p => exact H _ _ p S hS
  --> a✝ : Ex j P i'✝ X✝ c'✝;  a : i✝ ≤ i'✝;  b : c'✝ ≤ c✝;  ih : Pb i'✝ (fun d => G (X✝ d) d) (κ * c'✝)
  --> S : Set Draw;  hS : MeasurableSet S
  --> ⊢ law.real (S ∩ {d | (fun d => G (X✝ d) d) d}) ≤ κ * c✝ * law.real S
  | mono _ a b ih => grw [ih S (mo a _ hS), b]
  | @draw i n X f hn _ ih =>
    --> n : ℕ;  X : ℕ → Draw → α;  f : ℕ → ℝ;  hn : 0 < n;  a✝ : ∀ u < n, Ex j P (i + 1) (X u) (f u)
    --> ih : ∀ u < n, Pb (i + 1) (fun d => G (X u d) d) (κ * f u);  S : Set Draw;  hS : MeasurableSet S
    --> ⊢ law.real (S ∩ {d | (fun d => G ((fun d => X (randint d i n) d) d) d) d}) ≤ κ * ((∑ u ∈ range n, f u) / ↑n) * law.real S
    have a (u) : MeasurableSet[m i] {d | randint d i n = u} :=
      let _ := … (left out)
    rw [sum_div, mul_sum, sum_mul]
    --> ⊢ … ≤ ∑ i ∈ range n, κ * (f i / ↑n) * law.real S
    refine (measureReal_mono (fun d hd => ?_) (measure_ne_top _ _)).trans ((measureReal_biUnion_finset_le _ fun u => S ∩ {d | randint d i n = u} ∩ {d | G (X u d) d}).trans (sum_le_sum fun u hu => ?_))
    --> d : Draw;  hd : d ∈ S ∩ {d | (fun d => G ((fun d => X (randint d i n) d) d) d) d}
    --> ⊢ d ∈ ⋃ b ∈ range n, S ∩ {d | randint d i n = b} ∩ {d | G (X b d) d}
    · exact Set.mem_biUnion (mem_range.2 (randint_lt d i hn)) ⟨⟨hd.1, rfl⟩, hd.2⟩
    --> u : ℕ;  hu : u ∈ range n
    --> ⊢ law.real (S ∩ {d | randint d i n = u} ∩ {d | G (X u d) d}) ≤ κ * (f u / ↑n) * law.real S
    rw [mem_range] at hu
    --> hu : u < n
    have := (Indep_iff ..).1 (indep_iSup_of_disjoint (fun i => (measurable_uniform i).comap_le) indep_uniform.iIndep (S := Set.Iio i) (T := {i}) sp) S _ hS (le_biSup m (Set.mem_singleton i) _ (a u))
    --> this : law (S ∩ {d | randint d i n = u}) = law S * law {d | randint d i n = u}
    grw [ih u hu _ (.inter (mo om _ hS) (le_biSup m (Set.mem_Iio.2 om) _ (a u))), measureReal_def, this, ENNReal.toReal_mul, ← measureReal_def, ← measureReal_def, law_randint _ hu]
    --> ⊢ κ * f u * (law.real S * (1 / ↑n)) ≤ κ * (f u / ↑n) * law.real S
    exact le_of_eq rg
/-- On the event `A`, the mean of `exp (-Y / 2³⁶)` is at most `c`, and only the numbers from `i` to `j` matter. -/
def Sb (i j : ℕ) (A : Draw → Prop) (Y : Draw → ℕ) (c : ℝ) := ∀ κ ≥ 0, ∀ G : ℕ → Draw → Prop, (∀ x, Pb j (G x) (κ * .exp (-(x / §36)))) → Pb i (fun d => A d ∧ G (Y d) d) (κ * c)
open Real
lemma Ex.sb (h : Ex j P i X c) (he : 0 ≤ e) (H : ∀ x c, P x c → Sb j k (fun d => X d = x ∧ A d) Y (e * c)) : Sb i k A Y (e * c) := fun κ p G g =>
  (h.pb (mul_nonneg p he) _ fun x c u => mul_assoc κ e c ▸ H x c u κ p G g).mono sp (mul_assoc ..).le
lemma Sb.wit (h : 0 ≤ c) (k : ∀ d, A d → Sb i j A Y c) : Sb i j A Y c := fun κ p G g => .wit pos fun d h => k d h.1 κ p G g
lemma Sb.map (h : Sb i j A Y c) (u w : ℕ) {i' j'} (H : ∀ d, B d → A d ∧ Z d = u + Y d - w) (k : exp ((w - u) / §36) * c ≤ e) (l : i' ≤ i ∧ j ≤ j' := by omega) : Sb i' j' B Z e := fun κ p G g => by
  --> ⊢ Pb i' (fun d => B d ∧ G (Z d) d) (κ * e)
  refine (h (κ * exp ((w - u) / §36)) pos _ fun x => (g (u + x - w)).mono (fun _ => id) ?_).mono (fun d h => ⟨(H d h.1).1, (H d h.1).2 ▸ h.2⟩) (by grw [mul_assoc, k])
  --> x : ℕ
  --> ⊢ κ * rexp (-(↑(u + x - w) / 68719476736)) ≤ κ * rexp ((↑w - ↑u) / 68719476736) * rexp (-(↑x / 68719476736))
  have : (u + x : ℝ) ≤ (u + x - w : ℕ) + w := mod_cast om
  rw [mul_assoc, ← exp_add]; gcongr; /-> ⊢ -(↑(u + x - w) / 68719476736) ≤ (↑w - ↑u) / 68719476736 + -(↑x / 68719476736) -/ linarith
lemma Sb.zero (i) : Sb i i (fun _ => True) (fun _ => 0) 1 := fun _ _ _ g => by simpa using g 0
lemma Sb.sum {n s : ℕ} {A : ℕ → Draw → Prop} {Y : ℕ → Draw → ℕ} {v : ℕ → ℝ} (h : ∀ p < n, Sb (i + p * s) (i + p * s + s) (A p) (Y p) (exp (-v p))) :
    Sb i (i + n * s) (fun d => ∀ p < n, A p d) (fun d => ∑ p ∈ range n, Y p d) (exp (-∑ p ∈ range n, v p)) := by
  induction n with
  --> h : ∀ p < 0, Sb (i + p * s) (i + p * s + s) (A p) (Y p) (rexp (-v p))
  --> ⊢ Sb i (i + 0 * s) (fun d => ∀ p < 0, A p d) (fun d => ∑ p ∈ range 0, Y p d) (rexp (-∑ p ∈ range 0, v p))
  | zero => simpa using Sb.zero i
  | succ n ih =>
    --> ih : (∀ p < n, Sb (i + p * s) (i + p * s + s) (A p) (Y p) (rexp (-v p))) → Sb i (i + n * s) (fun d => ∀ p < n, A p d) (fun d => ∑ p ∈ range n, Y p d) (rexp (-∑ p ∈ range n, v p))
    --> h : ∀ p < n + 1, Sb (i + p * s) (i + p * s + s) (A p) (Y p) (rexp (-v p))
    --> ⊢ Sb i (i + (n + 1) * s) (fun d => ∀ p < n + 1, A p d) (fun d => ∑ p ∈ range (n + 1), Y p d) (rexp (-∑ p ∈ range (n + 1), v p))
    intro κ p G g
    --> κ : ℝ;  p : κ ≥ 0;  G : ℕ → Draw → Prop
    --> g : ∀ (x : ℕ), Pb (i + (n + 1) * s) (G x) (κ * rexp (-(↑x / 68719476736)))
    --> ⊢ Pb i (fun d => (fun d => ∀ p < n + 1, A p d) d ∧ G (… d) d) (κ * rexp (-∑ p ∈ range (n + 1), v p))
    simp only [sum_range_succ, Nat.forall_lt_succ_right, neg_add, exp_add, Nat.succ_mul, ← add_assoc, and_assoc] at g ⊢
    --> g : ∀ (x : ℕ), Pb (i + n * s + s) (G x) (κ * rexp (-(↑x / 68719476736)))
    --> ⊢ Pb i (fun d => (∀ m < n, A m d) ∧ A n d ∧ G (∑ p ∈ range n, Y p d + Y n d) d) (κ * (rexp (-∑ p ∈ range n, v p) * rexp (-v n)))
    exact (ih (fun p _ => h p om) (κ * exp (-v n)) pos _ fun x : ℕ => (h n om (κ * exp (-(x / §36))) pos _ fun y => (g (x + y)).mono (fun _ => id) (by rw [Nat.cast_add, add_div, neg_add, exp_add, mul_assoc])).mono (fun _ => id) (le_of_eq rg)).mono (fun _ => id) (le_of_eq rg)

end Numerics
end

section -- U.Count


/-! How often each proposal is made. -/
noncomputable section
open Real Finset
open Problem (Site)
namespace Numerics
irreducible_def rng (n : ℕ) : Finset ℕ := range n
@[simp] lemma mem_rng {i n} : i ∈ rng n ↔ i < n := by simp [rng_def]
macro "rcongr' " x:ident h:ident : tactic => `(tactic| (refine Finset.sum_congr rfl fun $x $h => ?_; rw [mem_range] at $h:ident))
lemma sum_cum (o w : ℕ → ℕ) (F : ℕ → ℝ) {lo hi} (h : lo ≤ hi) (H : ∀ i < hi, o (i + 1) = o i + w i) :
    ∑ u ∈ range (o hi - o lo), F (o lo + u) = ∑ i ∈ Ico lo hi, ∑ j ∈ range (w i), F (o i + j) := by
  induction hi, h using Nat.le_induction with
  --> H : ∀ i < lo, o (i + 1) = o i + w i
  --> ⊢ ∑ u ∈ range (o lo - o lo), F (o lo + u) = ∑ i ∈ Ico lo lo, ∑ j ∈ range (w i), F (o i + j)
  | base => simp
  | succ n h ih =>
    --> n : ℕ;  h : lo ≤ n
    --> ih : (∀ i < n, o (i + 1) = o i + w i) → ∑ u ∈ range (o n - o lo), F (o lo + u) = ∑ i ∈ Ico lo n, ∑ j ∈ range (w i), F (o i + j)
    --> H : ∀ i < n + 1, o (i + 1) = o i + w i
    --> ⊢ ∑ u ∈ range (o (n + 1) - o lo), F (o lo + u) = ∑ i ∈ Ico lo (n + 1), ∑ j ∈ range (w i), F (o i + j)
    have := mono_of (f := o) (n := n) (by grind) lo n
    --> this : o lo ≤ o n
    rw [sum_Ico_succ_top h, ← ih (by grind), H n om, Nat.sub_add_comm this, sum_range_add]
    --> ⊢ ∑ x ∈ range (o n - o lo), F (o lo + x) + ∑ x ∈ range (w n), F (o lo + (o n - o lo + x)) = ∑ u ∈ range (o n - o lo), F (o lo + u) + ∑ j ∈ range (w n), F (o n + j)
    simp only [← add_assoc, Nat.add_sub_cancel' this]
lemma sum_dm (m n) (F : ℕ → ℕ → ℝ) : ∑ v ∈ range (m * n), F (v / n) (v % n) = ∑ i ∈ range m, ∑ j ∈ range n, F i j := by
  induction m with
  | zero => simp
  | succ m ih =>
    rw [Nat.succ_mul, sum_range_add, ih, sum_range_succ]; congr 1; rcongr' j hj
    rw [Nat.mul_add_mod_of_lt hj, mul_comm, Nat.mul_add_div om, Nat.div_eq_of_lt hj]; rfl
lemma find_eq (C : ℕ → Prop) [DecidablePred C] {n i x} (h : i < n) (H : ∀ b < n, C b ↔ b = i) : (if x < n ∧ C x then x else ∑ b ∈ range n, if C b then b else 0) = i := by
  rw [sum_eq_single i] <;> grind
lemma cum_uniq {o : ℕ → ℕ} {n i u} (H : ∀ i < n, o i ≤ o (i + 1)) (h : i < n) (k : o i ≤ u ∧ u < o (i + 1)) (b) (hb : b < n) : o b ≤ u ∧ u < o (b + 1) ↔ b = i := by
  rcases lt_trichotomy b i with c | rfl | c
  --> c : b < i
  · have := mono_of H (b + 1) i; /-> this : o (b + 1) ≤ o i -/ omega
  --> h : b < n;  k : o b ≤ u ∧ u < o (b + 1)  ⊢ o b ≤ u ∧ u < o (b + 1) ↔ b = b
  · omega
  --> c : i < b
  · have := mono_of H (i + 1) b; /-> this : o (i + 1) ≤ o b -/ omega
def Wd {κ : Type} (s : Finset κ) (f : κ → ℕ) (T : Finset ℕ) (w : ℕ → ℝ) := ∀ G : ℕ → ℝ, ∑ u ∈ s, G (f u) = ∑ b ∈ T, w b * G b
lemma Wd.mem {κ s f T w} (h : Wd s f T w) (u : κ) (hu : u ∈ s) : f u ∈ T ∧ w (f u) ≠ 0 := by
  simpa using (h (if · = f u then 1 else 0)).symm.trans_ne (sum_pos' (fun _ _ => pos) ⟨u, hu, sp⟩).ne'
lemma area_succ (r) : area (r + 1) = area r + max 1 (4 * r) := by
  rcases r with _ | r; /-> ⊢ area (0 + 1) = area 0 + max 1 (4 * 0) -/ rfl
  --> ⊢ area (r + 1 + 1) = area (r + 1) + max 1 (4 * (r + 1))
  rw [area, area, max_eq_right om]; simp; /-> ⊢ 2 * (r + 1 + 1) * (r + 1) + 1 = 2 * (r + 1) * r + 1 + 4 * (r + 1) -/ ring
lemma area_mono : StrictMono area := strictMono_nat_of_lt_succ fun r => by rw [area_succ]; /-> ⊢ area r < area r + max 1 (4 * r) -/ omega
lemma area_ex (v) : ∃ r, ∃ j < max 1 (4 * r), v = area r + j := by
  induction v with
  --> ⊢ ∃ r, ∃ j < max 1 (4 * r), 0 = area r + j
  | zero => exact ⟨0, 0, om, rfl⟩
  | succ v ih =>
    --> ih : ∃ r, ∃ j < max 1 (4 * r), v = area r + j  ⊢ ∃ r, ∃ j < max 1 (4 * r), v + 1 = area r + j
    obtain ⟨r, j, h, e⟩ := ih
    --> r j : ℕ;  h : j < max 1 (4 * r);  e : v = area r + j
    by_cases c : j + 1 < max 1 (4 * r); /-> c : j + 1 < max 1 (4 * r) -/ exacts [⟨r, _, c, om⟩, ⟨r + 1, 0, om, by rw [area_succ]; /-> c : ¬j + 1 < max 1 (4 * r)  ⊢ v + 1 = area r + max 1 (4 * r) + 0 -/ omega⟩]
def rpt (r j : ℕ) : Site := if j % 4 = 0 then (r - j / 4, j / 4) else if j % 4 = 1 then (-(j / 4), r - j / 4) else if j % 4 = 2 then (j / 4 - r, -(j / 4)) else (j / 4, j / 4 - r)
lemma rpt_n1 {r j} (h : j < max 1 (4 * r)) : n1 (rpt r j) = r := by unfold rpt; /-> ⊢ n1 (if j % 4 = 0 then (↑r - ↑j / 4, ↑j / 4) else if j % 4 = 1 then (-(↑j / 4), ↑r - ↑j / 4) else if j % 4 = 2 then (↑j / 4 - ↑r, -(↑j / 4)) else (↑j / 4, ↑j / 4 - ↑r)) = r -/ split_ifs <;> exact geo
lemma dpos_val {r j} (h : j < max 1 (4 * r)) (hr : r < §22) : ps (dpos (area r + j)) = rpt r j := by
  have u (b) := cum_uniq (n := b + r + 1) (i := r) (u := area r + j) (o := area) (fun _ _ => (area_mono om).le) om (by rw [area_succ]; omega) b om
  --> u : ∀ (b : ℕ), area b ≤ area r + j ∧ area r + j < area (b + 1) ↔ b = r
  have : rad (area r + j) = r := by have : r ≤ area r + j := area_mono.le_apply.trans om; simp only [rad_eq, rads_eq, u]; rw [sum_ite_eq', if_pos (mem_range.2 om)]; /-> ⊢ (if hrad (area r + j) = r then hrad (area r + j) else r) = r -/ omega
  simp only [dpos_eq, this, Nat.add_sub_cancel_left, rpt]; clear u this
  --> ⊢ ps (dco r (j / 4) (j % 4 + 3) * 16777216 + dco r (j / 4) (j % 4)) = if j % 4 = 0 then (↑r - ↑j / 4, ↑j / 4) else if j % 4 = 1 then (-(↑j / 4), ↑r - ↑j / 4) else if j % 4 = 2 then (↑j / 4 - ↑r, -(↑j / 4)) else (↑j / 4, ↑j / 4 - ↑r)
  have k {x y : ℕ} {a b : ℤ} (h : x = a + §23 ∧ y = b + §23 ∧ a < §23 ∧ b < §23) : ps (y * §24 + x) = (a, b) := by unfold ps px py; /-> ⊢ (↑((y * 16777216 + x) % 16777216) - 8388608, ↑((y * 16777216 + x) / 16777216 % 16777216) - 8388608) = (a, b) -/ exact geo
  have : j % 4 < 4 := om
  interval_cases j % 4 <;> simp only [Nat.reduceEqDiff, ↓reduceIte, dco, offs, Nat.reduceAdd, Nat.reduceMod, Nat.reduceDiv] <;> exact k om
lemma dpos_bij {r} (hr : r ≤ §22) : Set.BijOn (ps <| dpos ·) {v | v < area r} {p | n1 p < r} := by
  have k {v} (h : v < area r) : ∃ s < r, ∃ j < max 1 (4 * s), v = area s + j := (area_ex v).imp fun s l => ⟨area_mono.lt_iff_lt.1 om, l⟩
  refine ⟨fun v h => ?_, fun v h w l e => ?_, fun p (h : n1 p < r) => ?_⟩
  --> v : ℕ;  h : v ∈ {v | v < area r}  ⊢ (fun x => ps (dpos x)) v ∈ {p | n1 p < r}
  · obtain ⟨s, a, j, b, rfl⟩ := k h; /-> s : ℕ;  a : s < r;  j : ℕ;  b : j < max 1 (4 * s);  h : area s + j ∈ {v | v < area r}  ⊢ (fun x => ps (dpos x)) (area s + j) ∈ {p | n1 p < r} -/ simpa only [Set.mem_setOf, dpos_val b om, rpt_n1 b]
  --> v : ℕ;  h : v ∈ {v | v < area r};  w : ℕ;  l : w ∈ {v | v < area r}
  --> e : (fun x => ps (dpos x)) v = (fun x => ps (dpos x)) w  ⊢ v = w
  · obtain ⟨s, a, j, b, rfl⟩ := k h; obtain ⟨t, c, i, d, rfl⟩ := k l
    --> s : ℕ;  a : s < r;  j : ℕ;  b : j < max 1 (4 * s);  h : area s + j ∈ {v | v < area r};  t : ℕ
    --> c : t < r;  i : ℕ;  d : i < max 1 (4 * t);  l : area t + i ∈ {v | v < area r}
    --> e : (fun x => ps (dpos x)) (area s + j) = (fun x => ps (dpos x)) (area t + i)
    --> ⊢ area s + j = area t + i
    simp only [dpos_val b om, dpos_val d om] at e
    --> e : rpt s j = rpt t i
    obtain rfl : s = t := by rw [← rpt_n1 b, e, rpt_n1 d]
    --> ⊢ area s + j = area s + i
    unfold rpt at e; /-> e : (if j % 4 = 0 then (↑s - ↑j / 4, ↑j / 4) else if j % 4 = 1 then (-(↑j / 4), ↑s - ↑j / 4) else if j % 4 = 2 then (↑j / 4 - ↑s, -(↑j / 4)) else (↑j / 4, ↑j / 4 - ↑s)) = if i % 4 = 0 then (↑s - ↑i / 4, ↑i / 4) else if i % 4 = 1 then (-(↑i / 4), ↑s - ↑i / 4) else if i % 4 = 2 then (↑i / 4 - ↑s, -(↑i / 4)) else (↑i / 4, ↑i / 4 - ↑s) -/ split_ifs at e <;> rw [Prod.mk.injEq] at e <;> omega
  --> p : Site;  h : n1 p < r  ⊢ p ∈ (fun x => ps (dpos x)) '' {v | v < area r}
  obtain ⟨j, a, b⟩ : ∃ j < max 1 (4 * n1 p), rpt (n1 p) j = p := by
    obtain ⟨x, y⟩ := p; clear * -
    --> x y : ℤ  ⊢ ∃ j < max 1 (4 * n1 (x, y)), rpt (n1 (x, y)) j = (x, y)
    rcases (om : (0 < x ∧ 0 ≤ y ∨ x = 0 ∧ y = 0) ∨ x ≤ 0 ∧ 0 < y ∨ x < 0 ∧ y ≤ 0 ∨ 0 ≤ x ∧ y < 0) with h | h | h | h <;>
      [use 4 * y.natAbs; use 4 * x.natAbs + 1; use 4 * y.natAbs + 2; use 4 * x.natAbs + 3] <;>
      simp only [rpt, Nat.mul_add_mod, Nat.mul_mod_right, Nat.reduceMod, Nat.reduceEqDiff, ↓reduceIte] <;> exact geo
  exact ⟨area (n1 p) + j, lt_of_lt_of_le (by rw [area_succ]; omega) (area_mono.monotone h), (dpos_val a om).trans b⟩
lemma sum_codes {r g} (hr : r ≤ §22) (c : Site) (Z : ℕ → ℕ) (H : ∀ x, Z x < §55 ∧ Z x % 8 = g ∧ zv (Z x) - c = ps x) (G : ℕ → ℝ) :
    ∑ v ∈ range (area r), G (Z (dpos v)) = ∑ z ∈ rng §55, if z % 8 = g ∧ n1 (zv z - c) < r then G z else 0 := by
  obtain ⟨a, b, s⟩ := dpos_bij hr
  --> a : Set.MapsTo (fun x => ps (dpos x)) {v | v < area r} {p | n1 p < r}
  --> b : Set.InjOn (fun x => ps (dpos x)) {v | v < area r}
  --> s : Set.SurjOn (fun x => ps (dpos x)) {v | v < area r} {p | n1 p < r}
  rw [← sum_filter]
  --> ⊢ ∑ v ∈ range (area r), G (Z (dpos v)) = ∑ a ∈ rng 36028797018963968 with a % 8 = g ∧ n1 (zv a - c) < r, G a
  refine sum_bij (fun v _ => Z (dpos v)) (fun v h => ?_) (fun v h w l e => b (mem_range.1 h) (mem_range.1 l) (by simp only [← (H _).2.2, e])) (fun z h => ?_) fun _ _ => rfl
  --> v : ℕ;  h : v ∈ range (area r)
  --> ⊢ Z (dpos v) ∈ {a ∈ rng 36028797018963968 | a % 8 = g ∧ n1 (zv a - c) < r}
  · simp only [mem_filter, mem_rng, H, true_and]; /-> ⊢ n1 (ps (dpos v)) < r -/ exact a (mem_range.1 h)
  --> z : ℕ;  h : z ∈ {a ∈ rng 36028797018963968 | a % 8 = g ∧ n1 (zv a - c) < r}
  --> ⊢ ∃ a, ∃ (_ : a ∈ range (area r)), Z (dpos a) = z
  rw [mem_filter, mem_rng] at h
  --> h : z < 36028797018963968 ∧ z % 8 = g ∧ n1 (zv z - c) < r
  obtain ⟨v, l, e⟩ := s h.2.2
  --> v : ℕ;  l : v ∈ {v | v < area r};  e : (fun x => ps (dpos x)) v = zv z - c
  obtain ⟨-, u, w⟩ := H (dpos v)
  --> u : Z (dpos v) % 8 = g;  w : zv (Z (dpos v)) - c = ps (dpos v)
  have e := sub_left_inj.1 (w.trans e)
  --> e : zv (Z (dpos v)) = zv z
  refine ⟨v, mem_range.2 l, ?_⟩; simp only [zv, zx, zy, Prod.mk.injEq] at e; /-> e : ↑(Z (dpos v) / 8 % 67108864) - 33554432 = ↑(z / 8 % 67108864) - 33554432 ∧ ↑(Z (dpos v) / 536870912) - 33554432 = ↑(z / 536870912) - 33554432  ⊢ Z (dpos v) = z -/ omega
lemma mkz_ok {g x y : ℕ} {c p : Site} (h : g < 8 ∧ x < §26 ∧ y < §26 ∧ x - §25 - c.1 = p.1 ∧ y - §25 - c.2 = p.2) : mkz g x y < §55 ∧ mkz g x y % 8 = g ∧ zv (mkz g x y) - c = p := by
  unfold zv zx zy mkz; /-> ⊢ (y * 67108864 + x) * 8 + g < 36028797018963968 ∧ ((y * 67108864 + x) * 8 + g) % 8 = g ∧ (↑(((y * 67108864 + x) * 8 + g) / 8 % 67108864) - 33554432, ↑(((y * 67108864 + x) * 8 + g) / 536870912) - 33554432) - c = p -/ exact geo
lemma pxy_lt (p) : px p < §24 ∧ py p < §24 := by unfold px py; /-> ⊢ p % 16777216 < 16777216 ∧ p / 16777216 % 16777216 < 16777216 -/ omega
lemma core_sum {X n} (hX : X ≤ §22) (hn : n ≤ 8) (G : ℕ → ℝ) : ∑ v ∈ range (area X * n), G (corez n v) = ∑ z ∈ rng §55, if z % 8 < n ∧ zn z < X then G z else 0 := by
  simp only [corez_eq]
  --> ⊢ ∑ x ∈ range (area X * n), G (mkz (x % n) (px (dpos (x / n)) + 25165824) (py (dpos (x / n)) + 25165824)) = …
  rw [sum_dm _ _ fun v g => G (mkz g (px (dpos v) + 25165824) (py (dpos v) + 25165824)), sum_comm,
    sum_congr rfl fun g hg => sum_codes hX 0 (fun x => mkz g (px x + 25165824) (py x + 25165824)) (fun x => mkz_ok (by have := pxy_lt x; rw [mem_range] at hg; unfold ps; exact geo)) G, sum_comm]
  --> ⊢ (∑ y ∈ rng 36028797018963968, ∑ x ∈ range n, if y % 8 = x ∧ n1 (zv y - 0) < X then G y else 0) = …
  simp [ite_and, zn_zv]
lemma corez_lt {n} (h : 0 < n ∧ n ≤ 8) (v) : corez n v < §60 := by
  have := pxy_lt (dpos (v / n)); have := v.mod_lt h.1; simp only [corez_eq, mkz]; /-> this✝ : px (dpos (v / n)) < 16777216 ∧ py (dpos (v / n)) < 16777216;  this : v % n < n  ⊢ ((py (dpos (v / n)) + 25165824) * 67108864 + (px (dpos (v / n)) + 25165824)) * 8 + v % n < 1152921504606846976 -/ omega
variable [Fx] [Sz] {R : ℕ → ℕ → ℕ} {a b z k f c : ℕ}
lemma radial_sum (h : f < 5040) (G : ℕ → ℝ) : ∑ u ∈ range (HZ f), G (radial f u) = ∑ v ∈ range (area (255 * BW (f / 144))), HTd f (BW (f / 144)) (n1 (ps (dpos v))) * G (dpos v) := by
  obtain ⟨h0, -, H⟩ := fam_ok h
  --> h0 : HC (f * 256) = 0
  obtain ⟨w0, w1, -⟩ := Fx.fam.2.1 (f / 144) om
  --> w0 : 0 < BW (f / 144);  w1 : BW (f / 144) ≤ 16384
  simp only [radial_eq]; generalize BW (f / 144) = w at *
  --> w : ℕ
  --> H : ∀ s < 255, 0 < HT (f * 256 + s) ∧ HT (f * 256 + s) ≤ 9223372036854775808 ∧ HC (f * 256 + s + 1) = HC (f * 256 + s) + (area ((s + 1) * w) - area (s * w)) * HT (f * 256 + s) ∧ ((s + 1) * w ≤ MAR (f / 144 * 16 + f % 16) ∨ min (↑(KB (f / 144) s) / 70368744177664) (2 * rexp (4 - ↑(S0 (f / 144 * 3 + f / 48 % 3) + S0 (f / 144 * 3 + f / 16 % 3)) / 64)) ≤ rexp (↑(HE f) / 32 - 32) / ↑(HZ f) * ↑(HT (f * 256 + s)))
  --> w0 : 0 < w;  w1 : w ≤ 16384
  --> ⊢ ∑ x ∈ range (HZ f), G (dpos (area (band f x * w) + (x - HC (f * 256 + band f x)) / HT (f * 256 + band f x))) = ∑ v ∈ range (area (255 * w)), ↑(HTd f w (n1 (ps (dpos v)))) * G (dpos v)
  have a := sum_cum (fun s => HC (f * 256 + s)) _ (lo := 0) (h := om) (H := fun s h => (H s h).2.2.1)
  --> a : ∀ (F : ℕ → ℝ), ∑ u ∈ range (HC (f * 256 + 255) - HC (f * 256 + 0)), F (HC (f * 256 + 0) + u) = ∑ i ∈ Ico 0 255, ∑ j ∈ range ((area ((i + 1) * w) - area (i * w)) * HT (f * 256 + i)), F (HC (f * 256 + i) + j)
  have b := sum_cum (fun s => area (s * w)) _ (lo := 0) (hi := 255) (h := om) (H := fun s h => (Nat.add_sub_cancel' (area_mono.monotone (by gcongr; omega))).symm)
  --> b : ∀ (F : ℕ → ℝ), ∑ u ∈ range (area (255 * w) - area (0 * w)), F (area (0 * w) + u) = ∑ i ∈ Ico 0 255, ∑ j ∈ range (area ((i + 1) * w) - area (i * w)), F (area (i * w) + j)
  simp only [add_zero, h0, zero_mul, show area 0 = 0 from rfl, Nat.sub_zero, zero_add, ← range_eq_Ico] at a b
  --> a : ∀ (F : ℕ → ℝ), ∑ x ∈ range (HC (f * 256 + 255)), F x = ∑ x ∈ range 255, ∑ j ∈ range ((area ((x + 1) * w) - area (x * w)) * HT (f * 256 + x)), F (HC (f * 256 + x) + j)
  --> b : ∀ (F : ℕ → ℝ), ∑ x ∈ range (area (255 * w)), F x = ∑ x ∈ range 255, ∑ j ∈ range (area ((x + 1) * w) - area (x * w)), F (area (x * w) + j)
  rw [HZ, a, b]; rcongr' s hs
  --> s : ℕ;  hs : s < 255
  --> ⊢ ∑ j ∈ range ((area ((s + 1) * w) - area (s * w)) * HT (f * 256 + s)), G (dpos (area (band f (HC (f * 256 + s) + j) * w) + (HC (f * 256 + s) + j - HC (f * 256 + band f (HC (f * 256 + s) + j))) / HT (f * 256 + band f (HC (f * 256 + s) + j)))) = ∑ j ∈ range (area ((s + 1) * w) - area (s * w)), ↑(HTd f w (n1 (ps (dpos (area (s * w) + j))))) * G (dpos (area (s * w) + j))
  refine .trans ?_ ((sum_dm (area ((s + 1) * w) - area (s * w)) (HT (f * 256 + s)) fun i _ => G (dpos (area (s * w) + i))).trans ?_)
  --> ⊢ … = ∑ v ∈ range ((area ((s + 1) * w) - area (s * w)) * HT (f * 256 + s)), G (dpos (area (s * w) + v / HT (f * 256 + s)))
  · rcongr' j hj
    --> j : ℕ;  hj : j < (area ((s + 1) * w) - area (s * w)) * HT (f * 256 + s)
    --> ⊢ … = G (dpos (area (s * w) + j / HT (f * 256 + s)))
    have := (H s hs).2.2.1
    --> this : HC (f * 256 + s + 1) = HC (f * 256 + s) + (area ((s + 1) * w) - area (s * w)) * HT (f * 256 + s)
    simp only [band_eq, bands_eq, find_eq _ hs (cum_uniq (o := fun s => HC (f * 256 + s)) (u := HC (f * 256 + s) + j) (fun s h => Nat.le.intro (H s h).2.2.1.symm) hs (by simp only [← add_assoc]; omega)), add_assoc (f * 256), Nat.add_sub_cancel_left]
  --> ⊢ ∑ i ∈ …, ∑ j ∈ range (HT (f * 256 + s)), G (dpos (area (s * w) + i)) = ∑ j ∈ range (area ((s + 1) * w) - area (s * w)), …
  rcongr' i hi
  --> i : ℕ;  hi : i < area ((s + 1) * w) - area (s * w)
  --> ⊢ … = ↑(HTd f w (n1 (ps (dpos (area (s * w) + i))))) * G (dpos (area (s * w) + i))
  obtain ⟨r, j, l, e⟩ := area_ex (area (s * w) + i)
  --> r j : ℕ;  l : j < max 1 (4 * r);  e : area (s * w) + i = area r + j
  have u : r < (s + 1) * w := area_mono.lt_iff_lt.1 om
  have v : s * w < r + 1 := area_mono.lt_iff_lt.1 (by rw [area_succ]; /-> ⊢ area (s * w) < area r + max 1 (4 * r) -/ omega)
  rw [e, dpos_val l (by nlinarith only [u, w1, hs]), rpt_n1 l, HTd, Nat.div_eq_of_lt_le om u]; /-> ⊢ ∑ j_1 ∈ range (HT (f * 256 + s)), G (dpos (area r + j)) = ↑(HT (f * 256 + min 255 s)) * G (dpos (area r + j)) -/ simp [hs.le]
lemma HZ_pos (h : f < 5040) : 0 < HZ f := by
  obtain ⟨a, -, b, -⟩ := (fam_ok h).2.2 254 om
  --> a : 0 < HT (f * 256 + 254)
  --> b : HC (f * 256 + 254 + 1) = HC (f * 256 + 254) + (area ((254 + 1) * BW (f / 144)) - area (254 * BW (f / 144))) * HT (f * 256 + 254)
  have := BW_pos (k := f / 144) om
  --> this : 0 < BW (f / 144)
  exact (Nat.add_pos_right _ (mul_pos (Nat.sub_pos_of_lt (area_mono om)) a)).trans_eq b.symm
lemma place_sum (hb : Ok R b) (h : f < 5040) (hk : f / 144 = k[a]) : Wd (range (n[b] * n[a] * 8) ×ˢ range (HZ f)) (fun x => place R a b S[a] S[b] f x.1 x.2) (rng §55)
    fun z => (if z % 8 < fng S[b] then 8 / fng S[b] else 0 : ℝ) * dens R a b S[a] S[b] f z := fun G => by
  --> ⊢ ∑ u ∈ range (fn (E R b 21) * fn (E R a 21) * 8) ×ˢ range (HZ f), G ((fun x => place R a b (E R a 21) (E R b 21) f x.1 x.2) u) = ∑ b_1 ∈ rng 36028797018963968, (fun z => (if z % 8 < fng (E R b 21) then 8 / ↑(fng (E R b 21)) else 0) * ↑(dens R a b (E R a 21) (E R b 21) f z)) b_1 * G b_1
  have e (z) : (if z % 8 < fng S[b] then 8 / fng S[b] else 0 : ℝ) = ∑ g ∈ range 8, if z % 8 = g % fng S[b] then 1 else 0 := by
    have : z % 8 < 8 := om
    simp only [sum_range_succ]; /-> ⊢ … = ((((((((∑ g ∈ range 0, …) + if z % 8 = 0 % fng (E R b 21) then 1 else 0) + if z % 8 = 1 % fng (E R b 21) then 1 else 0) + if z % 8 = 2 % fng (E R b 21) then 1 else 0) + if z % 8 = 3 % fng (E R b 21) then 1 else 0) + if z % 8 = 4 % fng (E R b 21) then 1 else 0) + if z % 8 = 5 % fng (E R b 21) then 1 else 0) + if z % 8 = 6 % fng (E R b 21) then 1 else 0) + if z % 8 = 7 % fng (E R b 21) then 1 else 0 -/ rcases hb.ngs with h | h | h | h <;> rw [h] <;> interval_cases z % 8 <;> norm_num
  simp only [e, dens_val, Nat.cast_sum, mul_sum, sum_mul, sum_comm (s := rng _), sum_product]
  --> ⊢ ∑ x ∈ …, ∑ x_1 ∈ range (HZ f), G (place R a b (E R a 21) (E R b 21) f x x_1) = ∑ x ∈ range (fn (E R b 21)), ∑ x_1 ∈ range (fn (E R a 21)), ∑ y ∈ range 8, ∑ x_2 ∈ rng 36028797018963968, (if x_2 % 8 = y % fng (E R b 21) then 1 else 0) * ↑(HTd f (BW (fk (E R a 21))) (n1 (df x_2 (pt R a (pto a) x_1) (pt R b (pto b) x)))) * G x_2
  rw [← sum_dm n[b], ← sum_dm _ 8]; rcongr' w hw
  --> w : ℕ;  hw : w < fn (E R b 21) * fn (E R a 21) * 8
  --> ⊢ ∑ x ∈ range (HZ f), G (place R a b (E R a 21) (E R b 21) f w x) = ∑ x ∈ rng 36028797018963968, (if x % 8 = w % 8 % fng (E R b 21) then 1 else 0) * ↑(HTd f (BW (fk (E R a 21))) (n1 (df x (pt R a (pto a) (w / 8 % fn (E R a 21))) (pt R b (pto b) (w / 8 / fn (E R a 21)))))) * G x
  simp only [place_eq, Nat.mod_eq_of_lt hw]
  have hg : w % 8 % fng S[b] < 8 := (Nat.mod_le ..).trans_lt om
  generalize P[a, _] = p, P[b, _] = s, w % 8 % fng S[b] = g at *
  --> p s g : ℕ;  hg : g < 8
  --> ⊢ ∑ x ∈ range (HZ f), G (mkz g (px p + px (radial f x) + 25165824 - rx g s) (py p + py (radial f x) + 25165824 - ry g s)) = ∑ x ∈ rng 36028797018963968, (if x % 8 = g then 1 else 0) * ↑(HTd f (BW (fk (E R a 21))) (n1 (df x p s))) * G x
  let Z (x) := mkz g (px p + px x + 25165824 - rx g s) (py p + py x + 25165824 - ry g s)
  have H (x) : Z x < _ ∧ Z x % 8 = g ∧ zv (Z x) - (ps p - rot g (ps s)) = ps x := mkz_ok (by
    --> x : ℕ
    --> ⊢ g < 8 ∧ px p + px x + 25165824 - rx g s < 67108864 ∧ py p + py x + 25165824 - ry g s < 67108864 ∧ ↑(px p + px x + 25165824 - rx g s) - 33554432 - (ps p - rot g (ps s)).1 = (ps x).1 ∧ ↑(py p + py x + 25165824 - ry g s) - 33554432 - (ps p - rot g (ps s)).2 = (ps x).2
    have := pxy_lt x; have := pxy_lt p; have := (rot_ps g s).2; rw [(rot_ps ..).1]; simp only [ps, Prod.fst_sub, Prod.snd_sub]; /-> this✝¹ : px x < 16777216 ∧ py x < 16777216;  this✝ : px p < 16777216 ∧ py p < 16777216;  this : rx g s ≤ 16777216 ∧ ry g s ≤ 16777216  ⊢ g < 8 ∧ … ∧ … ∧ … - (↑(px p) - 8388608 - (↑(rx g s) - 8388608)) = ↑(px x) - 8388608 ∧ … - (↑(py p) - 8388608 - (↑(ry g s) - 8388608)) = ↑(py x) - 8388608 -/ omega)
  --> H : ∀ (x : ℕ), Z x < 36028797018963968 ∧ Z x % 8 = g ∧ zv (Z x) - (ps p - rot g (ps s)) = ps x
  have := sum_codes (r := 255 * BW k[a]) (by have := (Fx.fam.2.1 k[a] om).2.1; omega) _ Z H fun z => HTd f (BW k[a]) (n1 (zv z - (ps p - rot g (ps s)))) * G z
  --> this : ∑ v ∈ range (area (255 * BW (fk (E R a 21)))), ↑(HTd f (BW (fk (E R a 21))) (n1 (zv (Z (dpos v)) - (ps p - rot g (ps s))))) * G (Z (dpos v)) = ∑ z ∈ rng 36028797018963968, if z % 8 = g ∧ n1 (zv z - (ps p - rot g (ps s))) < 255 * BW (fk (E R a 21)) then ↑(HTd f (BW (fk (E R a 21))) (n1 (zv z - (ps p - rot g (ps s))))) * G z else 0
  simp only [(H _).2.2] at this
  --> this : ∑ x ∈ …, ↑(HTd f (BW (fk (E R a 21))) (n1 (ps (dpos x)))) * G (Z (dpos x)) = …
  rw [radial_sum h (G <| Z ·), hk, this]; scongr z hz
  --> z : ℕ;  hz : z ∈ rng 36028797018963968
  --> ⊢ (if z % 8 = g ∧ n1 (zv z - (ps p - rot g (ps s))) < 255 * BW (fk (E R a 21)) then ↑(HTd f (BW (fk (E R a 21))) (n1 (zv z - (ps p - rot g (ps s))))) * G z else 0) = (if z % 8 = g then 1 else 0) * ↑(HTd f (BW (fk (E R a 21))) (n1 (df z p s))) * G z
  by_cases c : z % 8 = g; swap; /-> c : ¬z % 8 = g -/ simp [c]
  --> c : z % 8 = g
  rw [show n1 (zv z - _) = n1 (df z p s) by rw [← c, rot_mod, show _ - (_ - _) = -df z p s by rw [df]; abel]; /-> ⊢ n1 (-df z p s) = n1 (df z p s) -/ simp [n1]]
  --> ⊢ (if z % 8 = g ∧ n1 (df z p s) < 255 * BW (fk (E R a 21)) then … * G z else 0) = (if z % 8 = g then 1 else 0) * ↑(HTd f (BW (fk (E R a 21))) (n1 (df z p s))) * G z
  simp +contextual [c, ← (HTd_pos h (k := k[a]) om _).1]

lemma lib_or_row (a) : a < NL ∨ ∃ i, a = NL + i := (lt_or_ge ..).imp_right Nat.exists_eq_add_of_le
lemma exp_ub_eq {l : ℤ} {x : ℝ} (h : l = §47 * x) : L l ≤ exp x := exp_le_exp.2 lin
def prv (R : ℕ → ℕ → ℕ) (i j : ℕ) := if i = 0 then 0 else R (i - 1) j
structure RowOk (R : ℕ → ℕ → ℕ) (i : ℕ) : Prop where
  mono : fk (prv R i 21) ≤ fk (R i 21)
  cum : ∀ c < 3, R i (28 + c) = (if fk (prv R i 21) = fk (R i 21) then prv R i (28 + c) else 0) + if fcl (R i 21) = c then R i 24 else 0
  ok : fcl (R i 21) < 3 → Ok R (NL + i) ∧ (R i 16 / 8 % 2 = 1 → ybar (R i 17) (R i 25) ≤ 15 * §32) ∧
    R i 25 = dbar (fk (R i 21)) (R i 18) (R i 19) (R i 20) (er (R i 21)) (fsl (R i 23))
def Upto (R : ℕ → ℕ → ℕ) (a : ℕ) := ∀ i, NL + i ≤ a → RowOk R i
lemma Upto.ok (h : Upto R a) (hb : b ≤ a) (c : fcl S[b] < 3) : Ok R b := by
  rcases lib_or_row b with l | ⟨i, rfl⟩
  --> l : b < NL
  exacts [lib_ok R l, ((h i hb).ok (by rwa [E_row] at c)).1]
def Pset (R : ℕ → ℕ → ℕ) (a D : ℕ) := {b ∈ Ico (dlo D) (dhi D) ∪ Ico NL (a + 1) | k[b] = k[a] ∧ fcl S[b] < 3}
structure Dk (R : ℕ → ℕ → ℕ) (a D : ℕ) : Prop where
  up : Upto R a
  ok : Ok R a
  le : FIRST k[a] ≤ dlo D ∧ dlo D ≤ dhi D ∧ dhi D ≤ FIRST (k[a] + 1) ∧ dhi D ≤ a + 1
  mar : ∀ b ∈ Pset R a D, MAR (k[a] * 16 + dj D) ≤ dX D - (frb S[a] + frb S[b])
lemma pickR_sum {t} (h : Upto R (NL + t)) (hc : c < 3) (G : ℕ → ℝ) :
    ∑ u ∈ range (R t (28 + c)), G (pickR R c t (R t 21) u) = ∑ i ∈ range (t + 1), if fk (R i 21) = fk (R t 21) ∧ fcl (R i 21) = c then R i 24 * G i else 0 := by
  have p (i j) : prv R (i + 1) j = R i j := by simp [prv]
  let o (i) := if fk (prv R i 21) = fk (R t 21) then prv R i (28 + c) else 0
  have H (i) (hi : i < t + 1) : o (i + 1) = o i + if fk (R i 21) = fk (R t 21) ∧ fcl (R i 21) = c then R i 24 else 0 := by
    have a := mono_of (f := fun i => fk (prv R i 21)) (n := t + 1) (fun i _ => p i _ ▸ (h i om).mono) (i + 1) (t + 1)
    --> a : fk (prv R (i + 1) 21) ≤ fk (prv R (t + 1) 21)
    have := (h i om).mono
    --> this : fk (prv R i 21) ≤ fk (R i 21)
    simp only [o, p, (h i om).cum c hc] at a ⊢; /-> a : fk (R i 21) ≤ fk (R t 21)  ⊢ (if fk (R i 21) = fk (R t 21) then (if fk (prv R i 21) = fk (R i 21) then prv R i (28 + c) else 0) + if fcl (R i 21) = c then R i 24 else 0 else 0) = (if fk (prv R i 21) = fk (R t 21) then prv R i (28 + c) else 0) + … -/ split_ifs <;> omega
  have := sum_cum o _ (G <| pickR R c t (R t 21) ·) (Nat.zero_le _) H
  --> this : ∑ u ∈ range (o (t + 1) - o 0), G (pickR R c t (R t 21) (o 0 + u)) = ∑ i ∈ Ico 0 (t + 1), ∑ j ∈ range (if fk (R i 21) = fk (R t 21) ∧ fcl (R i 21) = c then R i 24 else 0), G (pickR R c t (R t 21) (o i + j))
  simp only [show o 0 = 0 from ite_self _, show o (t + 1) = R t (28 + c) by simp [o, p], zero_add, Nat.sub_zero, ← range_eq_Ico] at this
  --> this : ∑ x ∈ range (R t (28 + c)), G (pickR R c t (R t 21) x) = ∑ x ∈ range (t + 1), ∑ j ∈ range (if fk (R x 21) = fk (R t 21) ∧ fcl (R x 21) = c then R x 24 else 0), G (pickR R c t (R t 21) (o x + j))
  rw [this]; rcongr' i hi; split_ifs with e; swap; /-> i : ℕ;  hi : i < t + 1;  e : ¬(fk (R i 21) = fk (R t 21) ∧ fcl (R i 21) = c)  ⊢ ∑ x ∈ range 0, G (pickR R c t (R t 21) (o i + x)) = 0 -/ rfl
  --> i : ℕ;  hi : i < t + 1;  e : fk (R i 21) = fk (R t 21) ∧ fcl (R i 21) = c
  --> ⊢ ∑ x ∈ range (R i 24), G (pickR R c t (R t 21) (o i + x)) = ↑(R i 24) * G i
  refine (sum_eq_card_nsmul fun j hj => congrArg G (a₂ := i) ?_).trans sp
  --> j : ℕ;  hj : j ∈ range (R i 24)  ⊢ pickR R c t (R t 21) (o i + j) = i
  rw [pickR_eq]; refine find_eq (isR R c _ _ · = 1) hi fun b hb => ?_
  --> b : ℕ;  hb : b < t + 1  ⊢ isR R c (R t 21) (o i + j) b = 1 ↔ b = i
  rw [← cum_uniq (u := o i + j) (fun i h => Nat.le.intro (H i h).symm) hi (by simpa [H i hi, e] using hj) b hb]
  --> ⊢ isR R c (R t 21) (o i + j) b = 1 ↔ o b ≤ o i + j ∧ o i + j < o (b + 1)
  have := H b hb
  --> this : o (b + 1) = o b + if fk (R b 21) = fk (R t 21) ∧ fcl (R b 21) = c then R b 24 else 0
  generalize o i + j = u, o b = v at *
  --> u v : ℕ;  this : o (b + 1) = v + if fk (R b 21) = fk (R t 21) ∧ fcl (R b 21) = c then R b 24 else 0
  --> ⊢ isR R c (R t 21) u b = 1 ↔ v ≤ u ∧ u < o (b + 1)
  simp only [isR_eq, o, p, show R b 21 % 256 = fk (R t 21) * 4 + c ↔ fk (R b 21) = fk (R t 21) ∧ fcl (R b 21) = c by unfold fk fcl; omega] at this ⊢
  --> this : (if fk (R b 21) = fk (R t 21) then R b (28 + c) else 0) = …
  --> ⊢ (if (fk (R b 21) = fk (R t 21) ∧ fcl (R b 21) = c) ∧ u < R b (28 + c) ∧ R b (28 + c) ≤ u + R b 24 then 1 else 0) = 1 ↔ v ≤ u ∧ u < if fk (R b 21) = fk (R t 21) then R b (28 + c) else 0
  rw [one_ne_zero.ite_eq_left_iff]; /-> ⊢ (fk (R b 21) = fk (R t 21) ∧ fcl (R b 21) = c) ∧ u < R b (28 + c) ∧ R b (28 + c) ≤ u + R b 24 ↔ v ≤ u ∧ u < if fk (R b 21) = fk (R t 21) then R b (28 + c) else 0 -/ omega
def MS (R : ℕ → ℕ → ℕ) (D b : ℕ) := mass (if b < NL then dh D else 0) (E R b 24)
lemma Ok.mass (h : Ok R b) (D) : E R b 24 ≤ MS R D b ∧ 0 < MS R D b ∧ MS R D b ≤ 2 ^ 70 := by
  have := h.ms.2; rw [MS, mass_eq]; refine ⟨om, om, ?_⟩
  --> this : 0 < E R b 24 ∧ E R b 24 ≤ 2 ^ 63
  --> ⊢ E R b 24 + (if b < NL then dh D else 0) * (E R b 24 / 16 * (E R b 24 % 1024)) ≤ 2 ^ 70
  grw [(by unfold dh; omega : ite _ (dh D) 0 ≤ 1), Nat.mod_lt _ om, this.2]; /-> ⊢ 2 ^ 63 + 1 * (2 ^ 63 / 16 * 1024) ≤ 2 ^ 70 -/ norm_num
lemma Dk.pick {D} (h : Dk R a D) (hc : c < 3) : Wd (range (tot R c D a)) (pick R c D a S[a]) {b ∈ Pset R a D | fcl S[b] = c} (MS R D ·) := fun G => by
  --> ⊢ ∑ u ∈ range (tot R c D a), G (Numerics.pick R c D a (E R a 21) u) = ∑ b ∈ Pset R a D with fcl (E R b 21) = c, (fun x => ↑(MS R D x)) b * G b
  have l := h.le; have := FIRST_le (k := k[a] + 1) h.ok.k
  --> l : FIRST (fk (E R a 21)) ≤ dlo D ∧ dlo D ≤ dhi D ∧ dhi D ≤ FIRST (fk (E R a 21) + 1) ∧ dhi D ≤ a + 1
  --> this : FIRST (fk (E R a 21) + 1) ≤ NL
  have H (b) (hb : b < NL) := (lib_f hb).2.2.1 c hc (dh D) (Nat.mod_lt _ om)
  --> H : ∀ b < NL, LC (dh D) c (b + 1) = LC (dh D) c b + if fcl (LB b 21) = c then mass (dh D) (LB b 24) else 0
  rw [tot, sum_range_add, Pset, filter_filter, sum_filter, sum_union (by grind [disjoint_left])]
  simp only [show ∀ b, (k[b] = k[a] ∧ fcl S[b] < 3) ∧ fcl S[b] = c ↔ k[b] = k[a] ∧ fcl S[b] = c by omega, pick_eq]
  congr 1
  --> ⊢ ∑ x ∈ range (LC (dh D) c (dhi D) - LC (dh D) c (dlo D)), G (if x < LC (dh D) c (dhi D) - LC (dh D) c (dlo D) then pickL c D (E R a 21) (LC (dh D) c (dlo D) + x) else NL + pickR R c (a - NL) (E R a 21) (x - (LC (dh D) c (dhi D) - LC (dh D) c (dlo D)))) = ∑ x ∈ Ico (dlo D) (dhi D), if fk (E R x 21) = fk (E R a 21) ∧ fcl (E R x 21) = c then ↑(MS R D x) * G x else 0
  · rw [sum_congr rfl fun u hu => by rw [if_pos (mem_range.1 hu)], sum_cum (LC (dh D) c) _ (G <| pickL c D S[a] ·) l.2.1 fun b _ => H b om]
    --> ⊢ ∑ i ∈ Ico (dlo D) (dhi D), ∑ j ∈ range (if fcl (LB i 21) = c then mass (dh D) (LB i 24) else 0), G (pickL c D (E R a 21) (LC (dh D) c i + j)) = …
    scongr b hb; rw [mem_Ico] at hb
    --> b : ℕ;  hb : dlo D ≤ b ∧ b < dhi D
    --> ⊢ ∑ j ∈ range (if fcl (LB b 21) = c then mass (dh D) (LB b 24) else 0), G (pickL c D (E R a 21) (LC (dh D) c b + j)) = if fk (E R b 21) = fk (E R a 21) ∧ fcl (E R b 21) = c then ↑(MS R D b) * G b else 0
    obtain ⟨u, v⟩ := (lib_step (a := b) R h.ok.k).1 om
    --> u : b < NL;  v : fk (E R b 21) = fk (E R a 21)
    simp only [v, true_and, MS, if_pos u]; rw [E_lib u]; split_ifs with e; swap; /-> e : ¬fcl (LB b 21) = c  ⊢ ∑ x ∈ range 0, G (pickL c D (E R a 21) (LC (dh D) c b + x)) = 0 -/ rfl
    --> e : fcl (LB b 21) = c
    --> ⊢ ∑ x ∈ range (mass (dh D) (LB b 24)), G (pickL c D (E R a 21) (LC (dh D) c b + x)) = ↑(mass (dh D) (LB b 24)) * G b
    refine (sum_eq_card_nsmul fun j hj => congrArg G (a₂ := b) ?_).trans sp
    --> j : ℕ;  hj : j ∈ range (mass (dh D) (LB b 24))  ⊢ pickL c D (E R a 21) (LC (dh D) c b + j) = b
    rw [pickL_eq, pickLs_eq]
    --> ⊢ (have b_1 := hpickL c D (E R a 21) (LC (dh D) c b + j); if b_1 < NL ∧ LC (dh D) c b_1 ≤ LC (dh D) c b + j ∧ LC (dh D) c b + j < LC (dh D) c (b_1 + 1) then b_1 else ∑ b_2 ∈ range NL, if LC (dh D) c b_2 ≤ LC (dh D) c b + j ∧ LC (dh D) c b + j < LC (dh D) c (b_2 + 1) then b_2 else 0) = b
    exact find_eq _ u (cum_uniq (o := (LC (dh D) c)) (fun i h => Nat.le.intro (H i h).symm) u (by simpa [H b u, e] using hj))
  rcases lib_or_row a with l | ⟨t, rfl⟩
  --> l : a < NL  ⊢ (long)
  · simp [l, Ico_eq_empty_of_le (om : a + 1 ≤ NL)]
  --> t : ℕ;  h : Dk R (NL + t) D
  --> l : FIRST (fk (E R (NL + t) 21)) ≤ dlo D ∧ dlo D ≤ dhi D ∧ dhi D ≤ FIRST (fk (E R (NL + t) 21) + 1) ∧ dhi D ≤ NL + t + 1
  --> this : FIRST (fk (E R (NL + t) 21) + 1) ≤ NL  ⊢ (long)
  simpa [MS, mass_eq, E_row, sum_Ico_eq_sum_range, add_assoc] using pickR_sum h.up hc (G <| NL + ·)

open MeasureTheory in
lemma ex_samp (f : ℝ → ℝ) (j : ℕ) : ∃ t ∈ Set.Ico (j / §28 : ℝ) ((j + 1 : ℕ) / §28), (∀ a b, IntervalIntegrable f volume a b) → ∫ t in j / §28..(j + 1 : ℕ) / §28, f t ≤ f t / §28 := by
  have l : (j / §28 : ℝ) < (j + 1 : ℕ) / §28 := by gcongr; /-> ⊢ j < j + 1 -/ omega
  by_cases h : ∀ a b, IntervalIntegrable f volume a b; swap; /-> h : ¬∀ (a b : ℝ), IntervalIntegrable f volume a b -/ exact ⟨_, ⟨le_rfl, l⟩, (absurd · h)⟩
  --> h : ∀ (a b : ℝ), IntervalIntegrable f volume a b
  obtain ⟨t, a, b⟩ := exists_setAverage_le (by simpa using l) sp ((intervalIntegrable_iff_integrableOn_Ico_of_le l.le).1 (h ..))
  --> t : ℝ;  a : t ∈ Set.Ico (↑j / 268435456) (↑(j + 1) / 268435456)
  --> b : ⨍ (a : ℝ) in Set.Ico (↑j / 268435456) (↑(j + 1) / 268435456), f a ∂volume ≤ f t
  refine ⟨t, a, fun _ => ?_⟩
  rw [setAverage_eq, volume_real_Ico_of_le l.le, integral_Ico_eq_integral_Ioc, ← intervalIntegral.integral_of_le l.le, ← sub_div] at b
  --> b : ((↑(j + 1) - ↑j) / 268435456)⁻¹ • ∫ (x : ℝ) in ↑j / 268435456..↑(j + 1) / 268435456, f x ≤ f t
  simp at b ⊢; /-> b : 268435456 * ∫ (x : ℝ) in ↑j / 268435456..(↑j + 1) / 268435456, f x ≤ f t  ⊢ ∫ (t : ℝ) in ↑j / 268435456..(↑j + 1) / 268435456, f t ≤ f t / 268435456 -/ linarith
def samp (f : ℝ → ℝ) (j : ℕ) := (ex_samp f j).choose
def RS (f : ℝ → ℝ) := ∑ j ∈ rng §28, f (samp f j) / §28
lemma samp_in (f) {j} (h : j < §28) : InS j (samp f j) ∧ samp f j * §28 < j + 1 := by
  obtain ⟨a, b⟩ : samp f j ∈ _ := (ex_samp f j).choose_spec.1
  --> a : ↑j / 268435456 ≤ samp f j;  b : samp f j < ↑(j + 1) / 268435456
  push_cast at b; /-> b : samp f j < (↑j + 1) / 268435456 -/ exact ⟨⟨h, lin, lin⟩, lin⟩
lemma RS_ge {f} (h : ∀ a b, IntervalIntegrable f MeasureTheory.volume a b) : ∫ t in 0..1, f t ≤ RS f := by
  have k (n : ℕ) : ∫ t in (0 : ℕ) / §28..n / §28, f t ≤ ∑ j ∈ rng n, f (samp f j) / §28 := by
    rw [rng_def, ← intervalIntegral.sum_integral_adjacent_intervals (a := fun j : ℕ => j / §28) fun _ _ => h ..]
    --> ⊢ ∑ k ∈ range n, ∫ (x : ℝ) in ↑k / 268435456..↑(k + 1) / 268435456, f x ≤ ∑ j ∈ range n, f (samp f j) / 268435456
    exact sum_le_sum fun j _ => (ex_samp f j).choose_spec.2 h
  simpa [RS] using k §28
def tw (ts v p : ℕ) : ℝ := tlen ts / TP (flev ts * 16 + seg ts v) / (p * 2 ^ 4)
def tv (f : ℝ → ℝ) (ts p v : ℕ) := if v % §16 < p ∧ slot ts v < §28 then tw ts v p * f (samp f (slot ts v)) else 0
lemma tlen_bd (ts) : 0 < tlen ts ∧ §28 ≤ fsl ts + 16 * tlen ts := by unfold tlen fsl; /-> ⊢ 0 < (268435471 - ts % 268435456) / 16 ∧ 268435456 ≤ ts % 268435456 + 16 * ((268435471 - ts % 268435456) / 16) -/ omega
lemma TP_ok (ts) {s : ℕ} (h : s < 16) : L (8 * 97551793252582 - (flev ts * s * §40 - §25) - TE (flev ts)) ≤ TP (flev ts * 16 + s) ∧ 0 < TP (flev ts * 16 + s) := by
  refine (and_iff_left_of_imp fun h => mod_cast (L_pos _).trans_le h).2 ?_
  --> ⊢ L (8 * 97551793252582 - (↑(flev ts) * ↑s * 1099511627776 - 33554432) - ↑(TE (flev ts))) ≤ ↑(TP (flev ts * 16 + s))
  have := Fx.fam.2.2 (flev ts * 16 + s) (by unfold flev; /-> ⊢ ts / 268435456 % 128 * 16 + s < 2048 -/ omega)
  --> this : 256 * rexp (1 / 4194304 - ↑((flev ts * 16 + s) / 16 * ((flev ts * 16 + s) % 16)) / 128) ≤ rexp (↑(TE ((flev ts * 16 + s) / 16)) / 140737488355328) * ↑(TP (flev ts * 16 + s))
  simp only [show (flev ts * 16 + s) / 16 = flev ts ∧ (flev ts * 16 + s) % 16 = s by omega] at this
  --> this : 256 * rexp (1 / 4194304 - ↑(flev ts * s) / 128) ≤ rexp (↑(TE (flev ts)) / 140737488355328) * ↑(TP (flev ts * 16 + s))
  rw [L_sub, div_le_iff₀' (L_pos _), sub_eq_add_neg, L_add]
  --> ⊢ L (8 * 97551793252582) * L (-…) ≤ L ↑(TE (flev ts)) * ↑(TP (flev ts * 16 + s))
  exact le_trans (mul_le_mul ((L_mono om).trans ((ap2 8).lo.trans nn)) (exp_ub_eq (by push_cast; ring)) (L_pos _).le nn) this
lemma tv_sum {f ts p} (h : 0 < p ∧ p ≤ §16) (H : ∀ t : ℝ, 0 ≤ t → t * §28 < fsl ts → f t = 0) : ∑ v ∈ range (tlen ts * 256 * §16), tv f ts p v = tlen ts * §24 * RS f := by
  let g (j) := if j < §28 then f (samp f j) else 0
  let F (s x) := tlen ts / 16 * g (fsl ts + (s * tlen ts + x)) / TP (flev ts * 16 + s)
  have k (n) (h : p ≤ n) : #{c ∈ range n | c < p} = p := (congrArg _ (by grind)).trans (card_range p)
  calc
    _ = _ := .trans (sum_congr rfl fun v _ => by simp only [tv, tw, F, g, ← seg.eq_1, ite_and, show fsl ts + (seg ts v * tlen ts + v / §16 / 256) = slot ts v by kernel_rfl]; split_ifs <;> ring) (sum_dm _ _ fun v c => if c < p then F (SEG (flev ts * 256 + v % 256) % 16) (v / 256) / p else 0)
    _ = _ := .trans (sum_congr rfl fun v _ => by rw [← sum_filter, sum_const, k _ h.2, nsmul_eq_mul, mul_div_cancel₀ _ (mod_cast h.1.ne')]) (sum_dm _ _ fun x y => F (SEG (flev ts * 256 + y) % 16) x)
    _ = ∑ x ∈ range (tlen ts), ∑ s ∈ range 16, tlen ts / 16 * g (fsl ts + (s * tlen ts + x)) := by
      scongr x hx
      --> x : ℕ;  hx : x ∈ range (tlen ts)  ⊢ ∑ j ∈ range 256, F (SEG (flev ts * 256 + j) % 16) x = …
      rw [← sum_fiberwise_of_maps_to' (t := range 16) (fun _ _ => mem_range.2 (Nat.mod_lt _ om)) (F · x)]; rcongr' s hs
      --> s : ℕ;  hs : s < 16  ⊢ ∑ i ∈ range 256 with SEG (flev ts * 256 + i) % 16 = s, F s x = …
      rw [sum_const, nsmul_eq_mul, show #_ = TP (flev ts * 16 + s) by simp only [TP_eq, card_filter, show (flev ts * 16 + s) / 16 = flev ts ∧ (flev ts * 16 + s) % 16 = s by omega]]
      --> ⊢ ↑(TP (flev ts * 16 + s)) * F s x = ↑(tlen ts) / 16 * g (fsl ts + (s * tlen ts + x))
      exact mul_div_cancel₀ _ (mod_cast (TP_ok ts hs).2.ne')
    _ = tlen ts / 16 * ∑ j ∈ range (fsl ts + 16 * tlen ts), g j := by
      rw [sum_comm, ← sum_dm, sum_range_add, sum_eq_zero (s := range (fsl ts))]; /-> ⊢ ∑ v ∈ range (16 * tlen ts), ↑(tlen ts) / 16 * g (fsl ts + (v / tlen ts * tlen ts + v % tlen ts)) = ↑(tlen ts) / 16 * (0 + ∑ x ∈ range (16 * tlen ts), g (fsl ts + x)) -/ simp [mul_sum, Nat.div_add_mod']
      --> ⊢ ∀ x ∈ range (fsl ts), g x = 0
      exact fun j hj => ite_eq_right_iff.2 fun l => H _ (samp_in f l).1.i.1 ((samp_in f l).2.trans_le (mod_cast mem_range.1 hj))
    _ = _ := by
      rw [← sum_filter, RS, ← sum_div, show filter _ _ = rng §28 by have := tlen_bd ts; ext; simp only [mem_filter, mem_range, mem_rng]; omega]; /-> ⊢ ↑(tlen ts) / 16 * ∑ a ∈ rng 268435456, f (samp f a) = ↑(tlen ts) * 16777216 * ((∑ i ∈ rng 268435456, f (samp f i)) / 268435456) -/ ring

end Numerics
end
end

section -- U.Samp

/-! Sampled pairs: the estimate is unbiased and at most 1. -/
noncomputable section
open Real Finset Chance
namespace Numerics
variable [Fx] [Sz] [Nm] {R : ℕ → ℕ → ℕ} {a b z q t D r v : ℕ} {ρ : ℝ}
def lam := L LAM
lemma ap_lam : Ap lam LAM 0 := apL _
def share (q t : ℕ) : ℝ := if q % 2 = 1 then 1 else NM / cnt q (own q t)
def Sh (q t : ℕ) := Ap (share q t) (lsh q t - §55) §20 ∧ 236 * §47 ≤ lsh q t
def hf (a b : ℕ) : ℝ := if a = b then 1 / 2 ^ 2 else 1 / 2 ^ 1
lemma ap_hf (a b) : Ap (hf a b) (-half a b) 2 := by unfold hf; /-> ⊢ Ap (if a = b then 1 / 2 ^ 2 else 1 / 2 ^ 1) (-↑(half a b)) 2 -/ split_ifs <;> exact (ap1.div (ap2 _)).mono
lemma lg_le {x n : ℕ} (h : x ≤ 2 ^ n) : lg x ≤ n * 97551793252584 + §19 := by
  have : log x ≤ n * log 2 := x.eq_zero_or_pos.elim (by simp +contextual; intro; positivity) fun p => log_pow 2 n ▸ log_le_log pos (mod_cast h)
  have a := abs_le.1 Fx.arith.1; have b := abs_le.1 (lg_bd x)
  --> a : -1 ≤ 97551793252583 - 140737488355328 * log 2 ∧ 97551793252583 - 140737488355328 * log 2 ≤ 1
  --> b : -524288 ≤ ↑(lg x) - 140737488355328 * log ↑x ∧ ↑(lg x) - 140737488355328 * log ↑x ≤ 524288
  rify; /-> ⊢ ↑(lg x) ≤ ↑n * 97551793252584 + 524288 -/ linear_combination b.2 + §47 * this + (n : ℝ) * a.1
def PV (h : ℕ) (R : ℕ → ℕ → ℕ) (a b : ℕ) (p : ℕ → Prop) [DecidablePred p] := hf a b / fng S[b] * ∑ z ∈ rng §55, if z % 8 < fng S[b] ∧ p z then RS (uu h R a b z) else 0
def TV (h : ℕ) (R : ℕ → ℕ → ℕ) (a D : ℕ) := ∑ b ∈ Pset R a D, PV h R a b (dX D ≤ zn ·)
structure Cand (R : ℕ → ℕ → ℕ) (a b z : ℕ) (ρ : ℝ) (r : ℕ) : Prop extends Pr R a b where
  le : b ≤ a
  hz : z < §60
  ap : Ap ρ (r - §55) §23
  big : 40 * §47 ≤ r
def P1' (h : ℕ) (R : ℕ → ℕ → ℕ) (a b z r : ℕ) := prob1 R h a b S[a] S[b] (E R a 23) CJ r
lemma P1_bd (h R a b z r) : 0 < P1' h R a b z r ∧ P1' h R a b z r ≤ §16 := by
  simp only [P1', prob1_eq]; exact ⟨lt_min om (ce_pos _), min_le_left ..⟩
def Env (h : ℕ) (R : ℕ → ℕ → ℕ) (a b z p : ℕ) (ρ : ℝ) := ∀ v t, InS (slot (E R a 23) v) t → lam * (ρ * tw (E R a 23) v p) * uu h R a b z t ≤ 1
lemma Ok.time (h : Ok R a) {t} (ht : InS (slot (E R a 23) v) t) :
    Ub (WW R a t * (tlen (E R a 23) / TP (flev (E R a 23) * 16 + seg (E R a 23) v) / 2 ^ 4)) (E R a 17 / 2 - §55 + 16 * 97551793252583 + §47 - fte (E R a 23) * §42) := by
  obtain ⟨-, -, -, -, -, -, -, -, -, -, -, -, -, -, -, -, -, -, u⟩ := h.g
  --> u : lg (tlen (E R a 23)) + TE (flev (E R a 23)) + fte (E R a 23) * 4398046511104 ≤ 2872187698379076
  exact ((h.dec ht (s := seg (E R a 23) v) (by rw [slot_eq]; omega)).mul (((ubN _).div (TP_ok _ om).1).div (ap2 4).lo)).mono
lemma Cand.pre (c : Cand R a b z ρ r) {t} (ht : InS (slot (E R a 23) v) t) {p : ℕ} {l} (hp : L l ≤ p) :
    Ub (lam * (ρ * tw (E R a 23) v p) * cf R a b z t) (r + E R a 17 / 2 + E R b 17 / 2 + lg (CJ / 2 + erJ S[a] S[b]) + LAM + §47 + 20 * §19 - 30 * 97551793252583 - 3 * §55 - fte (E R a 23) * §42 - l) := by
  have J := (c.J c.hz 0).ub
  --> J : Ub (JN R a b z) (↑(ball 0 (cross R a b (E R a 21) (E R b 21) (2 * fk (E R a 21)) z) (erJ (E R a 21) (E R b 21)) 31541414529345150) / 2 - 36028797018963968)
  rw [ball_eq, if_pos rfl] at J
  --> J : Ub (JN R a b z) (↑((lg (cross R a b (E R a 21) (E R b 21) (2 * fk (E R a 21)) z / 2 + erJ (E R a 21) (E R b 21)) + 31541414529345150 + 1048576) * 2 + cross R a b (E R a 21) (E R b 21) (2 * fk (E R a 21)) z % 2) / 2 - 36028797018963968)
  exact (((((ap_lam.mul c.ap).ub.mul (c.ha.time ht)).mul (WW_ub R b ht.i)).mul J).div hp).mono.eq (by unfold tw cf; /-> ⊢ lam * ρ * (WW R a t * (↑(tlen (E R a 23)) / ↑(TP (flev (E R a 23) * 16 + seg (E R a 23) v)) / 2 ^ 4)) * WW R b t * JN R a b z / ↑p = lam * (ρ * (↑(tlen (E R a 23)) / ↑(TP (flev (E R a 23) * 16 + seg (E R a 23) v)) / (↑p * 2 ^ 4))) * (WW R a t * WW R b t * JN R a b z) -/ ring)
lemma Cand.env (c : Cand R a b z ρ r) {h} (H : P1' h R a b z r = §16 → Env h R a b z §16 ρ) : Env h R a b z (P1' h R a b z r) ρ := by
  by_cases e : P1' h R a b z r = §16; /-> e : P1' h R a b z r = 65536 -/ exact e ▸ H e
  --> e : ¬P1' h R a b z r = 65536
  intro v t ht; clear H
  --> v : ℕ;  t : ℝ;  ht : InS (slot (E R a 23) v) t
  --> ⊢ lam * (ρ * tw (E R a 23) v (P1' h R a b z r)) * uu h R a b z t ≤ 1
  rw [P1', prob1_eq] at *; extract_lets na nb p l at e ⊢
  --> na nb p l : ℕ
  --> e : ¬min 65536 (ce (min 400 (max (l - (8192 + p)) (hprob1 h (E R a 21) (E R b 21) (E R a 18 + E R b 18 - (E R a 19 + E R b 19)) (cross R a b (E R a 21) (E R b 21) (2 * fk (E R a 21)) z) l p)))) = 65536
  --> ⊢ lam * (ρ * tw (E R a 23) v (min 65536 (ce (min 400 (max (l - (8192 + p)) (hprob1 h (E R a 21) (E R b 21) (E R a 18 + E R b 18 - (E R a 19 + E R b 19)) (cross R a b (E R a 21) (E R b 21) (2 * fk (E R a 21)) z) l p)))))) * uu h R a b z t ≤ 1
  generalize hx : min 400 (max (l - _) _) = x at e ⊢
  --> x : ℕ
  --> hx : min 400 (max (l - (8192 + p)) (hprob1 h (E R a 21) (E R b 21) (E R a 18 + E R b 18 - (E R a 19 + E R b 19)) (cross R a b (E R a 21) (E R b 21) (2 * fk (E R a 21)) z) l p)) = x
  --> e : ¬min 65536 (ce x) = 65536  ⊢ lam * (ρ * tw (E R a 23) v (min 65536 (ce x))) * uu h R a b z t ≤ 1
  have : §16 ≤ ce 400 := mod_cast (ap2 16).ub.mono.le.trans (ce_ge 400)
  have : x ≠ 400 := by rintro rfl; /-> hx : min 400 (max (l - (8192 + p)) (hprob1 h (E R a 21) (E R b 21) (E R a 18 + E R b 18 - (E R a 19 + E R b 19)) (cross R a b (E R a 21) (E R b 21) (2 * fk (E R a 21)) z) l p)) = 400;  e : ¬min 65536 (ce 400) = 65536  ⊢ False -/ omega
  rw [min_eq_right om, uu, ← mul_assoc]
  --> ⊢ lam * (ρ * tw (E R a 23) v (ce x)) * cf R a b z t * (Phi h R a b z 1 t - Phi h R a b z 0 t) ≤ 1
  refine ((c.pre ht (ce_ge x)).mul ((c.phi ht.i (c.hb.nb ht.i).1 h z).mono (b := -p * §42) (by simp [p, na, nb]))).one
lemma Cand.rho2 (c : Cand R a b z ρ r) {p f f0 : ℕ} (p0 : 0 < p) (p1 : p ≤ §16) (hf : 0 < f) (h0 : 0 < f0) (h1 : f0 ≤ §25) (v) : Ap (ρ * (f / f0) * tw (E R a 23) v p) (rho2 (E R a 23) v r p f f0 - §55) §24 := by
  have u := (TP_ok (E R a 23) (s := seg (E R a 23) v) om).2; have w := (tlen_bd (E R a 23)).1; have := c.big
  --> u : 0 < TP (flev (E R a 23) * 16 + seg (E R a 23) v);  w : 0 < tlen (E R a 23)
  --> this : 40 * 140737488355328 ≤ r
  rw [rho2_eq, tw]; generalize flev _ * 16 + _ = i, tlen _ = n at *
  --> i n : ℕ;  u : 0 < TP i;  w : 0 < n
  --> ⊢ Ap (ρ * (↑f / ↑f0) * (↑n / ↑(TP i) / (↑p * 2 ^ 4))) (↑(r + lg (n * f) - (lg (TP i * p * f0) + 390207173010332)) - 36028797018963968) 16777216
  have := lg_le (x := TP i * p * f0) (n := 49) (by grw [p1, h1, TP_eq, ← card_filter, card_filter_le, card_range]; /-> ⊢ 256 * 65536 * 33554432 ≤ 2 ^ 49 -/ norm_num)
  --> this : lg (TP i * p * f0) ≤ 49 * 97551793252584 + 524288
  exact (((c.ap.mul (apN (x := n * f) pos)).div (apN (x := TP i * p * f0) pos)).div (ap2 4)).mono.eq (by push_cast; /-> ⊢ ρ * (↑n * ↑f) / (↑(TP i) * ↑p * ↑f0) / 2 ^ 4 = ρ * (↑f / ↑f0) * (↑n / ↑(TP i) / (↑p * 2 ^ 4)) -/ ring)
lemma uu_sum (h R a b z r) : ∑ v ∈ range (tlen (E R a 23) * 256 * §16), tv (uu h R a b z) (E R a 23) (P1' h R a b z r) v = tlen (E R a 23) * §24 * RS (uu h R a b z) := by
  refine tv_sum (P1_bd ..) fun t t0 l => ?_
  --> t : ℝ;  t0 : 0 ≤ t;  l : t * 268435456 < ↑(fsl (E R a 23))  ⊢ uu h R a b z t = 0
  rw [uu, cf, WW, if_neg fun h => by simp [lib_ts h] at l; linarith, if_neg (by linarith [(BTH_ok R a).1.lo])]; /-> ⊢ 0 * WW R b t * JN R a b z * (Phi h R a b z 1 t - Phi h R a b z 0 t) = 0 -/ simp
lemma Pr.vr (p : Pr R a b) (ts) : 0 < vrange S[a] S[b] ts := by have := p.ha.n; have := p.hb.n; have := (tlen_bd ts).1; unfold vrange; /-> this✝¹ : 0 < fn (E R a 21);  this✝ : 0 < fn (E R b 21);  this : 0 < tlen ts  ⊢ 0 < tlen ts * 256 * 65536 * (fn (E R b 21) * fn (E R a 21) * 8) -/ positivity
def ρS (R : ℕ → ℕ → ℕ) (q t a b D r z : ℕ) : ℝ :=
  share q t * tot R (fcl S[b]) D a * (n[b] * n[a]) * HZ (fam S[a] (fcl S[b]) D) * 2 ^ 16 * hf a b / dens R a b S[a] S[b] (fam S[a] (fcl S[b]) D) z / MS R D b / r
def RT (R : ℕ → ℕ → ℕ) (q t a D c : ℕ) := rate0 R (q / 8) c D a S[a] (E R a 22) (E R a 23) (lsh q t)
lemma Dk.pr (h : Dk R a D) (hb : b ∈ Pset R a D) : Pr R a b ∧ b ≤ a := by
  have := h.le; simp only [Pset, mem_filter, mem_union, mem_Ico] at hb; /-> this : FIRST (fk (E R a 21)) ≤ dlo D ∧ dlo D ≤ dhi D ∧ dhi D ≤ FIRST (fk (E R a 21) + 1) ∧ dhi D ≤ a + 1;  hb : (dlo D ≤ b ∧ b < dhi D ∨ NL ≤ b ∧ b < a + 1) ∧ fk (E R b 21) = fk (E R a 21) ∧ fcl (E R b 21) < 3 -/ exact ⟨⟨h.ok, h.up.ok om om, om⟩, om⟩
lemma Dk.cand (h : Dk R a D) (hs : Sh q t) (hb : b ∈ Pset R a D) (hz : z < §60) (hn : Near R a b z) {sel} (e : scl sel = fcl S[b]) (hr : sr sel = RT R q t a D (fcl S[b])) (r1 : sr sel ≤ 2 ^ 40)
    (t0 : 0 < tot R (fcl S[b]) D a) : Cand R a b z (ρS R q t a b D (sr sel) z) (rhoS R q t a b S[a] S[b] D sel z) ∧ (dX D ≤ zn z → Env (q / 8) R a b z §16 (ρS R q t a b D (sr sel) z)) := by
  obtain ⟨p, l⟩ := h.pr hb; obtain ⟨s1, s2⟩ := hs; obtain ⟨m1, m2, m3⟩ := p.hb.mass D; replace m1 := p.hb.ms.1.trans (Nat.cast_le.2 m1)
  --> p : Pr R a b;  l : b ≤ a;  s1 : Ap (share q t) (↑(lsh q t) - 36028797018963968) 1048576
  --> s2 : 236 * 140737488355328 ≤ lsh q t;  m2 : 0 < MS R D b;  m3 : MS R D b ≤ 2 ^ 70
  --> m1 : L (↑(fen (E R b 23) + (ftt (CW (fk (E R b 21) * 3 + fcl (E R b 21))) - ftt (E R b 22)) - 6976) * 4398046511104) ≤ ↑(MS R D b)
  have f := (h.ok.fam p.hb.cl D).1; rw [p.k] at m1
  --> m1 : L (↑(fen (E R b 23) + (ftt (CW (fk (E R a 21) * 3 + fcl (E R b 21))) - ftt (E R b 22)) - 6976) * 4398046511104) ≤ ↑(MS R D b)
  --> f : fam (E R a 21) (fcl (E R b 21)) D < 5040
  obtain ⟨d1, d2⟩ := dens_pos (b := b) (z := z) f h.ok.k
  --> d1 : 0 < dens R a b (E R a 21) (E R b 21) (fam (E R a 21) (fcl (E R b 21)) D) z ↔ Near R a b z
  --> d2 : dens R a b (E R a 21) (E R b 21) (fam (E R a 21) (fcl (E R b 21)) D) z ≤ 2 ^ 75
  simp only [RT, rate0_eq, if_neg t0.ne', rate_eq] at hr
  --> hr : sr sel = ce ((lsh q t + lg (tot R (fcl (E R b 21)) D a) + LAM) / 4398046511104 + fen (E R a 23) + HE (fam (E R a 21) (fcl (E R b 21)) D) + hrate (q / 8) (fcl (E R b 21)) D (E R a 21) (E R a 22) (E R a 23) (phi (q / 8) (E R a 22) (CW (fk (E R a 21) * 3 + fcl (E R b 21)))) (lsh q t + lg (tot R (fcl (E R b 21)) D a)) - (18257 + fte (E R a 23) + phi (q / 8) (E R a 22) (CW (fk (E R a 21) * 3 + fcl (E R b 21)))))
  have A {l e} (N : Ap (n[b] * n[a]) l e) := (((((s1.mul (apN t0)).mul N).mul (apN (HZ_pos f))).mul (ap2 16)).mul (ap_hf a b)).div (apN (d1.2 hn))
  have : 97551793252583 ≤ half a b ∧ half a b ≤ §48 := by clear * -; omega
  refine ⟨?_, fun hx v u ht => ?_⟩
  --> ⊢ Cand R a b z (ρS R q t a b D (sr sel) z) (rhoS R q t a b (E R a 21) (E R b 21) D sel z)
  · have r0 : 0 < sr sel := hr ▸ ce_pos _
    replace r1 := lg_le r1; replace m3 := lg_le m3; replace d2 := lg_le d2; clear hr
    --> r1 : lg (sr sel) ≤ 40 * 97551793252584 + 524288;  m3 : lg (MS R D b) ≤ 70 * 97551793252584 + 524288
    --> d2 : lg (dens R a b (E R a 21) (E R b 21) (fam (E R a 21) (fcl (E R b 21)) D) z) ≤ 75 * 97551793252584 + 524288
    simp only [rhoS_eq, rhoT_eq, LN_eq, LZ_eq, e, ← MS.eq_1]; /-> ⊢ Cand R a b z (ρS R q t a b D (sr sel) z) (lsh q t + lg (tot R (fcl (E R b 21)) D a) + lg (fn (E R b 21) * fn (E R a 21)) + lg (HZ (fam (E R a 21) (fcl (E R b 21)) D)) + 1560828692041328 - (lg (sr sel) + lg (MS R D b) + lg (dens R a b (E R a 21) (E R b 21) (fam (E R a 21) (fcl (E R b 21)) D) z) + half a b)) -/ exact ⟨p, l, hz, (((A ((apN (mul_pos p.hb.n p.ha.n)).eq sp)).div (apN m2)).div (apN r0)).mono, om⟩
  --> hx : dX D ≤ zn z;  v : ℕ;  u : ℝ;  ht : InS (slot (E R a 23) v) u
  --> ⊢ lam * (ρS R q t a b D (sr sel) z * tw (E R a 23) v 65536) * uu (q / 8) R a b z u ≤ 1
  have U {a} (h : Ok R a) : Ap (UU R a) _ _ := (apL _).div (apN h.n)
  --> U : ∀ {a : ℕ}, Ok R a → Ap (UU R a) (↑(fen (E R a 23)) * 4398046511104 - ↑(E R a 17) / 2 - ↑(lg (fn (E R a 21)))) (0 + 524288)
  have J := Ub.mk ((p.env hz hn rfl ((h.mar b hb).trans om)).trans (((U p.ha).mul (U p.hb)).mul ((apL _).mul (((apL _).div (apN (HZ_pos f))).mul (apN (d1.2 hn))))).hi)
  have B : Ub (ρS R q t a b D (sr sel) z) _ := ((A ((apN p.hb.n).mul (apN p.ha.n))).ub.div m1).div ((ce_ge _).trans_eq (congrArg _ hr.symm))
  have F := p.phi ht.i (p.hb.nb ht.i).2 (q / 8) z
  --> F : Ub (Phi (q / 8) R a b z 1 u - Phi (q / 8) R a b z 0 u) ((↑(ftt (CW (fk (E R b 21) * 3 + fcl (E R b 21))) - ftt (E R b 22)) - ↑(phi (q / 8) (E R a 22) (CW (fk (E R b 21) * 3 + fcl (E R b 21))))) * 4398046511104)
  rw [p.k] at F; clear hr r1 m3 d2
  --> F : Ub … ((↑(ftt (CW (fk (E R a 21) * 3 + fcl (E R b 21))) - ftt (E R b 22)) - ↑(phi (q / 8) (E R a 22) (CW (fk (E R a 21) * 3 + fcl (E R b 21))))) * 4398046511104)
  exact (((((((ap_lam.ub.mul B).mul (h.ok.time ht)).mul (WW_ub R b ht.i)).mul J).mul F).div (ap2 16).lo).eq (by unfold tw uu cf; ring)).one
lemma sel_dec (r) {c f} (hc : c < 4) (hf : f ≤ §24) : sf (mksel r c f) = f ∧ scl (mksel r c f) = c ∧ sr (mksel r c f) = r := by
  have : mksel r c f / §25 = r * 4 + c := om
  rw [scl, this]; /-> ⊢ sf (mksel r c f) = f ∧ (r * 4 + c) % 4 = c ∧ sr (mksel r c f) = r -/ omega
variable {α : Type} {P : α → ℝ → Prop} {j ix : ℕ}
def prop (R : ℕ → ℕ → ℕ) (a D c ix : ℕ) (K : ℕ → ℕ → ℕ → Draw → α) (d : Draw) :=
  let b := pick R c D a S[a] (randint d (ix + 1) (tot R c D a)); let v := randint d (ix + 2) (vrange S[a] S[b] (E R a 23))
  K b v (place R a b S[a] S[b] (fam S[a] c D) v (randint d (ix + 3) (HZ (fam S[a] c D)))) d
def Cont (R : ℕ → ℕ → ℕ) (q t a D sel j ix : ℕ) (P : α → ℝ → Prop) (K : ℕ → ℕ → ℕ → Draw → α) := ∀ b v z ρ r, rhoS R q t a b S[a] S[b] D sel z = r → Cand R a b z ρ r → (dX D ≤ zn z → Env (q / 8) R a b z §16 ρ) →
  Ex j P (ix + 4) (K b v z) (1 - (if dX D ≤ zn z then lam * ρ else 0) * tv (uu (q / 8) R a b z) (E R a 23) (P1' (q / 8) R a b z r) (vrest S[a] S[b] v))
lemma Dk.prop (h : Dk R a D) (hs : Sh q t) {sel c K} (hc : c < 3) (e : scl sel = c) (hr : sr sel = RT R q t a D c) (r0 : 0 < sr sel) (r1 : sr sel ≤ 2 ^ 40) (H : Cont R q t a D sel j ix P K) :
    Ex j P (ix + 1) (prop R a D c ix K) (1 - lam * share q t * §16 / sr sel * ∑ b ∈ Pset R a D with fcl S[b] = c, PV (q / 8) R a b (dX D ≤ zn ·)) := by
  have t0 : 0 < tot R c D a := Nat.pos_of_ne_zero fun e => by simp [hr, RT, rate0_eq, e] at r0
  let G (b) := lam * share q t * §16 / sr sel * tot R c D a / MS R D b * PV (q / 8) R a b (dX D ≤ zn ·)
  let K2 (b v d) := K b v (place R a b S[a] S[b] (fam S[a] c D) v (randint d (ix + 3) (HZ (fam S[a] c D)))) d
  let K1 (b d) := K2 b (randint d (ix + 2) (vrange S[a] S[b] (E R a 23))) d
  refine Ex.avg (K1 <| Numerics.pick R c D a S[a] ·) (G <| Numerics.pick R c D a S[a] ·) t0 (fun u hu => ?_) ?_; swap
  --> ⊢ ↑(tot R c D a) * (lam * share q t * 65536 / ↑(sr sel) * …) ≤ ∑ u ∈ range (tot R c D a), G (Numerics.pick R c D a (E R a 21) u)
  · rw [h.pick hc, mul_sum, mul_sum]; sle b hb; have := ((h.pr (mem_filter.1 hb).1).1.hb.mass D).2.1; /-> b : ℕ;  hb : b ∈ {b ∈ Pset R a D | fcl (E R b 21) = c};  this : 0 < MS R D b  ⊢ ↑(tot R c D a) * (lam * share q t * 65536 / ↑(sr sel) * …) ≤ (fun x => ↑(MS R D x)) b * G b -/ exact le_of_eq (by unfold G; /-> ⊢ … = (fun x => ↑(MS R D x)) b * (lam * share q t * 65536 / ↑(sr sel) * ↑(tot R c D a) / ↑(MS R D b) * PV (q / 8) R a b fun x => dX D ≤ zn x) -/ field_simp)
  --> u : ℕ;  hu : u < tot R c D a
  --> ⊢ Ex j P (ix + 1 + 1) (K1 (Numerics.pick R c D a (E R a 21) u)) (1 - G (Numerics.pick R c D a (E R a 21) u))
  have hb := mem_filter.1 ((h.pick hc).mem u (mem_range.2 hu)).1
  --> hb : Numerics.pick R c D a (E R a 21) u ∈ Pset R a D ∧ fcl (E R (Numerics.pick R c D a (E R a 21) u) 21) = c
  generalize Numerics.pick R c D a S[a] u = b at *
  --> b : ℕ;  hb : b ∈ Pset R a D ∧ fcl (E R b 21) = c  ⊢ Ex j P (ix + 1 + 1) (K1 b) (1 - G b)
  obtain ⟨hb, rfl⟩ := hb
  --> hb : b ∈ Pset R a D;  hc : fcl (E R b 21) < 3;  e : scl sel = fcl (E R b 21)
  --> hr : sr sel = RT R q t a D (fcl (E R b 21));  t0 : 0 < tot R (fcl (E R b 21)) D a
  --> hu : u < tot R (fcl (E R b 21)) D a
  have p := (h.pr hb).1
  --> p : Pr R a b
  obtain ⟨f0, f1, -⟩ := h.ok.fam hc D
  --> f0 : fam (E R a 21) (fcl (E R b 21)) D < 5040
  --> f1 : fam (E R a 21) (fcl (E R b 21)) D / 144 = fk (E R a 21)
  have W := place_sum p.hb f0 f1
  --> W : Wd (range (fn (E R b 21) * fn (E R a 21) * 8) ×ˢ range (HZ (fam (E R a 21) (fcl (E R b 21)) D))) (fun x => place R a b (E R a 21) (E R b 21) (fam (E R a 21) (fcl (E R b 21)) D) x.1 x.2) (rng 36028797018963968) fun z => (if z % 8 < fng (E R b 21) then 8 / ↑(fng (E R b 21)) else 0) * ↑(dens R a b (E R a 21) (E R b 21) (fam (E R a 21) (fcl (E R b 21)) D) z)
  have N (z) := (dens_pos (b := b) (z := z) f0 h.ok.k).1
  --> N : ∀ (z : ℕ), 0 < dens R a b (E R a 21) (E R b 21) (fam (E R a 21) (fcl (E R b 21)) D) z ↔ Near R a b z
  let w (z) := if dX D ≤ zn z then lam * ρS R q t a b D (sr sel) z else 0
  let g (v z) := w z * tv (uu (q / 8) R a b z) (E R a 23) (P1' (q / 8) R a b z (rhoS R q t a b S[a] S[b] D sel z)) v
  set f := fam S[a] (fcl S[b]) D with ef
  let g2 (v w) := (∑ u ∈ range (HZ f), g v (place R a b S[a] S[b] f w u)) / HZ f
  have z0 := HZ_pos f0
  --> z0 : 0 < HZ f
  refine Ex.avg (K2 b) (fun v => g2 (v / (n[b] * n[a] * 8)) (v % (n[b] * n[a] * 8))) (p.vr _) (fun v hv => ?_) ?_
  --> v : ℕ;  hv : v < vrange (E R a 21) (E R b 21) (E R a 23)
  --> ⊢ Ex j P (ix + 1 + 1 + 1) (K2 b v) (1 - g2 (v / (fn (E R b 21) * fn (E R a 21) * 8)) (v % (fn (E R b 21) * fn (E R a 21) * 8)))
  · refine Ex.avg (K b v <| place R a b S[a] S[b] f v ·) _ z0 (fun u hu => ?_) (mul_div_cancel₀ _ pos).le
    --> hu✝ : u✝ < tot R (fcl (E R b 21)) D a;  hu : u < HZ (fam (E R a 21) (fcl (E R b 21)) D)
    --> ⊢ Ex j P (ix + 1 + 1 + 1 + 1) (K b v (place R a b (E R a 21) (E R b 21) f v u)) (1 - g … (place R a b (E R a 21) (E R b 21) f … u))
    have m := W.mem (v % (n[b] * n[a] * 8), u) (mem_product.2 ⟨mem_range.2 (Nat.mod_lt _ (by simp [p.ha.n, p.hb.n])), mem_range.2 hu⟩)
    simp only [show place R a b S[a] S[b] f (v % (n[b] * n[a] * 8)) u = place R a b S[a] S[b] f v u by simp only [place_eq, Nat.mod_mod], mem_rng, mul_ne_zero_iff, Nat.cast_ne_zero] at m ⊢
    --> m : place R a b (E R a 21) (E R b 21) f v u < 36028797018963968 ∧ (if place R a b (E R a 21) (E R b 21) f v u % 8 < fng (E R b 21) then 8 / ↑(fng (E R b 21)) else 0) ≠ 0 ∧ dens R a b (E R a 21) (E R b 21) f (place R a b (E R a 21) (E R b 21) f v u) ≠ 0
    --> ⊢ Ex j P (ix + 1 + 1 + 1 + 1) … (1 - g … (place R a b (E R a 21) (E R b 21) f v u))
    obtain ⟨c1, c2⟩ := h.cand hs hb (m.1.trans nn) ((N _).1 m.2.2.bot_lt) e hr r1 t0
    --> c1 : Cand R a b (place R a b (E R a 21) (E R b 21) f v u) (ρS R q t a b D (sr sel) (place R a b (E R a 21) (E R b 21) f v u)) (rhoS R q t a b (E R a 21) (E R b 21) D sel (place R a b (E R a 21) (E R b 21) f v u))
    --> c2 : dX D ≤ zn (place R a b (E R a 21) (E R b 21) f v u) → Env (q / 8) R a b (place R a b (E R a 21) (E R b 21) f v u) 65536 (ρS R q t a b D (sr sel) (place R a b (E R a 21) (E R b 21) f v u))
    exact H _ _ _ _ _ rfl c1 c2
  --> ⊢ ↑(vrange (E R a 21) (E R b 21) (E R a 23)) * G b ≤ ∑ u ∈ range (vrange (E R a 21) (E R b 21) (E R a 23)), g2 (u / (fn (E R b 21) * fn (E R a 21) * 8)) (u % (fn (E R b 21) * fn (E R a 21) * 8))
  rw [vrange, sum_dm, ← sum_congr rfl fun _ _ => sum_div .., ← sum_div]
  --> ⊢ ↑(tlen (E R a 23) * 256 * 65536 * (fn (E R b 21) * fn (E R a 21) * 8)) * G b ≤ (∑ i ∈ range (tlen (E R a 23) * 256 * 65536), ∑ i_1 ∈ range (fn (E R b 21) * fn (E R a 21) * 8), ∑ u ∈ range (HZ f), g i (place R a b (E R a 21) (E R b 21) f i_1 u)) / ↑(HZ f)
  simp only [← sum_product' (range (_ * 8)), W (g _)]
  --> ⊢ … ≤ (∑ x ∈ …, ∑ x_1 ∈ rng 36028797018963968, (if x_1 % 8 < fng (E R b 21) then 8 / ↑(fng (E R b 21)) else 0) * ↑(dens R a b (E R a 21) (E R b 21) f x_1) * g x x_1) / ↑(HZ f)
  rw [sum_comm]; simp only [g, ← mul_sum, uu_sum]
  --> ⊢ … ≤ (∑ x ∈ rng 36028797018963968, (if x % 8 < fng (E R b 21) then 8 / ↑(fng (E R b 21)) else 0) * ↑(dens R a b (E R a 21) (E R b 21) f x) * (w x * (↑(tlen (E R a 23)) * 16777216 * RS (uu (q / 8) R a b x)))) / ↑(HZ f)
  simp only [G, PV, mul_sum, sum_div]; sle z hz; apply le_of_eq
  --> z : ℕ;  hz : z ∈ rng 36028797018963968
  --> ⊢ … * (lam * share q t * 65536 / ↑(sr sel) * ↑(tot R (fcl (E R b 21)) D a) / ↑(MS R D b) * (hf a b / ↑(fng (E R b 21)) * if z % 8 < fng (E R b 21) ∧ dX D ≤ zn z then RS (uu (q / 8) R a b z) else 0)) = (if z % 8 < fng (E R b 21) then 8 / ↑(fng (E R b 21)) else 0) * ↑(dens R a b (E R a 21) (E R b 21) f z) * (w z * (↑(tlen (E R a 23)) * 16777216 * RS (uu (q / 8) R a b z))) / ↑(HZ f)
  by_cases n : Near R a b z; swap; /-> n : ¬Near R a b z -/ simp [RS, uu, cf, JN, n]
  --> n : Near R a b z
  have := (N z).2 n; have := (p.hb.mass D).2.1
  --> this✝ : 0 < dens R a b (E R a 21) (E R b 21) f z;  this : 0 < MS R D b
  simp only [w, ρS, ← ef, ite_and]; /-> ⊢ … * (… * (hf a b / ↑(fng (E R b 21)) * if z % 8 < fng (E R b 21) then if dX D ≤ zn z then RS (uu (q / 8) R a b z) else 0 else 0)) = … * ((if dX D ≤ zn z then lam * (share q t * ↑(tot R (fcl (E R b 21)) D a) * (↑(fn (E R b 21)) * ↑(fn (E R a 21))) * ↑(HZ f) * 2 ^ 16 * hf a b / ↑(dens R a b (E R a 21) (E R b 21) f z) / ↑(MS R D b) / ↑(sr sel)) else 0) * …) / ↑(HZ f) -/ split_ifs <;> push_cast <;> field_simp <;> ring
lemma sum_ite_lt {m n} (h : m ≤ n) (x : ℝ) (g : ℕ → ℝ) : ∑ u ∈ range n, (if u < m then x else g (u - m)) = m * x + ∑ u ∈ range (n - m), g u := by
  obtain ⟨k, rfl⟩ := Nat.exists_eq_add_of_le h
  --> k : ℕ;  h : m ≤ m + k
  --> ⊢ (∑ u ∈ range (m + k), if u < m then x else g (u - m)) = ↑m * x + ∑ u ∈ range (m + k - m), g u
  rw [sum_range_add, sum_congr rfl fun _ h => if_pos (mem_range.1 h)]; /-> ⊢ (∑ x_1 ∈ range m, x + ∑ x_1 ∈ range k, if m + x_1 < m then x else g (m + x_1 - m)) = … -/ simp
lemma sum_lt {m n} (h : m ≤ n) (x : ℝ) : ∑ u ∈ range n, (if u < m then x else 0) = m * x := by simpa using sum_ite_lt h x 0
def FS (R : ℕ → ℕ → ℕ) (q t a D rem : ℕ) := min rem (§40 / (RT R q t a D 0 + RT R q t a D 1 + RT R q t a D 2 + 1))
lemma selS_sf (hD : desc q t S[a] = D) {rem} (hr : rem ≤ §24) (u) : sf (selS R q t a S[a] rem u) = FS R q t a D rem := by
  simp only [selS_eq, selR_eq, hD]; split_ifs <;> exact (sel_dec _ nn (min_le_of_left_le hr)).1
lemma Dk.sel (h : Dk R a D) (hs : Sh q t) (hD : desc q t S[a] = D) {rem} (hr : rem ≤ §24) (X : ℕ → Draw → α)
    (H0 : ∀ sel, sf sel = FS R q t a D rem → scl sel = 3 → Ex j P (ix + 1) (X sel) 1)
    (H1 : ∀ sel, sf sel = FS R q t a D rem → scl sel ≠ 3 → 0 < sf sel → ∃ K, X sel = Numerics.prop R a D (scl sel) ix K ∧ Cont R q t a D sel j ix P K) :
    Ex j P ix (fun d => X (selS R q t a S[a] rem (randint d ix §40)) d) (1 - FS R q t a D rem * (lam * share q t * TV (q / 8) R a D / §24)) := by
  simp only [selS_eq, selR_eq, hD, ← RT.eq_1, ← FS.eq_1]
  have f1 : FS R q t a D rem ≤ §24 := min_le_of_left_le hr
  have f2 : FS R q t a D rem * (RT R q t a D 0 + RT R q t a D 1 + RT R q t a D 2 + 1) ≤ §40 := (Nat.le_div_iff_mul_le om).1 (min_le_right ..)
  generalize FS R q t a D rem = f at *
  --> f : ℕ;  H0 : ∀ (sel : ℕ), sf sel = f → scl sel = 3 → Ex j P (ix + 1) (X sel) 1
  --> H1 : ∀ (sel : ℕ), sf sel = f → …;  f1 : f ≤ 16777216
  --> f2 : f * (RT R q t a D 0 + RT R q t a D 1 + RT R q t a D 2 + 1) ≤ 1099511627776
  --> ⊢ Ex j P ix (fun d => X (if randint d ix 1099511627776 < f * RT R q t a D 0 then mksel (RT R q t a D 0) 0 f else if randint d ix 1099511627776 < f * RT R q t a D 0 + f * RT R q t a D 1 then mksel (RT R q t a D 1) 1 f else if randint d ix 1099511627776 < f * RT R q t a D 0 + f * RT R q t a D 1 + f * RT R q t a D 2 then mksel (RT R q t a D 2) 2 f else mksel 0 3 f) d) (1 - ↑f * …)
  let V (c) := ∑ b ∈ Pset R a D with fcl S[b] = c, PV (q / 8) R a b (dX D ≤ zn ·)
  obtain ⟨g, g1, g2⟩ : ∃ g : ℕ → ℝ, (∀ c < 3, RT R q t a D c * g c = lam * share q t * §16 * V c) ∧ ∀ c < 3, 0 < f * RT R q t a D c → f * RT R q t a D c ≤ §40 → Ex j P (ix + 1) (X (mksel (RT R q t a D c) c f)) (1 - g c) := by
    refine ⟨fun c => lam * share q t * §16 / RT R q t a D c * V c, fun c hc => ?_, fun c hc u v => ?_⟩
    --> c : ℕ;  hc : c < 3
    --> ⊢ ↑(RT R q t a D c) * (fun c => lam * share q t * 65536 / ↑(RT R q t a D c) * V c) c = lam * share q t * 65536 * V c
    · by_cases e : tot R c D a = 0; swap
      --> e : ¬tot R c D a = 0
      · have : 0 < RT R q t a D c := by simp [RT, rate0_eq, e, rate_eq, ce_pos]
        field_simp
      --> e : tot R c D a = 0
      have := h.pick hc fun b => PV (q / 8) R a b (dX D ≤ zn ·) / MS R D b
      --> this : ∑ u ∈ range (tot R c D a), (PV (q / 8) R a (Numerics.pick R c D a (E R a 21) u) fun x => dX D ≤ zn x) / ↑(MS R D (Numerics.pick R c D a (E R a 21) u)) = ∑ b ∈ Pset R a D with fcl (E R b 21) = c, (fun x => ↑(MS R D x)) b * ((PV (q / 8) R a b fun x => dX D ≤ zn x) / ↑(MS R D b))
      rw [e, sum_range_zero, sum_congr rfl fun b hb => mul_div_cancel₀ _ (mod_cast ((h.pr (mem_filter.1 hb).1).1.hb.mass D).2.1.ne')] at this
      --> this : 0 = ∑ b ∈ Pset R a D with fcl (E R b 21) = c, PV (q / 8) R a b fun x => dX D ≤ zn x
      simp [V, ← this]
    --> c : ℕ;  hc : c < 3;  u : 0 < f * RT R q t a D c;  v : f * RT R q t a D c ≤ 1099511627776
    --> ⊢ Ex j P (ix + 1) (X (mksel (RT R q t a D c) c f)) (1 - (fun c => lam * share q t * 65536 / ↑(RT R q t a D c) * V c) c)
    obtain ⟨s1, s2, s3⟩ := sel_dec (RT R q t a D c) (c := c) om f1
    --> s1 : sf (mksel (RT R q t a D c) c f) = f;  s2 : scl (mksel (RT R q t a D c) c f) = c
    --> s3 : sr (mksel (RT R q t a D c) c f) = RT R q t a D c
    rw [CanonicallyOrderedAdd.mul_pos] at u
    --> u : 0 < f ∧ 0 < RT R q t a D c
    obtain ⟨K, e, k⟩ := H1 _ s1 om om
    --> K : ℕ → ℕ → ℕ → Draw → α
    --> e : X (mksel (RT R q t a D c) c f) = Numerics.prop R a D (scl (mksel (RT R q t a D c) c f)) ix K
    --> k : Cont R q t a D (mksel (RT R q t a D c) c f) j ix P K
    simpa only [e, s2, s3] using h.prop hs hc s2 s3 om (by nlinarith only [s3, v, u.1]) k
  generalize RT R q t a D = r at *
  --> r : ℕ → ℕ;  f2 : f * (r 0 + r 1 + r 2 + 1) ≤ 1099511627776
  --> g1 : ∀ c < 3, ↑(r c) * g c = lam * share q t * 65536 * V c
  --> g2 : ∀ c < 3, 0 < f * r c → f * r c ≤ 1099511627776 → Ex j P (ix + 1) (X (mksel (r c) c f)) (1 - g c)
  --> ⊢ Ex j P ix (fun d => X (if randint d ix 1099511627776 < f * r 0 then mksel (r 0) 0 f else if randint d ix 1099511627776 < f * r 0 + f * r 1 then mksel (r 1) 1 f else if randint d ix 1099511627776 < f * r 0 + f * r 1 + f * r 2 then mksel (r 2) 2 f else mksel 0 3 f) d) …
  simp only [mul_add] at f2
  --> f2 : f * r 0 + f * r 1 + f * r 2 + f * 1 ≤ 1099511627776
  refine Ex.avg (fun u => X (if u < _ then _ else if u < _ then _ else if u < _ then _ else _)) (fun u => (if u < f * r 0 then g 0 - g 1 else 0) + (if u < f * r 0 + f * r 1 then g 1 - g 2 else 0) + if u < f * r 0 + f * r 1 + f * r 2 then g 2 else 0) om (fun u _ => ?_) ?_
  --> u : ℕ;  x✝ : u < 1099511627776
  --> ⊢ Ex j P (ix + 1) (X (if u < f * r 0 then mksel (r 0) 0 f else if u < f * r 0 + f * r 1 then mksel (r 1) 1 f else if u < f * r 0 + f * r 1 + f * r 2 then mksel (r 2) 2 f else mksel 0 3 f)) (1 - (((if u < f * r 0 then g 0 - g 1 else 0) + if u < f * r 0 + f * r 1 then g 1 - g 2 else 0) + if u < f * r 0 + f * r 1 + f * r 2 then g 2 else 0))
  · obtain ⟨s1, s2, -⟩ := sel_dec 0 (c := 3) om f1
    --> s1 : sf (mksel 0 3 f) = f;  s2 : scl (mksel 0 3 f) = 3
    have := H0 _ s1 s2; clear s1 s2
    --> this : Ex j P (ix + 1) (X (mksel 0 3 f)) 1
    split_ifs <;> try omega
    --> h✝² : u < f * r 0;  h✝¹ : u < f * r 0 + f * r 1;  h✝ : u < f * r 0 + f * r 1 + f * r 2
    --> ⊢ Ex j P (ix + 1) (X (mksel (r 0) 0 f)) (1 - (g 0 - g 1 + (g 1 - g 2) + g 2))
    iterate 3 exact (g2 _ om om om).mono le_rfl lin
    --> h✝² : ¬u < f * r 0;  h✝¹ : ¬u < f * r 0 + f * r 1;  h✝ : ¬u < f * r 0 + f * r 1 + f * r 2
    --> ⊢ Ex j P (ix + 1) (X (mksel 0 3 f)) (1 - (0 + 0 + 0))
    simpa
  --> ⊢ ↑1099511627776 * (↑f * …) ≤ ∑ u ∈ range 1099511627776, (((if u < f * r 0 then g 0 - g 1 else 0) + if u < f * r 0 + f * r 1 then g 1 - g 2 else 0) + if u < f * r 0 + f * r 1 + f * r 2 then g 2 else 0)
  rw [sum_add_distrib, sum_add_distrib, sum_lt om, sum_lt om, sum_lt om, TV, ← sum_fiberwise_of_maps_to (g := (fcl <| E R · 21)) fun b hb => mem_range.2 (h.pr hb).1.hb.cl]
  --> ⊢ ↑1099511627776 * (↑f * ((lam * share q t * ∑ j ∈ range 3, ∑ i ∈ Pset R a D with fcl (E R i 21) = j, PV (q / 8) R a i fun x => dX D ≤ zn x) / 16777216)) ≤ ↑(f * r 0) * (g 0 - g 1) + ↑(f * r 0 + f * r 1) * (g 1 - g 2) + ↑(f * r 0 + f * r 1 + f * r 2) * g 2
  simp only [sum_range_succ, sum_range_zero]; push_cast
  --> ⊢ 1099511627776 * (↑f * (lam * share q t * (((0 + ∑ i ∈ Pset R a D with fcl (E R i 21) = 0, …) + ∑ i ∈ Pset R a D with fcl (E R i 21) = 1, PV (q / 8) R a i fun x => dX D ≤ zn x) + ∑ i ∈ Pset R a D with fcl (E R i 21) = 2, PV (q / 8) R a i fun x => dX D ≤ zn x) / 16777216)) ≤ ↑f * ↑(r 0) * (g 0 - g 1) + (↑f * ↑(r 0) + ↑f * ↑(r 1)) * (g 1 - g 2) + (↑f * ↑(r 0) + ↑f * ↑(r 1) + ↑f * ↑(r 2)) * g 2
  linear_combination -f * (g1 0 om + g1 1 om + g1 2 om)

end Numerics
end
end

section -- U.Build

/-! A new row is a particle, and what it is worth. -/
noncomputable section
open Real Finset
namespace Numerics
lemma exp_debt {y Y d : ℝ} (h : |y| ≤ Y) (l : Y < 1) (k : y ^ 2 ≤ 2 * d * (1 - Y)) : exp (-(y + d)) ≤ 1 - y := by
  obtain ⟨a, b⟩ := abs_le.1 h
  --> a : -Y ≤ y;  b : y ≤ Y
  have d0 : 0 ≤ d := by nlinarith [sq_nonneg y]
  have p : 0 < 1 - y := lin
  rw [← le_log_iff_exp_le p]
  --> ⊢ -(y + d) ≤ log (1 - y)
  rcases le_total y 0 with c | c
  --> c : y ≤ 0
  · grw [sub_eq_add_neg, ← le_log_one_add_of_nonneg lin, le_div_iff₀ lin]; /-> ⊢ -(y + d) * (-y + 2) ≤ 2 * -y -/ nlinarith
  --> c : 0 ≤ y
  · grw [← sinh_le_self_iff.2 (log_nonpos p.le lin), sinh_log p]; field_simp; /-> ⊢ -((y + d) * (1 - y) * 2) ≤ (1 - y) ^ 2 - 1 -/ nlinarith
lemma exp_pen {y : ℕ} (h : y ≤ 15 * §32) : exp (-(y / §36 + pen y y / §36)) ≤ 1 - y / §36 :=
  exp_debt (abs_of_nonneg pos).le (by rify at h; linarith) (by linarith [pen_bd y h])
variable [Fx] [Sz] [Nm] {R : ℕ → ℕ → ℕ} {r : ℕ → ℕ} {a b z m n pk : ℕ}
structure Built (R : ℕ → ℕ → ℕ) (m n : ℕ) (r : ℕ → ℕ) : Prop where
  w : r 17 = wFW R r m (r 16)
  A : ∀ i < 3, r (18 + i) = wA R r (r 16) (18 + i)
  db : r 25 = if r 16 = 0 then 0 else dbar (fk (r 21)) (r 18) (r 19) (r 20) (er (r 21)) (r 13)
  pay : r 26 = prv R n 26 + if fk (r 21) < fk (prv R n 21) then §62 else if r 16 ≠ 0 then wPay R r (r 21) (r 16) else if fcl (r 21) = 3 then 0 else §62
  cum : ∀ c < 3, r (28 + c) = (if fk (prv R n 21) = fk (r 21) then prv R n (28 + c) else 0) + if fcl (r 21) = c then r 24 else 0
  ct : ∀ q < 7, r (31 + q) = if q = r 0 % 8 then r 1 / 2048 + r 12 else prv R n (31 + q)
  pt : ∀ i < 44, i < fn (r 21) → fcl (r 21) < 3 → r (38 + i) = wPt R r i
def upd (R : ℕ → ℕ → ℕ) (n : ℕ) (r : ℕ → ℕ) (i : ℕ) := if i = n then r else R i
lemma upd_self : upd R n r n = r := if_pos rfl
lemma upd_prv {i} (h : i ≤ n) : prv (upd R n r) i = prv R i := by ext; unfold prv upd; /-> ⊢ (if i = 0 then 0 else (if i - 1 = n then r else R (i - 1)) x✝) = if i = 0 then 0 else R (i - 1) x✝ -/ split_ifs <;> first | rfl | omega
lemma upd_E (h : a < NL + n) : E (upd R n r) a = E R a := by ext; unfold E upd; /-> ⊢ (if a < NL then LB a x✝ else (if a - NL = n then r else R (a - NL)) x✝) = if a < NL then LB a x✝ else R (a - NL) x✝ -/ split_ifs <;> first | rfl | omega
lemma RowOk.upd {i} (h : RowOk R i) (l : i < n) : RowOk (upd R n r) i := by
  constructor <;> simp only [upd_prv l.le, show Numerics.upd R n r i = R i from if_neg l.ne]
  --> ⊢ fk (prv R i 21) ≤ fk (R i 21)
  exacts [h.1, h.2, fun c => (h.3 c).imp_left (·.same (upd_E om))]
def yy (R : ℕ → ℕ → ℕ) (a : ℕ) := if fcl S[a] = 3 then 0 else lam * (Val (E R a 17) * DB R a)
def dbt (R : ℕ → ℕ → ℕ) (a : ℕ) := if fcl S[a] = 3 ∨ E R a 16 / 8 % 2 = 0 then 0 else lam * L (debt (E R a 17) (E R a 25) - §55) / 2 * DB R a ^ 2
def cost (R : ℕ → ℕ → ℕ) (n : ℕ) (r : ℕ → ℕ) := yy (upd R n r) (NL + n) + dbt (upd R n r) (NL + n) + (r 26 - prv R n 26) / §36
lemma Built.row (B : Built R m n r) (h : r 26 < §62) (H : fcl (r 21) < 3 → Ok (upd R n r) (NL + n) ∧ (r 16 / 8 % 2 = 1 → ybar (r 17) (r 25) ≤ 15 * §32) ∧
    r 25 = dbar (fk (r 21)) (r 18) (r 19) (r 20) (er (r 21)) (fsl (r 23))) : RowOk (upd R n r) n := by
  have := B.pay
  --> this : r 26 = prv R n 26 + if fk (r 21) < fk (prv R n 21) then 4611686018427387904 else if r 16 ≠ 0 then wPay R r (r 21) (r 16) else if fcl (r 21) = 3 then 0 else 4611686018427387904
  constructor <;> simp only [upd_prv le_rfl, upd_self]; /-> ⊢ fk (prv R n 21) ≤ fk (r 21) -/ exacts [om, B.cum, H]
lemma Built.none (B : Built R m n r) (h : r 26 < §62) (e : r 16 = 0) : RowOk (upd R n r) n ∧ cost R n r = 0 := by
  have := B.pay
  --> this : r 26 = prv R n 26 + if fk (r 21) < fk (prv R n 21) then 4611686018427387904 else if r 16 ≠ 0 then wPay R r (r 21) (r 16) else if fcl (r 21) = 3 then 0 else 4611686018427387904
  have c : fcl (r 21) = 3 ∧ r 26 = prv R n 26 := om
  exact ⟨B.row h om, by simp [cost, yy, dbt, E_row, upd_self, c]⟩
def OldQ (R : ℕ → ℕ → ℕ) (a b z pk : ℕ) := if pk % 8 < 3 then MQ R a b z (pk % 8 - 1) else QQ R a
def Shp (R : ℕ → ℕ → ℕ) (a b z pk S : ℕ) := pk % 8 < 5 ∧ fk S = k[a] + pk % 8 / 4 ∧ fq S[a] * pmu pk ≤ fq S ∧ frb S[a] ≤ frb S ∧
  if pk % 8 < 3 then (fn S = n[a] + n[b] ∨ fcl S = 3 ∧ (n[a] * fq S[a] + n[b] * fq S[b]) * pmu pk ≤ fn S * fq S) ∧ fq S[b] * pmu pk ≤ fq S ∧ frb S[b] + zn z ≤ frb S else fn S = n[a]
def extra (R : ℕ → ℕ → ℕ) (r : ℕ → ℕ) := if r 16 % 16 = 1 then repPay (r 17) S[r 2] (E R (r 2) 19) (r 7) (r 10) (pmu (r 16) * pmu (r 16)) else 0
lemma Built.cond (B : Built R m n r) (h : r 26 < §62) (e : r 16 ≠ 0) : let y := ybar (r 17) (r 25)
    Shp R (r 2) (r 4) (r 6) (r 16) (r 21) ∧ (r 16 / 8 % 2 = 1 → y ≤ 15 * §32) ∧
    (fcl (r 21) = 3 ∨ fng (r 21) = 8 ∧ fsl (r 23) = r 13 ∧ good (r 17) (r 18) (r 19) (r 20) (r 21) (r 22) (r 23) (r 24) = 1) ∧
    r 26 = prv R n 26 + ((if fcl (r 21) = 3 ∧ r 17 % 2 = 0 then y + if r 16 / 8 % 2 = 1 then pen y y else 0 else 0) + extra R r) := by
  have p := B.pay
  --> p : r 26 = prv R n 26 + if fk (r 21) < fk (prv R n 21) then 4611686018427387904 else if r 16 ≠ 0 then wPay R r (r 21) (r 16) else if fcl (r 21) = 3 then 0 else 4611686018427387904
  rw [if_neg om, if_pos e, wPay_eq] at p
  obtain ⟨⟨u, v, -, s, g⟩, f⟩ | ⟨-, f⟩ := ite_eq_iff.1 (Nat.eq_sub_of_add_eq' p.symm); swap; /-> f : 4611686018427387904 = r 26 - prv R n 26 -/ omega
  --> f : ((if fcl (r 21) = 3 ∧ r 17 % 2 = 0 then ybar (r 17) (r 25) + if r 16 / 8 % 2 = 1 then pen (ybar (r 17) (r 25)) (ybar (r 17) (r 25)) else 0 else 0) + if r 16 % 16 = 1 then repPay (r 17) (E R (r 2) 21) (E R (r 2) 19) (r 7) (r 10) (pmu (r 16) * pmu (r 16)) else 0) = r 26 - prv R n 26
  --> u : r 16 % 8 < 5;  v : ybar (r 17) (r 25) * (r 16 / 8 % 2) ≤ 64424509440
  --> s : if r 16 % 8 < 3 then shapeM (r 21) (E R (r 2) 21) (E R (r 4) 21) (r 6) (pmu (r 16)) = 1 else fk (r 21) = fk (E R (r 2) 21) + r 16 % 8 / 4 ∧ fn (r 21) = fn (E R (r 2) 21) ∧ fq (E R (r 2) 21) * pmu (r 16) ≤ fq (r 21) ∧ frb (E R (r 2) 21) ≤ frb (r 21)
  --> g : fcl (r 21) = 3 ∨ fng (r 21) = 8 ∧ fsl (r 23) = r 13 ∧ good (r 17) (r 18) (r 19) (r 20) (r 21) (r 22) (r 23) (r 24) = 1
  refine ⟨⟨u, ?_⟩, fun c => by rw [c] at v; omega, g, .trans (Nat.add_sub_cancel' (Nat.le.intro p.symm)).symm (congrArg _ f.symm)⟩
  clear p f g; split_ifs at s ⊢; swap; /-> h✝ : ¬r 16 % 8 < 3;  s : fk (r 21) = fk (E R (r 2) 21) + r 16 % 8 / 4 ∧ fn (r 21) = fn (E R (r 2) 21) ∧ fq (E R (r 2) 21) * pmu (r 16) ≤ fq (r 21) ∧ frb (E R (r 2) 21) ≤ frb (r 21)  ⊢ fk (r 21) = fk (E R (r 2) 21) + r 16 % 8 / 4 ∧ fq (E R (r 2) 21) * pmu (r 16) ≤ fq (r 21) ∧ frb (E R (r 2) 21) ≤ frb (r 21) ∧ fn (r 21) = fn (E R (r 2) 21) -/ omega
  --> h✝ : r 16 % 8 < 3;  s : shapeM (r 21) (E R (r 2) 21) (E R (r 4) 21) (r 6) (pmu (r 16)) = 1
  --> ⊢ fk (r 21) = fk (E R (r 2) 21) + r 16 % 8 / 4 ∧ fq (E R (r 2) 21) * pmu (r 16) ≤ fq (r 21) ∧ frb (E R (r 2) 21) ≤ frb (r 21) ∧ (fn (r 21) = fn (E R (r 2) 21) + fn (E R (r 4) 21) ∨ fcl (r 21) = 3 ∧ (fn (E R (r 2) 21) * fq (E R (r 2) 21) + fn (E R (r 4) 21) * fq (E R (r 4) 21)) * pmu (r 16) ≤ fn (r 21) * fq (r 21)) ∧ fq (E R (r 4) 21) * pmu (r 16) ≤ fq (r 21) ∧ frb (E R (r 4) 21) + zn (r 6) ≤ frb (r 21)
  have := of_ite (shapeM_eq .. ▸ s)
  --> this : fk (r 21) = fk (E R (r 2) 21) ∧ (fn (r 21) = fn (E R (r 2) 21) + fn (E R (r 4) 21) ∨ fcl (r 21) = 3 ∧ (fn (E R (r 2) 21) * fq (E R (r 2) 21) + fn (E R (r 4) 21) * fq (E R (r 4) 21)) * pmu (r 16) ≤ fn (r 21) * fq (r 21)) ∧ max (fq (E R (r 2) 21)) (fq (E R (r 4) 21)) * pmu (r 16) ≤ fq (r 21) ∧ max (frb (E R (r 2) 21)) (frb (E R (r 4) 21) + zn (r 6)) ≤ frb (r 21)
  rw [← Nat.mul_max_mul_right] at this; /-> this : fk (r 21) = fk (E R (r 2) 21) ∧ … ∧ max (fq (E R (r 2) 21) * pmu (r 16)) (fq (E R (r 4) 21) * pmu (r 16)) ≤ fq (r 21) ∧ … -/ omega
lemma E1.scale {k q A e μ f} (h : E1 k q A e) (l : μ * μ * e ≤ f) : E1 k ((μ : ℝ) • q) (μ * μ * A) f := by
  have := En_smul k 0 q μ; simp only [En, zero_mul, sub_zero] at this
  --> this : EE k (↑μ • q) = ↑μ ^ 2 * EE k q
  grw [E1, this, ← l]; push_cast; grw [← show |_| ≤ _ from h, ← abs_mul_self (μ : ℝ), ← abs_mul, abs_mul_self]; ring_nf; /-> ⊢ |↑μ ^ 2 * ↑A - ↑μ ^ 2 * EE k q * 140737488355328| ≤ |↑μ ^ 2 * ↑A - ↑μ ^ 2 * EE k q * 140737488355328| -/ rfl
lemma Built.ens (B : Built R m n r) (e : r 16 ≠ 0) (ha : Ok R a) (ea : r 2 = a ∧ r 4 = b ∧ r 16 = pk) {S} (s : Shp R a b z pk S)
    (hM : pk % 8 < 3 → Pr R a b ∧ z < §60 ∧ r 7 = CJ ∧ r 10 = CR[3] ∧ r 11 = CR[5]) : Ens (fk S) ((pmu pk : ℝ) • OldQ R a b z pk) (r 18) (r 19) (r 20) (er S) := by
  obtain ⟨s0, s1, s2, -, s3⟩ := s
  --> s0 : pk % 8 < 5;  s1 : fk S = fk (E R a 21) + pk % 8 / 4;  s2 : fq (E R a 21) * pmu pk ≤ fq S
  --> s3 : if pk % 8 < 3 then (fn S = fn (E R a 21) + fn (E R b 21) ∨ fcl S = 3 ∧ (fn (E R a 21) * fq (E R a 21) + fn (E R b 21) * fq (E R b 21)) * pmu pk ≤ fn S * fq S) ∧ fq (E R b 21) * pmu pk ≤ fq S ∧ frb (E R b 21) + zn z ≤ frb S else fn S = fn (E R a 21)
  have k := ha.k
  --> k : fk (E R a 21) < 35
  have G {q A0 A1 A2 N} (h : Ens (fk S) q A0 A1 A2 (N * N * ER (fk S))) (l : N * pmu pk ≤ fn S * fq S) : Ens (fk S) ((pmu pk : ℝ) • q) (pmu pk * pmu pk * A0) (pmu pk * pmu pk * A1) (pmu pk * pmu pk * A2) (er S) :=
    have : pmu pk * pmu pk * (N * N * ER (fk S)) ≤ er S := by grw [er, ← l]; /-> ⊢ pmu pk * pmu pk * (N * N * ER (fk S)) ≤ N * pmu pk * (N * pmu pk) * ER (fk S) -/ exact le_of_eq rg
    ⟨h.1, h.2.1.scale this, h.2.2.1.scale this, h.2.2.2.scale this⟩
  rw [B.A 0 om, B.A 1 om, B.A 2 om]; simp only [wA_eq, if_neg e]; simp only [ea, OldQ]
  by_cases c : pk % 8 < 3 <;> simp only [c, if_true, if_false] at s3 ⊢
  --> c : pk % 8 < 3
  --> s3 : (fn S = fn (E R a 21) + fn (E R b 21) ∨ fcl S = 3 ∧ (fn (E R a 21) * fq (E R a 21) + fn (E R b 21) * fq (E R b 21)) * pmu pk ≤ fn S * fq S) ∧ fq (E R b 21) * pmu pk ≤ fq S ∧ frb (E R b 21) + zn z ≤ frb S
  --> ⊢ Ens (fk S) (↑(pmu pk) • MQ R a b z (pk % 8 - 1)) (pmu pk * pmu pk * wAM R r a (pk % 8) (18 + 0)) (pmu pk * pmu pk * wAM R r a (pk % 8) (18 + 1)) (pmu pk * pmu pk * wAM R r a (pk % 8) (18 + 2)) (er S)
  · obtain ⟨p, hz, u⟩ := hM c
    --> p : Pr R a b;  hz : z < 1152921504606846976
    --> u : r 7 = cross R a b (E R a 21) (E R b 21) (2 * fk (E R a 21)) z ∧ r 10 = cross R a b (E R a 21) (E R b 21) (2 * fk (E R a 21) + 3) z ∧ r 11 = cross R a b (E R a 21) (E R b 21) (2 * fk (E R a 21) + 5) z
    refine G (N := n[a] * fq S[a] + n[b] * fq S[b]) ?_ (s3.1.elim (fun e => by rw [e]; linear_combination n[a] * s2 + n[b] * s3.2.1) And.right)
    --> ⊢ Ens (fk S) (MQ R a b z (pk % 8 - 1)) (wAM R r a (pk % 8) (18 + 0)) (wAM R r a (pk % 8) (18 + 1)) (wAM R r a (pk % 8) (18 + 2)) ((fn (E R a 21) * fq (E R a 21) + fn (E R b 21) * fq (E R b 21)) * (fn (E R a 21) * fq (E R a 21) + fn (E R b 21) * fq (E R b 21)) * ER (fk S))
    simpa [wAM_eq, u, ea, er2, (om : fk S = k[a])] using p.ens hz _
  --> c : ¬pk % 8 < 3;  s3 : fn S = fn (E R a 21)
  --> ⊢ Ens (fk S) (↑(pmu pk) • QQ R a) (pmu pk * pmu pk * if 18 + 0 + pk % 8 / 4 < 21 then E R a (18 + 0 + pk % 8 / 4) else wAN R a (E R a 21)) (pmu pk * pmu pk * if 18 + 1 + pk % 8 / 4 < 21 then E R a (18 + 1 + pk % 8 / 4) else wAN R a (E R a 21)) (pmu pk * pmu pk * if 18 + 2 + pk % 8 / 4 < 21 then E R a (18 + 2 + pk % 8 / 4) else wAN R a (E R a 21)) (er S)
  refine G (N := n[a] * fq S[a]) ?_ (by grw [s3, mul_assoc, s2])
  --> ⊢ Ens (fk S) (QQ R a) (if 18 + 0 + pk % 8 / 4 < 21 then E R a (18 + 0 + pk % 8 / 4) else wAN R a (E R a 21)) (if 18 + 1 + pk % 8 / 4 < 21 then E R a (18 + 1 + pk % 8 / 4) else wAN R a (E R a 21)) (if 18 + 2 + pk % 8 / 4 < 21 then E R a (18 + 2 + pk % 8 / 4) else wAN R a (E R a 21)) (fn (E R a 21) * fq (E R a 21) * (fn (E R a 21) * fq (E R a 21)) * ER (fk S))
  rcases (om : pk % 8 / 4 = 0 ∨ pk % 8 / 4 = 1) with c | c <;> rw [s1, c]
  --> c : pk % 8 / 4 = 0
  --> ⊢ Ens (fk (E R a 21) + 0) (QQ R a) (if 18 + 0 + 0 < 21 then E R a (18 + 0 + 0) else wAN R a (E R a 21)) (if 18 + 1 + 0 < 21 then E R a (18 + 1 + 0) else wAN R a (E R a 21)) (if 18 + 2 + 0 < 21 then E R a (18 + 2 + 0) else wAN R a (E R a 21)) (… * ER (fk (E R a 21) + 0))
  · exact ha.en
  --> c : pk % 8 / 4 = 1
  --> ⊢ Ens (fk (E R a 21) + 1) (QQ R a) (if 18 + 0 + 1 < 21 then E R a (18 + 0 + 1) else wAN R a (E R a 21)) (if 18 + 1 + 1 < 21 then E R a (18 + 1 + 1) else wAN R a (E R a 21)) (if 18 + 2 + 1 < 21 then E R a (18 + 2 + 1) else wAN R a (E R a 21)) (… * ER (fk (E R a 21) + 1))
  obtain ⟨-, -, e1, e2⟩ := ha.en
  --> e1 : E1 (fk (E R a 21) + 1) (QQ R a) (E R a 19) (er (E R a 21))
  --> e2 : E1 (fk (E R a 21) + 1 + 1) (QQ R a) (E R a 20) (er (E R a 21))
  have l : (er S[a] : ℝ) ≤ (n[a] * fq S[a] * (n[a] * fq S[a]) * ER (k[a] + 1) : ℕ) := by grw [er, Fx.kern.2.2.2 _ k]
  refine ⟨om, le_trans e1 l, le_trans e2 l, ?_⟩
  --> ⊢ E1 (fk (E R a 21) + 1 + 1 + 1) (QQ R a) … …
  rw [if_neg om, wAN_eq, selfA_eq, show 2 * k[a] + 7 = 2 * (k[a] + 1 + 2) + 1 by omega]
  --> ⊢ E1 (fk (E R a 21) + 1 + 1 + 1) (QQ R a) (have x := cross R a a (E R a 21) (E R a 21) (2 * (fk (E R a 21) + 1 + 2) + 1) 18014398777917440; spos x) …
  exact self_E1 ha.sh om 2 om
lemma new_pts (ha : Ok R a) (ea : r 2 = a ∧ r 4 = b ∧ r 6 = z ∧ r 16 = pk) {S} (s : Shp R a b z pk S) (hM : pk % 8 < 3 → Shape R b) (lv : fcl S ≠ 3 := by omega) :
    (∀ i < fn S, wPt R r i / §49 ≤ fq S ∧ n1 (ps (wPt R r i)) ≤ frb S) ∧ ∑ i ∈ range (fn S), ch (wPt R r i) = (pmu pk : ℝ) • OldQ R a b z pk := by
  obtain ⟨-, -, s1, s2, s3⟩ := s; simp only [lv, false_and, or_false] at s3; clear lv
  --> s1 : fq (E R a 21) * pmu pk ≤ fq S;  s2 : frb (E R a 21) ≤ frb S
  --> s3 : if pk % 8 < 3 then fn S = fn (E R a 21) + fn (E R b 21) ∧ fq (E R b 21) * pmu pk ≤ fq S ∧ frb (E R b 21) + zn z ≤ frb S else fn S = fn (E R a 21)
  have G {x y} (e : y = x / §49 * pmu pk * §49 + x % §49) : y / §49 = x / §49 * pmu pk ∧ ps y = ps x ∧ ch y = (pmu pk : ℝ) • ch x := by
    have : y / §49 = x / §49 * pmu pk ∧ px y = px x ∧ py y = py x ∧ y / §48 % 2 = x / §48 % 2 := by clear * - e; exact ⟨om, om, om, om⟩
    simp only [ch, pc_eq, ps, this, sg_congr this.2.2.2, true_and]; /-> ⊢ (sg (x / 281474976710656) * ↑(x / 562949953421312 * pmu pk)) • δ (↑(px x) - 8388608, ↑(py x) - 8388608) = ↑(pmu pk) • (sg (x / 281474976710656) * ↑(x / 562949953421312)) • δ (↑(px x) - 8388608, ↑(py x) - 8388608) -/ module
  have A (i) (h : i < n[a]) := G (y := wPt R r i) (x := P[a, i]) (by simp only [wPt_eq, ea, if_pos h])
  --> A : ∀ i < fn (E R a 21), wPt R r i / 562949953421312 = pt R a (pto a) i / 562949953421312 * pmu pk ∧ ps (wPt R r i) = ps (pt R a (pto a) i) ∧ ch (wPt R r i) = ↑(pmu pk) • ch (pt R a (pto a) i)
  have B (i) := G (y := wPt R r (n[a] + i)) (x := mvp z (pk % 8 - 1) P[b, i]) (by simp [wPt_eq, ea])
  --> B : ∀ (i : ℕ), wPt R r (fn (E R a 21) + i) / 562949953421312 = mvp z (pk % 8 - 1) (pt R b (pto b) i) / 562949953421312 * pmu pk ∧ ps (wPt R r (fn (E R a 21) + i)) = ps (mvp z (pk % 8 - 1) (pt R b (pto b) i)) ∧ ch (wPt R r (fn (E R a 21) + i)) = ↑(pmu pk) • ch (mvp z (pk % 8 - 1) (pt R b (pto b) i))
  have A1 (i) (h : i < n[a]) : wPt R r i / §49 ≤ fq S ∧ n1 (ps (wPt R r i)) ≤ frb S := by simp only [A i h]; grw [(ha.sh i h).1, (ha.sh i h).2]; /-> ⊢ fq (E R a 21) * pmu pk ≤ fq S ∧ frb (E R a 21) ≤ frb S -/ exact ⟨s1, s2⟩
  have A2 := sum_congr rfl fun i h => (A i (mem_range.1 h)).2.2
  --> A2 : ∑ i ∈ range (fn (E R a 21)), ch (wPt R r i) = ∑ i ∈ range (fn (E R a 21)), ↑(pmu pk) • ch (pt R a (pto a) i)
  rw [OldQ]; split_ifs at s3 ⊢ with c; swap
  --> c : ¬pk % 8 < 3;  s3 : fn S = fn (E R a 21)
  --> ⊢ … ∧ ∑ i ∈ range (fn S), ch (wPt R r i) = ↑(pmu pk) • QQ R a
  · rw [s3, A2, QQ, smul_sum]; /-> ⊢ (∀ i < fn (E R a 21), …) ∧ ∑ i ∈ range (fn (E R a 21)), ↑(pmu pk) • ch (pt R a (pto a) i) = ∑ x ∈ range (fn (E R a 21)), ↑(pmu pk) • ch (pt R a (pto a) x) -/ exact ⟨A1, rfl⟩
  --> c : pk % 8 < 3
  --> s3 : fn S = fn (E R a 21) + fn (E R b 21) ∧ fq (E R b 21) * pmu pk ≤ fq S ∧ frb (E R b 21) + zn z ≤ frb S
  --> ⊢ … ∧ ∑ i ∈ range (fn S), ch (wPt R r i) = ↑(pmu pk) • MQ R a b z (pk % 8 - 1)
  have l (i) (h : i < n[b]) : n1 (ps P[b, i]) + zn z < §23 := by have := (hM c i h).2; /-> this : n1 (ps (pt R b (pto b) i)) ≤ frb (E R b 21) -/ omega
  rw [s3.1]; refine ⟨fun i h => (lt_or_ge i _).elim (A1 i) fun k => ?_, ?_⟩
  --> i : ℕ;  h : i < fn (E R a 21) + fn (E R b 21);  k : fn (E R a 21) ≤ i
  --> ⊢ wPt R r i / 562949953421312 ≤ fq S ∧ n1 (ps (wPt R r i)) ≤ frb S
  · obtain ⟨i, rfl⟩ := Nat.exists_eq_add_of_le k
    --> h : fn (E R a 21) + i < fn (E R a 21) + fn (E R b 21);  k : fn (E R a 21) ≤ fn (E R a 21) + i
    --> ⊢ wPt R r (fn (E R a 21) + i) / 562949953421312 ≤ fq S ∧ n1 (ps (wPt R r (fn (E R a 21) + i))) ≤ frb S
    obtain ⟨u, v⟩ := mvp_ok (l i om) (pk % 8 - 1); obtain ⟨x, y⟩ := hM c i om
    --> u : ps (mvp z (pk % 8 - 1) (pt R b (pto b) i)) = rot z (ps (pt R b (pto b) i)) + zv z
    --> v : mvp z (pk % 8 - 1) (pt R b (pto b) i) / 281474976710656 = flp (pt R b (pto b) i / 281474976710656) (pk % 8 - 1)
    --> x : pt R b (pto b) i / 562949953421312 ≤ fq (E R b 21)
    --> y : n1 (ps (pt R b (pto b) i)) ≤ frb (E R b 21)
    simp only [B, u]; constructor
    --> ⊢ mvp z (pk % 8 - 1) (pt R b (pto b) i) / 562949953421312 * pmu pk ≤ fq S
    · grw [← s3.2.1, ← x]; gcongr ?_ * _; /-> ⊢ mvp z (pk % 8 - 1) (pt R b (pto b) i) / 562949953421312 ≤ pt R b (pto b) i / 562949953421312 -/ omega
    --> ⊢ n1 (rot z (ps (pt R b (pto b) i)) + zv z) ≤ frb S
    grw [← s3.2.2, ← y, zn_zv, ← n1_rot z (ps _)]; clear * -; /-> ⊢ n1 (rot z (ps (pt R b (pto b) i)) + zv z) ≤ n1 (rot z (ps (pt R b (pto b) i))) + n1 (zv z) -/ exact geo
  --> ⊢ ∑ i ∈ range (fn (E R a 21) + fn (E R b 21)), ch (wPt R r i) = ↑(pmu pk) • MQ R a b z (pk % 8 - 1)
  rw [sum_range_add, A2, sum_congr rfl fun i h => (B i).2.2.trans (congrArg _ (ch_mvp (l i (mem_range.1 h)) _))]
  --> ⊢ ∑ i ∈ range (fn (E R a 21)), ↑(pmu pk) • ch (pt R a (pto a) i) + ∑ i ∈ range (fn (E R b 21)), ↑(pmu pk) • sg (pk % 8 - 1) • (τ z) (ch (pt R b (pto b) i)) = ↑(pmu pk) • MQ R a b z (pk % 8 - 1)
  simp only [MQ, QQ, smul_add, map_sum, smul_sum]
lemma Built.ok (B : Built R m n r) (h : r 26 < §62) (ea : r 2 = a ∧ r 4 = b ∧ r 6 = z ∧ r 16 = pk) (e : pk ≠ 0) (ha : Ok R a)
    (hM : pk % 8 < 3 → Pr R a b ∧ z < §60 ∧ r 7 = CJ ∧ r 10 = CR[3] ∧ r 11 = CR[5]) {t y} (ht : InS (r 13) t)
    (hy : y ≤ lam * (Val (r 17) * DD (k[a] + pk % 8 / 4) t ((pmu pk : ℝ) • OldQ R a b z pk)) + extra R r / §36) :
    RowOk (upd R n r) n ∧ exp (-cost R n r) ≤ if pk / 8 % 2 = 1 then 1 - y else exp (-y) := by
  obtain ⟨s, f, g, p⟩ := B.cond h om
  --> s : Shp R (r 2) (r 4) (r 6) (r 16) (r 21)
  --> f : r 16 / 8 % 2 = 1 → ybar (r 17) (r 25) ≤ 15 * 4294967296
  --> g : fcl (r 21) = 3 ∨ fng (r 21) = 8 ∧ fsl (r 23) = r 13 ∧ good (r 17) (r 18) (r 19) (r 20) (r 21) (r 22) (r 23) (r 24) = 1
  --> p : r 26 = prv R n 26 + ((if fcl (r 21) = 3 ∧ r 17 % 2 = 0 then ybar (r 17) (r 25) + if r 16 / 8 % 2 = 1 then pen (ybar (r 17) (r 25)) (ybar (r 17) (r 25)) else 0 else 0) + extra R r)
  simp only [ea] at s f p
  --> s : Shp R a b z pk (r 21);  f : pk / 8 % 2 = 1 → ybar (r 17) (r 25) ≤ 15 * 4294967296
  --> p : r 26 = prv R n 26 + ((if fcl (r 21) = 3 ∧ r 17 % 2 = 0 then ybar (r 17) (r 25) + if pk / 8 % 2 = 1 then … else 0 else 0) + extra R r)
  have en := B.ens om ha om s hM
  --> en : Ens (fk (r 21)) (↑(pmu pk) • OldQ R a b z pk) (r 18) (r 19) (r 20) (er (r 21))
  have db := B.db; rw [if_neg om] at db
  --> db : r 25 = dbar (fk (r 21)) (r 18) (r 19) (r 20) (er (r 21)) (r 13)
  rw [← s.2.1] at hy
  --> hy : y ≤ lam * (Val (r 17) * DD (fk (r 21)) t (↑(pmu pk) • OldQ R a b z pk)) + ↑(extra R r) / 68719476736
  generalize eQ : (pmu pk : ℝ) • OldQ R a b z pk = Q at *
  --> Q : Ch;  eQ : ↑(pmu pk) • OldQ R a b z pk = Q
  --> hy : y ≤ lam * (Val (r 17) * DD (fk (r 21)) t Q) + ↑(extra R r) / 68719476736
  --> en : Ens (fk (r 21)) Q (r 18) (r 19) (r 20) (er (r 21))
  have Y {t} (ht : InS (r 13) t) : |lam * (Val (r 17) * DD (fk (r 21)) t Q)| ≤ ybar (r 17) (r 25) / §36 := by
    grw [(ap_lam.ub.mul ((Val_ub _).mul (en.dbar ht.i fun _ => ht))).1, le_div_iff₀ nn, ybar_eq]
    --> ⊢ L (↑LAM + 0 + (↑(r 17) / 2 - 36028797018963968 + (↑(dbar (fk (r 21)) (r 18) (r 19) (r 20) (er (r 21)) (r 13)) - 36028797018963968))) * 68719476736 ≤ ↑(exU (r 17 / 2 + r 25 + LAM + 3511864557617276 - 36028797018963968))
    exact (((apL _).mul (ap2 36)).ub.eq (by congr 1; norm_num)).exU
  suffices _ ∧ ∃ u d, lam * (Val (r 17) * DD (fk (r 21)) t Q) ≤ u ∧ cost R n r = u + d + extra R r / §36 ∧ if pk / 8 % 2 = 1 then exp (-(u + d)) ≤ 1 - u else d = 0 by
    --> this : ?m.426 ∧ ∃ u d, lam * (Val (r 17) * DD (fk (r 21)) t Q) ≤ u ∧ cost R n r = u + d + ↑(extra R r) / 68719476736 ∧ if pk / 8 % 2 = 1 then rexp (-(u + d)) ≤ 1 - u else d = 0
    obtain ⟨o, u, d, l, e, k⟩ := this
    --> o : ?m.426;  u d : ℝ;  l : lam * (Val (r 17) * DD (fk (r 21)) t Q) ≤ u
    --> e : cost R n r = u + d + ↑(extra R r) / 68719476736
    --> k : if pk / 8 % 2 = 1 then rexp (-(u + d)) ≤ 1 - u else d = 0
    refine ⟨B.row h o, ?_⟩; split_ifs at k ⊢
    --> o : fcl (r 21) < 3 → Ok (upd R n r) (NL + n) ∧ (r 16 / 8 % 2 = 1 → ybar (r 17) (r 25) ≤ 15 * 4294967296) ∧ r 25 = dbar (fk (r 21)) (r 18) (r 19) (r 20) (er (r 21)) (fsl (r 23))
    --> h✝ : pk / 8 % 2 = 1;  k : rexp (-(u + d)) ≤ 1 - u  ⊢ rexp (-cost R n r) ≤ 1 - y
    · simp only [show extra R r = 0 from if_neg om, Nat.cast_zero, zero_div, add_zero] at e hy; rw [e]; /-> e : cost R n r = u + d;  hy : y ≤ lam * (Val (r 17) * DD (fk (r 21)) t Q)  ⊢ rexp (-(u + d)) ≤ 1 - y -/ linarith only [k, l, hy]
    --> o : fcl (r 21) < 3 → Ok (upd R n r) (NL + n) ∧ (r 16 / 8 % 2 = 1 → ybar (r 17) (r 25) ≤ 15 * 4294967296) ∧ r 25 = dbar (fk (r 21)) (r 18) (r 19) (r 20) (er (r 21)) (fsl (r 23))
    --> h✝ : ¬pk / 8 % 2 = 1;  k : d = 0  ⊢ rexp (-cost R n r) ≤ rexp (-y)
    · gcongr; /-> ⊢ y ≤ cost R n r -/ linarith only [k, l, hy, e]
  --> ⊢ (fcl (r 21) < 3 → Ok (upd R n r) (NL + n) ∧ (r 16 / 8 % 2 = 1 → ybar (r 17) (r 25) ≤ 15 * 4294967296) ∧ r 25 = dbar (fk (r 21)) (r 18) (r 19) (r 20) (er (r 21)) (fsl (r 23))) ∧ ∃ u d, lam * (Val (r 17) * DD (fk (r 21)) t Q) ≤ u ∧ cost R n r = u + d + ↑(extra R r) / 68719476736 ∧ if pk / 8 % 2 = 1 then rexp (-(u + d)) ≤ 1 - u else d = 0
  simp only [cost, yy, dbt, E_row, upd_self, ea, p]
  by_cases c : fcl (r 21) = 3
  --> c : fcl (r 21) = 3  ⊢ (long)
  · refine ⟨om, ?_⟩
    rcases sg_cases (r 17) with w | w
    --> w : r 17 % 2 = 0 ∧ sg (r 17) = 1  ⊢ (long)
    · refine ⟨_, (if pk / 8 % 2 = 1 then pen (ybar (r 17) (r 25)) (ybar (r 17) (r 25)) else 0 : ℕ) / §36, le_of_abs_le (Y ht), by simp [c, w, add_div], ?_⟩
      --> ⊢ if pk / 8 % 2 = 1 then rexp (-(↑(ybar (r 17) (r 25)) / 68719476736 + ↑(if pk / 8 % 2 = 1 then pen (ybar (r 17) (r 25)) (ybar (r 17) (r 25)) else 0) / 68719476736)) ≤ 1 - ↑(ybar (r 17) (r 25)) / 68719476736 else ↑(if pk / 8 % 2 = 1 then pen (ybar (r 17) (r 25)) (ybar (r 17) (r 25)) else 0) / 68719476736 = 0
      split_ifs with k; /-> k : pk / 8 % 2 = 1  ⊢ rexp (-(↑(ybar (r 17) (r 25)) / 68719476736 + ↑(pen (ybar (r 17) (r 25)) (ybar (r 17) (r 25))) / 68719476736)) ≤ … -/ exacts [exp_pen (f k), sp]
    --> w : r 17 % 2 = 1 ∧ sg (r 17) = -1  ⊢ (long)
    exact ⟨0, 0, by simpa [Val, w] using mul_nonneg ap_lam.gt.le (mul_nonneg (L_pos _).le (DD_nn ..)), by simp [c, w], sp⟩
  --> c : ¬fcl (r 21) = 3  ⊢ (long)
  obtain ⟨g1, g2, g3⟩ := g.resolve_left c
  --> g1 : fng (r 21) = 8;  g2 : fsl (r 23) = r 13
  --> g3 : good (r 17) (r 18) (r 19) (r 20) (r 21) (r 22) (r 23) (r 24) = 1  ⊢ (long)
  obtain ⟨p1, p2⟩ := new_pts ha ea s (hM · |>.1.hb.sh); rw [eQ] at p2
  --> p1 : ∀ i < fn (r 21), wPt R r i / 562949953421312 ≤ fq (r 21) ∧ n1 (ps (wPt R r i)) ≤ frb (r 21)
  --> p2 : ∑ i ∈ range (fn (r 21)), ch (wPt R r i) = Q  ⊢ (long)
  have n30 := (of_ite ((good_eq ..).symm.trans g3)).2.2.1
  --> n30 : fn (r 21) ≤ 44  ⊢ (long)
  have P (i) (h : i < fn (r 21)) := B.pt i om h om
  --> P : ∀ i < fn (r 21), r (38 + i) = wPt R r i  ⊢ (long)
  have eQ : QQ (upd R n r) (NL + n) = Q := by simp only [QQ, E_row, pt_row, upd_self, ← p2]; rcongr' i h; /-> i : ℕ;  h : i < fn (r 21)  ⊢ ch (r (38 + i)) = ch (wPt R r i) -/ rw [P i h]
  have b := BTH_ok (upd R n r) (NL + n)
  --> ea : r 2 = a ∧ r 4 = b✝ ∧ r 6 = z ∧ r 16 = pk
  --> hM : pk % 8 < 3 → Pr R a b✝ ∧ z < 1152921504606846976 ∧ r 7 = cross R a b✝ (E R a 21) (E R b✝ 21) (2 * fk (E R a 21)) z ∧ r 10 = cross R a b✝ (E R a 21) (E R b✝ 21) (2 * fk (E R a 21) + 3) z ∧ r 11 = cross R a b✝ (E R a 21) (E R b✝ 21) (2 * fk (E R a 21) + 5) z
  --> s : Shp R a b✝ z pk (r 21);  eQ✝ : ↑(pmu pk) • OldQ R a b✝ z pk = Q
  --> b : InS (fsl (E (upd R n r) (NL + n) 23)) (BTH (upd R n r) (NL + n)) ∧ ∀ (t : ℝ), InS (fsl (E (upd R n r) (NL + n) 23)) t → Val (E (upd R n r) (NL + n) 17) * DD (fk (E (upd R n r) (NL + n) 21)) t (QQ (upd R n r) (NL + n)) ≤ Val (E (upd R n r) (NL + n) 17) * DB (upd R n r) (NL + n)
  --> ⊢ (long)
  simp only [c, false_or, if_false, DB, E_row, upd_self, eQ, g2] at b ⊢
  --> b : InS (r 13) (BTH (upd R n r) (NL + n)) ∧ ∀ (t : ℝ), InS (r 13) t → Val (r 17) * DD (fk (r 21)) t Q ≤ Val (r 17) * DD (fk (r 21)) (BTH (upd R n r) (NL + n)) Q
  --> ⊢ (long)
  refine ⟨fun c => ⟨?_, f, db⟩, _, _, mul_le_mul_of_nonneg_left (b.2 t ht) ap_lam.gt.le, congrArg _ sp, ?_⟩
  --> c : fcl (r 21) < 3  ⊢ Ok (upd R n r) (NL + n)
  · constructor <;> simp +contextual only [Shape, E_row, pt_row, upd_self, eQ, P, c, en, g3, g1, true_or]; /-> ⊢ ∀ i < fn (r 21), wPt R r i / 562949953421312 ≤ fq (r 21) ∧ n1 (ps (wPt R r i)) ≤ frb (r 21) -/ exact p1
  by_cases k : pk / 8 % 2 = 1; swap; /-> k : ¬pk / 8 % 2 = 1  ⊢ (long) -/ rw [if_neg k, if_pos om]
  --> k : pk / 8 % 2 = 1  ⊢ (long)
  rw [if_pos k, if_neg om]
  --> ⊢ rexp (-(lam * (Val (r 17) * DD (fk (r 21)) (BTH (upd R n r) (NL + n)) Q) + lam * L (↑(debt (r 17) (r 25)) - 36028797018963968) / 2 * DD (fk (r 21)) (BTH (upd R n r) (NL + n)) Q ^ 2)) ≤ 1 - lam * (Val (r 17) * DD (fk (r 21)) (BTH (upd R n r) (NL + n)) Q)
  replace f := f k
  --> f : ybar (r 17) (r 25) ≤ 15 * 4294967296
  refine exp_debt (Y b.1) (by rify at f; linarith only [f]) ?_
  --> ⊢ (lam * …) ^ 2 ≤ 2 * (… * …) * (1 - ↑(ybar (r 17) (r 25)) / 68719476736)
  have u := ((((ap_lam.ub.mul (Val_ub (r 17))).mul (Val_ub (r 17))).mul (ap2 36).ub).div (apN (x := §36 - ybar (r 17) (r 25)) om).lo).mono (b := debt (r 17) (r 25) - §55) (by rw [debt_eq]; omega) |>.le
  --> u : lam * Val (r 17) * Val (r 17) * 2 ^ 36 / ↑(68719476736 - ybar (r 17) (r 25)) ≤ L (↑(debt (r 17) (r 25)) - 36028797018963968)
  rw [div_le_iff₀ (mod_cast om), Nat.cast_sub om] at u
  --> u : … ≤ … * (↑68719476736 - ↑(ybar (r 17) (r 25)))
  have := ap_lam.gt; generalize DD _ (BTH _ _) Q = x
  --> this : 0 < lam;  x : ℝ  ⊢ (lam * (Val (r 17) * x)) ^ 2 ≤ 2 * (… * x ^ 2) * …
  push_cast at u; /-> u : … ≤ … * (68719476736 - ↑(ybar (r 17) (r 25))) -/ linear_combination lam * x ^ 2 / §36 * u

end Numerics
end
end

section -- U.Step

/-! How a row of the tape is computed. -/
noncomputable section
open Real Finset Chance
namespace Numerics
variable [Nm]
structure Scr where
  (a sel b v z J rho p c1 c2 adv sl rh2 hi pk : ℕ)
def toScr (r : ℕ → ℕ) : Scr := ⟨r 2, r 3, r 4, r 5, r 6, r 7, r 8, r 9, r 10, r 11, r 12, r 13, r 14, r 15, r 16⟩
def trunc (j : ℕ) (r : ℕ → ℕ) (i : ℕ) := if i < j then r i else 0
section
variable (R : ℕ → ℕ → ℕ) (q t a ix sel : ℕ)
def sB3 (b v z rho p : ℕ) (d : Draw) : Scr :=
  let w := vrest S[a] S[b] v
  let f := wadv q a b S[a] S[b] z CJ CR[3] CR[5] rho p (sf sel)
  let j := slot (E R a 23) w
  let r := rho2 (E R a 23) w rho p f (sf sel)
  let hi := coef R 0 a b S[a] S[b] CJ j r
  if p ≤ w % §16 then ⟨a, sel, b, v, z, CJ, rho, p, 0, 0, sf sel, 0, 0, 0, 0⟩
  else ⟨a, sel, b, v, z, CJ, rho, p, CR[3], CR[5], f, j, r, hi, wpi R d a b S[a] S[b] z CJ CR[3] CR[5] f j hi ix⟩
def sB2 (b v z : ℕ) (d : Draw) :=
  let rho := wrho R q t a b S[a] S[b] (desc q t S[a]) sel z
  sB3 R q a ix sel b v z rho (if q = 4 ∨ dX (desc q t S[a]) ≤ zn z then P1' 0 R a b z rho else 0) d
def sB1 (d : Draw) :=
  let b := wb R d q a S[a] (desc q t S[a]) sel ix
  let v := randint d (ix + 2) (vrange S[a] S[b] (E R a 23))
  sB2 R q t a ix sel b v (wz R d q a b S[a] S[b] (desc q t S[a]) sel v ix) d
def sD : Scr :=
  let b := a; let z := hsep S[a] % §55
  ⟨a, sel, a, 0, z, CJ, 0, 0, CR[3], CR[5], sf sel, fsl (E R a 23), 0, 0, if sr sel = 0 then 3 else sr sel + hmu S[a] (E R a 18) % 1024 * 16⟩
def sU (j pk : ℕ) : Scr := ⟨a, sel, 0, 0, 0, 0, 0, 0, 0, 0, sf sel, j, 0, 0, pk⟩
def sSel (d : Draw) := if scl sel = 3 then sU a sel 0 0 else if 2 ≤ q ∧ q ≤ 4 then sB1 R q t a ix sel d else if q = 5 then sD R a sel
  else if q = 6 then sU a sel (randint d (ix + 1) §28) 11 else sU a sel 0 (4 + hscale a S[a] (E R a 17) (E R a 19) % 1024 * 16 + if sf sel * sr sel = §40 then 0 else 8)
variable (m n qu : ℕ)
def scr (c ix : ℕ) (d : Draw) :=
  let q := qu % 8; let t := task m q c
  if c / §24 < qu / 16 then sSel R q t (owner q t) ix (wsel R d q t (owner q t) (§24 - c % §24) ix) d else sU (mksel 0 3 0) (mksel 0 3 0) 0 0
def run : ℕ → ℕ → Draw → ℕ × Scr
  | 0, zz, d => (zz, scr R m qu (zz / 2048) (index m n zz) d)
  | k + 1, zz, d =>
    let s := scr R m qu (zz / 2048) (index m n zz) d
    if s.pk ≠ 0 ∨ s.adv = 0 then (zz + 1, s) else run k (zz + s.adv * 2048 + 2) d
end
variable {R : ℕ → ℕ → ℕ} {r : ℕ → ℕ} {d : Draw} {m n qu : ℕ}
def Scr.go (s : Scr) := if s.pk = 0 then s.adv else 0
lemma sB2_go (q t a ix sel b v z) : (sB2 R q t a ix sel b v z d).go =
    if q = 4 ∨ dX (desc q t S[a]) ≤ zn z then stage2 R d q a b S[a] S[b] (E R a 23) sel (vrest S[a] S[b] v) z (wrho R q t a b S[a] S[b] (desc q t S[a]) sel z) ix else sf sel := by
  simp only [sB2, sB3, stage2_eq, stage3_eq, apply_ite Scr.go]; simp only [Scr.go, if_true]; unfold P1'
  by_cases h : q = 4 ∨ dX (desc q t S[a]) ≤ zn z <;> simp only [h, Nat.zero_le, if_true, if_false]
  --> h : q = 4 ∨ dX (desc q t (E R a 21)) ≤ zn z  ⊢ (long)
  simp only [← not_lt, ite_not]
lemma sSel_go (q t a ix sel) : (sSel R q t a ix sel d).go = if scl sel = 3 then sf sel else if 2 ≤ q ∧ q ≤ 4 then stage1 R d q t a S[a] (E R a 23) (desc q t S[a]) sel (lsh q t + lg (tot R (scl sel) (desc q t S[a]) a)) ix else 0 := by
  rw [sSel]; split_ifs
  --> h✝ : scl sel = 3  ⊢ (sU a sel 0 0).go = sf sel
  exacts [if_pos rfl, by simp only [sB1, sB2_go, stage1_eq, wrho_eq, rhoS_eq], if_neg (by simp only [sD]; omega), if_neg (by simp [sU]), if_neg (by simp [sU]), if_neg (by simp [sU])]
lemma lg_ite (l t) : (if t = 0 then l else l + lg t) = l + lg t := ite_eq_right_iff.2 fun h => by rw [h, lg_eq]; /-> ⊢ l = l + have s := hnorm 0; have y := 0 * PW s; have r := y % 562949953421312 / (y / 562949953421312) / 512; if 576460752303423488 ≤ y ∧ y < 9223372036854775808 then LT (y / 562949953421312) + r * 128 - r * r / 17179869184 - s * 97551793252583 else if 0 = 0 then 0 else lgs 0 -/ simp
lemma by_cl {s} (h : scl s ≠ 3) (f : ℕ → ℕ) : (if scl s = 0 then f 0 else if scl s = 1 then f 1 else f 2) = f (scl s) := by split_ifs <;> exact congrArg f om
def Pg (F : ℕ → ℕ) (k x y : ℕ) := ∃ j, k ≤ j ∧ y = F^[j] x
lemma Pg.trans {F i j x y z} : Pg F i x y → Pg F j y z → Pg F (i + j) x z := fun ⟨a, _, u⟩ ⟨b, _, v⟩ => ⟨b + a, om, by rw [v, u, Function.iterate_add_apply]⟩
lemma Pg.loop {F k y} {f : ℕ → ℕ} (h : ∀ x, Pg F k x (f x)) (l : ℕ → ℕ) (e : ∀ i, l i = f (if i = 0 then y else l (i - 1))) (n) : Pg F ((n + 1) * k) y (l n) := by
  induction n with rw [e]
  --> ⊢ Pg F ((0 + 1) * k) y (f (if 0 = 0 then y else l (0 - 1)))
  | zero => simpa using h y
  --> ih : Pg F ((n + 1) * k) y (l n)
  --> ⊢ Pg F ((n + 1 + 1) * k) y (f (if n + 1 = 0 then y else l (n + 1 - 1)))
  | succ n ih => simpa [add_mul] using ih.trans (h _)
lemma search_run {zz} (hz : zz % 2048 = 0) : let x := search R d m n qu zz; run R m n qu 456 zz d = (x, scr R m qu (x / 2048) (index m n x) d) := by
  obtain ⟨F, hF⟩ : ∃ F : ℕ → ℕ, ∀ x, F x = if x % 2 = 1 ∨ 912 ≤ x % 2048 then x else bump x (scr R m qu (x / 2048) (index m n x) d).go := ⟨_, fun _ => rfl⟩
  have o (k x) (h : x % 2 = 1 ∨ 912 ≤ x % 2048) : F^[k] x = x := Function.iterate_fixed (by rw [hF, if_pos h]) k
  obtain ⟨j, l, e⟩ : Pg F 456 zz (search R d m n qu zz) := by
    rw [search_eq]; extract_lets f g e h z1 z2
    --> f : ℕ → ℕ;  g : ℕ → ℕ → ℕ;  e : ℕ → ℕ;  h : ℕ → ℕ → ℕ;  z1 z2 : ℕ
    --> ⊢ Pg F 456 zz (if z2 % 2 = 1 then z2 else h z2 27)
    have K {k x y} (h : Pg F k x y) : Pg F k x (if x % 2 = 1 then x else y) := by split_ifs; /-> h✝ : x % 2 = 1  ⊢ Pg F k x x -/ exacts [⟨k, le_rfl, (o _ _ om).symm⟩, h]
    suffices H : ∀ x, Pg F 1 x (f x) by
      --> H : ∀ (x : ℕ), Pg F 1 x (f x)
      have G (y) := Pg.loop H _ (batch.T.BwZZ.loop1.eq_def f y)
      --> G : ∀ (y n : ℕ), Pg F ((n + 1) * 1) y (batch.T.BwZZ.loop1 f y n)
      exact (((H zz).trans (K (G z1 6))).trans (K (Pg.loop (K <| G · 15) _ (batch.T.BwZZ.loop2.eq_def e z2) 27))).imp fun _ h => ⟨om, h.2⟩
    intro x; clear z2 z1 h e g K; simp only [scr, apply_ite Scr.go, sSel_go, wsel_eq] at hF
    --> x : ℕ
    unfold f; clear f; generalize qu % 8 = q at *; split_ifs with u v w
    --> q : ℕ;  u : x % 2 = 1 ∨ 912 ≤ x % 2048  ⊢ Pg F 1 x x
    · exact ⟨1, le_rfl, (o _ _ u).symm⟩
    --> q : ℕ;  u : ¬(x % 2 = 1 ∨ 912 ≤ x % 2048);  v : qu / 16 ≤ x / 2048 / 16777216  ⊢ Pg F 1 x (x + 1)
    · exact ⟨1, le_rfl, by rw [Function.iterate_one, hF, if_neg u, if_neg om]; /-> ⊢ x + 1 = bump x (sU (mksel 0 3 0) (mksel 0 3 0) 0 0).go -/ simp [bump_eq, Scr.go, sU, sf, mksel]⟩
    swap; /-> q : ℕ;  u : ¬(x % 2 = 1 ∨ 912 ≤ x % 2048);  v : ¬qu / 16 ≤ x / 2048 / 16777216;  w : ¬(2 ≤ q ∧ q ≤ 4)  ⊢ Pg F 1 x (bump x (micro R d m q (x / 2048) (index m n x))) -/ exact ⟨1, le_rfl, by simp only [Function.iterate_one, hF, u, w, not_le.1 v, (om : q ≠ 4 ∧ q / 2 ≠ 1), ↓reduceIte, micro_eq]⟩
    --> q : ℕ;  u : ¬(x % 2 = 1 ∨ 912 ≤ x % 2048);  v : ¬qu / 16 ≤ x / 2048 / 16777216;  w : 2 ≤ q ∧ q ≤ 4
    --> ⊢ Pg F 1 x (burst R d m n q x)
    rw [burst_eq]; extract_lets t a S D nb ts ls t0 l0 r0 t1 l1 r1 t2 l2 r2 f g h z1
    --> t a S D nb ts ls t0 l0 r0 t1 l1 r1 t2 l2 r2 : ℕ;  g : ℕ → ℕ
    --> ⊢ Pg F 1 x (if z1 % 2 = 1 ∨ z1 / 34359738368 ≠ x / 34359738368 then z1 else h z1 (if q = 4 then 16 else min 24 ((r0 + r1 + r2) / 65536)))
    have G (y) (c : ¬(y % 2 = 1 ∨ 912 ≤ y % 2048 ∨ y / §35 ≠ x / §35)) : g y = F y := by
      have e : y / 2048 / §24 = x / 2048 / §24 := om
      rw [hF, if_neg om, if_pos om, task, e, ← task]; refine (if_neg c).trans ?_; simp only [f, if_neg (om : q ≠ 5), if_pos w]; refine congrArg (bump y) ?_
      by_cases e : q = 4; /-> e : q = 4  ⊢ (long) -/ · simp only [e, ↓reduceIte, stage1_eq, t, a, S, D, ts] 
      --> e : ¬q = 4  ⊢ (long)
      by_cases c : fcl S[owner q (task m q (x / 2048))] = 3 <;> simp only [e, c, (om : q / 2 = 1), or_self, ↓reduceIte, t, a, S, D, ts, nb, ls, t0, l0, r0, t1, l1, r1, t2, l2, r2, lg_ite, selS_eq, rate0_eq]
      --> c : fcl (E R (owner q (task m q (x / 2048))) 21) = 3  ⊢ (long)
      · exact (if_pos om).trans (if_pos om).symm
      --> c : ¬fcl (E R (owner q (task m q (x / 2048))) 21) = 3  ⊢ (long)
      exact ite_congr rfl (fun _ => rfl) fun h => congrFun (congrArg (stage1 R d q t a S ts D _) (by_cl h fun c => ls + lg (tot R c D a))) _
    refine .trans (i := 1) (j := 0) ⟨1, le_rfl, (if_neg om).symm.trans (G x om)⟩ ?_
    --> ⊢ Pg F 0 (f x) …
    generalize ite (q = 4) 16 _ = k; split_ifs; /-> k : ℕ;  h✝ : z1 % 2 = 1 ∨ z1 / 34359738368 ≠ x / 34359738368  ⊢ Pg F 0 (f x) z1 -/ exact ⟨0, le_rfl, rfl⟩
    --> k : ℕ;  h✝ : ¬(z1 % 2 = 1 ∨ z1 / 34359738368 ≠ x / 34359738368)  ⊢ Pg F 0 (f x) (h z1 k)
    simpa using Pg.loop (F := F) (fun y => (em _).elim (⟨0, le_rfl, if_pos ·⟩) (⟨1, om, G y ·⟩)) _ (batch.T.BwZZ.loop3.eq_def g z1) k
  rw [e]; replace hz : zz % 2048 + 2 * 456 = 912 := om; clear e
  --> ⊢ let x := F^[j] zz; run R m n qu 456 zz d = (x, scr R m qu (x / 2048) (index m n x) d)
  generalize 456 = k at *
  --> k : ℕ;  l : k ≤ j;  hz : zz % 2048 + 2 * k = 912
  --> ⊢ let x := F^[j] zz; run R m n qu k zz d = (x, scr R m qu (x / 2048) (index m n x) d)
  induction k generalizing zz j with
  --> l : 0 ≤ j;  hz : zz % 2048 + 2 * 0 = 912
  --> ⊢ let x := F^[j] zz; run R m n qu 0 zz d = (x, scr R m qu (x / 2048) (index m n x) d)
  | zero => rw [run, o _ _ om]
  | succ k ih =>
    --> ih : ∀ {zz : ℕ} (j : ℕ), k ≤ j → zz % 2048 + 2 * k = 912 → let x := F^[j] zz; run R m n qu k zz d = (x, scr R m qu (x / 2048) (index m n x) d)
    --> l : k + 1 ≤ j;  hz : zz % 2048 + 2 * (k + 1) = 912
    --> ⊢ let x := F^[j] zz; run R m n qu (k + 1) zz d = (x, scr R m qu (x / 2048) (index m n x) d)
    obtain _ | j := j; /-> l : k + 1 ≤ 0  ⊢ let x := F^[0] zz; run R m n qu (k + 1) zz d = (x, scr R m qu (x / 2048) (index m n x) d) -/ omega
    --> l : k + 1 ≤ j + 1
    --> ⊢ let x := F^[j + 1] zz; run R m n qu (k + 1) zz d = (x, scr R m qu (x / 2048) (index m n x) d)
    rw [run, Function.iterate_succ_apply, hF, if_neg (om : ¬(zz % 2 = 1 ∨ _)), show ∀ s : Scr, bump zz s.go = if s.pk ≠ 0 ∨ s.adv = 0 then zz + 1 else zz + s.adv * 2048 + 2 by intro; rw [bump_eq, Scr.go]; omega]; dsimp only; split_ifs
    --> h✝ : (scr R m qu (zz / 2048) (index m n zz) d).pk ≠ 0 ∨ (scr R m qu (zz / 2048) (index m n zz) d).adv = 0
    --> ⊢ (zz + 1, scr R m qu (zz / 2048) (index m n zz) d) = (F^[j] (zz + 1), scr R m qu (F^[j] (zz + 1) / 2048) (index m n (F^[j] (zz + 1))) d)
    · rw [o _ _ om, (om : (zz + 1) / 2048 = zz / 2048), index, index, (om : (zz + 1) / 2 = zz / 2)]
    --> h✝ : ¬((scr R m qu (zz / 2048) (index m n zz) d).pk ≠ 0 ∨ (scr R m qu (zz / 2048) (index m n zz) d).adv = 0)
    --> ⊢ run R m n qu k (zz + (scr R m qu (zz / 2048) (index m n zz) d).adv * 2048 + 2) d = (F^[j] (zz + (scr R m qu (zz / 2048) (index m n zz) d).adv * 2048 + 2), scr R m qu (F^[j] (zz + (scr R m qu (zz / 2048) (index m n zz) d).adv * 2048 + 2) / 2048) (index m n (F^[j] (zz + (scr R m qu (zz / 2048) (index m n zz) d).adv * 2048 + 2))) d)
    exact ih _ om om
def Sol (R : ℕ → ℕ → ℕ) (d : Draw) (m n : ℕ) (r : ℕ → ℕ) := ∀ j < 82, r j = word R (trunc j r) d m n j
def QU (R : ℕ → ℕ → ℕ) (m n : ℕ) := wQU m n (hqueue R m n (R (n - 1) 0))
macro "wsimp" "[" l:Lean.Parser.Tactic.simpLemma,* "]" c:(Lean.Parser.Tactic.location)? : tactic =>
  `(tactic| simp only [word_eq, trunc, Nat.reduceLeDiff, Nat.reduceLT, Nat.reduceEqDiff, Nat.reduceAdd, le_refl, add_zero, ↓reduceIte, ne_eq, not_true_eq_false, not_false_eq_true, true_and, false_and, or_true, or_false, $l,*] $[$c]?)
lemma Sol.scr (h : Sol R d m n r) : toScr r = scr R m (r 0) (r 1 / 2048) (index m n (r 1)) d := by
  have a := h 2 om; have b := h 3 om
  --> a : r 2 = word R (trunc 2 r) d m n 2;  b : r 3 = word R (trunc 3 r) d m n 3
  wsimp [wSEL_eq] at a b
  --> a : r 2 = if r 1 / 2048 / 16777216 < r 0 / 16 then owner (r 0 % 8) (task m (r 0 % 8) (r 1 / 2048)) else mksel 0 3 0
  --> b : r 3 = if r 1 / 2048 / 16777216 < r 0 / 16 then wsel R d (r 0 % 8) (task m (r 0 % 8) (r 1 / 2048)) (r 2) (16777216 - r 1 / 2048 % 16777216) (index m n (r 1)) else mksel 0 3 0
  trans sSel R (r 0 % 8) (task m (r 0 % 8) (r 1 / 2048)) (r 2) (index m n (r 1)) (r 3) d; swap
  --> ⊢ sSel R (r 0 % 8) (task m (r 0 % 8) (r 1 / 2048)) (r 2) (index m n (r 1)) (r 3) d = …
  · simp only [Numerics.scr, b, a]; split_ifs; rfl; /-> h✝ : ¬r 1 / 2048 / 16777216 < r 0 / 16  ⊢ sSel R (r 0 % 8) (task m (r 0 % 8) (r 1 / 2048)) (mksel 0 3 0) (index m n (r 1)) (mksel 0 3 0) d = sU (mksel 0 3 0) (mksel 0 3 0) 0 0 -/ exact if_pos om
  --> ⊢ toScr r = sSel R (r 0 % 8) (task m (r 0 % 8) (r 1 / 2048)) (r 2) (index m n (r 1)) (r 3) d
  clear a b
  have H : _ ∧ _ := ⟨(h 4 om).symm, And.intro (h 5 om).symm <| And.intro (h 6 om).symm <| And.intro (h 7 om).symm <| And.intro (h 8 om).symm <| And.intro (h 9 om).symm <| And.intro (h 10 om).symm <|
    And.intro (h 11 om).symm <| And.intro (h 12 om).symm <| And.intro (h 13 om).symm <| And.intro (h 14 om).symm <| And.intro (h 15 om).symm (h 16 om).symm⟩
  rw [sSel, toScr]
  by_cases h1 : scl (r 3) = 3 <;> wsimp [wScr_eq, h1] at H ⊢; simp only [sU, Scr.mk.injEq, true_and]; /-> h1 : scl (r 3) = 3;  H : 0 = r 4 ∧ 0 = r 5 ∧ 0 = r 6 ∧ 0 = r 7 ∧ 0 = r 8 ∧ 0 = r 9 ∧ 0 = r 10 ∧ 0 = r 11 ∧ sf (r 3) = r 12 ∧ 0 = r 13 ∧ 0 = r 14 ∧ 0 = r 15 ∧ 0 = r 16  ⊢ r 4 = 0 ∧ r 5 = 0 ∧ r 6 = 0 ∧ r 7 = 0 ∧ r 8 = 0 ∧ r 9 = 0 ∧ r 10 = 0 ∧ r 11 = 0 ∧ r 12 = sf (r 3) ∧ r 13 = 0 ∧ r 14 = 0 ∧ r 15 = 0 ∧ r 16 = 0 -/ omega
  --> h1 : ¬scl (r 3) = 3  ⊢ (long)
  by_cases h2 : 2 ≤ r 0 % 8 ∧ r 0 % 8 ≤ 4 <;> wsimp [h2] at H ⊢
  --> h2 : 2 ≤ r 0 % 8 ∧ r 0 % 8 ≤ 4
  --> ⊢ { a := r 2, sel := r 3, b := r 4, v := r 5, z := r 6, J := r 7, rho := r 8, p := r 9, c1 := r 10, c2 := r 11, adv := r 12, sl := r 13, rh2 := r 14, hi := r 15, pk := r 16 } = sB1 R (r 0 % 8) (task m (r 0 % 8) (r 1 / 2048)) (r 2) (index m n (r 1)) (r 3) d
  · wsimp [wBin_eq, wBin1_eq, wBin2_eq, wBin3_eq, vrng_eq, znorm_eq] at H
    by_cases c : r 9 ≤ vrest S[r 2] S[r 4] (r 5) % §16 <;> wsimp [c] at H <;> simp only [sB1, sB2, sB3, P1', H.1, H.2.1, H.2.2.1, H.2.2.2.1, H.2.2.2.2.1, H.2.2.2.2.2.1, c, ↓reduceIte]
    --> c : r 9 ≤ vrest (E R (r 2) 21) (E R (r 4) 21) (r 5) % 65536
    --> ⊢ … = { a := r 2, sel := r 3, b := r 4, v := r 5, z := r 6, J := r 7, rho := r 8, p := r 9, c1 := 0, c2 := 0, adv := sf (r 3), sl := 0, rh2 := 0, hi := 0, pk := 0 }
    simp only [Scr.mk.injEq, true_and]; omega; /-> c : ¬r 9 ≤ vrest (E R (r 2) 21) (E R (r 4) 21) (r 5) % 65536  ⊢ (long) -/ simp only [H]
  --> h2 : ¬(2 ≤ r 0 % 8 ∧ r 0 % 8 ≤ 4)  ⊢ (long)
  by_cases h3 : r 0 % 8 = 5 <;> [skip; by_cases h2 : r 0 % 8 = 6] <;> wsimp [h2, h3, wDebt_eq, wUn_eq, sD, sU, Scr.mk.injEq] at H ⊢ <;> simpa only [eq_comm] using H
lemma Sol.run (h : Sol R d m n r) : r 0 = QU R m n ∧ run R m n (QU R m n) 456 (R (n - 1) (31 + QU R m n % 8) * 2048) d = (r 1, toScr r) := by
  have a := h 0 om; have b := h 1 om
  --> a : r 0 = word R (trunc 0 r) d m n 0;  b : r 1 = word R (trunc 1 r) d m n 1
  wsimp [wZZ_eq] at a b
  --> a : r 0 = wQU m n (hqueue R m n (R (n - 1) 0))
  --> b : r 1 = search R d m n (r 0) (R (n - 1) (31 + r 0 % 8) * 2048)
  rw [search_run om, h.scr, b, a, QU]; exact ⟨rfl, rfl⟩
lemma Sol.uniq {d' r'} (h : Sol R d m n r) (k : Sol R d' m n r') (e : (r 1, toScr r) = (r' 1, toScr r')) (j) (hj : j < 82) : r j = r' j := by
  induction j using Nat.strong_induction_on with | _ j ih
  --> ih : ∀ m < j, m < 82 → r m = r' m
  rcases lt_or_ge j 17 with c | c
  --> c : j < 17
  · simp only [toScr, Prod.mk.injEq, Scr.mk.injEq] at e; /-> e : r 1 = r' 1 ∧ r 2 = r' 2 ∧ r 3 = r' 3 ∧ r 4 = r' 4 ∧ r 5 = r' 5 ∧ r 6 = r' 6 ∧ r 7 = r' 7 ∧ r 8 = r' 8 ∧ r 9 = r' 9 ∧ r 10 = r' 10 ∧ r 11 = r' 11 ∧ r 12 = r' 12 ∧ r 13 = r' 13 ∧ r 14 = r' 14 ∧ r 15 = r' 15 ∧ r 16 = r' 16 -/ interval_cases j <;> simp only [e, h.run.1, k.run.1]
  --> c : 17 ≤ j
  rw [h j hj, k j hj, word_eq, word_eq, if_pos c, if_pos c, show trunc j r = trunc j r' from funext fun i => ite_congr rfl (ih i · om) fun _ => rfl]
lemma Sol.built (h : Sol R d m n r) (e : R (n - 1) = prv R n) : Built R m n r where
  w := by rw [h 17 om]; /-> ⊢ word R (trunc 17 r) d m n 17 = wFW R r m (r 16) -/ wsimp [build_eq, wFW_eq, wW_eq, wWB_eq]
  A i hi := by rw [h (18 + i) om]; /-> ⊢ word R (trunc (18 + i) r) d m n (18 + i) = wA R r (r 16) (18 + i) -/ interval_cases i <;> wsimp [build_eq, wA_eq, wAM_eq]
  db := by rw [h 25 om]; /-> ⊢ word R (trunc 25 r) d m n 25 = if r 16 = 0 then 0 else dbar (fk (r 21)) (r 18) (r 19) (r 20) (er (r 21)) (r 13) -/ wsimp [build_eq, wCon_eq]
  pay := by rw [h 26 om]; /-> ⊢ word R (trunc 26 r) d m n 26 = prv R n 26 + if fk (r 21) < fk (prv R n 21) then 4611686018427387904 else if r 16 ≠ 0 then wPay R r (r 21) (r 16) else if fcl (r 21) = 3 then 0 else 4611686018427387904 -/ wsimp [build_eq, wCon_eq, wPay_eq, e]
  cum i hi := by rw [h (28 + i) om]; simp only [← Nat.add_left_cancel_iff (n := 28) (k := i)]; /-> ⊢ word R (trunc (28 + i) r) d m n (28 + i) = (if fk (prv R n 21) = fk (r 21) then prv R n (28 + i) else 0) + if 28 + fcl (r 21) = 28 + i then r 24 else 0 -/ interval_cases i <;> wsimp [build_eq, wCon_eq, e]
  ct i hi := by rw [h (31 + i) om, word_eq, if_pos om, build_eq, if_neg om, if_pos om]; /-> ⊢ (if 31 + i = 31 + trunc (31 + i) r 0 % 8 then trunc (31 + i) r 1 / 2048 + trunc (31 + i) r 12 else R (n - 1) (31 + i)) = if i = r 0 % 8 then r 1 / 2048 + r 12 else prv R n (31 + i) -/ simp (disch := omega) only [trunc, if_pos, e, Nat.add_left_cancel_iff]
  pt i hi a b := by rw [h (38 + i) om, word_eq, if_pos om, build_eq, if_pos om]; /-> ⊢ (if live (trunc (38 + i) r 21) (38 + i - 38) = 1 then wPt R (trunc (38 + i) r) (38 + i - 38) else 0) = wPt R r i -/ simp (disch := omega) only [trunc, if_pos, live_eq, wPt_eq, Nat.add_sub_cancel_left, if_true]
def TR (d : Draw) (m n j : ℕ) := batch.T d m NM (n * 82 + min j 81)
def tape (d : Draw) (m n i j : ℕ) := if i < n then batch.T d m NM (i * 82 + min j 81) else 0
def peek (d : Draw) (m p x : ℕ) := if x < p then ∑ _ ∈ range 1, batch.T d m NM x else 0
lemma T_eq (p) : batch.T d m NM p = word (fun i j => if i < p / 82 then peek d m p (i * 82 + min j 81) else 0) (fun j => peek d m p (p / 82 * 82 + j)) d m (p / 82) (p % 82) := by
  generalize e : word _ _ _ _ _ _ = w
  --> w : ℕ
  --> e : word (fun i j => if i < p / 82 then peek d m p (i * 82 + min j 81) else 0) (fun j => peek d m p (p / 82 * 82 + j)) d m (p / 82) (p % 82) = w
  --> ⊢ batch.T d m NM p = w
  trans let u := p % 82; let x := peek d m p (p / 82 * 82 + if 38 ≤ u then 21 else 0)
    if 38 ≤ u ∧ live x (u - 38) ≠ 1 ∨ x % 8 < 2 ∧ 4 ≤ u ∧ u < 16 ∧ u ≠ 12 then 0 else if 31 ≤ u ∧ u < 38 ∧ u ≠ 31 + x % 8 ∧ 0 < p / 82 then peek d m p (p - 82) else w
  --> ⊢ batch.T d m NM p = let u := p % 82; let x := peek d m p (p / 82 * 82 + if 38 ≤ u then 21 else 0); if 38 ≤ u ∧ live x (u - 38) ≠ 1 ∨ x % 8 < 2 ∧ 4 ≤ u ∧ u < 16 ∧ u ≠ 12 then 0 else if 31 ≤ u ∧ u < 38 ∧ u ≠ 31 + x % 8 ∧ 0 < p / 82 then peek d m p (p - 82) else w
  · subst e; /-> ⊢ batch.T d m NM p = let u := p % 82; let x := …; if … then 0 else if … then peek d m p (p - 82) else word (fun i j => if i < p / 82 then peek d m p (i * 82 + min j 81) else 0) (fun j => peek d m p (p / 82 * 82 + j)) d m (p / 82) (p % 82) -/ exact (batch.T.eq_def ..).trans (by kernel_rfl)
  --> ⊢ (let u := p % 82; let x := peek d m p (p / 82 * 82 + if 38 ≤ u then 21 else 0); if 38 ≤ u ∧ live x (u - 38) ≠ 1 ∨ x % 8 < 2 ∧ 4 ≤ u ∧ u < 16 ∧ u ≠ 12 then 0 else if 31 ≤ u ∧ u < 38 ∧ u ≠ 31 + x % 8 ∧ 0 < p / 82 then peek d m p (p - 82) else w) = w
  subst e; generalize peek d m p = f
  --> f : ℕ → ℕ
  --> ⊢ (let u := p % 82; let x := f …; if … then 0 else if … then f (p - 82) else word (fun i j => if i < p / 82 then f (i * 82 + min j 81) else 0) (fun j => f (p / 82 * 82 + j)) d m (p / 82) (p % 82)) = word (fun i j => if i < p / 82 then f (i * 82 + min j 81) else 0) (fun j => f (p / 82 * 82 + j)) d m (p / 82) (p % 82)
  by_cases c : 38 ≤ p % 82 <;> simp only [c, ↓reduceIte, true_and, false_and, false_or] <;> split_ifs <;> (try with_reducible rfl) <;> rw [word_eq, build_eq]
  --> c : 38 ≤ p % 82
  --> h✝ : live (f (p / 82 * 82 + 21)) (p % 82 - 38) ≠ 1 ∨ f (p / 82 * 82 + 21) % 8 < 2 ∧ 4 ≤ p % 82 ∧ p % 82 < 16 ∧ p % 82 ≠ 12
  --> ⊢ (long)
  · simp (disch := omega) only [if_pos, if_neg]
  --> c : 38 ≤ p % 82
  --> h✝¹ : ¬(live (f (p / 82 * 82 + 21)) (p % 82 - 38) ≠ 1 ∨ f (p / 82 * 82 + 21) % 8 < 2 ∧ 4 ≤ p % 82 ∧ p % 82 < 16 ∧ p % 82 ≠ 12)
  --> h✝ : 31 ≤ p % 82 ∧ p % 82 < 38 ∧ p % 82 ≠ 31 + f (p / 82 * 82 + 21) % 8 ∧ 0 < p / 82  ⊢ (long)
  · omega
  --> c : ¬38 ≤ p % 82;  h✝ : f (p / 82 * 82 + 0) % 8 < 2 ∧ 4 ≤ p % 82 ∧ p % 82 < 16 ∧ p % 82 ≠ 12
  --> ⊢ (long)
  · simp (disch := omega) only [if_pos, if_neg, wScr_eq, wUn_eq]; /-> ⊢ 0 = if scl (f (p / 82 * 82 + 3)) = 3 then 0 else if p % 82 = 13 ∨ p % 82 = 16 then 0 else 0 -/ omega
  --> c : ¬38 ≤ p % 82;  h✝¹ : ¬(f (p / 82 * 82 + 0) % 8 < 2 ∧ 4 ≤ p % 82 ∧ p % 82 < 16 ∧ p % 82 ≠ 12)
  --> h✝ : 31 ≤ p % 82 ∧ p % 82 < 38 ∧ p % 82 ≠ 31 + f (p / 82 * 82 + 0) % 8 ∧ 0 < p / 82  ⊢ (long)
  · simp (disch := omega) only [if_pos, if_neg]; /-> ⊢ f (p - 82) = f ((p / 82 - 1) * 82 + min (p % 82) 81) -/ exact congrArg f om
lemma TR_sol (d m n) : Sol (tape d m n) d m n (TR d m n) := fun j h => by
  --> ⊢ TR d m n j = word (tape d m n) (trunc j (TR d m n)) d m n j
  rw [TR, T_eq, (om : (n * 82 + min j 81) / 82 = n), (om : (n * 82 + min j 81) % 82 = j)]
  --> ⊢ word (fun i j_1 => if i < n then peek d m (n * 82 + min j 81) (i * 82 + min j_1 81) else 0) (fun j_1 => peek d m (n * 82 + min j 81) (n * 82 + j_1)) d m n j = …
  refine congrArg₂ (word · · d m n j) ?_ ?_ <;> ext i <;> rw [peek, sum_range_one]
  --> i : ℕ
  --> ⊢ (if i < n then if i * 82 + min x✝ 81 < n * 82 + min j 81 then batch.T d m NM (i * 82 + min x✝ 81) else 0 else 0) = tape d m n i x✝
  · exact ite_congr rfl (fun _ => if_pos om) fun _ => rfl
  --> i : ℕ
  --> ⊢ (if n * 82 + i < n * 82 + min j 81 then batch.T d m NM (n * 82 + i) else 0) = trunc j (TR d m n) i
  exact ite_congr (propext om) (fun _ => by rw [TR, min_eq_left om]) fun _ => rfl
lemma tape_succ : tape d m (n + 1) = upd (tape d m n) n (TR d m n) := by
  ext i j; rw [upd]; split_ifs with h
  --> i j : ℕ;  h : i = n  ⊢ tape d m (n + 1) i j = TR d m n j
  · rw [h]; /-> ⊢ tape d m (n + 1) n j = TR d m n j -/ exact if_pos om
  --> i j : ℕ;  h : ¬i = n  ⊢ tape d m (n + 1) i j = tape d m n i j
  · exact if_congr om rfl rfl
lemma tape_prv : tape d m n (n - 1) = prv (tape d m n) n := by ext; /-> ⊢ tape d m n (n - 1) x✝ = prv (tape d m n) n x✝ -/ simp +contextual [prv, tape, pos_iff_ne_zero]

end Numerics
end
end

section -- U.Pair

/-! Tasks; a proposed pair is accepted without bias. -/
noncomputable section
open Real Finset Chance
namespace Numerics
variable [Fx] [Sz] [Nm] {R : ℕ → ℕ → ℕ} {a b z q t r v n i j f ix sel J rho p c1 c2 hi pk : ℕ} {ρ u y : ℝ}
def slots (q) (h : q < 9 ∧ q ≠ 5 ∧ q ≠ 7 := by omega) := ((Fx.slots.2.2.2.2.2.2 q h.1).resolve_left h.2.1).resolve_left h.2.2
lemma off_ok (hi : i < nown q) (h : q < 9 ∧ q ≠ 5 ∧ q ≠ 7 := by omega) : off q (i + 1) = off q i + cnt q i ∧ off q (i + 1) ≤ NSL q ∧ NSL q < §27 := by
  obtain ⟨-, a, b, c⟩ := slots q
  --> a : off q (nown q) = NSL q;  b : NSL q < 58720256
  --> c : ∀ i < nown q, off q i ≤ off q (i + 1) ∧ ∀ j < cnt q i, own q (off q i + j) = i
  have := mono_of (fun i h => (c i h).1) (i + 1) (nown q); have := (c i hi).1; rw [cnt_eq]; /-> this✝ : off q (i + 1) ≤ off q (nown q);  this : off q i ≤ off q (i + 1)  ⊢ off q (i + 1) = off q i + (off q (i + 1) - off q i) ∧ off q (i + 1) ≤ NSL q ∧ NSL q < 134217728 -/ omega
lemma slot_sum (q) (F : ℕ → ℕ → ℝ) (h : q < 9 ∧ q ≠ 5 ∧ q ≠ 7 := by omega) : ∑ t ∈ range (NSL q), F (own q t) t = ∑ i ∈ range (nown q), ∑ j ∈ range (cnt q i), F i (off q i + j) := by
  obtain ⟨a, b, -, c⟩ := slots q
  --> a : off q 0 = 0;  b : off q (nown q) = NSL q
  --> c : ∀ i < nown q, off q i ≤ off q (i + 1) ∧ ∀ j < cnt q i, own q (off q i + j) = i
  have := sum_cum (off q) (cnt q) (fun t => F (own q t) t) (nown q).zero_le fun i h => (off_ok h).1
  --> this : ∑ u ∈ range (off q (nown q) - off q 0), F (own q (off q 0 + u)) (off q 0 + u) = ∑ i ∈ Ico 0 (nown q), ∑ j ∈ range (cnt q i), F (own q (off q i + j)) (off q i + j)
  simp only [a, b, zero_add, Nat.sub_zero, ← range_eq_Ico] at this
  --> this : ∑ x ∈ range (NSL q), F (own q x) x = ∑ x ∈ range (nown q), ∑ j ∈ range (cnt q x), F (own q (off q x + j)) (off q x + j)
  rw [this]; rcongr' i hi; rcongr' j hj; /-> i : ℕ;  hi : i < nown q;  j : ℕ;  hj : j < cnt q i  ⊢ F (own q (off q i + j)) (off q i + j) = F i (off q i + j) -/ rw [(c i hi).2 j hj]
lemma own_wd (q) (h : q < 9 ∧ q ≠ 5 ∧ q ≠ 7 := by omega) : Wd (range (NSL q)) (own q) (range (nown q)) (cnt q ·) := fun G => (slot_sum q fun i _ => G i).trans sp
lemma own_ok (ht : t < NSL q) (h : q < 9 ∧ q ≠ 5 ∧ q ≠ 7 := by omega) : own q t < nown q ∧ cnt q (own q t) ≠ 0 := by simpa using (own_wd q).mem t (mem_range.2 ht)
def task_ok {h} (l : h < 2) (hi : i < NSL (2 * h + 1)) := of_ite ((taskok_eq ..).symm.trans (Fx.tasks.2.2.2.2 h l i hi))
lemma lib_dk (R h) (l : h < 2) (hi : i < NSL (2 * h + 1)) (e : own (2 * h + 1) i = a) : a < NL ∧ dlo (TD h i) ≤ a ∧ Dk R a (TD h i) ∧ Pset R a (TD h i) = Ico (dlo (TD h i)) (dhi (TD h i)) := by
  have ha : a < NL := by have := (own_ok hi).1; rw [nown_eq] at this; /-> this : own (2 * h + 1) i < if 2 * h + 1 = 2 ∨ 2 * h + 1 = 4 then NSL 1 else if 2 * h + 1 = 8 then NSL 3 else NL -/ omega
  obtain ⟨u, v, w, -, -, x, -⟩ := task_ok l hi
  --> u : FIRST (fk (LB (own (2 * h + 1) i) 21)) ≤ dlo (TD h i);  v : dlo (TD h i) < dhi (TD h i)
  --> w : dhi (TD h i) ≤ own (2 * h + 1) i + 1
  --> x : if dX (TD h i) = 0 then MAR (fk (LB (own (2 * h + 1) i) 21) * 16 + dj (TD h i)) = 0 else dhi (TD h i) = dlo (TD h i) + 1 ∧ MAR (fk (LB (own (2 * h + 1) i) 21) * 16 + dj (TD h i)) ≤ dX (TD h i) - (frb (LB (own (2 * h + 1) i) 21) + frb (LB (dlo (TD h i)) 21))
  rw [e, ← E_lib (R := R) ha] at u x
  --> u : FIRST (fk (E R a 21)) ≤ dlo (TD h i)
  --> x : if dX (TD h i) = 0 then MAR (fk (E R a 21) * 16 + dj (TD h i)) = 0 else dhi (TD h i) = dlo (TD h i) + 1 ∧ MAR (fk (E R a 21) * 16 + dj (TD h i)) ≤ dX (TD h i) - (frb (E R a 21) + frb (LB (dlo (TD h i)) 21))
  have k := lib_ok R ha; have := (lib_step R k.k).2 ⟨ha, rfl⟩
  --> k : Ok R a;  this : FIRST (fk (E R a 21)) ≤ a ∧ a < FIRST (fk (E R a 21) + 1)
  refine ⟨ha, om, (and_iff_right_of_imp fun p => ⟨fun _ _ => om, k, om, fun b hb => ?_⟩).2 (ext fun b => ?_)⟩; swap
  --> p : Pset R a (TD h i) = Ico (dlo (TD h i)) (dhi (TD h i));  b : ℕ;  hb : b ∈ Pset R a (TD h i)
  --> ⊢ MAR (fk (E R a 21) * 16 + dj (TD h i)) ≤ dX (TD h i) - (frb (E R a 21) + frb (E R b 21))
  · rw [p, mem_Ico] at hb; split_ifs at x; /-> hb : dlo (TD h i) ≤ b ∧ b < dhi (TD h i);  h✝ : dX (TD h i) = 0;  x : MAR (fk (E R a 21) * 16 + dj (TD h i)) = 0 -/ omega
    --> hb : dlo (TD h i) ≤ b ∧ b < dhi (TD h i);  h✝ : ¬dX (TD h i) = 0
    --> x : dhi (TD h i) = dlo (TD h i) + 1 ∧ MAR (fk (E R a 21) * 16 + dj (TD h i)) ≤ dX (TD h i) - (frb (E R a 21) + frb (LB (dlo (TD h i)) 21))
    rw [E_lib (a := b) om, (om : b = dlo (TD h i))]; /-> ⊢ MAR (fk (E R a 21) * 16 + dj (TD h i)) ≤ dX (TD h i) - (frb (E R a 21) + frb (LB (dlo (TD h i)) 21)) -/ omega
  --> b : ℕ  ⊢ b ∈ Pset R a (TD h i) ↔ b ∈ Ico (dlo (TD h i)) (dhi (TD h i))
  have := lib_step (a := b) R k.k; have := fun h => (lib_ok (a := b) R h).cl
  --> this✝ : FIRST (fk (E R a 21)) ≤ b ∧ b < FIRST (fk (E R a 21) + 1) ↔ b < NL ∧ fk (E R b 21) = fk (E R a 21)
  --> this : b < NL → fcl (E R b 21) < 3
  simp only [Pset, mem_filter, mem_union, mem_Ico]; /-> ⊢ (dlo (TD h i) ≤ b ∧ b < dhi (TD h i) ∨ NL ≤ b ∧ b < a + 1) ∧ fk (E R b 21) = fk (E R a 21) ∧ fcl (E R b 21) < 3 ↔ dlo (TD h i) ≤ b ∧ b < dhi (TD h i) -/ omega
def Tk (n q t : ℕ) := q < 10 ∧ (q % 2 = 1 → t < n) ∧ (q % 2 = 0 → t < NSL q)
lemma Tk.sh (h : Tk n q t) : Sh q t := by
  obtain ⟨a, -, b⟩ := h
  --> a : q < 10;  b : q % 2 = 0 → t < NSL q
  rw [Sh, share, lsh_eq, LN_eq]; split_ifs; /-> h✝ : q % 2 = 1  ⊢ Ap 1 (↑36028797018963968 - 36028797018963968) 1048576 ∧ 236 * 140737488355328 ≤ 36028797018963968 -/ exact ⟨ap1.mono, om⟩
  --> h✝ : ¬q % 2 = 1
  --> ⊢ Ap (↑NM / ↑(cnt q (own q t))) (↑(36028797018963968 + lg NM - lg (cnt q (own q t))) - 36028797018963968) 1048576 ∧ 236 * 140737488355328 ≤ 36028797018963968 + lg NM - lg (cnt q (own q t))
  obtain ⟨u, v⟩ := own_ok (b om); have := off_ok u; have := lg_le (om : cnt q (own q t) ≤ 2 ^ 27)
  --> u : own q t < nown q;  v : cnt q (own q t) ≠ 0
  --> this✝ : off q (own q t + 1) = off q (own q t) + cnt q (own q t) ∧ off q (own q t + 1) ≤ NSL q ∧ NSL q < 134217728
  --> this : lg (cnt q (own q t)) ≤ 27 * 97551793252584 + 524288
  exact ⟨((apN Nm.gt).div (apN v.bot_lt)).mono, om⟩
lemma Tk.td (h : Tk n q t) (e : q % 2 = 0 ∧ q % 6 ≠ 0) : own q t < NSL (2 * (q / 8) + 1) ∧ own (2 * (q / 8) + 1) (own q t) = owner q t := by
  have := h.1; have := (own_ok (h.2.2 e.1)).1
  --> this✝ : q < 10;  this : own q t < nown q
  rcases (om : q = 2 ∨ q = 4 ∨ q = 8) with rfl | rfl | rfl <;> simpa [nown_eq, owner_eq] using this
lemma Tk.own (h : Tk n q t) : owner q t < NL + n ∧ (q % 2 = 0 → owner q t < NL) := by
  have := h.1; have := h.2.1; have e := owner_eq q t; split_ifs at e; /-> this✝ : q < 10;  this : q % 2 = 1 → t < n;  h✝ : q % 2 = 1;  e : owner q t = NL + t -/ omega
  --> this✝ : q < 10;  this : q % 2 = 1 → t < n;  h✝¹ : ¬q % 2 = 1;  h✝ : q % 6 = 0
  --> e : owner q t = Numerics.own q t
  · have := (own_ok (h.2.2 om)).1; rw [nown_eq] at this; /-> this : Numerics.own q t < if q = 2 ∨ q = 4 then NSL 1 else if q = 8 then NSL 3 else NL -/ omega
  --> this✝ : q < 10;  this : q % 2 = 1 → t < n;  h✝¹ : ¬q % 2 = 1;  h✝ : ¬q % 6 = 0
  --> e : owner q t = Numerics.own (q / 8 * 2 + 1) (Numerics.own q t)
  · have := (lib_dk R0 _ om (h.td om).1 (h.td om).2).1; /-> this : owner q t < NL -/ omega
lemma row_dk (H : Upto R a) (l : NL ≤ a) (c : fcl S[a] < 3) (h) (hh : h < 2) : Dk R a (RD (k[a] * 2 + h)) := by
  have k := H.ok le_rfl c; have := Fx.tasks.2.2.2.1 _ k.k h hh; have := FIRST_le (k := k[a] + 1) k.k
  --> k : Ok R a
  --> this✝ : FIRST (fk (E R a 21)) ≤ FIRST (fk (E R a 21) + 1) ∧ dlo (RD (fk (E R a 21) * 2 + h)) = FIRST (fk (E R a 21)) ∧ dhi (RD (fk (E R a 21) * 2 + h)) = FIRST (fk (E R a 21) + 1) ∧ dX (RD (fk (E R a 21) * 2 + h)) = 0 ∧ MAR (fk (E R a 21) * 16 + dj (RD (fk (E R a 21) * 2 + h))) = 0
  --> this : FIRST (fk (E R a 21) + 1) ≤ NL
  exact ⟨H, k, om, fun _ _ => om⟩
lemma Tk.up (h : Tk n q t) (H : ∀ i < n, RowOk R i) : Upto R (owner q t) := fun i _ => have := h.own.1; H i om
lemma Tk.dk (h : Tk n q t) (H : ∀ i < n, RowOk R i) (e : q % 6 ≠ 0) (c : fcl S[owner q t] ≠ 3) : Dk R (owner q t) (desc q t S[owner q t]) := by
  have := h.1; rw [desc_eq]; split_ifs
  --> this : q < 10;  h✝ : q % 2 = 1  ⊢ Dk R (owner q t) (RD (fk (E R (owner q t) 21) * 2 + q / 8))
  · exact row_dk (h.up H) (by rw [owner_eq]; omega) om _ om
  --> this : q < 10;  h✝ : ¬q % 2 = 1  ⊢ Dk R (owner q t) (TD (q / 8) (Numerics.own q t))
  · exact (lib_dk R _ om (h.td om).1 (h.td om).2).2.2.1

def Rows (R : ℕ → ℕ → ℕ) (q t : ℕ) (s : Scr) (c : ℝ) := 0 ≤ c ∧ ∀ m n r, Built R m n r → r 26 < §62 → r 0 % 8 = q ∧ task m q (r 1 / 2048) = t → toScr r = s → RowOk (upd R n r) n ∧ exp (-cost R n r) ≤ c
def Out (R : ℕ → ℕ → ℕ) (q t : ℕ) (s : Scr) (c : ℝ) := (s.pk = 0 → 1 ≤ c) ∧ Rows R q t s c
def Adv (R : ℕ → ℕ → ℕ) (q t f : ℕ) (s : Scr) (c : ℝ) := s.adv = f ∧ Out R q t s c
lemma out_none {s : Scr} (h : s.pk = 0) (k : 1 ≤ y) : Out R q t s y :=
  ⟨fun _ => k, lin, fun m n r B l _ e => (B.none l (congr(($e).pk).trans h)).imp_right fun e => by simpa [e]⟩
def sW (R : ℕ → ℕ → ℕ) (q t a sel b J j r hi pk : ℕ) := if 2 ≤ q ∧ q ≤ 4 then upr (flp hi pk) (flp (if (hi + pk) % 2 = 1 then coef R 1 a b S[a] S[b] J j r else 0) pk) 3902071730103320 (lg (pk / §14))
  else if q = 5 then wWD R (a - NL) S[a] (sr sel) (pmu pk) else wWU R q t a S[a] (sr sel) j pk
lemma out_of {c} (y) (e : pk ≠ 0) (ha : Ok R a) (hM : pk % 8 < 3 → Pr R a b ∧ z < §60 ∧ J = CJ ∧ c1 = CR[3] ∧ c2 = CR[5]) (ht : InS j u)
    (hc : pk / 8 % 2 = 1 ∧ y ≤ 1 ∧ c = 1 - y ∨ pk / 8 % 2 ≠ 1 ∧ c = exp (-y))
    (hy : let W := sW R q t a sel b J j r hi pk; y ≤ lam * (Val W * DD (k[a] + pk % 8 / 4) u ((pmu pk : ℝ) • OldQ R a b z pk)) + (if pk % 16 = 1 then repPay W S[a] (E R a 19) J c1 (pmu pk * pmu pk) else 0 : ℕ) / §36) :
    Out R q t ⟨a, sel, b, v, z, J, rho, p, c1, c2, f, j, r, hi, pk⟩ c := by
  refine ⟨(absurd · e), by rcases hc with ⟨-, h, rfl⟩ | ⟨-, rfl⟩; linarith; positivity, fun m n r B l k s => ?_⟩
  --> hy : let W := sW R q t a sel b J j r✝ hi pk; …;  m n : ℕ;  r : ℕ → ℕ;  B : Built R m n r
  --> l : r 26 < 4611686018427387904;  k : r 0 % 8 = q ∧ task m q (r 1 / 2048) = t
  --> s : toScr r = { a := a, sel := sel, b := b, v := v, z := z, J := J, rho := rho, p := p, c1 := c1, c2 := c2, adv := f, sl := j, rh2 := r✝, hi := hi, pk := pk }
  --> ⊢ RowOk (upd R n r) n ∧ rexp (-cost R n r) ≤ c
  cases s
  --> ha : Ok R (r 2);  ht : InS (r 13) u;  e : r 16 ≠ 0
  --> hc : r 16 / 8 % 2 = 1 ∧ y ≤ 1 ∧ c = 1 - y ∨ r 16 / 8 % 2 ≠ 1 ∧ c = rexp (-y)
  --> hM : r 16 % 8 < 3 → Pr R (r 2) (r 4) ∧ r 6 < 1152921504606846976 ∧ r 7 = cross R (r 2) (r 4) (E R (r 2) 21) (E R (r 4) 21) (2 * fk (E R (r 2) 21)) (r 6) ∧ r 10 = cross R (r 2) (r 4) (E R (r 2) 21) (E R (r 4) 21) (2 * fk (E R (r 2) 21) + 3) (r 6) ∧ r 11 = cross R (r 2) (r 4) (E R (r 2) 21) (E R (r 4) 21) (2 * fk (E R (r 2) 21) + 5) (r 6)
  --> hy : let W := sW R q t (r 2) (r 3) (r 4) (r 7) (r 13) (r 14) (r 15) (r 16); y ≤ lam * (Val W * DD (fk (E R (r 2) 21) + r 16 % 8 / 4) u (↑(pmu (r 16)) • OldQ R (r 2) (r 4) (r 6) (r 16))) + ↑(if r 16 % 16 = 1 then repPay W (E R (r 2) 21) (E R (r 2) 19) (r 7) (r 10) (pmu (r 16) * pmu (r 16)) else 0) / 68719476736
  have := B.ok (y := y) l ⟨rfl, rfl, rfl, rfl⟩ e ha hM ht (by rw [extra, B.w, wFW_eq, if_neg e, wW_eq, k.1]; dsimp only; rwa [k.2, wWB_eq])
  --> this : RowOk (upd R n r) n ∧ rexp (-cost R n r) ≤ if r 16 / 8 % 2 = 1 then 1 - y else rexp (-y)
  rcases hc with ⟨h, -, rfl⟩ | ⟨h, rfl⟩ <;> simpa only [h, ↓reduceIte] using this
lemma skip_ex (u : sf sel = f) (v : scl sel = 3) : Ex (ix + 8) (Adv R q t f) (ix + 1) (sSel R q t a ix sel) 1 := .congr (.ret (x := sU a sel 0 0) ⟨u, out_none rfl le_rfl⟩) fun _ => if_pos v
lemma pr_acc (P : Pr R a b) (hz : z < §60) (hq : 2 ≤ q ∧ q ≤ 4) (ht : InS j u) (hr : Ap ρ (r - §55) §24) (e : lam * ρ * uu 0 R a b z u ≤ 1) (eh : hi = coef R 0 a b S[a] S[b] CJ j r) :
    Ex (ix + 8) (Adv R q t f) (ix + 4) (fun d => ⟨a, sel, b, v, z, CJ, rho, p, CR[3], CR[5], f, j, r, hi,
      accept a b S[a] S[b] (E R a 18 + E R b 18) (E R a 19 + E R b 19) (E R a 20 + E R b 20) z CJ CR[3] CR[5] j hi (randint d (ix + 4) §40)⟩) (1 - lam * ρ * uu 0 R a b z u) := by
  set mk := Scr.mk a sel b v z CJ rho p CR[3] CR[5] f j r hi
  --> ⊢ Ex (ix + 8) (Adv R q t f) (ix + 4) (fun d => mk (accept a b (E R a 21) (E R b 21) (E R a 18 + E R b 18) (E R a 19 + E R b 19) (E R a 20 + E R b 20) z … … … j hi (randint d (ix + 4) 1099511627776))) (1 - lam * ρ * uu 0 R a b z u)
  let D := dbar2 k[a] (E R a 18 + E R b 18) (E R a 19 + E R b 19) (E R a 20 + E R b 20) (sadd CJ CR[3]) CR[3] CR[5] (er2 S[a] S[b]) j
  have C := eh ▸ P.coef hz ht hr 0
  --> C : Bn 0 hi (cf R a b z u * ρ)
  have K (s) (hs : s < 2) {w n} (h : Numerics.floor (known a b (2 * z + s) w) (hi / 2 + LAM + 3906469777138712 + D s) ≤ n) (l : n ≤ §40) :
      ∃ g : ℝ, n * g = §40 * (lam * sg (s + 1) * cf R a b z u * ρ * Phi 0 R a b z s u) ∧ Out R q t (mk (veto a b (2 * z + s) (known a b (2 * z + s) w) (n * §14 + (9 + s)))) (1 - g) := by
    have k := known_eq a b (2 * z + s) w
    --> k : known a b (2 * z + s) w = if NL ≤ a then 0 else if w < 274877906944 then 2 else listed a b (2 * z + s)
    rw [veto_eq, Phi, if_pos rfl]
    --> ⊢ ∃ g, ↑n * g = 1099511627776 * (lam * sg (s + 1) * cf R a b z u * ρ * if lst a b (2 * z + s) then 0 else DD (fk (E R a 21)) u (MQ R a b z s)) ∧ Out R q t (mk (if known a b (2 * z + s) w = 1 ∨ known a b (2 * z + s) w = 2 ∧ listed a b (2 * z + s) = 1 then 0 else n * 16384 + (9 + s))) (1 - g)
    by_cases c : lst a b (2 * z + s) <;> [rw [if_pos c]; rw [if_neg c]] <;> unfold lst at c
    --> c : a < NL ∧ listed a b (2 * z + s) = 1
    --> ⊢ ∃ g, ↑n * g = 1099511627776 * (lam * sg (s + 1) * cf R a b z u * ρ * 0) ∧ …
    · exact ⟨0, sp, out_none (if_pos om) sp⟩
    --> c : ¬(a < NL ∧ listed a b (2 * z + s) = 1)
    --> ⊢ ∃ g, ↑n * g = 1099511627776 * (lam * sg (s + 1) * cf R a b z u * ρ * DD (fk (E R a 21)) u (MQ R a b z s)) ∧ …
    rw [floor_eq, if_neg om] at h; rw [if_neg om]; clear k c
    --> h : ce (min 900 ((hi / 2 + LAM + 3906469777138712 + D s) / 4398046511104 - 16384)) ≤ n
    --> ⊢ ∃ g, … ∧ Out R q t (mk (n * 16384 + (9 + s))) (1 - g)
    have n0 := (ce_pos _).trans_le h
    --> n0 : 0 < n
    have h := (ce_ge _).trans (Nat.cast_le.2 h)
    --> h : L (↑(min 900 ((hi / 2 + LAM + 3906469777138712 + D s) / 4398046511104 - 16384)) * 4398046511104) ≤ ↑n
    rw [min_eq_right (le_of_not_ge fun k => by rw [min_eq_left k] at h; grw [l] at h; exact (exp_lt_exp.2 nn).not_ge (h.trans (le_trans nn (ap2 40).hi)))] at h
    --> h : L (↑((hi / 2 + LAM + 3906469777138712 + D s) / 4398046511104 - 16384) * 4398046511104) ≤ ↑n
    have U : Ub _ (D s - §55) := (dbar2_eq .. : D s = _) ▸ (P.ens hz s).dbar ht.i fun _ => ht
    --> U : Ub (DD (fk (E R a 21)) u (MQ R a b z s)) (↑(D s) - 36028797018963968)
    generalize hk : n * §14 + (9 + s) = pk
    --> pk : ℕ;  hk : n * 16384 + (9 + s) = pk  ⊢ ∃ g, … ∧ Out R q t (mk pk) (1 - g)
    refine ⟨_, ?_, out_of (lam * (sg pk * (Numerics.cf R a b z u * ρ) * (2 ^ 40 / n) * DD k[a] u (MQ R a b z s))) om P.ha (fun _ => ⟨P, hz, rfl, rfl, rfl⟩) ht
      (.inl ⟨om, (ap_lam.ub.mul (((C.ub.sg _).mul ((ap2 40).ub.div h)).mul U)).one, rfl⟩) ?_⟩
    --> ⊢ ↑n * (lam * (sg pk * (cf R a b z u * ρ) * (2 ^ 40 / ↑n) * DD (fk (E R a 21)) u (MQ R a b z s))) = …
    · rw [sg_congr (b := s + 1) om]; field_simp; /-> ⊢ lam * sg (s + 1) * cf R a b z u * ρ * 2 ^ 40 * DD (fk (E R a 21)) u (MQ R a b z s) = lam * sg (s + 1) * cf R a b z u * ρ * DD (fk (E R a 21)) u (MQ R a b z s) * 1099511627776 -/ ring
    have := ap_lam.gt; have := DD_nn k[a] u (MQ R a b z s)
    --> this✝ : 0 < lam;  this : 0 ≤ DD (fk (E R a 21)) u (MQ R a b z s)  ⊢ (long)
    dsimp only; grw [(C.flp pk).upr (p := 3902071730103320) (n := lg n) (((P.coef hz ht hr 1).opt ((hi + pk) % 2 = 1)).flp pk) ((ap2 40).div (apN n0)).mono]
    simp only [sW, OldQ, hq, (om : pk / §14 = n ∧ pk % 8 / 4 = 0 ∧ pmu pk = 1 ∧ pk % 8 < 3 ∧ pk % 8 - 1 = s ∧ pk % 16 ≠ 1)]; simp
  simp only [accept_eq]
  generalize e0 : max (Numerics.floor (known a b (2 * z) _) _) _ = p0
  --> p0 : ℕ  ⊢ (long)
  generalize e1 : max (Numerics.floor _ _) _ = p1
  --> p1 : ℕ  ⊢ (long)
  by_cases c : §40 < p0 + p1 <;> simp only [c, ↓reduceIte]
  --> c : 1099511627776 < p0 + p1
  --> ⊢ Ex (ix + 8) (Adv R q t f) (ix + 4) (fun d => mk 6) (1 - lam * ρ * uu 0 R a b z u)
  · refine .ret ⟨rfl, nofun, lin, fun m n r B l _ s => ?_⟩
    --> hr : Ap ρ (↑r✝ - 36028797018963968) 16777216
    --> eh : hi = coef R 0 a b (E R a 21) (E R b 21) (cross R a b (E R a 21) (E R b 21) (2 * fk (E R a 21)) z) j r✝
    --> m n : ℕ;  r : ℕ → ℕ;  B : Built R m n r;  l : r 26 < 4611686018427387904
    --> x✝ : r 0 % 8 = q ∧ task m q (r 1 / 2048) = t;  s : toScr r = mk 6
    --> ⊢ RowOk (upd R n r) n ∧ rexp (-cost R n r) ≤ 1 - lam * ρ * uu 0 R a b z u
    have e : r 16 = 6 := congr(($s).pk); have := (B.cond l om).1.1; /-> this : r 16 % 8 < 5 -/ omega
  --> c : ¬1099511627776 < p0 + p1  ⊢ (long)
  obtain ⟨g0, a0, b0⟩ := K 0 om ((le_max_left ..).trans e0.le) om
  --> g0 : ℝ;  a0 : ↑p0 * g0 = 1099511627776 * (lam * sg (0 + 1) * cf R a b z u * ρ * Phi 0 R a b z 0 u)
  --> ⊢ (long)
  obtain ⟨g1, a1, b1⟩ := K 1 om ((le_max_left ..).trans e1.le) om
  --> g1 : ℝ;  a1 : ↑p1 * g1 = 1099511627776 * (lam * sg (1 + 1) * cf R a b z u * ρ * Phi 0 R a b z 1 u)
  --> ⊢ (long)
  clear e0 e1
  refine Ex.avg (fun u _ => mk (if u < _ then _ else if u < _ then _ else _)) (fun u => (if u < p0 then g0 - g1 else 0) + if u < p0 + p1 then g1 else 0) om (fun u _ => .ret ⟨rfl, ?_⟩) ?_
  --> ht : InS j u✝;  e : lam * ρ * uu 0 R a b z u✝ ≤ 1;  C : Bn 0 hi (cf R a b z u✝ * ρ)
  --> K : ∀ s < 2, ∀ {w n : ℕ}, … → n ≤ 1099511627776 → ∃ g, ↑n * g = 1099511627776 * (lam * sg (s + 1) * cf R a b z u✝ * ρ * Phi 0 R a b z s u✝) ∧ …
  --> a0 : ↑p0 * g0 = 1099511627776 * (lam * sg (0 + 1) * cf R a b z u✝ * ρ * Phi 0 R a b z 0 u✝)
  --> a1 : ↑p1 * g1 = 1099511627776 * (lam * sg (1 + 1) * cf R a b z u✝ * ρ * Phi 0 R a b z 1 u✝);  u : ℕ
  --> x✝ : u < 1099511627776  ⊢ (long)
  · split_ifs; simpa using b0; omega; simpa using b1; /-> h✝¹ : ¬u < p0;  h✝ : ¬u < p0 + p1  ⊢ Out R q t (mk 0) (1 - (0 + 0)) -/ exact out_none rfl sp
  --> ⊢ ↑1099511627776 * (lam * ρ * uu 0 R a b z u) ≤ ∑ u ∈ range 1099511627776, ((if u < p0 then g0 - g1 else 0) + if u < p0 + p1 then g1 else 0)
  rw [sum_add_distrib, sum_lt om, sum_lt om, uu]; norm_num [sg] at a0 a1 ⊢; /-> a0 : ↑p0 * g0 = -(1099511627776 * (lam * cf R a b z u * ρ * Phi 0 R a b z 0 u));  a1 : ↑p1 * g1 = 1099511627776 * (lam * cf R a b z u * ρ * Phi 0 R a b z 1 u)  ⊢ 1099511627776 * (lam * ρ * (cf R a b z u * (Phi 0 R a b z 1 u - Phi 0 R a b z 0 u))) ≤ ↑p0 * (g0 - g1) + (↑p0 + ↑p1) * g1 -/ linarith only [a0, a1]
lemma Cand.b3 (c : Cand R a b z ρ r) (hq : 2 ≤ q ∧ q ≤ 4) (hp : p ≤ §16) (f0 : 0 < sf sel) (hf : wadv q a b S[a] S[b] z CJ CR[3] CR[5] r p (sf sel) = f) (e : Env 0 R a b z p (ρ * (f / sf sel))) :
    Ex (ix + 8) (Adv R q t f) (ix + 4) (sB3 R q a ix sel b v z r p) (1 - lam * (ρ * (f / sf sel)) * tv (uu 0 R a b z) (E R a 23) p (vrest S[a] S[b] v)) := by
  unfold sB3 tv; simp only [hf, wpi_eq]; generalize vrest _ _ v = w
  --> w : ℕ  ⊢ (long)
  by_cases l : p ≤ w % §16 <;> simp only [l, ↓reduceIte]
  --> l : p ≤ w % 65536
  --> ⊢ Ex (ix + 8) (Adv R q t f) (ix + 4) (fun d => { a := a, sel := sel, b := b, v := v, z := z, J := cross R a b (E R a 21) (E R b 21) (2 * fk (E R a 21)) z, rho := r, p := p, c1 := 0, c2 := 0, adv := sf sel, sl := 0, rh2 := 0, hi := 0, pk := 0 }) (1 - lam * (ρ * (↑f / ↑(sf sel))) * if w % 65536 < p ∧ slot (E R a 23) w < 268435456 then tw (E R a 23) w p * uu 0 R a b z (samp (uu 0 R a b z) (slot (E R a 23) w)) else 0)
  · exact .ret ⟨by rw [← hf, wadv_eq, if_neg om], out_none rfl (by rw [if_neg om]; /-> ⊢ 1 ≤ 1 - lam * (ρ * (↑f / ↑(sf sel))) * 0 -/ simp)⟩
  --> l : ¬p ≤ w % 65536  ⊢ (long)
  by_cases k : f = 0 ∨ §28 ≤ slot (E R a 23) w <;> simp only [k, ↓reduceIte]
  --> k : f = 0 ∨ 268435456 ≤ slot (E R a 23) w  ⊢ (long)
  · exact .ret ⟨rfl, out_none rfl (by rcases k with k | k; simp [k]; /-> k : 268435456 ≤ slot (E R a 23) w  ⊢ 1 ≤ 1 - lam * (ρ * (↑f / ↑(sf sel))) * if w % 65536 < p ∧ slot (E R a 23) w < 268435456 then tw (E R a 23) w p * uu 0 R a b z (samp (uu 0 R a b z) (slot (E R a 23) w)) else 0 -/ simp [k.not_gt])⟩
  --> k : ¬(f = 0 ∨ 268435456 ≤ slot (E R a 23) w)  ⊢ (long)
  have s := (samp_in (uu 0 R a b z) (om : slot (E R a 23) w < _)).1
  --> s : InS (slot (E R a 23) w) (samp (uu 0 R a b z) (slot (E R a 23) w))  ⊢ (long)
  rw [if_pos om]
  simpa only [mul_assoc] using pr_acc c.toPr c.hz hq s (c.rho2 om hp om f0 om w) (e _ _ s) rfl
lemma Cand.envX (c : Cand R a b z ρ r) (l : a < NL) {f0} (h0 : 0 < f0) (hf : wadv 4 a b S[a] S[b] z CJ CR[3] CR[5] r (P1' 0 R a b z r) f0 = f) : f ≤ f0 ∧ Env 0 R a b z (P1' 0 R a b z r) (ρ * (f / f0)) := by
  rw [wadv_eq] at hf; split_ifs at hf with e; swap
  --> e : ¬(4 = 4 ∧ P1' 0 R a b z r = 65536);  hf : f0 = f
  · rw [← hf, div_self pos, mul_one]; /-> ⊢ f0 ≤ f0 ∧ Env 0 R a b z (P1' 0 R a b z r) ρ -/ exact ⟨le_rfl, c.env om⟩
  --> e : 4 = 4 ∧ P1' 0 R a b z r = 65536
  --> hf : min f0 (min (frac a b (E R a 21) (E R b 21) z … … … r f0 0) (frac a b (E R a 21) (E R b 21) z (cross R a b (E R a 21) (E R b 21) (2 * fk (E R a 21)) z) (cross R a b (E R a 21) (E R b 21) (2 * fk (E R a 21) + 3) z) (cross R a b (E R a 21) (E R b 21) (2 * fk (E R a 21) + 5) z) r f0 1)) = f
  have f1 : f ≤ f0 := om
  refine ⟨f1, fun v u ht => ?_⟩; rw [e.2]
  --> v : ℕ;  u : ℝ;  ht : InS (slot (E R a 23) v) u
  --> ⊢ lam * (ρ * (↑f / ↑f0) * tw (E R a 23) v 65536) * uu 0 R a b z u ≤ 1
  have K (s) (h : f ≤ frac a b S[a] S[b] z CJ CR[3] CR[5] r f0 s) : |lam * (ρ * tw (E R a 23) v §16) * cf R a b z u * Phi 0 R a b z s u * (f / f0)| ≤ 1 := by
    rw [Phi, if_pos rfl]; split_ifs with k; /-> k : lst a b (2 * z + s)  ⊢ |lam * (ρ * tw (E R a 23) v 65536) * cf R a b z u * 0 * (↑f / ↑f0)| ≤ 1 -/ simp
    --> k : ¬lst a b (2 * z + s)
    --> ⊢ |lam * (ρ * tw (E R a 23) v 65536) * cf R a b z u * DD (fk (E R a 21)) u (MQ R a b z s) * (↑f / ↑f0)| ≤ 1
    rw [frac_eq, ← E_lib (R := R) l, ← E_lib (R := R) (c.le.trans_lt l)] at h; extract_lets A db l' x n at h
    --> A db l' x n : ℕ
    --> h : f ≤ if n ≤ 65536 ∨ listed a b (2 * z + s) = 1 then f0 else hfrac2 f0 n l' % (f0 * 65536 / ce (l' / 4398046511104 - (8192 + fte (E R a 23))) + 1)
    have U : Ub _ (db - §55) := (dbar2_eq .. : db = _) ▸ (c.ens c.hz s).dbar ht.i om
    --> U : Ub (DD (fk (E R a 21)) u (MQ R a b z s)) (↑db - 36028797018963968)
    have B (y) (hy : l' / §42 - (8192 + fte (E R a 23)) ≤ y) := ((((c.pre ht (p := §16) ((ap2 16).lo.trans nn)).mul U).mul (ap2 16).ub).mono (b := y * §42)).1.trans (ce_ge y)
    --> B : ∀ (y : ℕ), l' / 4398046511104 - (8192 + fte (E R a 23)) ≤ y → |lam * (ρ * tw (E R a 23) v 65536) * cf R a b z u * DD (fk (E R a 21)) u (MQ R a b z s) * 2 ^ 16| ≤ ↑(ce y)
    obtain ⟨y, u, w⟩ : ∃ y, l' / §42 - (8192 + fte (E R a 23)) ≤ y ∧ f * ce y ≤ f0 * §16 := by
      split_ifs at h with g
      --> g : n ≤ 65536 ∨ listed a b (2 * z + s) = 1;  h : f ≤ f0
      · exact ⟨_, le_max_left _ x, Nat.mul_le_mul f1 (g.resolve_right (k ⟨l, ·⟩))⟩
      --> g : ¬(n ≤ 65536 ∨ listed a b (2 * z + s) = 1)
      --> h : f ≤ hfrac2 f0 n l' % (f0 * 65536 / ce (l' / 4398046511104 - (8192 + fte (E R a 23))) + 1)
      · exact ⟨_, le_rfl, Nat.mul_le_of_le_div _ _ _ (h.trans (Nat.le_of_lt_succ (Nat.mod_lt _ (Nat.succ_pos _))))⟩
    --> ⊢ |lam * (ρ * tw (E R a 23) v 65536) * cf R a b z u✝ * DD (fk (E R a 21)) u✝ (MQ R a b z s) * (↑f / ↑f0)| ≤ 1
    specialize B y u; rify at w; rw [abs_mul, abs_of_nonneg (a := _ ^ _) pos] at B
    --> B : |lam * (ρ * tw (E R a 23) v 65536) * cf R a b z u✝ * DD (fk (E R a 21)) u✝ (MQ R a b z s)| * 2 ^ 16 ≤ ↑(ce y)
    --> w : ↑f * ↑(ce y) ≤ ↑f0 * 65536
    rw [abs_mul, abs_of_nonneg (a := _ / _) pos, ← mul_div_assoc, div_le_one pos]
    --> ⊢ |lam * (ρ * tw (E R a 23) v 65536) * cf R a b z u✝ * DD (fk (E R a 21)) u✝ (MQ R a b z s)| * ↑f ≤ ↑f0
    linear_combination (w + (f : ℝ) * B) / §16
  have u0 := K 0 om; have u1 := K 1 om; have p0 := Phi_nn 0 R a b z 0 u; have p1 := Phi_nn 0 R a b z 1 u
  --> u0 : |lam * (ρ * tw (E R a 23) v 65536) * cf R a b z u * Phi 0 R a b z 0 u * (↑f / ↑f0)| ≤ 1
  --> u1 : |lam * (ρ * tw (E R a 23) v 65536) * cf R a b z u * Phi 0 R a b z 1 u * (↑f / ↑f0)| ≤ 1
  --> p0 : 0 ≤ Phi 0 R a b z 0 u;  p1 : 0 ≤ Phi 0 R a b z 1 u
  rw [abs_le] at u0 u1; rw [uu]
  --> u0 : -1 ≤ … ∧ lam * (ρ * tw (E R a 23) v 65536) * cf R a b z u * Phi 0 R a b z 0 u * (↑f / ↑f0) ≤ 1
  --> u1 : -1 ≤ … ∧ lam * (ρ * tw (E R a 23) v 65536) * cf R a b z u * Phi 0 R a b z 1 u * (↑f / ↑f0) ≤ 1
  --> ⊢ lam * (ρ * (↑f / ↑f0) * tw (E R a 23) v 65536) * (cf R a b z u * (Phi 0 R a b z 1 u - Phi 0 R a b z 0 u)) ≤ 1
  rcases le_total 0 (lam * (ρ * tw (E R a 23) v §16) * cf R a b z u * (f / f0)) with h | h <;> nlinarith only [h, p0, p1, u0.1, u1.2]
lemma Dk.micro (h : Dk R a (desc q t S[a])) (hs : Sh q t) (hq : q / 2 = 1) {rem} (hr : rem ≤ §24) : Ex (ix + 8) (Adv R q t (FS R q t a (desc q t S[a]) rem)) ix
    (fun d => sSel R q t a ix (selS R q t a S[a] rem (randint d ix §40)) d) (1 - FS R q t a (desc q t S[a]) rem * (lam * share q t * TV (q / 8) R a (desc q t S[a]) / §24)) := by
  have e : q ≠ 4 ∧ q / 8 = 0 ∧ 2 ≤ q ∧ q ≤ 4 := om
  refine h.sel hs rfl hr _ (fun _ => skip_ex) fun sel u v w => ⟨sB2 R q t a ix sel, ?_, ?_⟩
  --> sel : ℕ;  u : sf sel = FS R q t a (desc q t (E R a 21)) rem;  v : scl sel ≠ 3;  w : 0 < sf sel
  --> ⊢ sSel R q t a ix sel = Numerics.prop R a (desc q t (E R a 21)) (scl sel) ix (sB2 R q t a ix sel)
  · ext d; /-> d : Draw  ⊢ sSel R q t a ix sel d = Numerics.prop R a (desc q t (E R a 21)) (scl sel) ix (sB2 R q t a ix sel) d -/ simp only [sSel, v, e, and_self, sB1, wb_eq, wz_eq, Numerics.prop, ↓reduceIte]
  --> sel : ℕ;  u : sf sel = FS R q t a (desc q t (E R a 21)) rem;  v : scl sel ≠ 3;  w : 0 < sf sel
  --> ⊢ Cont R q t a (desc q t (E R a 21)) sel (ix + 8) ix … (sB2 R q t a ix sel)
  intro b v z ρ r er c k
  --> b v z : ℕ;  ρ : ℝ;  r : ℕ;  er : rhoS R q t a b (E R a 21) (E R b 21) (desc q t (E R a 21)) sel z = r
  --> c : Cand R a b z ρ r;  k : dX (desc q t (E R a 21)) ≤ zn z → Env (q / 8) R a b z 65536 ρ
  --> ⊢ Ex (ix + 8) … (ix + 4) (sB2 R q t a ix sel b v z) (1 - (if dX (desc q t (E R a 21)) ≤ zn z then lam * ρ else 0) * tv (uu (q / 8) R a b z) (E R a 23) (P1' (q / 8) R a b z r) (vrest (E R a 21) (E R b 21) v))
  unfold sB2; simp only [e, wrho_eq, false_or, if_false, er, ← u] at k ⊢
  --> k : dX (desc q t (E R a 21)) ≤ zn z → Env 0 R a b z 65536 ρ
  --> ⊢ Ex (ix + 8) (Adv R q t (sf sel)) (ix + 4) (fun d => sB3 R q a ix sel b v z r (if dX (desc q t (E R a 21)) ≤ zn z then P1' 0 R a b z r else 0) d) (1 - … * tv (uu 0 R a b z) (E R a 23) (P1' 0 R a b z r) (vrest (E R a 21) (E R b 21) v))
  have B (p hp) := c.b3 (ix := ix) (t := t) (v := v) (p := p) e.2.2 hp w ((wadv_eq ..).trans (if_neg om))
  --> B : ∀ p ≤ 65536, Env 0 R a b z p (ρ * (↑(sf sel) / ↑(sf sel))) → Ex (ix + 8) (Adv R q t (sf sel)) (ix + 4) (sB3 R q a ix sel b v z r p) (1 - lam * (ρ * (↑(sf sel) / ↑(sf sel))) * tv (uu 0 R a b z) (E R a 23) p (vrest (E R a 21) (E R b 21) v))
  rw [div_self pos, mul_one] at B
  --> B : ∀ p ≤ 65536, Env 0 R a b z p ρ → Ex (ix + 8) (Adv R q t (sf sel)) (ix + 4) (sB3 R q a ix sel b v z r p) (1 - lam * ρ * …)
  split_ifs with l
  --> l : dX (desc q t (E R a 21)) ≤ zn z
  --> ⊢ Ex (ix + 8) (Adv R q t (sf sel)) (ix + 4) (fun d => sB3 R q a ix sel b v z r (P1' 0 R a b z r) d) (1 - lam * ρ * …)
  · exact B _ (P1_bd ..).2 (c.env fun _ => k l)
  --> l : ¬dX (desc q t (E R a 21)) ≤ zn z
  --> ⊢ Ex (ix + 8) (Adv R q t (sf sel)) (ix + 4) (fun d => sB3 R q a ix sel b v z r 0 d) (1 - 0 * …)
  · simpa [tv] using B 0 om (by simp [Env, tw])
def cval (R : ℕ → ℕ → ℕ) (i v : ℕ) := let a := own 1 i; let b := dlo (TD 0 i)
  if v < area (dX (TD 0 i)) * fng S[b] then hf a b / fng S[b] * RS (uu 0 R a b (corez (fng S[b]) v)) else 0
lemma Tk.core (h : Tk n 4 t) (hi : i < §24) : let U (i) := lam * NM / 4096 * cval R (Numerics.own 4 t) (t - off 4 (Numerics.own 4 t) + cnt 4 (Numerics.own 4 t) * (i / 4096))
    ∃ f, i + f ≤ §24 ∧ (∀ j < f, U (i + j) = U i) ∧ Ex (ix + 8) (Adv R 4 t f) ix (sSel R 4 t (owner 4 t) ix (selX t (§24 - i))) (1 - f * U i) := by
  obtain ⟨u, ea⟩ := h.td om
  --> u : Numerics.own 4 t < NSL (2 * (4 / 8) + 1)
  --> ea : Numerics.own (2 * (4 / 8) + 1) (Numerics.own 4 t) = owner 4 t
  obtain ⟨la, lb, k, e⟩ := lib_dk R 0 om u ea
  --> la : owner 4 t < NL;  lb : dlo (TD 0 (Numerics.own 4 t)) ≤ owner 4 t
  --> k : Dk R (owner 4 t) (TD 0 (Numerics.own 4 t))
  --> e : Pset R (owner 4 t) (TD 0 (Numerics.own 4 t)) = Ico (dlo (TD 0 (Numerics.own 4 t))) (dhi (TD 0 (Numerics.own 4 t)))
  have p := (k.pr (e ▸ left_mem_Ico.2 (task_ok (h := 0) om u).2.1)).1
  --> p : Pr R (owner 4 t) (dlo (TD 0 (Numerics.own 4 t)))
  have eD (S) : desc 4 t S = TD 0 (Numerics.own 4 t) := by simp [desc_eq]
  simp only [selX_eq, cval, show Numerics.own 1 _ = _ from ea, Nat.sub_sub_self hi.le, ← E_lib (R := R) (lb.trans_lt la)]
  clear e k u ea
  generalize owner 4 t = a, eb : dlo _ = b at *
  --> a b : ℕ;  eb : dlo (TD 0 (Numerics.own 4 t)) = b;  la : a < NL;  lb : b ≤ a;  p : Pr R a b  ⊢ (long)
  generalize ev : t - _ + _ * (i / 4096) = v
  --> v : ℕ;  ev : t - off 4 (Numerics.own 4 t) + cnt 4 (Numerics.own 4 t) * (i / 4096) = v  ⊢ (long)
  by_cases l : v < area (dX (TD 0 (Numerics.own 4 t))) * fng S[b] <;> simp only [l, ↓reduceIte]; swap
  --> l : ¬v < area (dX (TD 0 (Numerics.own 4 t))) * fng (E R b 21)  ⊢ (long)
  · obtain ⟨s1, s2, -⟩ := sel_dec 0 (c := 3) (f := §24 - i) om om
    --> s1 : sf (mksel 0 3 (16777216 - i)) = 16777216 - i;  s2 : scl (mksel 0 3 (16777216 - i)) = 3  ⊢ (long)
    refine ⟨§24 - i, om, fun j _ => ?_, (skip_ex s1 s2).mono om sp⟩
    --> j : ℕ;  x✝ : j < 16777216 - i
    --> ⊢ (lam * ↑NM / 4096 * if t - off 4 (Numerics.own 4 t) + cnt 4 (Numerics.own 4 t) * ((i + j) / 4096) < area (dX (TD 0 (Numerics.own 4 t))) * fng (E R b 21) then hf a b / ↑(fng (E R b 21)) * RS (uu 0 R a b (corez (fng (E R b 21)) (t - off 4 (Numerics.own 4 t) + cnt 4 (Numerics.own 4 t) * ((i + j) / 4096)))) else 0) = lam * ↑NM / 4096 * 0
    rw [if_neg fun h => l (lt_of_le_of_lt (by rw [← ev]; gcongr; omega) h)]
  --> l : v < area (dX (TD 0 (Numerics.own 4 t))) * fng (E R b 21)  ⊢ (long)
  generalize e0 : _ % 4096 + 1 = f0
  --> f0 : ℕ;  e0 : (16777216 - i - 1) % 4096 + 1 = f0  ⊢ (long)
  obtain ⟨s1, s2, s3⟩ := sel_dec v (c := 0) (f := f0) om om
  --> s1 : sf (mksel v 0 f0) = f0;  s2 : scl (mksel v 0 f0) = 0;  s3 : sr (mksel v 0 f0) = v  ⊢ (long)
  generalize mksel v 0 f0 = sel at *; subst s1
  --> sel : ℕ;  s2 : scl sel = 0;  s3 : sr sel = v;  e0 : (16777216 - i - 1) % 4096 + 1 = sf sel  ⊢ (long)
  have ng := p.hb.ngs; have h0 : 0 < sf sel := om; have := lg_le (om : fng S[b] ≤ 2 ^ 3)
  --> ng : fng (E R b 21) = 1 ∨ fng (E R b 21) = 2 ∨ fng (E R b 21) = 4 ∨ fng (E R b 21) = 8
  --> this : lg (fng (E R b 21)) ≤ 3 * 97551793252584 + 524288  ⊢ (long)
  have c : Cand R a b (corez (fng S[b]) v) (NM * sf sel * hf a b / 2 ^ 12 / fng S[b]) (rhoX t a b S[b] sel) := by
    rw [rhoX_eq, LN_eq]; /-> ⊢ Cand R a b (corez (fng (E R b 21)) v) … (36028797018963968 + lg NM + lg (sf sel) - (1170621519030996 + lg (fng (E R b 21)) + half a b)) -/ exact ⟨p, lb, corez_lt om _, (((((apN Nm.gt).mul (apN h0)).mul (ap_hf a b)).div (ap2 12)).div (apN om)).mono, om⟩
  obtain ⟨u, w⟩ := c.envX la h0 rfl
  have B (v) := c.b3 (q := 4) (t := t) (ix := ix) (v := v) om (P1_bd ..).2 h0 rfl w
  generalize wadv _ _ _ _ _ _ _ _ _ _ _ _ = f at *
  --> f : ℕ;  u : f ≤ sf sel
  --> w : Env 0 R a b (corez (fng (E R b 21)) v) (P1' 0 R a b (corez (fng (E R b 21)) v) (rhoX t a b (E R b 21) sel)) (↑NM * ↑(sf sel) * hf a b / 2 ^ 12 / ↑(fng (E R b 21)) * (↑f / ↑(sf sel)))
  --> ⊢ (long)
  refine ⟨f, om, fun j _ => by rw [(om : (i + j) / 4096 = i / 4096), ev, if_pos l], .congr (.mono (Ex.avg (i := ix + 2) _ _ (p.vr (E R a 23)) (fun v _ => (B v).mono om le_rfl) ?_) om le_rfl) fun d => ?_⟩
  · unfold vrange vrest; rw [← mul_sum, sum_dm _ _ fun v _ => tv _ _ _ v]; simp only [← mul_sum, sum_const, nsmul_eq_mul, card_range]; rw [uu_sum]; push_cast; apply le_of_eq; clear * - h0; field_simp; /-> ⊢ ↑(tlen (E R a 23)) * 256 * 65536 * ↑(fn (E R b 21)) * ↑(fn (E R a 21)) * ↑f * lam * ↑NM * hf a b * RS (uu 0 R a b (corez (fng (E R b 21)) v)) * 2 ^ 12 / ↑(fng (E R b 21)) = ↑(tlen (E R a 23)) * ↑(fn (E R b 21)) * ↑(fn (E R a 21)) * ↑f * lam * ↑NM * 4096 * hf a b * RS (uu 0 R a b (corez (fng (E R b 21)) v)) * 16777216 / ↑(fng (E R b 21)) -/ ring
  --> d : Draw
  --> ⊢ sSel R 4 t a ix sel d = sB3 R 4 a ix sel b (randint d (ix + 2) (vrange (E R a 21) (E R b 21) (E R a 23))) (corez (fng (E R b 21)) v) (rhoX t a b (E R b 21) sel) (P1' 0 R a b (corez (fng (E R b 21)) v) (rhoX t a b (E R b 21) sel)) d
  simp [sSel, s2, s3, sB1, sB2, wb_eq, wz_eq, wrho_eq, eD, eb]

end Numerics
end
end

section -- U.Unary

/-! The other tasks: a particle passes to the next step, or pays its debt. -/
noncomputable section
open Real Finset Chance
namespace Numerics
variable [Fx] [Sz] [Nm] {R : ℕ → ℕ → ℕ} {a b z q t r v n i j f ix sel k e pk rem : ℕ} {u y : ℝ} {Q : Ch}
lemma scaled_ge (h : §47 * En k u Q ≤ e) (l pk : ℕ) : L (l - §55) * DD k u Q ≤ L (scaled l (pmu pk) e - §55) * DD k u ((pmu pk : ℝ) • Q) := by
  have p : 1 ≤ pmu pk := om
  generalize pmu pk = μ at *
  --> μ : ℕ;  p : 1 ≤ μ
  --> ⊢ L (↑l - 36028797018963968) * DD k u Q ≤ L (↑(scaled l μ e) - 36028797018963968) * DD k u (↑μ • Q)
  have := DD_nn k u ((μ : ℝ) • Q); have := L_pos (l - §55)
  --> this✝ : 0 ≤ DD k u (↑μ • Q);  this : 0 < L (↑l - 36028797018963968)
  have a := (((apL (l - §55)).ub.mul (exp_ub (x := (μ * μ - 1 : ℕ) * En k u Q) (a := ((μ * μ - 1) * e : ℕ)) (by push_cast; grw [← h]; linarith))).div (apN (x := μ * μ) pos).lo).mono
    (b := scaled l μ e - §55) (by rw [scaled_eq]; /-> ⊢ ↑l - 36028797018963968 + 0 + ↑((μ * μ - 1) * e) - (↑(lg (μ * μ)) - 524288) ≤ ↑(l + (μ * μ - 1) * e + 524288 - lg (μ * μ)) - 36028797018963968 -/ omega)
  --> a : Ub (L (↑l - 36028797018963968) * rexp (↑(μ * μ - 1) * En k u Q) / ↑(μ * μ)) (↑(scaled l μ e) - 36028797018963968)
  grw [← a.le, (le_div_iff₀' pos).2 (DD_scale k u Q (μ := μ) (mod_cast p)), Nat.cast_pred pos]; push_cast; ring_nf; /-> ⊢ L (-36028797018963968 + ↑l) * rexp (↑μ ^ 2 * En k u Q - En k u Q) * DD k u (↑μ • Q) * (↑μ)⁻¹ ^ 2 ≤ L (-36028797018963968 + ↑l) * rexp (↑μ ^ 2 * En k u Q - En k u Q) * DD k u (↑μ • Q) * (↑μ)⁻¹ ^ 2 -/ rfl
def wv (R : ℕ → ℕ → ℕ) (q a : ℕ) (u : ℝ) := if q = 6 then poly (LB a 28) u else WW R a u
def wd (R : ℕ → ℕ → ℕ) (q a : ℕ) (u : ℝ) := wv R q a u * DD k[a] u (QQ R a)
def unv (R : ℕ → ℕ → ℕ) (q a : ℕ) := if q = 6 then RS (wd R q a) else wd R q a 1
lemma in_last : InS 268435455 1 := ⟨nn, nn, nn⟩
lemma Ok.unw (h : Ok R a) (hs : Sh q t) (r0 : 0 < r) (H : q = 6 ∧ a < NL ∧ InS j u ∧ pmu pk = 1 ∨ q ≠ 6 ∧ u = 1) :
    share q t * 2 ^ 16 / r * wd R q a u ≤ Val (wWU R q t a S[a] r j pk) * DD k[a] u ((pmu pk : ℝ) • QQ R a) := by
  have B (w) : Bn w (uval R w q a j) (wv R q a u) := by
    rw [uval_eq, wv]; rcases H with ⟨e, l, k, -⟩ | ⟨e, rfl⟩ <;> simp only [e, ↓reduceIte]; /-> e : q = 6;  l : a < NL;  k : InS j u  ⊢ Bn w (pball w (LB a 28) (LB a 29) j) (poly (LB a 28) u) -/ exacts [(lib_q l).2.1 _ _ _ k, h.wt in_last w]
  have := DD_nn k[a] u (QQ R a)
  --> this : 0 ≤ DD (fk (E R a 21)) u (QQ R a)
  grw [wd, mul_left_comm, ← mul_assoc, (B 0).upr (p := lsh q t + 1560828692041328) (n := §55 + lg r) ((B 1).opt (uval R 0 q a j % 2 = 1)) ((hs.1.mul (ap2 16)).div (apN r0)).mono]
  --> ⊢ Val (upr (uval R 0 q a j) (if uval R 0 q a j % 2 = 1 then uval R 1 q a j else 0) (lsh q t + 1560828692041328) (36028797018963968 + lg r)) * DD (fk (E R a 21)) u (QQ R a) ≤ …
  simp only [wWU_eq]; generalize upr _ _ _ _ = x; split_ifs with e; /-> x : ℕ;  e : pmu pk = 1  ⊢ Val x * DD (fk (E R a 21)) u (QQ R a) ≤ Val x * DD (fk (E R a 21)) u (↑(pmu pk) • QQ R a) -/ simp [e]
  --> x : ℕ;  e : ¬pmu pk = 1
  --> ⊢ Val x * DD (fk (E R a 21)) u (QQ R a) ≤ Val (scaled (x / 2) (pmu pk) (E R a 19 + er (E R a 21)) * 2) * …
  obtain ⟨-, rfl⟩ := H.resolve_left om
  --> H : q = 6 ∧ a < NL ∧ InS j 1 ∧ pmu pk = 1 ∨ q ≠ 6 ∧ 1 = 1
  --> B : ∀ (w : ℕ), Bn w (uval R w q a j) (wv R q a 1);  this : 0 ≤ DD (fk (E R a 21)) 1 (QQ R a)
  --> ⊢ Val x * DD (fk (E R a 21)) 1 (QQ R a) ≤ … * DD (fk (E R a 21)) 1 (↑(pmu pk) • QQ R a)
  grw [Val_even, ← scaled_ge (by simpa [En_eq (h.k.trans om)] using h.en.2.2.1.bd.2), (Val_ub x).le]; /-> ⊢ L (↑x / 2 - 36028797018963968) * DD (fk (E R a 21)) 1 (QQ R a) ≤ L (↑(x / 2) - 36028797018963968) * DD (fk (E R a 21)) 1 (QQ R a) -/ rfl
lemma Ok.micro (h : Ok R a) (hs : Sh q t) (hq : q = 6 ∧ a < NL ∨ q < 2) (hr : rem ≤ §24) :
    ∃ f ≤ rem, Ex (ix + 8) (Adv R q t f) ix (fun d => sSel R q t a ix (selU R q t a S[a] rem (randint d ix §40)) d) (exp (-(f * (lam * share q t * unv R q a / §24)))) := by
  obtain ⟨r, e, r0, b⟩ : ∃ r : ℕ, (∀ u, selU R q t a S[a] rem u = let f := min rem (§40 / r); if u < f * r then mksel r 0 f else mksel 0 3 f) ∧ 0 < r ∧
      ∀ u, I01 u → (q ≠ 6 → u = 1) → lam * (share q t * 2 ^ 16 / r * wd R q a u) ≤ 1 := by
    simp -zeta only [selU_eq]; extract_lets A0 A1 A2 x w db lo r
    --> A0 A1 A2 x w db lo r : ℕ
    --> ⊢ ∃ r_1, (∀ (u : ℕ), (if u < f✝ * r then mksel r 0 f✝ else mksel 0 3 f✝) = have f := min rem (1099511627776 / r_1); if u < f * r_1 then mksel r_1 0 f else mksel 0 3 f) ∧ 0 < r_1 ∧ ∀ (u : ℝ), I01 u → (q ≠ 6 → u = 1) → lam * (share q t * 2 ^ 16 / ↑r_1 * wd R q a u) ≤ 1
    refine ⟨r, fun _ => rfl, lt_max_of_lt_left (exU_pos _), fun u hu e => ?_⟩
    --> u : ℝ;  hu : I01 u;  e : q ≠ 6 → u = 1  ⊢ lam * (share q t * 2 ^ 16 / ↑r * wd R q a u) ≤ 1
    have U : Ub _ (db - §55) := h.en.dbar hu fun l => by rw [if_neg om, e om]; /-> l : (if q = 6 then 268435456 else 268435455) < 268435456  ⊢ InS 268435455 1 -/ exact in_last
    --> U : Ub (DD (fk (E R a 21)) u (QQ R a)) (↑db - 36028797018963968)
    have W : Ub (wv R q a u) (x / 2 - §55) := by unfold wv x; split_ifs with c; /-> c : q = 6  ⊢ Ub (poly (LB a 28) u) (↑(LB a 30) / 2 - 36028797018963968) -/ exacts [(lib_q om).2.2 u hu, e c ▸ (h.wt in_last 0).ub]
    exact (ap_lam.ub.mul (((hs.1.mul (ap2 16)).ub.div ((exU_ge _).trans (Nat.cast_le.2 (le_max_left .. : lo ≤ r)))).mul (W.mul U))).one
  simp only [e]; clear e
  --> ⊢ ∃ f ≤ rem, Ex (ix + 8) (Adv R q t f) ix (fun d => sSel R q t a ix (if randint d ix 1099511627776 < min rem (1099511627776 / r) * r then mksel r 0 (min rem (1099511627776 / r)) else mksel 0 3 (min rem (1099511627776 / r))) d) …
  have f1 := min_le_left rem (§40 / r); have f2 := Nat.mul_le_of_le_div _ _ _ (min_le_right rem (§40 / r))
  --> f1 : min rem (1099511627776 / r) ≤ rem;  f2 : min rem (1099511627776 / r) * r ≤ 1099511627776
  generalize min rem _ = f at *
  --> f : ℕ;  f1 : f ≤ rem;  f2 : f * r ≤ 1099511627776
  --> ⊢ ∃ f_1 ≤ rem, Ex (ix + 8) (Adv R q t f_1) ix (fun d => sSel R q t a ix (if randint d ix 1099511627776 < f * r then mksel r 0 f else mksel 0 3 f) d) (rexp (-(↑f_1 * …)))
  obtain ⟨s1, s2, s3⟩ := sel_dec r (c := 0) (f := f) om om
  --> s1 : sf (mksel r 0 f) = f;  s2 : scl (mksel r 0 f) = 0;  s3 : sr (mksel r 0 f) = r
  generalize mksel r 0 f = sel at *
  --> sel : ℕ;  s1 : sf sel = f;  s2 : scl sel = 0;  s3 : sr sel = r
  --> ⊢ ∃ f_1 ≤ rem, Ex (ix + 8) (Adv R q t f_1) ix (fun d => sSel R q t a ix (if randint d ix 1099511627776 < f * r then sel else mksel 0 3 f) d) …
  let g := lam * (share q t * 2 ^ 16 / r * unv R q a)
  let c := if q ≠ 6 ∧ f * r = §40 then exp (-g) else 1 - g
  have eg : f * (lam * share q t * unv R q a / §24) = (f * r : ℕ) / §40 * g := by unfold g; push_cast; field_simp; /-> ⊢ ↑f * lam * share q t * unv R q a * 1099511627776 = ↑f * lam * share q t * unv R q a * 16777216 * 2 ^ 16 -/ ring
  refine ⟨f, f1, (Ex.avg (c := (f * r : ℕ) / §40 * (1 - c)) (fun u => sSel R q t a ix (if u < _ then _ else _)) (if · < f * r then 1 - c else 0) om (fun u _ => ?_) (by rw [sum_lt f2]; push_cast; linarith)).mono le_rfl ?_⟩; swap
  --> ⊢ 1 - ↑(f * r) / 1099511627776 * (1 - c) ≤ rexp (-(↑f * (lam * share q t * unv R q a / 16777216)))
  · rw [eg]; unfold c; split_ifs with l; simp [l.2]; grw [← one_sub_le_exp_neg]; /-> l : ¬(q ≠ 6 ∧ f * r = 1099511627776)  ⊢ 1 - ↑(f * r) / 1099511627776 * (1 - (1 - g)) ≤ 1 - ↑(f * r) / 1099511627776 * g -/ simp
  --> u : ℕ;  x✝ : u < 1099511627776
  --> ⊢ Ex (ix + 8) (Adv R q t f) (ix + 1) (sSel R q t a ix (if u < f * r then sel else mksel 0 3 f)) (1 - if u < f * r then 1 - c else 0)
  split_ifs; swap
  --> h✝ : ¬u < f * r  ⊢ Ex (ix + 8) (Adv R q t f) (ix + 1) (sSel R q t a ix (mksel 0 3 f)) (1 - 0)
  · obtain ⟨s1, s2, -⟩ := sel_dec 0 (c := 3) (f := f) om om
    --> s1 : sf (mksel 0 3 f) = f;  s2 : scl (mksel 0 3 f) = 3
    simpa using skip_ex s1 s2
  --> h✝ : u < f * r  ⊢ Ex (ix + 8) (Adv R q t f) (ix + 1) (sSel R q t a ix sel) (1 - (1 - c))
  unfold sSel; simp only [(om : scl sel ≠ 3 ∧ ¬(2 ≤ q ∧ q ≤ 4) ∧ q ≠ 5), if_false, sub_sub_cancel, s1, s3]
  --> ⊢ Ex (ix + 8) (Adv R q t f) (ix + 1) (fun d => if q = 6 then sU a sel (randint d (ix + 1) 268435456) 11 else sU a sel 0 (4 + hscale a (E R a 21) (E R a 17) (E R a 19) % 1024 * 16 + if f * r = 1099511627776 then 0 else 8)) c
  have W (j pk) : sW R q t a sel 0 0 j 0 0 pk = wWU R q t a S[a] r j pk := by rw [sW, if_neg om, if_neg om, s3]
  have := ap_lam.gt
  --> this : 0 < lam
  rcases hq with ⟨rfl, l⟩ | l
  --> l : a < NL;  hs : Sh 6 t
  --> b : ∀ (u : ℝ), I01 u → (6 ≠ 6 → u = 1) → lam * (share 6 t * 2 ^ 16 / ↑r * wd R 6 a u) ≤ 1
  --> eg : ↑f * (lam * share 6 t * unv R 6 a / 16777216) = ↑(f * r) / 1099511627776 * g
  --> W : ∀ (j pk : ℕ), sW R 6 t a sel 0 0 j 0 0 pk = wWU R 6 t a (E R a 21) r j pk
  --> ⊢ Ex (ix + 8) (Adv R 6 t f) (ix + 1) (fun d => if 6 = 6 then … else …) c
  · refine (Ex.avg (c := g) (fun j _ => sU a sel j 11) (fun j => lam * (share 6 t * 2 ^ 16 / r * wd R 6 a (samp (wd R 6 a) j))) (n := §28) om (fun j hj => ?_) ?_).mono le_rfl (by simp [c])
    --> j : ℕ;  hj : j < 268435456
    --> ⊢ Ex (ix + 8) (Adv R 6 t f) (ix + 1 + 1) (fun x => sU a sel j 11) (1 - lam * (share 6 t * 2 ^ 16 / ↑r * wd R 6 a (samp (wd R 6 a) j)))
    · have s := (samp_in (wd R 6 a) hj).1
      --> s : InS j (samp (wd R 6 a) j)
      refine .ret ⟨s1, out_of _ om h om s (.inl ⟨rfl, b _ s.i om, rfl⟩) ?_⟩
      --> ⊢ have W := sW R 6 t a sel 0 0 j 0 0 11; … ≤ lam * (Val W * DD (fk (E R a 21) + 11 % 8 / 4) (samp (wd R 6 a) j) (↑(pmu 11) • OldQ R a 0 0 11)) + ↑(if 11 % 16 = 1 then repPay W (E R a 21) (E R a 19) 0 0 (pmu 11 * pmu 11) else 0) / 68719476736
      dsimp only; grw [h.unw (pk := 11) hs r0 (.inl ⟨rfl, l, s, rfl⟩)]; /-> ⊢ lam * (Val (wWU R 6 t a (E R a 21) r j 11) * DD (fk (E R a 21)) (samp (wd R 6 a) j) (↑(pmu 11) • QQ R a)) ≤ lam * (Val (sW R 6 t a sel 0 0 j 0 0 11) * …) + ↑(if 11 % 16 = 1 then repPay (sW R 6 t a sel 0 0 j 0 0 11) (E R a 21) (E R a 19) 0 0 (pmu 11 * pmu 11) else 0) / 68719476736 -/ simp [W, OldQ]
    --> ⊢ ↑268435456 * g ≤ ∑ u ∈ range 268435456, lam * (share 6 t * 2 ^ 16 / ↑r * wd R 6 a (samp (wd R 6 a) u))
    simp only [← rng_def, g, unv, RS, if_true, ← mul_sum, ← sum_div]; push_cast; /-> ⊢ 268435456 * (lam * (share 6 t * 2 ^ 16 / ↑r * ((∑ i ∈ rng 268435456, wd R 6 a (samp (wd R 6 a) i)) / 268435456))) ≤ lam * (share 6 t * 2 ^ 16 / ↑r * ∑ i ∈ rng 268435456, wd R 6 a (samp (wd R 6 a) i)) -/ linarith
  --> l : q < 2
  generalize hk : 4 + _ + _ = pk
  --> pk : ℕ
  --> hk : (4 + hscale a (E R a 21) (E R a 17) (E R a 19) % 1024 * 16 + if f * r = 1099511627776 then 0 else 8) = pk
  --> ⊢ Ex (ix + 8) (Adv R q t f) (ix + 1) (fun d => if q = 6 then … else sU a sel 0 pk) c
  have l : q ≠ 6 := om
  simp only [if_neg l]; refine .ret ⟨s1, out_of (u := 0) _ om h om ⟨nn, nn, nn⟩ ((em' (f * r = §40)).imp (fun k => ⟨om, b 1 in_last.i sp, by simp [c, k, g, unv, l]⟩) fun k => ⟨om, by simp [c, k, g, unv, l]⟩) ?_⟩
  --> ⊢ have W := sW R q t a sel 0 0 0 0 0 pk; lam * (share q t * 2 ^ 16 / ↑r * wd R q a 1) ≤ lam * (Val W * DD (fk (E R a 21) + pk % 8 / 4) 0 (↑(pmu pk) • OldQ R a 0 0 pk)) + ↑(if pk % 16 = 1 then repPay W (E R a 21) (E R a 19) 0 0 (pmu pk * pmu pk) else 0) / 68719476736
  dsimp only; grw [h.unw (pk := pk) (j := 0) hs r0 (.inr ⟨l, rfl⟩)]; /-> ⊢ lam * (Val (wWU R q t a (E R a 21) r 0 pk) * DD (fk (E R a 21)) 1 (↑(pmu pk) • QQ R a)) ≤ lam * (Val (sW R q t a sel 0 0 0 0 0 pk) * …) + ↑(if pk % 16 = 1 then repPay (sW R q t a sel 0 0 0 0 0 pk) (E R a 21) (E R a 19) 0 0 (pmu pk * pmu pk) else 0) / 68719476736 -/ simp [W, OldQ, (om : pk % 8 = 4 ∧ pk % 16 ≠ 1), DD_succ (h.k.trans om)]

lemma exp_near {A B m x : ℝ} (a : m ≤ A) (b : m ≤ B) (h : |A - B| ≤ x ∨ 1 ≤ x) : |exp (-A) - exp (-B)| ≤ exp (-m) * x := by
  wlog l : A ≤ B; rw [abs_sub_comm] at h ⊢; /-> h : |B - A| ≤ x ∨ 1 ≤ x;  this : ∀ [Fx] [Sz] [Nm] {A B m x : ℝ}, m ≤ A → m ≤ B → |A - B| ≤ x ∨ 1 ≤ x → A ≤ B → |rexp (-A) - rexp (-B)| ≤ rexp (-m) * x;  l : ¬A ≤ B  ⊢ |rexp (-B) - rexp (-A)| ≤ rexp (-m) * x -/ exact this b a h lin
  --> l : A ≤ B
  rw [abs_of_nonpos lin] at h; rw [abs_of_nonneg (by simpa)]
  --> h : -(A - B) ≤ x ∨ 1 ≤ x  ⊢ rexp (-A) - rexp (-B) ≤ rexp (-m) * x
  have : 0 ≤ x := by rcases h with _ | _ <;> linarith
  grw [a]; rcases h with h | h; grw [exp_dif, ← h]; linarith; grw [← h]; /-> h : 1 ≤ x  ⊢ rexp (-A) - rexp (-B) ≤ rexp (-A) * 1 -/ linarith [exp_pos (-B)]
lemma Ok.rep (h : Ok R a) (hz : z < §60) (hu : I01 u) (w μ : ℕ) (e : b = a) : lam * L (w - §55) * (bb k[a] u ((μ : ℝ) • MQ R a b z 0) + bb k[a] u ((μ : ℝ) • MQ R a b z 1) - 2 * bb k[a] u ((μ : ℝ) • QQ R a) ^ 2) * 2 ^ 36 ≤
    repPay (w * 2) S[a] (E R a 19) CJ CR[3] (μ * μ) := by
  subst b
  --> ⊢ lam * L (↑w - 36028797018963968) * (bb (fk (E R a 21)) u (↑μ • MQ R a a z 0) + bb (fk (E R a 21)) u (↑μ • MQ R a a z 1) - …) * 2 ^ 36 ≤ ↑(repPay (w * 2) (E R a 21) (E R a 19) (cross R a a (E R a 21) (E R a 21) (2 * fk (E R a 21)) z) (cross R a a (E R a 21) (E R a 21) (2 * fk (E R a 21) + 3) z) (μ * μ))
  have k := h.k
  --> k : fk (E R a 21) < 35
  have c0 := Pr.c0 ⟨h, h, rfl⟩ hz; have c1 := cross_odd (k := k[a]) h.sh h.sh hz om 1 om
  --> c0 : |sv (sadd (cross R a a (E R a 21) (E R a 21) (2 * fk (E R a 21)) z) (cross R a a (E R a 21) (E R a 21) (2 * fk (E R a 21) + 3) z)) - 70368744177664 * ((BB (2 * fk (E R a 21) + 1)) (QQ R a)) ((τ z) (QQ R a))| ≤ NQ (E R a 21) * NQ (E R a 21) * ↑(ER (fk (E R a 21)))
  --> c1 : |sv (cross R a a (E R a 21) (E R a 21) (2 * (fk (E R a 21) + 1) + 1) z) - 70368744177664 * ((BB (2 * (fk (E R a 21) + 1) + 1)) (QQ R a)) ((τ z) (QQ R a))| ≤ NQ (E R a 21) * NQ (E R a 21) * ↑(ER (fk (E R a 21)))
  grw [abs_sub_comm, ← abs_sub_abs_le_abs_sub, ← sq, ← er_val, sub_le_iff_le_add'] at c0 c1
  --> c0 : |…| ≤ |sv (sadd (cross R a a (E R a 21) (E R a 21) (2 * fk (E R a 21)) z) (cross R a a (E R a 21) (E R a 21) (2 * fk (E R a 21) + 3) z))| + ↑(er (E R a 21))
  --> c1 : |…| ≤ |sv (cross R a a (E R a 21) (E R a 21) (2 * (fk (E R a 21) + 1) + 1) z)| + ↑(er (E R a 21))
  rw [show 2 * k[a] + 3 = 2 * (k[a] + 1) + 1 by omega] at c0 ⊢
  --> c0 : … ≤ |sv (sadd … (cross R a a (E R a 21) (E R a 21) (2 * (fk (E R a 21) + 1) + 1) z))| + ↑(er (E R a 21))
  --> ⊢ … ≤ ↑(repPay (w * 2) (E R a 21) (E R a 19) … (cross R a a (E R a 21) (E R a 21) (2 * (fk (E R a 21) + 1) + 1) z) (μ * μ))
  grw [sv_sadd, abs_add_le] at c0; simp only [sv_abs, abs_le] at c0 c1
  --> c0 : -(↑(cross R a a (E R a 21) (E R a 21) (2 * fk (E R a 21)) z / 2) + ↑(cross R a a (E R a 21) (E R a 21) (2 * (fk (E R a 21) + 1) + 1) z / 2) + ↑(er (E R a 21))) ≤ … ∧ 70368744177664 * ((BB (2 * fk (E R a 21) + 1)) (QQ R a)) ((τ z) (QQ R a)) ≤ ↑(cross R a a (E R a 21) (E R a 21) (2 * fk (E R a 21)) z / 2) + ↑(cross R a a (E R a 21) (E R a 21) (2 * (fk (E R a 21) + 1) + 1) z / 2) + ↑(er (E R a 21))
  --> c1 : -(↑(cross R a a (E R a 21) (E R a 21) (2 * (fk (E R a 21) + 1) + 1) z / 2) + ↑(er (E R a 21))) ≤ … ∧ 70368744177664 * ((BB (2 * (fk (E R a 21) + 1) + 1)) (QQ R a)) ((τ z) (QQ R a)) ≤ ↑(cross R a a (E R a 21) (E R a 21) (2 * (fk (E R a 21) + 1) + 1) z / 2) + ↑(er (E R a 21))
  generalize cross R a a _ _ (_ + 1) z = c, cross R a a _ _ (2 * _) z = J at *
  --> c J : ℕ
  --> c0 : -(↑(J / 2) + ↑(c / 2) + ↑(er (E R a 21))) ≤ … ∧ … ≤ ↑(J / 2) + ↑(c / 2) + ↑(er (E R a 21))
  --> c1 : -(↑(c / 2) + ↑(er (E R a 21))) ≤ … ∧ … ≤ ↑(c / 2) + ↑(er (E R a 21))
  --> ⊢ … ≤ ↑(repPay (w * 2) (E R a 21) (E R a 19) J c (μ * μ))
  have M (k s) : EE k (MQ R a a z s) = 2 * EE k (QQ R a) + sg s * BB (2 * k + 1) (QQ R a) (τ z (QQ R a)) := by rw [EE, EE, BB_MQ]; /-> ⊢ (((BB (2 * k + 1)) (QQ R a)) (QQ R a) + 2 * sg s * … + ((BB (2 * k + 1)) (QQ R a)) (QQ R a)) / 2 = 2 * (((BB (2 * k + 1)) (QQ R a)) (QQ R a) / 2) + sg s * ((BB (2 * k + 1)) (QQ R a)) ((τ z) (QQ R a)) -/ ring
  simp only [repPay_eq, bb, En_smul, sq (μ : ℝ), ← Nat.cast_mul]; generalize μ * μ = n
  --> n : ℕ
  --> ⊢ lam * L (↑w - 36028797018963968) * (rexp (-(↑n * En (fk (E R a 21)) u (MQ R a a z 0))) + rexp (-(↑n * En (fk (E R a 21)) u (MQ R a a z 1))) - 2 * rexp (-(↑n * En (fk (E R a 21)) u (QQ R a))) ^ 2) * 2 ^ 36 ≤ ↑(exU (w * 2 / 2 + LAM + 3511864559190140 + 2 * (n * (c / 2 + er (E R a 21))) + 2 * min 4487382489618818 (lg (n * (J / 2 + c / 2 + er (E R a 21)))) - (8974764979237636 + 2 * (n * (E R a 19 - er (E R a 21))))))
  have e1 := h.en.2.2.1.bd.1
  --> e1 : ↑(E R a 19 - er (E R a 21)) ≤ 140737488355328 * EE (fk (E R a 21) + 1) (QQ R a)
  generalize E R a 19 - _ = A at *
  --> A : ℕ;  e1 : ↑A ≤ 140737488355328 * EE (fk (E R a 21) + 1) (QQ R a)
  --> ⊢ … ≤ ↑(exU (… - (8974764979237636 + 2 * (n * A))))
  generalize hN : n * (J / 2 + c / 2 + er S[a]) = N
  --> N : ℕ;  hN : n * (J / 2 + c / 2 + er (E R a 21)) = N
  --> ⊢ … ≤ ↑(exU (… + 2 * min 4487382489618818 (lg N) - (8974764979237636 + 2 * (n * A))))
  have m (s) : (n * A - n * ((c / 2 : ℕ) + er S[a])) / §47 ≤ n * En k[a] u (MQ R a a z s) / 2 := by
    grw [← (En_bd om hu _).1, M]; rcases sg_cases s with c | c <;> rw [c.2]; linear_combination (n : ℝ) * (e1 + c1.1) / §47; linear_combination (n : ℝ) * (e1 + c1.2) / §47
  have U := Ub.mk ((exp_near (x := L (min 4487382489618818 (lg N) + §19 + 46 - 4487382489618818)) (m 0) (m 1) ?_).trans
    ((exp_ub (a := (n * (c / 2 + er S[a]) : ℕ) - (n * A : ℕ)) (by simp only [Int.cast_sub, Int.cast_natCast]; push_cast; linarith only)).mul (apL _).ub).le)
  --> U : Ub (rexp (-(↑n * En (fk (E R a 21)) u (MQ R a a z 0) / 2)) - rexp (-(↑n * En (fk (E R a 21)) u (MQ R a a z 1) / 2))) (↑(n * (c / 2 + er (E R a 21))) - ↑(n * A) + (↑(min 4487382489618818 (lg N)) + 524288 + 46 - 4487382489618818 + 0))
  · refine ((((ap_lam.mul (apL (w - §55))).ub.mul (U.mul U)).mul (ap2 36).ub).eq ?_).exU
    --> ⊢ lam * L (↑w - 36028797018963968) * ((rexp (-(↑n * En (fk (E R a 21)) u (MQ R a a z 0) / 2)) - rexp (-(↑n * En (fk (E R a 21)) u (MQ R a a z 1) / 2))) * (rexp (-(↑n * En (fk (E R a 21)) u (MQ R a a z 0) / 2)) - rexp (-(↑n * En (fk (E R a 21)) u (MQ R a a z 1) / 2)))) * 2 ^ 36 = …
    simp only [mul_sub, sub_mul, sq, ← exp_add, En_eq (om : k[a] < 38), M, sg_zero, sg_one]; ring_nf
  --> ⊢ |↑n * En (fk (E R a 21)) u (MQ R a a z 0) / 2 - ↑n * En (fk (E R a 21)) u (MQ R a a z 1) / 2| ≤ L (↑(min 4487382489618818 (lg N)) + 524288 + 46 - 4487382489618818) ∨ 1 ≤ L (↑(min 4487382489618818 (lg N)) + 524288 + 46 - 4487382489618818)
  rcases le_total 4487382489618818 (lg N) with l | l; /-> l : 4487382489618818 ≤ lg N -/ exact .inr (L_zero ▸ L_mono om)
  --> l : lg N ≤ 4487382489618818
  refine .inl (le_trans ?_ ((ubN N).div (ap2 46).lo).mono.le)
  --> ⊢ |↑n * En (fk (E R a 21)) u (MQ R a a z 0) / 2 - ↑n * En (fk (E R a 21)) u (MQ R a a z 1) / 2| ≤ ↑N / 2 ^ 46
  simp only [En_eq (om : k[a] < 38), M, sg_zero, sg_one, ← hN, abs_le]; push_cast
  have p := (J / 2).cast_nonneg (α := ℝ)
  --> p : 0 ≤ ↑(J / 2)  ⊢ (long)
  exact ⟨by linear_combination (n : ℝ) * hu.mix c0.1 (add_le_add c1.1 (neg_nonpos.2 p)) / §46, by linear_combination (n : ℝ) * hu.mix c0.2 (add_le_add c1.2 p) / §46⟩
lemma roulette {W db : ℕ} (h : Ub y (db - §55)) : let P := debtP db (debt W db)
    1 - P / §16 * (1 - exp (-(2 * lam * L (debtW W db - §55) * y ^ 2))) ≤ exp (-(lam * L (debt W db - §55) / 2 * y ^ 2)) := by
  simp only [debtW_eq]; generalize debt W db = k
  --> k : ℕ
  --> ⊢ 1 - ↑(debtP db k) / 65536 * (1 - rexp (-(2 * lam * L (↑(k + 1372122264097767 - lg (debtP db k)) - 36028797018963968) * y ^ 2))) ≤ rexp (-(lam * L (↑k - 36028797018963968) / 2 * y ^ 2))
  have e := debtP_eq db k; generalize debtP db k = P at *
  --> P : ℕ;  e : P = min 65536 (exU (k + LAM + 2 * db + 1818299699710245 - 72057594037927936))
  --> ⊢ 1 - ↑P / 65536 * (1 - rexp (-(2 * lam * L (↑(k + 1372122264097767 - lg P) - 36028797018963968) * y ^ 2))) ≤ …
  have p : 0 < P := e ▸ lt_min om (exU_pos _)
  generalize hl : k + _ - lg P = l
  --> l : ℕ;  hl : k + 1372122264097767 - lg P = l
  --> ⊢ 1 - ↑P / 65536 * (1 - rexp (-(2 * lam * L (↑l - 36028797018963968) * y ^ 2))) ≤ …
  have l0 := ap_lam.gt; have := L_pos (k - §55)
  --> l0 : 0 < lam;  this : 0 < L (↑k - 36028797018963968)
  obtain ⟨x, x0, hx⟩ : ∃ x, 0 ≤ x ∧ P / §16 * x = lam * L (k - §55) / 2 * y ^ 2 := ⟨_, pos, mul_div_cancel₀ _ pos⟩
  have a := ((((apL (k - §55)).mul (apL 6397157000000)).mul (ap2 14)).div (apN p)).ub.mono (b := l - §55) |>.le
  --> a : L (↑k - 36028797018963968) * L 6397157000000 * 2 ^ 14 / ↑P ≤ L (↑l - 36028797018963968)
  grw [← (le_trans nn (add_one_le_exp _) : 1.045 ≤ L 6397157000000), div_le_iff₀ pos] at a
  --> a : L (↑k - 36028797018963968) * 1.045 * 2 ^ 14 ≤ L (↑l - 36028797018963968) * ↑P
  grw [← hx, ← (le_of_mul_le_mul_left (a := (P / §16 : ℝ)) (by linear_combination 1.045 * hx + lam * y ^ 2 / §15 * a) pos : 1.045 * x ≤ 2 * lam * L (l - §55) * y ^ 2)]
  --> ⊢ 1 - ↑P / 65536 * (1 - rexp (-(1.045 * x))) ≤ rexp (-(↑P / 65536 * x))
  rcases min_eq_iff.1 e.symm with ⟨rfl, -⟩ | ⟨e, -⟩; norm_num; /-> e : 65536 = min 65536 (exU (k + LAM + 2 * db + 1818299699710245 - 72057594037927936));  p : 0 < 65536;  hl : k + 1372122264097767 - lg 65536 = l;  hx : ↑65536 / 65536 * x = lam * L (↑k - 36028797018963968) / 2 * y ^ 2;  a : L (↑k - 36028797018963968) * 1.045 * 2 ^ 14 ≤ L (↑l - 36028797018963968) * ↑65536  ⊢ x ≤ 209 / 200 * x -/ linarith only [x0]
  --> e : exU (k + LAM + 2 * db + 1818299699710245 - 72057594037927936) = P
  have b : _ ≤ (P : ℝ) := e ▸ ((((ap_lam.mul (apL (k - §55))).ub.mul (h.mul h)).mul (ap2 19).ub).mul (apL (2 * (-§44 - 16))).ub).exU
  --> b : lam * L (↑k - 36028797018963968) * (y * y) * 2 ^ 19 * L (2 * (-17592186044416 - 16)) ≤ ↑P
  grw [L_dbl, ← sq, ← (le_trans nn (add_one_le_exp _) : 0.874 ≤ L (-§44 - 16))] at b
  --> b : lam * L (↑k - 36028797018963968) * y ^ 2 * 2 ^ 19 * 0.874 ^ 2 ≤ ↑P
  have x1 : x ≤ 0.082 := le_of_mul_le_mul_left (a := (P : ℝ)) (by linarith only [b, hx, P.cast_nonneg (α := ℝ)]) pos
  grw [(rg : 1.045 * x = x + 0.045 * x), exp_debt (abs_of_nonneg x0).le lin (by nlinarith only [x0, x1]), ← one_sub_le_exp_neg]; /-> ⊢ 1 - ↑P / 65536 * (1 - (1 - x)) ≤ 1 - ↑P / 65536 * x -/ simp
def dμ (R : ℕ → ℕ → ℕ) (a : ℕ) := pmu (hmu S[a] (E R a 18) * 16)
def dw (R : ℕ → ℕ → ℕ) (a : ℕ) := let e := etop S[a] (E R a 18) (E R a 19) (E R a 23); scaled (scaled (debtW (E R a 17) (E R a 25)) (dμ R a) e) (dμ R a) e
def drem (R : ℕ → ℕ → ℕ) (a i : ℕ) := if fcl S[a] = 3 ∨ E R a 16 / 8 % 2 = 0 ∨ 2 < i then 0 else if i = 0 then dbt R a else lam * L (dw R a - §55) *
  ((if i = 1 then DD k[a] (BTH R a) ((dμ R a : ℝ) • MQ R a a (hsep S[a] % §55) 1) else 0) - 2 ^ 2 * bb k[a] (BTH R a) ((dμ R a : ℝ) • QQ R a) * DD k[a] (BTH R a) ((dμ R a : ℝ) • QQ R a))
def tvl (R : ℕ → ℕ → ℕ) (q t : ℕ) := let a := owner q t; if fcl S[a] = 3 then 0 else if q < 2 ∨ q = 6 then unv R q a else TV (q / 8) R a (desc q t S[a])
def unitv (R : ℕ → ℕ → ℕ) (q t i : ℕ) := if q = 4 then lam * NM / 4096 * cval R (own 4 t) (t - off 4 (own 4 t) + cnt 4 (own 4 t) * (i / 4096))
  else if q = 5 then drem R (owner q t) i - drem R (owner q t) (i + 1) else lam * share q t * tvl R q t / §24
def US (R : ℕ → ℕ → ℕ) (q t i f : ℕ) := ∑ j ∈ rng f, unitv R q t (i + j)
lemma US_debt : US R 5 t i f = drem R (NL + t) i - drem R (NL + t) (i + f) := .trans (by simp [US, rng_def, unitv, owner_eq, add_assoc]) (sum_range_sub' (drem R (NL + t) <| i + ·) f)
lemma US_unif (h : q ≠ 4 ∧ q ≠ 5) : US R q t i f = f * (lam * share q t * tvl R q t / §24) := by simp [US, rng_def, unitv, h]
def Post (R : ℕ → ℕ → ℕ) (q t i : ℕ) (s : Scr) (c : ℝ) := i + s.adv ≤ §24 ∧ ∃ x, Out R q t s x ∧ exp (US R q t i s.adv) * x ≤ c
lemma RowOk.debt (H : RowOk R t) (ea : NL + t = a) (c : fcl S[a] ≠ 3) (hi : i < §24) : Ex (ix + 8) (Post R 5 t i) ix (fun d => sSel R 5 t a ix (selD R t S[a] (§24 - i) (randint d ix §40)) d) 1 := by
  have eR : R t = E R a := by rw [← ea, E_row]
  obtain ⟨h, -, db⟩ := H.ok (by rw [eR]; /-> ⊢ fcl (E R a 21) < 3 -/ omega)
  --> h : Ok R (NL + t)
  --> db : R t 25 = dbar (fk (R t 21)) (R t 18) (R t 19) (R t 20) (er (R t 21)) (fsl (R t 23))
  rw [ea] at h; rw [eR] at db
  --> h : Ok R a
  --> db : E R a 25 = dbar (fk (E R a 21)) (E R a 18) (E R a 19) (E R a 20) (er (E R a 21)) (fsl (E R a 23))
  have N {ix'} (l : ix' ≤ ix + 8) : Ex (ix + 8) (Post R 5 t i) ix' (sSel R 5 t a ix (mksel 0 3 (§24 - i))) (exp (drem R a i)) := by
    obtain ⟨s1, s2, -⟩ := sel_dec 0 (c := 3) (f := §24 - i) om om
    --> s1 : sf (mksel 0 3 (16777216 - i)) = 16777216 - i;  s2 : scl (mksel 0 3 (16777216 - i)) = 3
    exact .congr (.ret (x := sU a _ 0 0) ⟨by simp only [sU]; omega, 1, out_none rfl le_rfl, by simp [US_debt, ea, sU, s1, Nat.add_sub_cancel' hi.le, drem.eq_1 R a §24]⟩) fun _ => if_pos s2
  simp only [selD_eq, eR]
  --> ⊢ Ex (ix + 8) (Post R 5 t i) ix (fun d => sSel R 5 t a ix (if E R a 16 / 8 % 2 = 0 ∨ 16777216 - i < 16777214 then mksel 0 3 (16777216 - i) else if 16777216 - i = 16777214 then mksel 3 0 (16777216 - i) else if 16777216 - i = 16777215 then mksel 2 0 1 else selD0 (E R a 17) (E R a 25) (E R a 21) (E R a 19) (16777216 - i) (randint d ix 1099511627776)) d) 1
  by_cases c1 : E R a 16 / 8 % 2 = 0 ∨ §24 - i < 16777214 <;> simp only [c1, ↓reduceIte]
  --> c1 : E R a 16 / 8 % 2 = 0 ∨ 16777216 - i < 16777214
  --> ⊢ Ex (ix + 8) (Post R 5 t i) ix (fun d => sSel R 5 t a ix (mksel 0 3 (16777216 - i)) d) 1
  · exact (N om).mono le_rfl (by rw [drem, if_pos om]; /-> ⊢ rexp 0 ≤ 1 -/ simp)
  --> c1 : ¬(E R a 16 / 8 % 2 = 0 ∨ 16777216 - i < 16777214)
  --> ⊢ Ex (ix + 8) (Post R 5 t i) ix (fun d => sSel R 5 t a ix (if 16777216 - i = 16777214 then mksel 3 0 (16777216 - i) else …) d) 1
  have B := (BTH_ok R a).1; have l0 := ap_lam.gt
  --> B : InS (fsl (E R a 23)) (BTH R a);  l0 : 0 < lam
  have U : Ub (DB R a) _ := db ▸ h.en.dbar B.i fun _ => B
  --> U : Ub (DB R a) (↑(E R a 25) - 36028797018963968)
  have e1 : §47 * En k[a] (BTH R a) (QQ R a) ≤ etop S[a] (E R a 18) (E R a 19) (E R a 23) := by
    simp only [etop_eq]; grw [← (B.lerp ..).2, ← B.i.mix h.en.2.1.bd.2 h.en.2.2.1.bd.2, En_eq (h.k.trans om)]; /-> ⊢ 140737488355328 * ((1 - BTH R a) * EE (fk (E R a 21)) (QQ R a) + BTH R a * EE (fk (E R a 21) + 1) (QQ R a)) ≤ (1 - BTH R a) * (140737488355328 * EE (fk (E R a 21)) (QQ R a)) + BTH R a * (140737488355328 * EE (fk (E R a 21) + 1) (QQ R a)) -/ linarith only
  have hz : hsep S[a] % §55 < §60 := om
  have K (r f y) {ix' x} (l : ix' ≤ ix + 8 ∧ i + f ≤ §24 ∧ r < 4) (hx : exp (drem R a i - drem R a (i + f) + -y) ≤ x) (hy : let μ := if r = 0 then 1 else dμ R a; let W := wWD R t S[a] r μ; let z := hsep S[a] % §55; let b := a
      y ≤ lam * (Val W * DD k[a] (BTH R a) ((μ : ℕ).cast (R := ℝ) • OldQ R a a z (if r = 0 then 3 else r))) + (if r = 1 then repPay W S[a] (E R a 19) CJ CR[3] (μ * μ) else 0 : ℕ) / §36) :
      Ex (ix + 8) (Post R 5 t i) ix' (sSel R 5 t a ix (mksel r 0 f)) x := by
    obtain ⟨s1, s2, s3⟩ := sel_dec r (c := 0) (f := f) om om
    --> s1 : sf (mksel r 0 f) = f;  s2 : scl (mksel r 0 f) = 0;  s3 : sr (mksel r 0 f) = r
    generalize mksel r 0 f = sel at *; subst s1 s3
    --> sel : ℕ;  s2 : scl sel = 0;  hx : rexp (drem R a i - drem R a (i + sf sel) + -y) ≤ x
    --> hy : let μ := if sr sel = 0 then 1 else dμ R a; let W := wWD R t (E R a 21) (sr sel) μ; let z := hsep (E R a 21) % 36028797018963968; let b := a; y ≤ lam * (Val W * DD (fk (E R a 21)) (BTH R a) (↑μ • OldQ R a a z (if sr sel = 0 then 3 else sr sel))) + ↑(if sr sel = 1 then … else 0) / 68719476736
    --> l : ix' ≤ ix + 8 ∧ i + sf sel ≤ 16777216 ∧ sr sel < 4
    --> ⊢ Ex (ix + 8) (Post R 5 t i) ix' (sSel R 5 t a ix sel) x
    refine .congr (.ret (x := sD R a sel) ⟨l.2.1, _, out_of y om h (fun _ => ⟨⟨h, h, rfl⟩, hz, rfl, rfl, rfl⟩) B (.inr ⟨om, rfl⟩) ?_, by rwa [← exp_add, US_debt, ea]⟩) (by simp [sSel, s2])
    generalize hk : ite (sr sel = 0) 3 _ = pk
    --> pk : ℕ;  hk : (if sr sel = 0 then 3 else sr sel + hmu (E R a 21) (E R a 18) % 1024 * 16) = pk
    --> ⊢ (long)
    simpa only [sW, OldQ, (om : a - NL = t ∧ pk % 8 / 4 = 0 ∧ ¬(2 ≤ 5 ∧ 5 ≤ 4)), (om : pk % 16 = 1 ↔ sr sel = 1), (om : pk % 8 = (if sr sel = 0 then 3 else sr sel) % 8 ∧ (if sr sel = 0 then 3 else sr sel) % 8 / 4 = 0),
      show pmu pk = if sr sel = 0 then 1 else dμ R a by rw [dμ]; omega, if_true, if_false, add_zero] using hy
  have D := drem.eq_1 R a; have T := dbt.eq_1 R a
  --> D : ∀ (i : ℕ), drem R a i = if fcl (E R a 21) = 3 ∨ E R a 16 / 8 % 2 = 0 ∨ 2 < i then 0 else if i = 0 then dbt R a else lam * L (↑(dw R a) - 36028797018963968) * ((if i = 1 then DD (fk (E R a 21)) (BTH R a) (↑(dμ R a) • MQ R a a (hsep (E R a 21) % 36028797018963968) 1) else 0) - 2 ^ 2 * bb (fk (E R a 21)) (BTH R a) (↑(dμ R a) • QQ R a) * DD (fk (E R a 21)) (BTH R a) (↑(dμ R a) • QQ R a))
  --> T : dbt R a = if fcl (E R a 21) = 3 ∨ E R a 16 / 8 % 2 = 0 then 0 else lam * L (↑(Numerics.debt (E R a 17) (E R a 25)) - 36028797018963968) / 2 * DB R a ^ 2
  simp only [c, (not_or.1 c1).1, false_or, if_false] at D T
  --> D : ∀ (i : ℕ), drem R a i = if 2 < i then 0 else …
  --> T : dbt R a = lam * L (↑(Numerics.debt (E R a 17) (E R a 25)) - 36028797018963968) / 2 * DB R a ^ 2
  simp only [wWD_eq, eR, D, OldQ] at K
  have d0 := DD_nn k[a] (BTH R a) ((dμ R a : ℝ) • QQ R a); have d1 : 0 ≤ DB R a := DD_nn ..; have w0 := L_pos (dw R a - §55)
  --> d0 : 0 ≤ DD (fk (E R a 21)) (BTH R a) (↑(dμ R a) • QQ R a)
  --> w0 : 0 < L (↑(dw R a) - 36028797018963968)
  have ew : scaled _ _ _ = _ := (dw.eq_1 R a).symm
  --> ew : scaled (scaled (debtW (E R a 17) (E R a 25)) (dμ R a) (etop (E R a 21) (E R a 18) (E R a 19) (E R a 23))) (dμ R a) (etop (E R a 21) (E R a 18) (E R a 19) (E R a 23)) = dw R a
  rcases (om : i = 2 ∨ i = 1 ∨ i = 0) with rfl | rfl | rfl <;> simp only [Nat.reduceSub, Nat.reduceEqDiff, ↓reduceIte]
  --> hi : 2 < 16777216
  --> N : ∀ {ix' : ℕ}, ix' ≤ ix + 8 → Ex (ix + 8) (Post R 5 t 2) ix' (sSel R 5 t a ix (mksel 0 3 (16777216 - 2))) (rexp (drem R a 2))
  --> c1 : ¬(E R a 16 / 8 % 2 = 0 ∨ 16777216 - 2 < 16777214)
  --> ⊢ Ex (ix + 8) (Post R 5 t 2) ix (fun d => sSel R 5 t a ix (mksel 3 0 16777214) d) 1
  · refine K _ _ (drem R a 2) om (by simp [D]) ?_
    simp only [D, Nat.reduceMod, Nat.reduceLT, Nat.reduceEqDiff, ↓reduceIte, ew, Nat.cast_zero]
    --> ⊢ lam * L (↑(dw R a) - 36028797018963968) * (0 - 2 ^ 2 * bb (fk (E R a 21)) (BTH R a) (↑(dμ R a) • QQ R a) * DD (fk (E R a 21)) (BTH R a) (↑(dμ R a) • QQ R a)) ≤ lam * (Val (negw (dw R a + 195103585980878 - dμ R a * dμ R a * etop (E R a 21) (E R a 18) (E R a 19) (E R a 23))) * DD (fk (E R a 21)) (BTH R a) (↑(dμ R a) • QQ R a)) + 0 / 68719476736
    generalize hl : dw R a + _ - _ = l
    --> l : ℕ
    --> hl : dw R a + 195103585980878 - dμ R a * dμ R a * etop (E R a 21) (E R a 18) (E R a 19) (E R a 23) = l
    --> ⊢ … ≤ lam * (Val (negw l) * …) + 0 / 68719476736
    suffices -(L (dw R a - §55) * 2 ^ 2 * bb k[a] (BTH R a) ((dμ R a : ℝ) • QQ R a)) ≤ Val (negw l) by grw [← this]; apply le_of_eq; /-> this : -(L (↑(dw R a) - 36028797018963968) * 2 ^ 2 * bb (fk (E R a 21)) (BTH R a) (↑(dμ R a) • QQ R a)) ≤ Val (negw l)  ⊢ … = lam * (-(L (↑(dw R a) - 36028797018963968) * 2 ^ 2 * bb (fk (E R a 21)) (BTH R a) (↑(dμ R a) • QQ R a)) * …) + 0 / 68719476736 -/ ring
    grw [bb, ← (exp_le_exp.2 (by push_cast [En_smul]; linear_combination dμ R a ^ 2 / §47 * e1) : L (-(dμ R a * dμ R a * etop S[a] (E R a 18) (E R a 19) (E R a 23) : ℕ)) ≤ exp (-En k[a] (BTH R a) ((dμ R a : ℝ) • QQ R a))), Val]
    --> ⊢ -(… * rexp (↑(-↑(dμ R a * dμ R a * etop (E R a 21) (E R a 18) (E R a 19) (E R a 23))) / 140737488355328)) ≤ sg (negw l) * L (↑(negw l) / 2 - 36028797018963968)
    rcases sg_cases (negw l) with s | s <;> rw [s.2]; /-> s : negw l % 2 = 0 ∧ sg (negw l) = 1  ⊢ -(L (↑(dw R a) - 36028797018963968) * 2 ^ 2 * rexp (↑(-↑(dμ R a * dμ R a * etop (E R a 21) (E R a 18) (E R a 19) (E R a 23))) / 140737488355328)) ≤ 1 * L (↑(negw l) / 2 - 36028797018963968) -/ exact (neg_nonpos.2 (by unfold L; positivity)).trans (by simp [(L_pos _).le])
    --> s : negw l % 2 = 1 ∧ sg (negw l) = -1
    --> ⊢ -(L (↑(dw R a) - 36028797018963968) * 2 ^ 2 * rexp (↑(-↑(dμ R a * dμ R a * etop (E R a 21) (E R a 18) (E R a 19) (E R a 23))) / 140737488355328)) ≤ -1 * L (↑(negw l) / 2 - 36028797018963968)
    rw [neg_one_mul, neg_le_neg_iff]; /-> ⊢ … ≤ L (↑(dw R a) - 36028797018963968) * 2 ^ 2 * rexp (↑(-↑(dμ R a * dμ R a * etop (E R a 21) (E R a 18) (E R a 19) (E R a 23))) / 140737488355328) -/ exact le_trans (L_mono om) (((apL _).mul (ap2 2)).mul (apL _)).lo
  --> hi : 1 < 16777216
  --> N : ∀ {ix' : ℕ}, ix' ≤ ix + 8 → Ex (ix + 8) (Post R 5 t 1) ix' (sSel R 5 t a ix (mksel 0 3 (16777216 - 1))) (rexp (drem R a 1))
  --> c1 : ¬(E R a 16 / 8 % 2 = 0 ∨ 16777216 - 1 < 16777214)
  --> ⊢ Ex (ix + 8) (Post R 5 t 1) ix (fun d => sSel R 5 t a ix (mksel 2 0 1) d) 1
  · exact K _ _ (drem R a 1 - drem R a 2) om (by simp [D]) (by simp [D, ew, Val_even]; apply le_of_eq; ring)
  --> hi : 0 < 16777216
  --> N : ∀ {ix' : ℕ}, ix' ≤ ix + 8 → Ex (ix + 8) (Post R 5 t 0) ix' (sSel R 5 t a ix (mksel 0 3 (16777216 - 0))) (rexp (drem R a 0))
  --> c1 : ¬(E R a 16 / 8 % 2 = 0 ∨ 16777216 - 0 < 16777214)
  --> ⊢ Ex (ix + 8) (Post R 5 t 0) ix (fun d => sSel R 5 t a ix (selD0 (E R a 17) (E R a 25) (E R a 21) (E R a 19) 16777216 (randint d ix 1099511627776)) d) 1
  have := roulette (W := E R a 17) U
  --> this : have P := debtP (E R a 25) (Numerics.debt (E R a 17) (E R a 25)); 1 - ↑P / 65536 * (1 - rexp (-(2 * lam * L (↑(debtW (E R a 17) (E R a 25)) - 36028797018963968) * DB R a ^ 2))) ≤ rexp (-(lam * L (↑(Numerics.debt (E R a 17) (E R a 25)) - 36028797018963968) / 2 * DB R a ^ 2))
  simp only [selD0_eq, ← not_lt, ite_not]; simp only [← T] at this
  --> this : 1 - ↑(debtP (E R a 25) …) / 65536 * … ≤ rexp (-dbt R a)
  --> ⊢ Ex (ix + 8) (Post R 5 t 0) ix (fun d => sSel R 5 t a ix (if randint d ix 1099511627776 < debtP (E R a 25) (Numerics.debt (E R a 17) (E R a 25)) * 16777216 then if hrep (E R a 21) (E R a 25) (E R a 19) = 0 then mksel 0 0 16777216 else mksel 1 0 1 else mksel 0 3 16777216) d) 1
  have P : debtP (E R a 25) (Numerics.debt (E R a 17) (E R a 25)) ≤ §16 := by rw [debtP_eq]; /-> ⊢ min 65536 (exU (Numerics.debt (E R a 17) (E R a 25) + LAM + 2 * E R a 25 + 1818299699710245 - 72057594037927936)) ≤ 65536 -/ omega
  generalize debtP _ _ = p, hS : 2 * lam * _ * _ = S at *
  --> p : ℕ;  S : ℝ;  hS : 2 * lam * L (↑(debtW (E R a 17) (E R a 25)) - 36028797018963968) * DB R a ^ 2 = S
  --> this : 1 - ↑p / 65536 * (1 - rexp (-S)) ≤ rexp (-dbt R a);  P : p ≤ 65536
  --> ⊢ Ex (ix + 8) (Post R 5 t 0) ix (fun d => sSel R 5 t a ix (if randint d ix 1099511627776 < p * 16777216 then … else mksel 0 3 16777216) d) 1
  refine (Ex.draw (fun u => sSel R 5 t a ix (if u < _ then _ else _)) (fun u => exp (dbt R a) * (1 - if u < p * §24 then 1 - exp (-S) else 0)) om fun u _ => ?_).mono le_rfl ?_; swap
  --> ⊢ (∑ u ∈ range 1099511627776, rexp (dbt R a) * (1 - if u < p * 16777216 then 1 - rexp (-S) else 0)) / ↑1099511627776 ≤ 1
  · rw [← mul_sum, sum_sub_distrib, sum_lt om, sum_const, card_range, nsmul_eq_mul]; rw [exp_neg (dbt ..), ← one_div, le_div_iff₀ pos] at this; push_cast; /-> this : (1 - ↑p / 65536 * (1 - rexp (-S))) * rexp (dbt R a) ≤ 1  ⊢ rexp (dbt R a) * (1099511627776 * 1 - ↑p * 16777216 * (1 - rexp (-S))) / 1099511627776 ≤ 1 -/ linarith only [this]
  --> u : ℕ;  x✝ : u < 1099511627776
  --> ⊢ Ex (ix + 8) (Post R 5 t 0) (ix + 1) (sSel R 5 t a ix (if u < p * 16777216 then … else mksel 0 3 16777216)) (rexp (dbt R a) * (1 - if u < p * 16777216 then 1 - rexp (-S) else 0))
  split_ifs; rotate_right; /-> h✝ : ¬u < p * 16777216  ⊢ Ex (ix + 8) (Post R 5 t 0) (ix + 1) (sSel R 5 t a ix (mksel 0 3 16777216)) (rexp (dbt R a) * (1 - 0)) -/ simpa [D] using N (ix' := ix + 1) om
  --> h✝¹ : u < p * 16777216;  h✝ : hrep (E R a 21) (E R a 25) (E R a 19) = 0
  --> ⊢ Ex (ix + 8) (Post R 5 t 0) (ix + 1) (sSel R 5 t a ix (mksel 0 0 16777216)) (rexp (dbt R a) * (1 - (1 - rexp (-S))))
  · refine K _ _ S om (by simp [exp_add]) ?_
    simp only [Nat.reduceMod, Nat.reduceLT, Nat.reduceEqDiff, ↓reduceIte, Val_even, Nat.cast_one, one_smul, ← DB.eq_1]
    --> ⊢ S ≤ lam * (L (↑(debtW (E R a 17) (E R a 25) + E R a 25 - 35931245225187097) - 36028797018963968) * DB R a) + ↑0 / 68719476736
    grw [← le_trans (((ap2 1).mul (apL (debtW (E R a 17) (E R a 25) - §55))).ub.mul U).le (L_mono (b := (debtW (E R a 17) (E R a 25) + E R a 25 - 35931245225187097 : ℕ) - §55) om)]; push_cast; /-> ⊢ S ≤ lam * (2 ^ 1 * L (↑(debtW (E R a 17) (E R a 25)) - 36028797018963968) * DB R a * DB R a) + 0 / 68719476736 -/ linarith only [hS]
  --> h✝¹ : u < p * 16777216;  h✝ : ¬hrep (E R a 21) (E R a 25) (E R a 19) = 0
  --> ⊢ Ex (ix + 8) (Post R 5 t 0) (ix + 1) (sSel R 5 t a ix (mksel 1 0 1)) (rexp (dbt R a) * (1 - (1 - rexp (-S))))
  refine K _ _ (S - drem R a 1) om (by simp [← exp_add, D]) ?_
  simp only [D, Nat.reduceMod, Nat.reduceLT, Nat.reduceEqDiff, ↓reduceIte, Val_even, ew, Nat.sub_self]
  have r1 := h.rep hz B.i (dw R a) (dμ R a) rfl
  have s (l) := scaled_ge e1 l (hmu S[a] (E R a 18) * 16)
  --> s : ∀ (l : ℕ), L (↑l - 36028797018963968) * DD (fk (E R a 21)) (BTH R a) (QQ R a) ≤ L (↑(scaled l (pmu (hmu (E R a 21) (E R a 18) * 16)) (etop (E R a 21) (E R a 18) (E R a 19) (E R a 23))) - 36028797018963968) * DD (fk (E R a 21)) (BTH R a) (↑(pmu (hmu (E R a 21) (E R a 18) * 16)) • QQ R a)
  --> ⊢ (long)
  rw [← dμ, ← DB] at s
  --> s : ∀ (l : ℕ), L (↑l - 36028797018963968) * DB R a ≤ L (↑(scaled l (dμ R a) …) - 36028797018963968) * DD (fk (E R a 21)) (BTH R a) (↑(dμ R a) • QQ R a)
  --> ⊢ (long)
  have r2 := ew ▸ s _
  --> r2 : L (↑(scaled (debtW (E R a 17) (E R a 25)) (dμ R a) (etop (E R a 21) (E R a 18) (E R a 19) (E R a 23))) - 36028797018963968) * DB R a ≤ L (↑(dw R a) - 36028797018963968) * DD (fk (E R a 21)) (BTH R a) (↑(dμ R a) • QQ R a)
  --> ⊢ (long)
  have r3 := FF_rsd k[a] (BTH R a) ((dμ R a : ℝ) • QQ R a) (τ (hsep S[a] % §55) ((dμ R a : ℝ) • QQ R a))
  --> r3 : 2 * (FF (fk (E R a 21)) (BTH R a) (↑(dμ R a) • QQ R a) * FF (fk (E R a 21)) (BTH R a) ((τ (hsep (E R a 21) % 36028797018963968)) (↑(dμ R a) • QQ R a))) ≤ FF (fk (E R a 21)) (BTH R a) (↑(dμ R a) • QQ R a + (τ (hsep (E R a 21) % 36028797018963968)) (↑(dμ R a) • QQ R a)) + FF (fk (E R a 21)) (BTH R a) (↑(dμ R a) • QQ R a - (τ (hsep (E R a 21) % 36028797018963968)) (↑(dμ R a) • QQ R a))
  --> ⊢ (long)
  conv_lhs at r3 => rw [τ, FF_act]
  --> r3 : 2 * (… * FF (fk (E R a 21)) (BTH R a) (↑(dμ R a) • QQ R a)) ≤ …  ⊢ (long)
  simp only [show ∀ k t q, FF k t q = DD k t q + bb k t q by simp [DD], MQ, sg_zero, sg_one, neg_smul, one_smul, ← sub_eq_add_neg, map_smul, smul_add, smul_sub] at r1 r3 ⊢
  linear_combination -hS + r1 / §36 + lam * (L (dw R a - §55) * r3 + 2 * DB R a * s (debtW (E R a 17) (E R a 25)) + 2 * mul_le_mul_of_nonneg_left r2 d0)
lemma Ex.post {X c} (h : Ex j (Adv R q t f) ix X c) (hf : i + f ≤ §24) (e : c ≤ exp (-US R q t i f)) : Ex j (Post R q t i) ix X 1 :=
  (h.bind (fun s _ => s) (exp_pos (US R q t i f)).le fun s c ⟨a, b⟩ => .pure (P := Post R q t i) ⟨om, c, b, by rw [a]⟩).mono le_rfl (by grw [e, ← exp_add]; /-> ⊢ rexp (US R q t i f + -US R q t i f) ≤ 1 -/ simp)
lemma Tk.micro (h : Tk n q t) (hq : q < 7) (H : ∀ i < n, RowOk R i) (hi : i < §24) : Ex (ix + 8) (Post R q t i) ix (fun d => sSel R q t (owner q t) ix (wsel R d q t (owner q t) (§24 - i) ix) d) 1 := by
  by_cases c : q = 4 <;> simp only [wsel_eq, c, ↓reduceIte]
  --> c : q = 4
  --> ⊢ Ex (ix + 8) (Post R 4 t i) ix (fun d => sSel R 4 t (owner 4 t) ix (selX t (16777216 - i)) d) 1
  · obtain ⟨f, a, b, e⟩ := (c ▸ h).core (R := R) (ix := ix) hi
    --> f : ℕ;  a : i + f ≤ 16777216
    --> b : ∀ j < f, (fun i => lam * ↑NM / 4096 * cval R (Numerics.own 4 t) (t - off 4 (Numerics.own 4 t) + cnt 4 (Numerics.own 4 t) * (i / 4096))) (i + j) = (fun i => lam * ↑NM / 4096 * cval R (Numerics.own 4 t) (t - off 4 (Numerics.own 4 t) + cnt 4 (Numerics.own 4 t) * (i / 4096))) i
    --> e : Ex (ix + 8) (Adv R 4 t f) ix (sSel R 4 t (owner 4 t) ix (selX t (16777216 - i))) (1 - ↑f * (fun i => lam * ↑NM / 4096 * cval R (Numerics.own 4 t) (t - off 4 (Numerics.own 4 t) + cnt 4 (Numerics.own 4 t) * (i / 4096))) i)
    refine e.post a ((one_sub_le_exp_neg _).trans ?_)
    --> ⊢ rexp (-(↑f * (fun i => lam * ↑NM / 4096 * cval R (Numerics.own 4 t) (t - off 4 (Numerics.own 4 t) + cnt 4 (Numerics.own 4 t) * (i / 4096))) i)) ≤ rexp (-US R 4 t i f)
    simp only [US, unitv, if_true]; rw [sum_congr rfl fun j h => b j (mem_rng.1 h)]; /-> ⊢ rexp (-(↑f * (lam * ↑NM / 4096 * …))) ≤ rexp (-∑ j ∈ rng f, (fun i => lam * ↑NM / 4096 * cval R (Numerics.own 4 t) (t - off 4 (Numerics.own 4 t) + cnt 4 (Numerics.own 4 t) * (i / 4096))) i) -/ simp [rng_def]
  --> c : ¬q = 4  ⊢ (long)
  by_cases l : fcl S[owner q t] = 3 <;> simp only [l, ↓reduceIte]
  --> l : fcl (E R (owner q t) 21) = 3
  --> ⊢ Ex (ix + 8) (Post R q t i) ix (fun d => sSel R q t (owner q t) ix (mksel 0 3 (16777216 - i)) d) 1
  · obtain ⟨s1, s2, -⟩ := sel_dec 0 (c := 3) (f := §24 - i) om om
    --> s1 : sf (mksel 0 3 (16777216 - i)) = 16777216 - i;  s2 : scl (mksel 0 3 (16777216 - i)) = 3
    exact ((skip_ex s1 s2).mono om le_rfl).post om (by simp [US, unitv, c, drem, tvl, l])
  --> l : ¬fcl (E R (owner q t) 21) = 3
  --> ⊢ Ex (ix + 8) (Post R q t i) ix (fun d => sSel R q t (owner q t) ix (if q = 5 then selD R t (E R (owner q t) 21) (16777216 - i) (randint d ix 1099511627776) else if q / 2 = 1 then selS R q t (owner q t) (E R (owner q t) 21) (16777216 - i) (randint d ix 1099511627776) else selU R q t (owner q t) (E R (owner q t) 21) (16777216 - i) (randint d ix 1099511627776)) d) 1
  by_cases e : q = 5
  --> e : q = 5
  · subst e; simp only [↓reduceIte]; /-> h : Tk n 5 t;  hq : 5 < 7;  c : ¬5 = 4;  l : ¬fcl (E R (owner 5 t) 21) = 3  ⊢ Ex (ix + 8) (Post R 5 t i) ix (fun d => sSel R 5 t (owner 5 t) ix (selD R t (E R (owner 5 t) 21) (16777216 - i) (randint d ix 1099511627776)) d) 1 -/ exact (H t (h.2.1 rfl)).debt (by simp [owner_eq]) l hi
  --> e : ¬q = 5
  by_cases k : q / 2 = 1 <;> simp only [e, k, ↓reduceIte]
  --> k : q / 2 = 1
  --> ⊢ Ex (ix + 8) (Post R q t i) ix (fun d => sSel R q t (owner q t) ix (selS R q t (owner q t) (E R (owner q t) 21) (16777216 - i) (randint d ix 1099511627776)) d) 1
  · exact ((h.dk H om l).micro h.sh k om).post (by rw [FS]; omega) (by rw [US_unif om, tvl, if_neg l, if_neg om]; /-> ⊢ 1 - ↑(FS R q t (owner q t) (desc q t (E R (owner q t) 21)) (16777216 - i)) * (lam * share q t * TV (q / 8) R (owner q t) (desc q t (E R (owner q t) 21)) / 16777216) ≤ rexp (-(↑(FS R q t (owner q t) (desc q t (E R (owner q t) 21)) (16777216 - i)) * (lam * share q t * TV (q / 8) R (owner q t) (desc q t (E R (owner q t) 21)) / 16777216))) -/ apply one_sub_le_exp_neg)
  --> k : ¬q / 2 = 1
  --> ⊢ Ex (ix + 8) (Post R q t i) ix (fun d => sSel R q t (owner q t) ix (selU R q t (owner q t) (E R (owner q t) 21) (16777216 - i) (randint d ix 1099511627776)) d) 1
  have := h.own.2
  --> this : q % 2 = 0 → owner q t < NL
  obtain ⟨f, a, b⟩ := ((h.up H).ok le_rfl om).micro (ix := ix) (rem := §24 - i) h.sh om om
  --> f : ℕ;  a : f ≤ 16777216 - i
  --> b : Ex (ix + 8) (Adv R q t f) ix (fun d => sSel R q t (owner q t) ix (selU R q t (owner q t) (E R (owner q t) 21) (16777216 - i) (randint d ix 1099511627776)) d) (rexp (-(↑f * (lam * share q t * unv R q (owner q t) / 16777216))))
  exact b.post om (by rw [US_unif om, tvl, if_neg l, if_pos om])

end Numerics
end
end

section -- U.Run

/-! The supermartingale of a batch. -/
noncomputable section
open Real Finset Chance
namespace Numerics
variable [Fx] [Sz] [Nm] {R R' : ℕ → ℕ → ℕ} {a b z q t r v n m i j f ix k c p qu x : ℕ} {u y ρ : ℝ}
lemma Ap.exL {a e} {l : ℕ} (h : Ap y a e) (k : l = 0 ∨ l - §55 ≤ a - e := by omega) : exL l ≤ y := by
  rcases k with rfl | k; simp [exL_eq, ex_eq, h.gt.le]; /-> k : ↑l - 36028797018963968 ≤ a - e -/ grw [exL_le, k, h.lo]
lemma bb_le (h : x ≤ §47 * y) : exp (-y) * 2 ^ 56 ≤ exU (41491697441108672 - x) := ((exp_ub (a := -x) (by simpa)).mul (ap2 56).ub).exU
lemma bb_ge (h : §47 * y ≤ x) : exL (41491697441108560 - x) ≤ exp (-y) * 2 ^ 56 := le_trans ((apL (-x)).mul (ap2 56)).exL (by unfold L; gcongr; push_cast; /-> ⊢ -↑x / 140737488355328 ≤ -y -/ linarith)
def CP (x : ℕ) (c : ℝ) := 0 ≤ c ∧ (x < §62 → exp (1 / 4 - x / §36) ≤ c)
lemma cp_zero : CP §34 1 := by norm_num [CP]
lemma cout_cp (l : y ≤ 1) (h : y ≤ Val x) : CP (cout x) (1 - y) := by
  refine ⟨lin, fun k => ?_⟩
  --> k : cout x < 4611686018427387904  ⊢ rexp (1 / 4 - ↑(cout x) / 68719476736) ≤ 1 - y
  grw [h, Val]; rcases sg_cases x with s | s <;> simp only [cout_eq, s, one_ne_zero, ↓reduceIte, cpos_eq, cneg_eq] at k ⊢
  --> s : x % 2 = 0 ∧ sg x = 1
  --> k : (if exU (x / 2 + 3511864557617276) ≤ 64424509440 then 17179869184 + exU (x / 2 + 3511864557617276) + pen (exU (x / 2 + 3511864557617276)) (exU (x / 2 + 3511864557617276)) else 4611686018427387904) < 4611686018427387904
  --> ⊢ rexp (1 / 4 - ↑(if exU (x / 2 + 3511864557617276) ≤ 64424509440 then 17179869184 + exU (x / 2 + 3511864557617276) + pen (exU (x / 2 + 3511864557617276)) (exU (x / 2 + 3511864557617276)) else 4611686018427387904) / 68719476736) ≤ 1 - 1 * L (↑x / 2 - 36028797018963968)
  · have a := ((apL (x / 2 - §55)).mul (ap2 36)).ub.exU (l := x / 2 + 3511864557617276)
    --> a : L (↑x / 2 - 36028797018963968) * 2 ^ 36 ≤ ↑(exU (x / 2 + 3511864557617276))
    generalize exU _ = w at *
    --> w : ℕ
    --> k : (if w ≤ 64424509440 then 17179869184 + w + pen w w else 4611686018427387904) < 4611686018427387904
    --> a : L (↑x / 2 - 36028797018963968) * 2 ^ 36 ≤ ↑w
    --> ⊢ rexp (1 / 4 - ↑(if w ≤ 64424509440 then 17179869184 + w + pen w w else 4611686018427387904) / 68719476736) ≤ …
    rw [if_pos om]; /-> ⊢ rexp (1 / 4 - ↑(17179869184 + w + pen w w) / 68719476736) ≤ 1 - 1 * L (↑x / 2 - 36028797018963968) -/ refine (exp_le_exp.2 ?_).trans ((exp_pen (y := w) om).trans ?_) <;> push_cast <;> linarith only [a]
  --> s : x % 2 = 1 ∧ sg x = -1
  --> k : 17179869184 + pen (min 17179869184 (exL (x / 2 + 3511864556568700))) 0 - min 17179869184 (exL (x / 2 + 3511864556568700)) < 4611686018427387904
  --> ⊢ rexp (1 / 4 - ↑(17179869184 + pen (min 17179869184 (exL (x / 2 + 3511864556568700))) 0 - min 17179869184 (exL (x / 2 + 3511864556568700))) / 68719476736) ≤ 1 - -1 * L (↑x / 2 - 36028797018963968)
  have a := ((apL (x / 2 - §55)).mul (ap2 36)).exL (l := x / 2 + 3511864556568700)
  --> a : ↑(exL (x / 2 + 3511864556568700)) ≤ L (↑x / 2 - 36028797018963968) * 2 ^ 36
  generalize hw : min _ (exL _) = w
  --> w : ℕ;  hw : min 17179869184 (exL (x / 2 + 3511864556568700)) = w
  --> ⊢ rexp (1 / 4 - ↑(17179869184 + pen w 0 - w) / 68719476736) ≤ 1 - -1 * L (↑x / 2 - 36028797018963968)
  grw [← hw.ge.trans (min_le_right ..)] at a
  --> a : ↑w ≤ L (↑x / 2 - 36028797018963968) * 2 ^ 36
  have b : (w : ℝ) ≤ §34 := mod_cast om
  refine (exp_le_exp.2 (?_ : _ ≤ (w / §36 - pen w 0 / §36 : ℝ))).trans (le_trans (b := (1 + w / §36 : ℝ)) ?_ (by linarith only [a]))
  --> ⊢ 1 / 4 - ↑(17179869184 + pen w 0 - w) / 68719476736 ≤ ↑w / 68719476736 - ↑(pen w 0) / 68719476736
  · grw [cast_tsub, ← le_max_left]; push_cast; /-> ⊢ 1 / 4 - (17179869184 + ↑(pen w 0) - ↑w) / 68719476736 ≤ ↑w / 68719476736 - ↑(pen w 0) / 68719476736 -/ linarith only
  --> ⊢ rexp (↑w / 68719476736 - ↑(pen w 0) / 68719476736) ≤ 1 + ↑w / 68719476736
  have := pen_bd w (z := 0) om
  --> this : ↑w ^ 2 ≤ 2 * ↑(pen w 0) * (68719476736 - ↑0)
  grw [← le_log_iff_exp_le pos, ← le_log_one_add_of_nonneg pos, le_div_iff₀ pos]; push_cast at this; /-> this : ↑w ^ 2 ≤ 2 * ↑(pen w 0) * (68719476736 - 0)  ⊢ (↑w / 68719476736 - ↑(pen w 0) / 68719476736) * (↑w / 68719476736 + 2) ≤ 2 * (↑w / 68719476736) -/ linarith only [this, (pos : (0 : ℝ) ≤ w * pen w 0)]
lemma Cand.c2 (c : Cand R a b z ρ r) (e : Env 1 R a b z §16 ρ) :
    CP (cstage2 R a b S[a] S[b] (E R a 23) v z r) (1 - lam * ρ * tv (uu 1 R a b z) (E R a 23) (P1' 1 R a b z r) v) := by
  replace e := c.env fun _ => e
  --> e : Env 1 R a b z (P1' 1 R a b z r) ρ
  have hp := P1_bd 1 R a b z r
  --> hp : 0 < P1' 1 R a b z r ∧ P1' 1 R a b z r ≤ 65536
  have U (x y p n) : (if bsh 1 y p n % 2 = 1 ∧ 1 < bsh 1 y p n then bsh 1 y p n else upr x y p n) = upr x y p n := by simp +contextual [upr_eq]
  simp only [cstage2_eq, cstage3_eq, U, ← wt_eq, ← coef_eq, ← ite_and]; unfold tv P1' at *
  --> e : Env 1 R a b z (prob1 R 1 a b (E R a 21) (E R b 21) (E R a 23) (cross R a b (E R a 21) (E R b 21) (2 * fk (E R a 21)) z) r) ρ
  --> hp : 0 < prob1 R 1 a b (E R a 21) (E R b 21) (E R a 23) (cross R a b (E R a 21) (E R b 21) (2 * fk (E R a 21)) z) r ∧ prob1 R 1 a b (E R a 21) (E R b 21) (E R a 23) (cross R a b (E R a 21) (E R b 21) (2 * fk (E R a 21)) z) r ≤ 65536
  --> ⊢ (long)
  generalize prob1 _ _ _ _ _ _ _ _ _ = p at *
  --> p : ℕ;  e : Env 1 R a b z p ρ;  hp : 0 < p ∧ p ≤ 65536  ⊢ (long)
  by_cases h : v % §16 < p ∧ slot (E R a 23) v < §28 <;> simp only [h, and_self, ↓reduceIte]; swap; /-> h : ¬(v % 65536 < p ∧ slot (E R a 23) v < 268435456)  ⊢ CP 17179869184 (1 - lam * ρ * 0) -/ simpa using cp_zero
  --> h : v % 65536 < p ∧ slot (E R a 23) v < 268435456  ⊢ (long)
  have s := (samp_in (uu 1 R a b z) h.2).1
  --> s : InS (slot (E R a 23) v) (samp (uu 1 R a b z) (slot (E R a 23) v))  ⊢ (long)
  generalize samp _ _ = u at *
  --> u : ℝ;  s : InS (slot (E R a 23) v) u  ⊢ (long)
  rw [mul_assoc lam, ← mul_assoc ρ, ← mul_assoc]
  refine cout_cp (e _ _ s) ?_
  set B := bdiff _ _ _ _ _ _
  have K (i) : B 1 i ≤ Phi 1 R a b z i u * 2 ^ 56 ∧ Phi 1 R a b z i u * 2 ^ 56 ≤ B 0 i := by
    obtain ⟨k, x, y, -⟩ := c.ens c.hz i
    --> k : fk (E R a 21) < 36
    --> x : E1 (fk (E R a 21)) (MQ R a b z i) (mA (E R a 18 + E R b 18) (sadd (cross R a b (E R a 21) (E R b 21) (2 * fk (E R a 21)) z) (cross R a b (E R a 21) (E R b 21) (2 * fk (E R a 21) + 3) z)) i) (er2 (E R a 21) (E R b 21))
    --> y : E1 (fk (E R a 21) + 1) (MQ R a b z i) (mA (E R a 19 + E R b 19) (cross R a b (E R a 21) (E R b 21) (2 * fk (E R a 21) + 3) z) i) (er2 (E R a 21) (E R b 21))
    simp only [B, bdiff_eq, Phi, one_ne_zero, ↓reduceIte, bb, En_eq (k.trans om)]
    exact ⟨bb_ge (by grw [← (s.lerp ..).2, ← s.i.mix x.bd.2 y.bd.2]; linarith only), bb_le (by grw [(s.lerp ..).1, s.i.mix x.bd.1 y.bd.1]; /-> ⊢ (1 - u) * (140737488355328 * EE (fk (E R a 21)) (MQ R a b z i)) + u * (140737488355328 * EE (fk (E R a 21) + 1) (MQ R a b z i)) ≤ 140737488355328 * ((1 - u) * EE (fk (E R a 21)) (MQ R a b z i) + u * EE (fk (E R a 21) + 1) (MQ R a b z i)) -/ linarith only)⟩
  clear_value B
  have V (w) := (c.coef c.hz s (c.rho2 hp.1 hp.2 one_pos one_pos om v) w).mul (bn_ball (v := 2 ^ 57 * (Phi 1 R a b z 1 u - Phi 1 R a b z 0 u)) (x := sd (B 0 1 + B 1 1) (B 0 0 + B 1 0))
    (r := B 0 0 + B 0 1 - (B 1 0 + B 1 1)) (p := 30468344803566737) w (by
      --> w : ℕ
      --> ⊢ |2 ^ 57 * (Phi 1 R a b z 1 u - Phi 1 R a b z 0 u) - sv (sd (B 0 1 + B 1 1) (B 0 0 + B 1 0))| ≤ ↑(B 0 0 + B 0 1 - (B 1 0 + B 1 1))
      grw [sv_sd, cast_tsub, ← le_max_left, abs_le]; push_cast; constructor <;> linarith only [(K 0).1, (K 0).2, (K 1).1, (K 1).2]) (ap1.div (ap2 57)).mono)
  --> V : ∀ (w : ℕ), Bn w (bmul w (coef R w a b (E R a 21) (E R b 21) (cross R a b (E R a 21) (E R b 21) (2 * fk (E R a 21)) z) (slot (E R a 23) v) (Numerics.rho2 (E R a 23) v r p 1 1)) (ball w (sd (B 0 1 + B 1 1) (B 0 0 + B 1 0)) (B 0 0 + B 0 1 - (B 1 0 + B 1 1)) 30468344803566737)) (cf R a b z u * (ρ * (↑1 / ↑1) * tw (E R a 23) v p) * (2 ^ 57 * (Phi 1 R a b z 1 u - Phi 1 R a b z 0 u) * (1 / 2 ^ 57)))
  --> ⊢ (long)
  exact le_trans (by rw [uu, Nat.cast_one]; linarith only) ((V 0).upr ((V 1).opt _) ap_lam.mono)
def TU (R : ℕ → ℕ → ℕ) (q t : ℕ) := US R q t 0 §24
lemma le_sum {F : ℕ → ℕ} (h : i < n) : F i ≤ ∑ i ∈ range n, F i := single_le_sum sp (mem_range.2 h)
lemma ctask_sb (h : Tk n q t) (hq : q / 8 = 1) (H : ∀ i < n, RowOk R i) (l : fcl S[owner q t] ≠ 3) : Sb ix (ix + §27) (ctask R · q t ix < §60) (ctask R · q t ix) (exp (-(64 + TU R q t))) := by
  have := h.1; have k := h.dk H om l
  --> this : q < 10;  k : Dk R (owner q t) (desc q t (E R (owner q t) 21))
  rw [TU, US_unif om, tvl, if_neg l, if_neg om]
  --> ⊢ Sb ix (ix + 134217728) … (fun x => ctask R x q t ix) (rexp (-(64 + ↑16777216 * (lam * share q t * TV (q / 8) R (owner q t) (desc q t (E R (owner q t) 21)) / 16777216))))
  simp only [ctask_eq, lg_ite, ← rate0_eq, ← selS_eq]; simp only [← RT.eq_1, ← FS.eq_1]; generalize owner q t = a at *
  --> a : ℕ;  l : fcl (E R a 21) ≠ 3;  k : Dk R a (desc q t (E R a 21))  ⊢ (long)
  have L (s) (g : ℕ → ℕ) := if_ctx_congr (Iff.refl (scl s = 3)) (x := §34) (fun _ => rfl) fun h => congrArg g (by_cl (s := s) h fun c => lsh q t + lg (tot R c (desc q t S[a]) a))
  --> L : ∀ (s : ℕ) (g : ℕ → ℕ), (if scl s = 3 then 17179869184 else g (if scl s = 0 then lsh q t + lg (tot R 0 (desc q t (E R a 21)) a) else if scl s = 1 then lsh q t + lg (tot R 1 (desc q t (E R a 21)) a) else lsh q t + lg (tot R 2 (desc q t (E R a 21)) a))) = if scl s = 3 then 17179869184 else g (lsh q t + lg (tot R (scl s) (desc q t (E R a 21)) a))
  --> ⊢ (long)
  simp only [fun s d ix => L s (cstage1 R d a S[a] (E R a 23) (desc q t S[a]) s · ix)]; clear L
  let C (ix s d) := if scl s = 3 then §34 else cstage1 R d a S[a] (E R a 23) (desc q t S[a]) s (lsh q t + lg (tot R (scl s) (desc q t S[a]) a)) ix
  generalize ef : FS _ _ _ _ _ _ = f
  --> f : ℕ;  ef : FS R q t a (desc q t (E R a 21)) 16777216 = f  ⊢ (long)
  refine .wit pos fun _ e => ?_
  --> x✝ : Draw  ⊢ (long)
  have f0 : f ≠ 0 := fun k => by simp [k] at e
  clear e; simp only [f0, if_false]
  have n1 : _ < (16777215 / f + 1) * f := mul_comm f _ ▸ Nat.lt_mul_div_succ _ om
  --> n1 : 16777215 < (16777215 / f + 1) * f  ⊢ (long)
  have n2 := Nat.add_le_add_right (Nat.div_le_self 16777215 f) 1
  --> n2 : 16777215 / f + 1 ≤ 16777215 + 1  ⊢ (long)
  generalize _ / f + 1 = N at *
  --> N : ℕ;  n1 : 16777215 < N * f;  n2 : N ≤ 16777215 + 1  ⊢ (long)
  let X (p d) := C (ix + p * 8) (selS R q t a S[a] (§24 - p * f) (randint d (ix + p * 8) §40)) d
  set V := lam * _ * _ / _
  have K (p) (_ : p < N) : Sb (ix + p * 8) (ix + p * 8 + 8) (X p · < §62) (X p) (exp (-(1 / 4 + ((§24 - p * f : ℕ) - (§24 - (p + 1) * f : ℕ)) * V))) := by
    rw [neg_add, exp_add, ← Nat.cast_sub (by gcongr; omega), show _ - _ - _ = FS R q t a (desc q t S[a]) (§24 - p * f) by rw [FS] at ef ⊢; rw [Nat.succ_mul]; /-> ef : min 16777216 (1099511627776 / (RT R q t a (desc q t (E R a 21)) 0 + RT R q t a (desc q t (E R a 21)) 1 + RT R q t a (desc q t (E R a 21)) 2 + 1)) = f  ⊢ 16777216 - p * f - (16777216 - (p * f + f)) = min (16777216 - p * f) (1099511627776 / (RT R q t a (desc q t (E R a 21)) 0 + RT R q t a (desc q t (E R a 21)) 1 + RT R q t a (desc q t (E R a 21)) 2 + 1)) -/ omega]
    --> ⊢ Sb (ix + p * 8) (ix + p * 8 + 8) … (X p) (rexp (-(1 / 4)) * rexp (-(↑(FS R q t a (desc q t (E R a 21)) (16777216 - p * f)) * V)))
    refine ((k.sel (P := CP) (j := ix + p * 8 + 8) h.sh rfl om (C (ix + p * 8)) (fun s _ e => (Ex.ret cp_zero).congr (by simp [C, e])) fun s _ e _ => ?_).mono le_rfl (one_sub_le_exp_neg _)).sb pos
      fun x c ⟨c0, e⟩ => .wit pos fun d u => (Sb.zero (ix + p * 8 + 8)).map x 0 (fun _ u => ⟨trivial, u.1.trans om⟩) (by grw [← e (u.1 ▸ u.2), ← exp_add]; /-> x : ℕ;  c : ℝ;  x✝ : CP x c;  c0 : 0 ≤ c;  e : x < 4611686018427387904 → rexp (1 / 4 - ↑x / 68719476736) ≤ c;  d : Draw;  u : C (ix + p * 8) (selS R q t a (E R a 21) (16777216 - p * f) (randint d (ix + p * 8) 1099511627776)) d = x ∧ X p d < 4611686018427387904  ⊢ rexp ((↑0 - ↑x) / 68719476736) * 1 ≤ rexp (-(1 / 4) + (1 / 4 - ↑x / 68719476736)) -/ simp [neg_div])
    --> s : ℕ;  x✝¹ : sf s = FS R q t a (desc q t (E R a 21)) (16777216 - p * f);  e : scl s ≠ 3
    --> x✝ : 0 < sf s
    --> ⊢ ∃ K, C (ix + p * 8) s = prop R a (desc q t (E R a 21)) (scl s) (ix + p * 8) K ∧ Cont R q t a (desc q t (E R a 21)) s (ix + p * 8 + 8) (ix + p * 8) CP K
    refine ⟨fun b v z _ => if dX (desc q t S[a]) ≤ zn z then cstage2 R a b S[a] S[b] (E R a 23) (vrest S[a] S[b] v) z (rhoS R q t a b S[a] S[b] (desc q t S[a]) s z) else §34, by ext; simp only [C, if_neg e, cstage1_eq, rhoS_eq, prop], fun b v z ρ r er c e => .ret ?_⟩
    --> b v z : ℕ;  ρ : ℝ;  r : ℕ;  er : rhoS R q t a b (E R a 21) (E R b 21) (desc q t (E R a 21)) s z = r
    --> c : Cand R a b z ρ r;  e : dX (desc q t (E R a 21)) ≤ zn z → Env (q / 8) R a b z 65536 ρ
    --> ⊢ CP (if dX (desc q t (E R a 21)) ≤ zn z then cstage2 R a b (E R a 21) (E R b 21) (E R a 23) (vrest (E R a 21) (E R b 21) v) z (rhoS R q t a b (E R a 21) (E R b 21) (desc q t (E R a 21)) s z) else 17179869184) (1 - (if dX (desc q t (E R a 21)) ≤ zn z then lam * ρ else 0) * tv (uu (q / 8) R a b z) (E R a 23) (P1' (q / 8) R a b z r) (vrest (E R a 21) (E R b 21) v))
    rw [hq] at e ⊢; split_ifs with l; /-> e : dX (desc q t (E R a 21)) ≤ zn z → Env 1 R a b z 65536 ρ;  l : dX (desc q t (E R a 21)) ≤ zn z  ⊢ CP (cstage2 R a b (E R a 21) (E R b 21) (E R a 23) (vrest (E R a 21) (E R b 21) v) z …) (1 - lam * ρ * tv (uu 1 R a b z) (E R a 23) (P1' 1 R a b z r) (vrest (E R a 21) (E R b 21) v)) -/ exacts [by subst er; exact c.c2 (e l), by simpa using cp_zero]
  refine (Sb.sum K).map §42 (N * §34) (fun d => ?_) ?_
  --> d : Draw  ⊢ (long)
  · exact fun e : _ + ∑ p ∈ _, X p d - _ < _ => ⟨fun p h => by have := le_sum (F := (X · d)) h; omega, rfl⟩
  --> ⊢ rexp ((↑(N * 17179869184) - ↑4398046511104) / 68719476736) * rexp (-∑ p ∈ range N, (1 / 4 + (↑(16777216 - p * f) - ↑(16777216 - (p + 1) * f)) * V)) ≤ rexp (-(64 + ↑16777216 * V))
  rw [← exp_add, sum_add_distrib, ← sum_mul, sum_range_sub' fun p => ((§24 - p * f : ℕ) : ℝ), Nat.sub_eq_zero_of_le n1]; simp; /-> ⊢ (↑N * 17179869184 - 4398046511104) / 68719476736 + (-(16777216 * V) + -(↑N * 4⁻¹)) + 64 ≤ -(16777216 * V) -/ linarith only

def Cum (R : ℕ → ℕ → ℕ) (m q c : ℕ) := ∑ x ∈ rng c, unitv R q (task m q x) (x % §24)
lemma Cum_add (h : c % §24 + f ≤ §24) : Cum R m q (c + f) = Cum R m q c + US R q (task m q c) (c % §24) f := by
  simp only [Cum, US, rng_def, sum_range_add, add_right_inj, task]; rcongr' j hj; /-> j : ℕ;  hj : j < f  ⊢ unitv R q (if q % 2 = 1 then (c + j) / 16777216 else (c + j) / 16777216 * NM + m % NM) ((c + j) % 16777216) = unitv R q (if q % 2 = 1 then c / 16777216 else c / 16777216 * NM + m % NM) (c % 16777216 + j) -/ simp only [(om : (c + j) / §24 = c / §24 ∧ (c + j) % §24 = c % §24 + j)]
def lim (m n q : ℕ) := if q % 2 = 1 then n else nslots m q
lemma stride {M N} (h : m < M) : i < (N + M - 1 - m) / M ↔ i * M + m < N := by rw [← Nat.add_one_le_iff, Nat.le_div_iff_mul_le om, Nat.succ_mul]; /-> ⊢ i * M + M ≤ N + M - 1 - m ↔ i * M + m < N -/ omega
lemma sum_stride {M N} (h : 0 < M) (F : ℕ → ℝ) : ∑ m ∈ range M, ∑ i ∈ range ((N + M - 1 - m) / M), F (i * M + m) = ∑ t ∈ range N, F t := by
  rw [sum_sigma']; /-> ⊢ ∑ x ∈ (range M).sigma fun m => range ((N + M - 1 - m) / M), F (x.snd * M + x.fst) = ∑ t ∈ range N, F t -/ refine sum_nbij' (fun x => x.2 * M + x.1) (fun t => ⟨t % M, t / M⟩) ?_ ?_ ?_ ?_ ?_ <;> simp +contextual [stride, Nat.mod_lt _ h, Nat.div_add_mod', Nat.mod_eq_of_lt, Nat.add_div h, h, Nat.div_eq_of_lt, Nat.not_le_of_lt]
lemma lib_tk (hi : i < nslots m q) (hq : q < 10 ∧ q % 2 = 0 := by omega) : Tk n q (i * NM + m % NM) := ⟨om, om, fun _ => (stride (m.mod_lt Nm.gt)).1 hi⟩
lemma lim_tk (hq : q < 7) (h : c / §24 < lim m n q) : Tk n q (task m q c) := by unfold lim task at *; split_ifs at *; /-> h✝ : q % 2 = 1;  h : c / 16777216 < n  ⊢ Tk n q (c / 16777216) -/ exacts [⟨om, om, om⟩, lib_tk h]
def RunP (R : ℕ → ℕ → ℕ) (m n q c : ℕ) (s : Scr) (y : ℝ) := c + s.adv ≤ lim m n q * §24 ∧ ∃ x, Out R q (task m q c) s x ∧ exp (Cum R m q (c + s.adv)) * x ≤ y
lemma run_ex (H : ∀ i < n, RowOk R i) (hq : qu % 8 < 7 ∧ qu / 16 ≤ lim m n (qu % 8)) (k zz) (h : zz % 2 = 0 ∧ zz / 2 % 1024 + k < 999 ∧ zz / 2048 ≤ lim m n (qu % 8) * §24) :
    Ex (m * §54 + (n + 1) * §13) (fun x => RunP R m n (qu % 8) (x.1 / 2048) x.2) (index m n zz) (run R m n qu k zz) (exp (Cum R m (qu % 8) (zz / 2048))) := by
  have K (c ix) (h : c ≤ lim m n (qu % 8) * §24) : Ex (ix + 8) (RunP R m n (qu % 8) c) ix (scr R m qu c ix) (exp (Cum R m (qu % 8) c) * 1) := by
    unfold scr; by_cases l : c / §24 < qu / 16 <;> simp only [l, ↓reduceIte]
    --> l : c / 16777216 < qu / 16
    --> ⊢ Ex (ix + 8) (RunP R m n (qu % 8) c) ix (fun d => sSel R (qu % 8) (task m (qu % 8) c) (owner (qu % 8) (task m (qu % 8) c)) ix (wsel R d (qu % 8) (task m (qu % 8) c) (owner (qu % 8) (task m (qu % 8) c)) (16777216 - c % 16777216) ix) d) (rexp (Cum R m (qu % 8) c) * 1)
    · refine ((lim_tk hq.1 om).micro hq.1 H om).bind (fun s _ => s) pos fun s y ⟨a, x, b, e⟩ => .ret ⟨om, x, b, by grw [Cum_add a, exp_add, mul_assoc, e]⟩
    --> l : ¬c / 16777216 < qu / 16
    --> ⊢ Ex (ix + 8) (RunP R m n (qu % 8) c) ix (fun d => sU (mksel 0 3 0) (mksel 0 3 0) 0 0) (rexp (Cum R m (qu % 8) c) * 1)
    exact .ret ⟨h, 1, out_none rfl le_rfl, le_rfl⟩
  induction k generalizing zz with
  --> h : zz % 2 = 0 ∧ zz / 2 % 1024 + 0 < 999 ∧ zz / 2048 ≤ lim m n (qu % 8) * 16777216
  --> ⊢ Ex … … (index m n zz) (run R m n qu 0 zz) …
  | zero => exact (((K (zz / 2048) (index m n zz) om).bind (fun s _ => (zz, s)) zero_le_one fun s y e => .ret (by rwa [one_mul])).mono le_rfl sp).congr fun _ => by rw [run]
  | succ k ih =>
    --> ih : ∀ (zz : ℕ), zz % 2 = 0 ∧ zz / 2 % 1024 + k < 999 ∧ zz / 2048 ≤ lim m n (qu % 8) * 16777216 → Ex (m * 18014398509481984 + (n + 1) * 8192) (fun x => RunP R m n (qu % 8) (x.1 / 2048) x.2) (index m n zz) (run R m n qu k zz) (rexp (Cum R m (qu % 8) (zz / 2048)))
    --> h : zz % 2 = 0 ∧ zz / 2 % 1024 + (k + 1) < 999 ∧ zz / 2048 ≤ lim m n (qu % 8) * 16777216
    --> ⊢ Ex … … (index m n zz) (run R m n qu (k + 1) zz) …
    refine (((K (zz / 2048) (index m n zz) om).bind (fun s d => if s.pk ≠ 0 ∨ s.adv = 0 then (zz + 1, s) else run R m n qu k (zz + s.adv * 2048 + 2) d) zero_le_one fun s y e => ?_).mono le_rfl sp).congr fun _ => by rw [run]
    --> s : Scr;  y : ℝ;  e : RunP R m n (qu % 8) (zz / 2048) s y
    --> ⊢ Ex … … (index m n zz + 8) (fun d => if s.pk ≠ 0 ∨ s.adv = 0 then (zz + 1, s) else run R m n qu k (zz + s.adv * 2048 + 2) d) (1 * y)
    by_cases l : s.pk ≠ 0 ∨ s.adv = 0 <;> simp only [l, ↓reduceIte, one_mul]
    --> l : s.pk ≠ 0 ∨ s.adv = 0  ⊢ Ex … … (index m n zz + 8) (fun d => (zz + 1, s)) y
    · exact .ret (by rwa [(om : (zz + 1) / 2048 = zz / 2048)])
    --> l : ¬(s.pk ≠ 0 ∨ s.adv = 0)  ⊢ Ex … … (index m n zz + 8) (fun d => …) y
    obtain ⟨a, x, b, e⟩ := e
    --> a : zz / 2048 + s.adv ≤ lim m n (qu % 8) * 16777216;  x : ℝ
    --> b : Out R (qu % 8) (task m (qu % 8) (zz / 2048)) s x
    --> e : rexp (Cum R m (qu % 8) (zz / 2048 + s.adv)) * x ≤ y
    exact (ih _ om).mono om (by grw [← e, ← b.1 om, mul_one, (om : (zz + s.adv * 2048 + 2) / 2048 = zz / 2048 + s.adv)])
lemma Tk.same (h : Tk n q t) (H : ∀ i < n, RowOk R i) (e : ∀ b < NL + n, E R' b = E R b) : unitv R' q t = unitv R q t := by
  have l := h.own.1; have a := e _ l; have B (b) (h : b ≤ owner q t) := e b om
  --> l : owner q t < NL + n;  a : E R' (owner q t) = E R (owner q t);  B : ∀ b ≤ owner q t, E R' b = E R b
  ext i; unfold unitv; split_ifs with c
  --> i : ℕ;  c : q = 4
  --> ⊢ lam * ↑NM / 4096 * cval R' (Numerics.own 4 t) (t - off 4 (Numerics.own 4 t) + cnt 4 (Numerics.own 4 t) * (i / 4096)) = lam * ↑NM / 4096 * cval R (Numerics.own 4 t) (t - off 4 (Numerics.own 4 t) + cnt 4 (Numerics.own 4 t) * (i / 4096))
  · subst c; obtain ⟨u, v : Numerics.own 1 _ = _⟩ := h.td om
    --> h : Tk n 4 t;  l : owner 4 t < NL + n;  a : E R' (owner 4 t) = E R (owner 4 t)
    --> B : ∀ b ≤ owner 4 t, E R' b = E R b;  u : Numerics.own 4 t < NSL (2 * (4 / 8) + 1)
    --> v : Numerics.own 1 (Numerics.own 4 t) = owner 4 t
    have b := B _ (lib_dk R 0 om u v).2.1
    --> b : E R' (dlo (TD 0 (Numerics.own 4 t))) = E R (dlo (TD 0 (Numerics.own 4 t)))
    simp only [cval, v, b, same_uu a b]
  --> i : ℕ;  c : ¬q = 4;  h✝ : q = 5
  --> ⊢ drem R' (owner q t) i - drem R' (owner q t) (i + 1) = drem R (owner q t) i - drem R (owner q t) (i + 1)
  · simp only [drem, dbt, dw, dμ, MQ, a, same_QQ a, same_WW a]
  --> i : ℕ;  c : ¬q = 4;  h✝ : ¬q = 5
  --> ⊢ lam * share q t * tvl R' q t / 16777216 = lam * share q t * tvl R q t / 16777216
  refine congrArg (lam * share q t * · / §24) ?_
  --> ⊢ tvl R' q t = tvl R q t
  unfold tvl unv wd wv; simp only [a, same_QQ a, same_WW a]
  refine ite_congr rfl (fun _ => rfl) fun c => ite_congr rfl (fun _ => rfl) fun _ => ?_
  --> c : ¬fcl (E R (owner q t) 21) = 3;  x✝ : ¬(q < 2 ∨ q = 6)
  --> ⊢ TV (q / 8) R' (owner q t) (desc q t (E R (owner q t) 21)) = TV (q / 8) R (owner q t) (desc q t (E R (owner q t) 21))
  have := h.1; have k := h.dk H om c; have := k.le
  --> this✝ : q < 10;  k : Dk R (owner q t) (desc q t (E R (owner q t) 21))
  --> this : FIRST (fk (E R (owner q t) 21)) ≤ dlo (desc q t (E R (owner q t) 21)) ∧ dlo (desc q t (E R (owner q t) 21)) ≤ dhi (desc q t (E R (owner q t) 21)) ∧ dhi (desc q t (E R (owner q t) 21)) ≤ FIRST (fk (E R (owner q t) 21) + 1) ∧ dhi (desc q t (E R (owner q t) 21)) ≤ owner q t + 1
  refine sum_congr (filter_congr fun b hb => ?_) fun b hb => ?_
  --> b : ℕ
  --> hb : b ∈ Ico (dlo (desc q t (E R (owner q t) 21))) (dhi (desc q t (E R (owner q t) 21))) ∪ Ico NL (owner q t + 1)
  --> ⊢ fk (E R' b 21) = fk (E R' (owner q t) 21) ∧ fcl (E R' b 21) < 3 ↔ fk (E R b 21) = fk (E R (owner q t) 21) ∧ fcl (E R b 21) < 3
  · rw [a, B b (by simp only [mem_union, mem_Ico] at hb; /-> hb : dlo (desc q t (E R (owner q t) 21)) ≤ b ∧ b < dhi (desc q t (E R (owner q t) 21)) ∨ NL ≤ b ∧ b < owner q t + 1  ⊢ b ≤ owner q t -/ omega)]
  --> b : ℕ;  hb : b ∈ Pset R (owner q t) (desc q t (E R (owner q t) 21))
  --> ⊢ (PV (q / 8) R' (owner q t) b fun x => dX (desc q t (E R (owner q t) 21)) ≤ zn x) = PV (q / 8) R (owner q t) b fun x => dX (desc q t (E R (owner q t) 21)) ≤ zn x
  · have b := B b (k.pr hb).2; /-> hb : b✝ ∈ Pset R (owner q t) (desc q t (E R (owner q t) 21));  b : E R' b✝ = E R b✝  ⊢ (PV (q / 8) R' (owner q t) b✝ …) = PV (q / 8) R (owner q t) b✝ … -/ simp only [PV, b, same_uu a b]
def Inv (R : ℕ → ℕ → ℕ) (m n : ℕ) := (∀ i < n, RowOk R i) ∧ ∀ q < 7, prv R n (31 + q) ≤ lim m n q * §24
def Pot (R : ℕ → ℕ → ℕ) (m n : ℕ) := ∑ q ∈ range 7, Cum R m q (prv R n (31 + q)) - ∑ i ∈ range n, (yy R (NL + i) + dbt R (NL + i)) - prv R n 26 / §36
lemma prv_succ : prv R (n + 1) = R n := by ext; /-> ⊢ prv R (n + 1) x✝ = R n x✝ -/ simp [prv]
lemma Inv.step {r} (I : Inv R m n) (B : Built R m n r) (l : r 26 < §62) (hq : r 0 % 8 < 7) (h : RunP R m n (r 0 % 8) (r 1 / 2048) (toScr r) y) :
    Inv (upd R n r) m (n + 1) ∧ exp (Pot (upd R n r) m (n + 1)) ≤ exp (Pot R m n - Cum R m (r 0 % 8) (prv R n (31 + r 0 % 8))) * y := by
  obtain ⟨a : _ + r 12 ≤ _, x, b, e⟩ := h
  --> a : r 1 / 2048 + r 12 ≤ lim m n (r 0 % 8) * 16777216;  x : ℝ
  --> b : Out R (r 0 % 8) (task m (r 0 % 8) (r 1 / 2048)) (toScr r) x
  --> e : rexp (Cum R m (r 0 % 8) (r 1 / 2048 + (toScr r).adv)) * x ≤ y
  obtain ⟨o, c⟩ := b.2.2 m n r B l ⟨rfl, rfl⟩ rfl
  --> o : RowOk (upd R n r) n;  c : rexp (-cost R n r) ≤ x
  have U (q) (h : q < 7) : r (31 + q) ≤ lim m n q * §24 := by rw [B.ct q h]; split_ifs with e; /-> e : q = r 0 % 8  ⊢ r 1 / 2048 + r 12 ≤ lim m n q * 16777216 -/ exacts [e ▸ a, I.2 q h]
  refine ⟨⟨Nat.forall_lt_succ_right.2 ⟨fun i h => (I.1 i h).upd h, o⟩, fun q h => by grw [prv_succ, upd_self, U q h, lim, lim]; omega⟩, ?_⟩
  --> ⊢ rexp (Pot (upd R n r) m (n + 1)) ≤ rexp (Pot R m n - Cum R m (r 0 % 8) (prv R n (31 + r 0 % 8))) * y
  have V (q) (h : q ∈ range 7) : Cum (upd R n r) m q (r (31 + q)) = Cum R m q (prv R n (31 + q)) + if q = r 0 % 8 then Cum R m q (r 1 / 2048 + r 12) - Cum R m q (prv R n (31 + q)) else 0 := by
    rw [mem_range] at h; have := U q h
    --> h : q < 7;  this : r (31 + q) ≤ lim m n q * 16777216
    trans Cum R m q (r (31 + q)); scongr x hx; rw [mem_rng] at hx; /-> b : Out R (r 0 % 8) (task m (r 0 % 8) (r 1 / 2048)) (toScr r) x✝;  e : rexp (Cum R m (r 0 % 8) (r 1 / 2048 + (toScr r).adv)) * x✝ ≤ y;  c : rexp (-cost R n r) ≤ x✝;  x : ℕ;  hx : x < r (31 + q)  ⊢ unitv (upd R n r) q (task m q x) (x % 16777216) = unitv R q (task m q x) (x % 16777216) -/ rw [(lim_tk h om).same I.1 fun _ => upd_E]
    --> ⊢ Cum R m q (r (31 + q)) = …
    rw [B.ct q h]; /-> ⊢ Cum R m q (if q = r 0 % 8 then r 1 / 2048 + r 12 else prv R n (31 + q)) = … -/ split_ifs <;> ring
  grw [← e, ← c, ← exp_add, ← exp_add, exp_le_exp, Pot, Pot, cost, prv_succ, upd_self, sum_congr rfl V, sum_add_distrib, sum_ite_eq', if_pos (mem_range.2 hq), sum_range_succ _ n,
    sum_congr (s₁ := range n) rfl (g := fun i => yy R (NL + i) + dbt R (NL + i)) fun i h => ?_]
  · simp only [toScr]; linarith only
  --> i : ℕ;  h : i ∈ range n
  --> ⊢ yy (upd R n r) (NL + i) + dbt (upd R n r) (NL + i) = yy R (NL + i) + dbt R (NL + i)
  have e := upd_E (R := R) (r := r) (Nat.add_lt_add_left (mem_range.1 h) NL)
  --> e : E (upd R n r) (NL + i) = E R (NL + i)
  simp only [yy, dbt, e, same_WW e]
def From (m n : ℕ) (y : ℝ) := ∀ R, Inv R m n → Sb (m * §54 + n * §13) (m * §54 + §54) (fun d => tape d m n = R ∧ batch d m NM < §60) (batch · m NM) (exp (Pot R m n - y))
lemma batch_fin (d) : batch d m NM = finish (tape d m NR) d m (NR + nslots m 8) := batch_eq ..
lemma pay_lt {d} (h : batch d m NM < §60) (hn : n ≤ NR) : prv (tape d m n) n 26 < §62 := by
  induction hn using Nat.decreasingInduction with
  --> ⊢ prv (tape d m NR) NR 26 < 4611686018427387904
  | self => by_contra c; rw [batch_fin, finish_eq, tape_prv] at h; /-> c : ¬prv (tape d m NR) NR 26 < 4611686018427387904  ⊢ False -/ simp [c] at h
  --> h✝ : n < NR;  ih : prv (tape d m (n + 1)) (n + 1) 26 < 4611686018427387904
  | of_succ n _ ih => rw [prv_succ, tape_succ, upd_self, ((TR_sol d m n).built tape_prv).pay] at ih; /-> ih : (prv (tape d m n) n 26 + if fk (TR d m n 21) < fk (prv (tape d m n) n 21) then 4611686018427387904 else if TR d m n 16 ≠ 0 then wPay (tape d m n) (TR d m n) (TR d m n 21) (TR d m n 16) else if fcl (TR d m n 21) = 3 then 0 else 4611686018427387904) < 4611686018427387904 -/ omega
lemma From.step (h : From m (n + 1) y) (hn : n < NR) : From m n y := fun R I => .wit pos fun d e => by
  --> ⊢ Sb (m * 18014398509481984 + n * 8192) (m * 18014398509481984 + 18014398509481984) (fun d => tape d m n = R ∧ batch d m NM < 1152921504606846976) (fun x => batch x m NM) (rexp (Pot R m n - y))
  have hq : QU R m n % 8 < 7 ∧ QU R m n / 16 ≤ lim m n (QU R m n % 8) := by
    have := (QU.eq_1 R m n).trans (wQU_eq ..); generalize hqueue _ _ _ _ = x at this
    --> x : ℕ
    --> this : QU R m n = have q := x % 8 % 7; min (x / 16) (if q % 2 = 1 then n else nslots m q) * 16 + x / 8 % 2 * 8 + q
    dsimp only at this; rw [← lim] at this; rw [(om : QU R m n % 8 = x % 8 % 7)]; /-> this : QU R m n = min (x / 16) (lim m n (x % 8 % 7)) * 16 + x / 8 % 2 * 8 + x % 8 % 7  ⊢ x % 8 % 7 < 7 ∧ QU R m n / 16 ≤ lim m n (x % 8 % 7) -/ omega
  have ep : R (n - 1) = prv R n := e.1 ▸ tape_prv
  have := I.2 _ hq.1; clear e d
  --> this : prv R n (31 + QU R m n % 8) ≤ lim m n (QU R m n % 8) * 16777216
  have X := (run_ex I.1 hq 456 (prv R n (31 + QU R m n % 8) * 2048) om).mono (i := m * §54 + n * §13) om le_rfl
  --> X : Ex (m * 18014398509481984 + (n + 1) * 8192) (fun x => RunP R m n (QU R m n % 8) (x.1 / 2048) x.2) (m * 18014398509481984 + n * 8192) (run R m n (QU R m n) 456 (prv R n (31 + QU R m n % 8) * 2048)) (rexp (Cum R m (QU R m n % 8) (prv R n (31 + QU R m n % 8) * 2048 / 2048)))
  rw [Nat.mul_div_cancel _ om] at X
  --> X : Ex … … (m * 18014398509481984 + n * 8192) … (rexp (Cum R m (QU R m n % 8) (prv R n (31 + QU R m n % 8))))
  rw [← sub_add_cancel (_ - y), exp_add]
  --> ⊢ Sb (m * 18014398509481984 + n * 8192) … … (fun x => batch x m NM) (rexp (Pot R m n - y - ?y) * rexp ?y)
  refine X.sb (exp_pos _).le fun x c P => .wit (by obtain ⟨-, x, ⟨-, a, -⟩, b⟩ := P; grw [← b]; positivity) fun d ⟨e, eR, l⟩ => ?_
  --> x : ℕ × Scr;  c : ℝ;  P : RunP R m n (QU R m n % 8) (x.1 / 2048) x.2 c
  --> x✝ : run R m n (QU R m n) 456 (prv R n (31 + QU R m n % 8) * 2048) d = x ∧ tape d m n = R ∧ batch d m NM < 1152921504606846976
  --> e : run R m n (QU R m n) 456 (prv R n (31 + QU R m n % 8) * 2048) d = x;  eR : tape d m n = R
  --> l : batch d m NM < 1152921504606846976
  --> ⊢ Sb (m * 18014398509481984 + (n + 1) * 8192) … (fun d => run R m n (QU R m n) 456 (prv R n (31 + QU R m n % 8) * 2048) d = x ∧ …) (fun x => batch x m NM) (rexp (Pot R m n - y - Cum R m (QU R m n % 8) (prv R n (31 + QU R m n % 8))) * c)
  have S := eR ▸ TR_sol d m n
  --> S : Sol R d m n (TR d m n)
  obtain ⟨q, r⟩ := ep ▸ S.run
  --> q : TR d m n 0 = QU R m n
  --> r : run R m n (QU R m n) 456 (prv R n (31 + QU R m n % 8) * 2048) d = (TR d m n 1, toScr (TR d m n))
  rw [← e, r, ← q] at P
  --> P : RunP R m n (TR d m n 0 % 8) ((TR d m n 1, toScr (TR d m n)).1 / 2048) (TR d m n 1, toScr (TR d m n)).2 c
  obtain ⟨J, k⟩ := I.step (S.built ep) (by simpa only [prv_succ, tape_succ, upd_self] using pay_lt (n := n + 1) l hn) om P
  --> J : Inv (upd R n (TR d m n)) m (n + 1)
  --> k : rexp (Pot (upd R n (TR d m n)) m (n + 1)) ≤ rexp (Pot R m n - Cum R m (TR d m n 0 % 8) (prv R n (31 + TR d m n 0 % 8))) * c
  refine (h _ J).map 0 0 (fun d' ⟨e', eR', l⟩ => ⟨⟨?_, l⟩, sp⟩) (by grw [exp_sub, k, q]; simp [exp_sub]; /-> ⊢ rexp (Pot R m n) / rexp (Cum R m (QU R m n % 8) (prv R n (31 + QU R m n % 8))) * c / rexp y ≤ rexp (Pot R m n) / rexp y / rexp (Cum R m (QU R m n % 8) (prv R n (31 + QU R m n % 8))) * c -/ exact le_of_eq rg)
  --> d' : Draw
  --> x✝ : run R m n (QU R m n) 456 … d' = x ∧ tape d' m n = R ∧ batch d' m NM < 1152921504606846976
  --> e' : run R m n (QU R m n) 456 (prv R n (31 + QU R m n % 8) * 2048) d' = x;  eR' : tape d' m n = R
  --> l : batch d' m NM < 1152921504606846976  ⊢ tape d' m (n + 1) = upd R n (TR d m n)
  have S' := eR' ▸ TR_sol d' m n
  --> S' : Sol R d' m n (TR d' m n)
  rw [tape_succ, eR']; refine congrArg _ (funext fun j => ?_)
  --> j : ℕ  ⊢ TR d' m n j = TR d m n j
  simpa only [TR, min_assoc, min_self] using S'.uniq S (by rw [← S'.run.2, ep, e', ← e, r]) (min j 81) om
def LibM (R : ℕ → ℕ → ℕ) (m : ℕ) := ∑ q ∈ range 5, ∑ i ∈ range (nslots m (2 * q)), TU R (2 * q) (i * NM + m % NM)
lemma LibM_same (R) : LibM R0 m = LibM R m := by
  rcongr' q hq; rcongr' i hi; /-> q : ℕ;  hq : q < 5;  i : ℕ;  hi : i < nslots m (2 * q)  ⊢ TU R0 (2 * q) (i * NM + m % NM) = TU R (2 * q) (i * NM + m % NM) -/ rw [TU, US, (lib_tk (n := 0) hi).same (R := R) sp fun b h => by rw [E_lib h, E_lib h], TU, US]
def RowV (R : ℕ → ℕ → ℕ) (a : ℕ) := if fcl S[a] = 3 then 0 else wd R 1 a 1 - Val (E R a 17) * DB R a + TV 0 R a (RD (k[a] * 2 + 0)) + TV 1 R a (RD (k[a] * 2 + 1))
def Master (y : ℝ) := ∀ R, (∀ i < NR, RowOk R i) → y ≤ ∑ i ∈ range NR, RowV R (NL + i)
lemma Master.last (M : Master y) : From m NR (§13 + lam * y + LibM R0 m) := fun R I => .wit pos fun d e => by
  --> ⊢ Sb (m * 18014398509481984 + NR * 8192) (m * 18014398509481984 + 18014398509481984) (fun d => tape d m NR = R ∧ batch d m NM < 1152921504606846976) (fun x => batch x m NM) (rexp (Pot R m NR - (8192 + lam * y + LibM R0 m)))
  obtain ⟨l, el⟩ : ∃ l, min (prv R NR 32) (min (prv R NR 34) (prv R NR 36)) / §24 = l := ⟨_, rfl⟩
  have K (d) (e : tape d m NR = R ∧ batch d m NM < §60) : (∀ q < 4, nslots m (2 * q) * §24 ≤ prv R NR (31 + 2 * q)) ∧ (∀ i < NR + nslots m 8, citem R d m l i < §60) ∧
      batch d m NM = §49 + prv R NR 26 + ∑ i ∈ range (NR + nslots m 8), citem R d m l i - (NR + nslots m 8) * §42 := by
    have b := batch_fin (m := m) d
    --> b : batch d m NM = finish (tape d m NR) d m (NR + nslots m 8)
    rw [finish_eq, tape_prv, e.1, el] at b
    --> b : batch d m NM = have lim := l; have s := ∑ i ∈ range (NR + nslots m 8), cbig (citem R d m lim i); if prv R NR 26 < 4611686018427387904 ∧ s < 9223372036854775808 ∧ ∀ q < 4, nslots m (2 * q) * 16777216 ≤ prv R NR (31 + 2 * q) then 562949953421312 + prv R NR 26 + s - (NR + nslots m 8) * 4398046511104 else 4611686018427387904
    obtain ⟨⟨-, u, v⟩, w⟩ | ⟨-, w⟩ := ite_eq_iff.1 b.symm <;> clear b; swap; /-> w : 4611686018427387904 = batch d m NM -/ omega
    --> w : 562949953421312 + prv R NR 26 + ∑ i ∈ range (NR + nslots m 8), cbig (citem R d m l i) - (NR + nslots m 8) * 4398046511104 = batch d m NM
    --> u : ∑ i ∈ range (NR + nslots m 8), cbig (citem R d m l i) < 9223372036854775808
    --> v : ∀ q < 4, nslots m (2 * q) * 16777216 ≤ prv R NR (31 + 2 * q)
    refine ⟨v, (and_iff_left_of_imp fun h => ?_).2 fun i h => by have := (le_sum h).trans_lt u; rw [cbig_eq] at this; /-> i : ℕ;  h : i < NR + nslots m 8;  this : (if citem R d m l i < 1152921504606846976 then citem R d m l i else 9223372036854775808) < 9223372036854775808  ⊢ citem R d m l i < 1152921504606846976 -/ omega⟩
    --> h : ∀ i < NR + nslots m 8, citem R d m l i < 1152921504606846976
    --> ⊢ batch d m NM = 562949953421312 + prv R NR 26 + ∑ i ∈ range (NR + nslots m 8), citem R d m l i - (NR + nslots m 8) * 4398046511104
    rw [← w, sum_congr rfl fun i hi => (cbig_eq _).trans (if_pos (h i (mem_range.1 hi)))]
  obtain ⟨k1, k2, -⟩ := K d e
  --> k1 : ∀ q < 4, nslots m (2 * q) * 16777216 ≤ prv R NR (31 + 2 * q)
  --> k2 : ∀ i < NR + nslots m 8, citem R d m l i < 1152921504606846976
  have D (i) (h : i < NR) (k : l ≤ i) : fcl (R i 21) = 3 := by by_contra c; /-> c : ¬fcl (R i 21) = 3  ⊢ False -/ simpa [citem_eq, h, c, k] using k2 i om
  clear e k2
  have Z (q t j) (h : q % 2 = 1) (c : fcl (R t 21) = 3) : unitv R q t j = 0 := by simp [unitv, show q ≠ 4 by omega, drem, tvl, owner_eq, h, E_row, c]
  have C (i) (h : i < NR + nslots m 8) : Sb (m * §54 + §53 + i * §27) (m * §54 + §53 + i * §27 + §27) (citem R · m l i < §60) (citem R · m l i) (exp (-(64 + if i < NR then TU R 9 i else TU R 8 ((i - NR) * NM + m % NM)))) := by
    by_cases c : i < NR <;> simp only [citem_eq, c, true_and, false_and, ↓reduceIte]; swap
    --> c : ¬i < NR
    --> ⊢ Sb … … (fun x => ctask R x 8 ((i - NR) * NM + m % NM) (m * 18014398509481984 + 9007199254740992 + i * 134217728) < 1152921504606846976) (fun x => ctask R x 8 ((i - NR) * NM + m % NM) (m * 18014398509481984 + 9007199254740992 + i * 134217728)) (rexp (-(64 + TU R 8 ((i - NR) * NM + m % NM))))
    · have t := lib_tk (n := NR) (om : i - NR < nslots m 8)
      --> t : Tk NR 8 ((i - NR) * NM + m % NM)
      exact ctask_sb t rfl I.1 (lib_ok R (t.own.2 rfl)).cl.ne
    --> c : i < NR
    --> ⊢ Sb … … (fun x => (if fcl (R i 21) = 3 then 4398046511104 else if l ≤ i then 4611686018427387904 else ctask R x 9 i (m * 18014398509481984 + 9007199254740992 + i * 134217728)) < 1152921504606846976) (fun x => if fcl (R i 21) = 3 then 4398046511104 else if l ≤ i then 4611686018427387904 else ctask R x 9 i (m * 18014398509481984 + 9007199254740992 + i * 134217728)) (rexp (-(64 + TU R 9 i)))
    by_cases e : fcl (R i 21) = 3 <;> simp only [e, ↓reduceIte]
    --> e : fcl (R i 21) = 3
    --> ⊢ Sb … … (fun x => 4398046511104 < 1152921504606846976) (fun x => 4398046511104) (rexp (-(64 + TU R 9 i)))
    · exact (Sb.zero (m * §54 + §53 + i * §27)).map §42 0 sp (by norm_num [TU, US, Z 9 i _ rfl e])
    --> e : ¬fcl (R i 21) = 3
    --> ⊢ Sb … … (fun x => (if l ≤ i then 4611686018427387904 else …) < 1152921504606846976) (fun x => …) (rexp (-(64 + TU R 9 i)))
    simp only [mt (D i c) e, if_false]; /-> ⊢ Sb … … (fun x => … < 1152921504606846976) (fun x => …) (rexp (-(64 + TU R 9 i))) -/ exact ctask_sb ⟨om, om, om⟩ rfl I.1 (by simpa [owner_eq, E_row])
  obtain ⟨-, n1, -, -, -, n2, -⟩ := Fx.slots
  --> n1 : 0 < NM2;  n2 : NR < 4194304
  have := (slots 8).2.2.1; have : nslots m 8 ≤ NSL 8 := not_lt.1 fun h => ((lib_tk (n := 0) h).2.2 rfl).not_ge (le_add_right (Nat.le_mul_of_pos_right _ Nm.gt))
  refine (Sb.sum C).map _ _ (fun d e => (K d e).2) ?_
  --> ⊢ rexp ((↑((NR + nslots m 8) * 4398046511104) - ↑(562949953421312 + prv R NR 26)) / 68719476736) * rexp (-∑ p ∈ range (NR + nslots m 8), (64 + if p < NR then TU R 9 p else TU R 8 ((p - NR) * NM + m % NM))) ≤ rexp …
  have F (q) (h : q ∈ range 7) : Cum R m q (prv R NR (31 + q)) = ∑ i ∈ range (lim m NR q), TU R q (if q % 2 = 1 then i else i * NM + m % NM) := by
    rw [mem_range] at h; have a := I.2 q h
    --> h : q < 7;  a : prv R NR (31 + q) ≤ lim m NR q * 16777216
    trans Cum R m q (lim m NR q * §24)
    --> ⊢ Cum R m q (prv R NR (31 + q)) = Cum R m q (lim m NR q * 16777216)
    · refine sum_subset (by simpa [rng_def] using a) fun x u v => ?_
      --> x : ℕ;  u : x ∈ rng (lim m NR q * 16777216);  v : x ∉ rng (prv R NR (31 + q))
      --> ⊢ unitv R q (task m q x) (x % 16777216) = 0
      rw [mem_rng] at u v; rw [lim] at u; split_ifs at u with c
      --> v : ¬x < prv R NR (31 + q);  c : q % 2 = 1;  u : x < NR * 16777216
      · exact Z _ _ _ c (by rw [task, if_pos c]; /-> ⊢ fcl (R (x / 16777216) 21) = 3 -/ exact D _ om (by interval_cases q <;> simp only [Nat.reduceAdd] at v <;> omega))
      --> v : ¬x < prv R NR (31 + q);  c : ¬q % 2 = 1;  u : x < nslots m q * 16777216
      have := k1 (q / 2) om; rw [(om : 2 * (q / 2) = q)] at this; /-> this : nslots m q * 16777216 ≤ prv R NR (31 + q) -/ omega
    --> ⊢ Cum R m q (lim m NR q * 16777216) = …
    clear * -
    induction lim m NR q with
    --> ⊢ Cum R m q (0 * 16777216) = ∑ i ∈ range 0, TU R q (if q % 2 = 1 then i else i * NM + m % NM)
    | zero => simp [Cum, rng_def]
    --> n : ℕ
    --> ih : Cum R m q (n * 16777216) = ∑ i ∈ range n, TU R q (if q % 2 = 1 then i else i * NM + m % NM)
    --> ⊢ Cum R m q ((n + 1) * 16777216) = ∑ i ∈ range (n + 1), TU R q (if q % 2 = 1 then i else i * NM + m % NM)
    | succ n ih => rw [Nat.add_one_mul, Cum_add om, ih, sum_range_succ, task, Nat.mul_mod_left, Nat.mul_div_cancel _ om, TU]
  have G (i) : lam * RowV R (NL + i) = TU R 1 i + TU R 3 i + TU R 5 i + TU R 9 i - (yy R (NL + i) + dbt R (NL + i)) := by
    rw [TU, TU, TU, TU, US_debt, US_unif om, US_unif om, US_unif om]
    --> ⊢ lam * RowV R (NL + i) = ↑16777216 * (lam * share 1 i * tvl R 1 i / 16777216) + ↑16777216 * (lam * share 3 i * tvl R 3 i / 16777216) + (drem R (NL + i) 0 - drem R (NL + i) (0 + 16777216)) + ↑16777216 * (lam * share 9 i * tvl R 9 i / 16777216) - (yy R (NL + i) + dbt R (NL + i))
    by_cases c : fcl S[NL + i] = 3 <;> simp +contextual [RowV, tvl, owner_eq, c, drem, yy, dbt, share, unv, desc_eq]; /-> c : ¬fcl (E R (NL + i) 21) = 3  ⊢ (long) -/ ring
  have := mul_le_mul_of_nonneg_left (M R I.1) ap_lam.gt.le
  --> this : lam * y ≤ lam * ∑ i ∈ range NR, RowV R (NL + i)
  rw [← exp_add, exp_le_exp, Pot, sum_congr rfl F, LibM_same R, LibM, sum_range_add]
  simp +contextual only [mul_sum, G, sum_add_distrib, sum_sub_distrib, sum_range_succ, lim, mem_range, ↓reduceIte, Nat.reduceMod, Nat.reduceMul, zero_ne_one] at this ⊢
  --> this : lam * y ≤ ∑ x ∈ range NR, TU R 1 x + ∑ x ∈ range NR, TU R 3 x + ∑ x ∈ range NR, TU R 5 x + ∑ x ∈ range NR, TU R 9 x - (∑ x ∈ range NR, yy R (NL + x) + ∑ x ∈ range NR, dbt R (NL + x))
  --> ⊢ (long)
  rw [sum_congr rfl fun i h => if_pos (mem_range.1 h)]; simp; linarith only [this]
lemma Master.all (M : Master y) (m) : Sb (m * §54) (m * §54 + §54) (batch · m NM < §60) (batch · m NM) (exp (-(§13 + lam * y + LibM R0 m))) :=
  (Nat.decreasingInduction (motive := fun n _ => From m n _) (fun _ l h => h.step l) M.last NR.zero_le R0 (by simp [Inv, prv])).map 0 0
    (fun d h => ⟨⟨by ext; simp [tape, R0], h⟩, sp⟩) (by simp [Pot, prv, Cum, rng_def])
omit [Nm] in
/-- Ville's inequality, for the sequential test. -/
lemma ville (H : ∀ l w : ℕ, 0 < w → Sb (l * §54) ((l + w) * §54) (fun d => ∀ i < w, batch d (l + i) w < §60) (fun d => ∑ i ∈ range w, batch d (l + i) w) (exp (-(w * (§13 + lam * y)))))
    (e : BOUND / 10 ^ 15 - (DET0 + DET1 + DET2 + 1 / 10 ^ 19) = y) (n l w s : ℕ) (h : 0 < w) : Pb (l * §54) (total · n l w s < §60) (exp (l * (§13 + lam * y) - 20.73 - s / §36)) := by
  induction n using Nat.strong_induction_on generalizing l w s with | _ n ih
  --> ih : ∀ m < n, ∀ (l w s : ℕ), 0 < w → Pb (l * 18014398509481984) (fun x => total x m l w s < 1152921504606846976) (rexp (↑l * (8192 + lam * y) - 20.73 - ↑s / 68719476736))
  refine (H l w h (exp ((l + w : ℕ) * (§13 + lam * y) - 20.73 - s / §36)) pos (fun x d => ((s + x : ℕ) : ℝ) / §36 + 20.73 ≤ (l + w : ℕ) * (§13 + lam * y) ∨ n ≠ 0 ∧ total d (n - 1) (l + w) NM2 (s + x) < §60) fun x => ?_).mono
    (fun d k => ?_) (by rw [← exp_add, exp_le_exp]; push_cast; /-> ⊢ (↑l + ↑w) * (8192 + lam * y) - 20.73 - ↑s / 68719476736 + -(↑w * (8192 + lam * y)) ≤ ↑l * (8192 + lam * y) - 20.73 - ↑s / 68719476736 -/ linarith only)
  --> x : ℕ
  --> ⊢ Pb ((l + w) * 18014398509481984) (fun d => ↑(s + x) / 68719476736 + 20.73 ≤ ↑(l + w) * (8192 + lam * y) ∨ n ≠ 0 ∧ total d (n - 1) (l + w) NM2 (s + x) < 1152921504606846976) (rexp (↑(l + w) * (8192 + lam * y) - 20.73 - ↑s / 68719476736) * rexp (-(↑x / 68719476736)))
  · by_cases c : ((s + x : ℕ) : ℝ) / §36 + 20.73 ≤ (l + w : ℕ) * (§13 + lam * y)
    --> c : ↑(s + x) / 68719476736 + 20.73 ≤ ↑(l + w) * (8192 + lam * y)
    · exact fun S _ => (MeasureTheory.measureReal_mono Set.inter_subset_left).trans (le_mul_of_one_le_left pos (exp_add .. ▸ one_le_exp (by push_cast at c ⊢; /-> S : Set Draw;  x✝ : MeasurableSet S;  c : (↑s + ↑x) / 68719476736 + 20.73 ≤ (↑l + ↑w) * (8192 + lam * y)  ⊢ 0 ≤ (↑l + ↑w) * (8192 + lam * y) - 20.73 - ↑s / 68719476736 + -(↑x / 68719476736) -/ linarith only [c])))
    --> c : ¬↑(s + x) / 68719476736 + 20.73 ≤ ↑(l + w) * (8192 + lam * y)
    simp only [c, false_or]
    --> ⊢ Pb ((l + w) * 18014398509481984) (fun d => …) …
    exact .wit pos fun _ k => (ih (n - 1) om _ _ _ Fx.slots.2.1).mono (fun _ => And.right) (by rw [← exp_add, exp_le_exp]; push_cast; linarith only) le_rfl
  --> d : Draw;  k : total d n l w s < 1152921504606846976
  --> ⊢ (fun d => ∀ i < w, batch d (l + i) w < 1152921504606846976) d ∧ (↑(s + (fun d => ∑ i ∈ range w, batch d (l + i) w) d) / 68719476736 + 20.73 ≤ ↑(l + w) * (8192 + lam * y) ∨ n ≠ 0 ∧ total d (n - 1) (l + w) NM2 (s + (fun d => ∑ i ∈ range w, batch d (l + i) w) d) < 1152921504606846976)
  have t := total_eq d n l w s; extract_lets B S at t; have : Nm := ⟨w, h⟩; have l0 := ap_lam.gt
  --> B : ℕ → ℕ;  S : ℕ
  --> t : total d n l w s = if 1152921504606846976 ≤ S ∨ DET0 + DET1 + DET2 + 1 / 10000000000000000000 + (↑S / 68719476736 - ↑((l + w) * 8192) + 2073 / 100) / (↑(l + w) * rexp (↑LAM / 140737488355328)) ≤ ↑BOUND / 1000000000000000 then S else if n = 0 then 4611686018427387904 else total d (n - 1) (l + w) NM2 S
  --> l0 : 0 < lam
  obtain ⟨u, v⟩ | ⟨u, v⟩ := ite_eq_iff.1 t.symm <;> clear t <;> refine ⟨fun i hi => (le_sum hi).trans_lt ((Nat.le_add_left _ s).trans_lt (?_ : S < _)), ?_⟩
  --> u : 1152921504606846976 ≤ S ∨ DET0 + DET1 + DET2 + 1 / 10000000000000000000 + (↑S / 68719476736 - ↑((l + w) * 8192) + 2073 / 100) / (↑(l + w) * rexp (↑LAM / 140737488355328)) ≤ ↑BOUND / 1000000000000000
  --> v : S = total d n l w s;  i : ℕ;  hi : i < w  ⊢ S < 1152921504606846976
  · exact v.trans_lt k
  --> u : 1152921504606846976 ≤ S ∨ DET0 + DET1 + DET2 + 1 / 10000000000000000000 + (↑S / 68719476736 - ↑((l + w) * 8192) + 2073 / 100) / (↑(l + w) * rexp (↑LAM / 140737488355328)) ≤ ↑BOUND / 1000000000000000
  --> v : S = total d n l w s
  --> ⊢ ↑(s + (fun d => ∑ i ∈ range w, batch d (l + i) w) d) / 68719476736 + 20.73 ≤ ↑(l + w) * (8192 + lam * y) ∨ n ≠ 0 ∧ total d (n - 1) (l + w) NM2 (s + (fun d => ∑ i ∈ range w, batch d (l + i) w) d) < 1152921504606846976
  · replace u := u.resolve_left (v.trans_lt k).not_ge
    --> u : DET0 + DET1 + DET2 + 1 / 10000000000000000000 + (↑S / 68719476736 - ↑((l + w) * 8192) + 2073 / 100) / (↑(l + w) * rexp (↑LAM / 140737488355328)) ≤ ↑BOUND / 1000000000000000
    rw [← le_sub_iff_add_le', div_le_iff₀ pos] at u
    --> u : … + 2073 / 100 ≤ (↑BOUND / 1000000000000000 - (DET0 + DET1 + DET2 + 1 / 10000000000000000000)) * …
    left; rw [lam, L, ← e]; unfold S B at u; push_cast at u ⊢; /-> u : (↑s + ∑ x ∈ range w, ↑(batch d (l + x) w)) / 68719476736 - (↑l + ↑w) * 8192 + 2073 / 100 ≤ … * ((↑l + ↑w) * rexp (↑LAM / 140737488355328))  ⊢ (↑s + ∑ x ∈ range w, ↑(batch d (l + x) w)) / 68719476736 + 20.73 ≤ (↑l + ↑w) * (8192 + rexp (↑LAM / 140737488355328) * (↑BOUND / 10 ^ 15 - (DET0 + DET1 + DET2 + 1 / 10 ^ 19))) -/ linarith only [u]
  --> u : ¬(1152921504606846976 ≤ S ∨ DET0 + DET1 + DET2 + 1 / 10000000000000000000 + (↑S / 68719476736 - ↑((l + w) * 8192) + 2073 / 100) / (↑(l + w) * rexp (↑LAM / 140737488355328)) ≤ ↑BOUND / 1000000000000000)
  --> v : (if n = 0 then 4611686018427387904 else total d (n - 1) (l + w) NM2 S) = total d n l w s;  i : ℕ
  --> hi : i < w  ⊢ S < 1152921504606846976
  · exact not_le.1 (not_or.1 u).1
  --> u : ¬(1152921504606846976 ≤ S ∨ DET0 + DET1 + DET2 + 1 / 10000000000000000000 + (↑S / 68719476736 - ↑((l + w) * 8192) + 2073 / 100) / (↑(l + w) * rexp (↑LAM / 140737488355328)) ≤ ↑BOUND / 1000000000000000)
  --> v : (if n = 0 then 4611686018427387904 else total d (n - 1) (l + w) NM2 S) = total d n l w s
  --> ⊢ ↑(s + (fun d => ∑ i ∈ range w, batch d (l + i) w) d) / 68719476736 + 20.73 ≤ ↑(l + w) * (8192 + lam * y) ∨ n ≠ 0 ∧ total d (n - 1) (l + w) NM2 (s + (fun d => ∑ i ∈ range w, batch d (l + i) w) d) < 1152921504606846976
  · beta_reduce at k; rw [← v] at k; split_ifs at k with c; /-> c : n = 0;  k : 4611686018427387904 < 1152921504606846976 -/ exacts [absurd k om, .inr ⟨c, k⟩]

end Numerics
end
end

section -- U.Flow

/-! The flow as a sum over particles, pairs and listed events. -/
noncomputable section
open Real Finset MeasureTheory
namespace Numerics
abbrev II (f : ℝ → ℝ) := ∀ a b, IntervalIntegrable f volume a b
/-- The upper integral of `f` is at most `c`. -/
def IL (f : ℝ → ℝ) (c : ℝ) := ∃ g, II g ∧ (∀ t, I01 t → f t ≤ g t) ∧ ∫ t in 0..1, g t ≤ c
variable {f g : ℝ → ℝ} {c d t : ℝ} {s : Finset ℕ}
lemma ii_cont (h : Continuous f := by fun_prop) : II f := h.intervalIntegrable
lemma ii_add (h : II f) (k : II g) : II fun t => f t + g t := fun a b => (h a b).add (k a b)
lemma ii_sum {f : ℕ → ℝ → ℝ} (h : ∀ i, II (f i)) : II (∑ i ∈ s, f i ·) := fun a b => sum_fn s f ▸ .sum s fun i _ => h i a b
lemma IL.of (h : II f) (k : ∫ t in 0..1, f t ≤ c) : IL f c := ⟨f, h, sp, k⟩
lemma IL.const (c) : IL (fun _ => c) c := .of ii_cont sp
lemma IL.mono (h : IL f c) (k : ∀ t, I01 t → g t ≤ f t) (l : c ≤ d) : IL g d := h.imp fun _ h => ⟨h.1, fun t i => (k t i).trans (h.2.1 t i), h.2.2.trans l⟩
lemma IL.add : IL f c → IL g d → IL (fun t => f t + g t) (c + d) := fun ⟨_, a, b, c⟩ ⟨_, u, v, w⟩ =>
  ⟨_, ii_add a u, fun t h => add_le_add (b t h) (v t h), by grw [intervalIntegral.integral_add (a ..) (u ..), c, w]⟩
lemma IL.mul (h : 0 ≤ d) : IL f c → IL (d * f ·) (d * c) := fun ⟨_, a, b, c⟩ => ⟨_, fun x y => (a x y).const_mul d, fun t h => by grw [← b t h], by grw [intervalIntegral.integral_const_mul, c]⟩
lemma IL.sum {f : ℕ → ℝ → ℝ} {c : ℕ → ℝ} (h : ∀ i ∈ s, IL (f i) (c i)) : IL (∑ i ∈ s, f i ·) (∑ i ∈ s, c i) := by
  induction s using cons_induction with
  --> h : ∀ i ∈ ∅, IL (f i) (c i)  ⊢ IL (fun x => ∑ i ∈ ∅, f i x) (∑ i ∈ ∅, c i)
  | empty => exact .const 0
  --> a : ℕ;  h✝ : a ∉ s;  ih : (∀ i ∈ s, IL (f i) (c i)) → IL (fun x => ∑ i ∈ s, f i x) (∑ i ∈ s, c i)
  --> h : ∀ i ∈ cons a s h✝, IL (f i) (c i)
  --> ⊢ IL (fun x => ∑ i ∈ cons a s h✝, f i x) (∑ i ∈ cons a s h✝, c i)
  | cons a s _ ih => simp only [sum_cons, forall_mem_cons] at h ⊢; /-> h : IL (f a) (c a) ∧ ∀ x ∈ s, IL (f x) (c x)  ⊢ IL (fun x => f a x + ∑ i ∈ s, f i x) (c a + ∑ i ∈ s, c i) -/ exact h.1.add (ih h.2)
lemma IL.le (h : II f) : IL f c → ∫ t in 0..1, f t ≤ c := fun ⟨_, a, b, c⟩ => (intervalIntegral.integral_mono_on nn (h ..) (a ..) b).trans c
variable [Fx] [Sz] [Nm] {R : ℕ → ℕ → ℕ} {a b z r i y k : ℕ}
@[fun_prop] lemma pv_cont (P) : Continuous (pv P) := by unfold pv; /-> ⊢ Continuous fun x => ∑ i ∈ range (pdeg P), sv (PC (P / 8192 + i)) * x ^ i -/ fun_prop
@[fun_prop] lemma poly_cont (P) : Continuous (poly P) := by unfold poly; /-> ⊢ Continuous fun t => pv P (2 * t - 1) * unit (psc P) -/ fun_prop
lemma FF_DD (k t q) : FF k t q = DD k t q + bb k t q := by simp [DD]
lemma WW_row (h : ¬a < NL) : (fun t => WW R a t * f t) = (Set.Ici (BTH R a)).indicator fun t => Val (E R a 17) * exp (-(ee k[a] (QQ R a) * (t - BTH R a))) * f t := by ext; /-> x✝ : ℝ  ⊢ WW R a x✝ * f x✝ = (Set.Ici (BTH R a)).indicator (fun t => …) x✝ -/ simp [WW, h, Set.indicator]
lemma ii_ww (R a) (h : II f) : II fun t => WW R a t * f t := fun x y => by
  --> ⊢ IntervalIntegrable (fun t => WW R a t * f t) volume x y
  by_cases l : a < NL; simp only [WW, if_pos l]; /-> l : a < NL  ⊢ IntervalIntegrable (fun t => poly (LB a 26) t * f t) volume x y -/ exact (h x y).continuousOn_mul fp
  --> l : ¬a < NL
  rw [WW_row l, intervalIntegrable_iff]; /-> ⊢ IntegrableOn ((Set.Ici (BTH R a)).indicator fun t => Val (E R a 17) * rexp (-(ee (fk (E R a 21)) (QQ R a) * (t - BTH R a))) * f t) (Set.uIoc x y) volume -/ exact ((h x y).continuousOn_mul fp).def'.indicator measurableSet_Ici
lemma parts (h : ∀ t, HasDerivAt f (g t) t) (hg : Continuous g) (k q s) : ∫ t in s..1, (f t * FP k t q + (g t + ee k q * f t) * DD k t q) = f 1 * DD k 1 q - f s * DD k s q :=
  have : Continuous f := Differentiable.continuous fun t => (h t).differentiableAt
  intervalIntegral.integral_eq_sub_of_hasDerivAt (fun t _ => ((h t).fun_mul (FP_all k q t).2).congr_deriv rg) (ii_cont fp _ _)
def fw (R : ℕ → ℕ → ℕ) (a : ℕ) (t : ℝ) := WW R a t * FP k[a] t (QQ R a)
lemma row_parts (R) (h : ¬a < NL) : IL (fw R a) (wd R 1 a 1 - Val (E R a 17) * DB R a) := by
  have b := (BTH_ok R a).1.i
  --> b : I01 (BTH R a)
  have := parts (fun t => ((((hasDerivAt_id' t).sub_const (BTH R a)).const_mul (ee k[a] (QQ R a))).fun_neg.exp).const_mul (Val (E R a 17))) fp k[a] (QQ R a) (BTH R a)
  refine .of (ii_ww R a ii_cont) (le_of_eq (.trans ?_ (this.trans (by simp [wd, wv, WW, h, b, DB]))))
  --> ⊢ ∫ (t : ℝ) in 0..1, fw R a t = ∫ (t : ℝ) in BTH R a..1, Val (E R a 17) * rexp (-(ee (fk (E R a 21)) (QQ R a) * (t - BTH R a))) * FP (fk (E R a 21)) t (QQ R a) + (Val (E R a 17) * (rexp (-(ee (fk (E R a 21)) (QQ R a) * (t - BTH R a))) * -(ee (fk (E R a 21)) (QQ R a) * 1)) + ee (fk (E R a 21)) (QQ R a) * (Val (E R a 17) * rexp (-(ee (fk (E R a 21)) (QQ R a) * (t - BTH R a))))) * DD (fk (E R a 21)) t (QQ R a)
  unfold fw; rw [WW_row h, intervalIntegral.integral_of_le nn, intervalIntegral.integral_of_le b.2]
  simp only [← integral_Icc_eq_integral_Ioc]; rw [setIntegral_indicator measurableSet_Ici]; congr 2; clear * - b; grind; ext; /-> x✝ : ℝ  ⊢ (long) -/ ring
def Bs (R : ℕ → ℕ → ℕ) (a : ℕ) := {b ∈ range (a + 1) | k[b] = k[a] ∧ fcl S[b] < 3}
def As (R : ℕ → ℕ → ℕ) := {a ∈ range (NL + NR) | fcl S[a] < 3}
lemma As_up (H : ∀ i < NR, RowOk R i) (h : a < NL + NR) : Upto R a := fun i _ => H i om
def qw (R : ℕ → ℕ → ℕ) (a b : ℕ) (t : ℝ) := WW R a t * (WW R b t * PP k[a] t (QQ R a) (QQ R b))
lemma flow (H : ∀ i < NR, RowOk R i) (h : IL (fun t => ∑ a ∈ As R, (fw R a t + ∑ b ∈ Bs R a, 4 * hf a b * qw R a b t)) c) : log ZZ / NV ≤ V0 + c := by
  let F (a t) := fw R a t + ∑ b ∈ As R with k[b] = k[a], qw R a b t
  have I (s) : II (∑ a ∈ s, F a ·) := ii_sum fun a => ii_add (ii_ww R a ii_cont) (ii_sum fun b => ii_ww R a (ii_ww R b (by simp only [PP, orb, P1, FF_DD]; /-> s : Finset ℕ;  a b : ℕ  ⊢ II fun t => (∑ x, ∑ x_1, ((BB (2 * fk (E R a 21))) (QQ R a)) ((act (↑x) x_1) (QQ R b)) * (DD (fk (E R a 21)) t (QQ R a - (act (↑x) x_1) (QQ R b)) + bb (fk (E R a 21)) t (QQ R a - (act (↑x) x_1) (QQ R b)) - (DD (fk (E R a 21)) t (QQ R a + (act (↑x) x_1) (QQ R b)) + bb (fk (E R a 21)) t (QQ R a + (act (↑x) x_1) (QQ R b))))) / 32 -/ exact ii_cont)))
  grw [logZ_le, sum_le_sum fun k h => master ((mem_range.1 h).trans om) {a ∈ As R | k[a] = k} (QQ R) (WW R) (I {a ∈ As R | k[a] = k} 0 1) fun t _ => sum_le_sum fun a h => by simp only [F, fw, qw, (mem_filter.1 h).2, mul_assoc, le_refl],
    ← intervalIntegral.integral_finset_sum fun _ _ => I .., IL.le (ii_sum fun _ => I _) (h.mono (fun t _ => ?_) le_rfl)]
  --> t : ℝ;  x✝ : I01 t
  --> ⊢ ∑ i ∈ range 35, ∑ a ∈ As R with fk (E R a 21) = i, F a t ≤ ∑ a ∈ As R, (fw R a t + ∑ b ∈ Bs R a, 4 * hf a b * qw R a b t)
  rw [sum_fiberwise_of_maps_to (s := As R) fun a h => mem_range.2 ((As_up H (mem_range.1 (mem_filter.1 h).1)).ok le_rfl (mem_filter.1 h).2).k, sum_add_distrib, sum_add_distrib, add_le_add_iff_left]
  --> ⊢ ∑ x ∈ As R, ∑ b ∈ As R with fk (E R b 21) = fk (E R x 21), qw R x b t ≤ ∑ x ∈ As R, ∑ b ∈ Bs R x, 4 * hf x b * qw R x b t
  let G (a b) := if k[b] = k[a] ∧ b ≤ a then 2 * hf a b * qw R a b t else 0
  trans ∑ a ∈ As R, ∑ b ∈ As R, (G a b + G b a)
  --> ⊢ … ≤ ∑ a ∈ As R, ∑ b ∈ As R, (G a b + G b a)
  · sle a ha; rw [sum_filter]; sle b hb
    --> a : ℕ;  ha : a ∈ As R;  b : ℕ;  hb : b ∈ As R
    --> ⊢ (if fk (E R b 21) = fk (E R a 21) then qw R a b t else 0) ≤ G a b + G b a
    by_cases e : k[b] = k[a]; swap; /-> e : ¬fk (E R b 21) = fk (E R a 21) -/ simp [G, e, Ne.symm e]
    --> e : fk (E R b 21) = fk (E R a 21)
    simp only [G, qw, hf, e, true_and, if_true, PP_symm _ t (QQ R b)]; /-> ⊢ WW R a t * (WW R b t * PP (fk (E R a 21)) t (QQ R a) (QQ R b)) ≤ (if b ≤ a then (2 * if a = b then 1 / 2 ^ 2 else 1 / 2 ^ 1) * (WW R a t * (WW R b t * PP (fk (E R a 21)) t (QQ R a) (QQ R b))) else 0) + if a ≤ b then (2 * if b = a then 1 / 2 ^ 2 else 1 / 2 ^ 1) * (WW R b t * (WW R a t * PP (fk (E R a 21)) t (QQ R a) (QQ R b))) else 0 -/ split_ifs <;> first | omega | linarith only
  --> ⊢ ∑ a ∈ As R, ∑ b ∈ As R, (G a b + G b a) ≤ ∑ x ∈ As R, ∑ b ∈ Bs R x, 4 * hf x b * qw R x b t
  simp only [sum_add_distrib]; rw [sum_comm (f := fun a b => G b a), ← two_mul, mul_sum]; sle a ha
  --> a : ℕ;  ha : a ∈ As R  ⊢ 2 * ∑ x ∈ As R, G a x ≤ ∑ b ∈ Bs R a, 4 * hf a b * qw R a b t
  rw [← sum_filter, mul_sum]; refine (sum_congr (ext fun b => ?_) fun _ _ => rg).le
  --> b : ℕ  ⊢ b ∈ {a_1 ∈ As R | fk (E R a_1 21) = fk (E R a 21) ∧ a_1 ≤ a} ↔ b ∈ Bs R a
  simp only [As, Bs, mem_filter, mem_range] at ha ⊢; /-> ha : a < NL + NR ∧ fcl (E R a 21) < 3  ⊢ (b < NL + NR ∧ fcl (E R b 21) < 3) ∧ fk (E R b 21) = fk (E R a 21) ∧ b ≤ a ↔ b < a + 1 ∧ fk (E R b 21) = fk (E R a 21) ∧ fcl (E R b 21) < 3 -/ omega
open Classical in
lemma Pr.far (p : Pr R a b) {g} (hg : g < 8) (F : Ch → ℝ) (hF : ∀ x, |F x| ≤ 1) :
    ∑ x, BB (2 * k[a]) (QQ R a) (act g x (QQ R b)) * F (act g x (QQ R b)) ≤ ∑ z ∈ rng §55, (if z % 8 = g then JN R a b z * F (τ z (QQ R b)) else 0) + 1 / §150 := by
  rw [← sum_add_sum_compl ({z ∈ rng §55 | z % 8 = g ∧ Near R a b z}.image (pr <| zv ·)), sum_image, sum_filter]; swap
  --> ⊢ Set.InjOn (fun x => pr (zv x)) ↑({z ∈ rng 36028797018963968 | z % 8 = g ∧ Near R a b z})
  · intro x u y v e; simp only [mem_coe, mem_filter, mem_rng] at u v; have := Sz.big
    --> x y : ℕ;  e : (fun x => pr (zv x)) x = (fun x => pr (zv x)) y
    --> u : x < 36028797018963968 ∧ x % 8 = g ∧ Near R a b x
    --> v : y < 36028797018963968 ∧ y % 8 = g ∧ Near R a b y;  this : 1099511627776 ≤ Sz.n  ⊢ x = y
    have := (pr_eq (by unfold zv; exact geo)).1 e
    --> this : zv x = zv y
    simp only [zv, zx, zy, Prod.mk.injEq] at this; /-> this : ↑(x / 8 % 67108864) - 33554432 = ↑(y / 8 % 67108864) - 33554432 ∧ ↑(x / 536870912) - 33554432 = ↑(y / 536870912) - 33554432 -/ omega
  --> ⊢ (∑ a_1 ∈ rng 36028797018963968, if a_1 % 8 = g ∧ Near R a b a_1 then ((BB (2 * fk (E R a 21))) (QQ R a)) ((act g (pr (zv a_1))) (QQ R b)) * F ((act g (pr (zv a_1))) (QQ R b)) else 0) + ∑ i ∈ (image (fun x => pr (zv x)) ({z ∈ rng 36028797018963968 | z % 8 = g ∧ Near R a b z}))ᶜ, ((BB (2 * fk (E R a 21))) (QQ R a)) ((act g i) (QQ R b)) * F ((act g i) (QQ R b)) ≤ …
  refine add_le_add (sum_le_sum fun z _ => ?_) ?_
  --> z : ℕ;  x✝ : z ∈ rng 36028797018963968
  --> ⊢ (if z % 8 = g ∧ Near R a b z then ((BB (2 * fk (E R a 21))) (QQ R a)) ((act g (pr (zv z))) (QQ R b)) * F ((act g (pr (zv z))) (QQ R b)) else 0) ≤ …
  · rcases eq_or_ne (z % 8) g with rfl | e; simp [JN, τ, act_mod]; /-> e : z % 8 ≠ g -/ simp [e]
  --> ⊢ ∑ i ∈ (image (fun x => pr (zv x)) ({z ∈ rng 36028797018963968 | z % 8 = g ∧ Near R a b z}))ᶜ, ((BB (2 * fk (E R a 21))) (QQ R a)) ((act g i) (QQ R b)) * F ((act g i) (QQ R b)) ≤ 1 / 1427247692705959881058285969449495136382746624
  obtain ⟨M, m⟩ : ∃ M, M = §38 := ⟨_, rfl⟩
  trans ∑ x, 64 * §15 * (64 * §15) * if x ∈ (Problem.box M).image pr then 1 / §280 else 0; swap
  · grw [← mul_sum, sum_ite_mem, univ_inter, sum_const, nsmul_eq_mul, card_image_le, card_bx, m]; norm_num
  refine le_trans (sum_le_sum fun x hx => ?_) (sum_le_univ_sum_of_nonneg fun _ => pos)
  refine (le_of_abs_le (norm_mul_unit _ (hF _))).trans (le_trans (BB_pts .. ▸ p.ha.sh.sum p.hb.sh fun j hj i hi => ?_) (mul_le_mul_of_nonneg_right (mul_le_mul (NQ_le _) (NQ_le _) (NQ_nn _) nn) pos))
  obtain ⟨e, u, v⟩ := pr_surj (pr (ps P[a, i] - rot g (ps P[b, j])) - x)
  obtain ⟨w, ew⟩ : ∃ w, ps P[a, i] - (rot g (ps P[b, j]) + w) = e := ⟨ps P[a, i] - rot g (ps P[b, j]) - e, by abel⟩
  obtain rfl : x = pr w := by simpa [← ew, sub_sub] using v.symm
  have l : ninf w ≤ ninf e + §24 := by
    --> j : ℕ;  hj : j < fn (E R b 21);  i : ℕ;  hi : i < fn (E R a 21);  e : Problem.Site;  u : ninf e ≤ Sz.n
    have := (rot_ps g P[b, j]).2; have := pxy_lt P[a, i]; clear u; rw [← ew, (rot_ps ..).1, ps]; /-> this✝ : rx g (pt R b (pto b) j) ≤ 16777216 ∧ ry g (pt R b (pto b) j) ≤ 16777216;  this : px (pt R a (pto a) i) < 16777216 ∧ py (pt R a (pto a) i) < 16777216  ⊢ ninf w ≤ ninf ((↑(px (pt R a (pto a) i)) - 8388608, ↑(py (pt R a (pto a) i)) - 8388608) - ((↑(rx g (pt R b (pto b) j)) - 8388608, ↑(ry g (pt R b (pto b) j)) - 8388608) + w)) + 16777216 -/ exact geo
  rw [act_δ, BB_δ _ (ew ▸ u), ew, abs_of_nonneg (KK_nn ..)]
  rcases le_total §37 (ninf e) with c | c; rw [KK_out _ c]; positivity
  rw [if_pos (mem_image_of_mem _ (mem_bx.2 om))]
  refine KK_far p.ha.k (not_lt.1 fun n => mem_compl.1 hx ?_)
  --> j : ℕ;  hj : j < fn (E R b 21);  i : ℕ;  hi : i < fn (E R a 21);  e : Problem.Site;  u : ninf e ≤ Sz.n
  --> c : ninf e ≤ 137438953472;  n : n1 e < 255 * BW (fk (E R a 21))
  --> ⊢ pr w ∈ image (fun x => pr (zv x)) ({z ∈ rng 36028797018963968 | z % 8 = g ∧ Near R a b z})
  have := (Fx.fam.2.1 _ p.ha.k).2.1; have : ninf e ≤ n1 e := geo; have l : ninf w < §25 := om
  obtain ⟨z1, z2, z3⟩ := mkz_ok (g := g) (x := (w.1 + §25).toNat) (y := (w.2 + §25).toNat) (c := 0) (p := w) (by clear * - l hg; /-> ⊢ g < 8 ∧ (w.1 + 33554432).toNat < 67108864 ∧ (w.2 + 33554432).toNat < 67108864 ∧ ↑(w.1 + 33554432).toNat - 33554432 - 0.1 = w.1 ∧ ↑(w.2 + 33554432).toNat - 33554432 - 0.2 = w.2 -/ exact geo)
  --> z1 : mkz g (w.1 + 33554432).toNat (w.2 + 33554432).toNat < 36028797018963968
  --> z2 : mkz g (w.1 + 33554432).toNat (w.2 + 33554432).toNat % 8 = g
  --> z3 : zv (mkz g (w.1 + 33554432).toNat (w.2 + 33554432).toNat) - 0 = w
  generalize mkz _ _ _ = z at *; rw [sub_zero] at z3
  --> z : ℕ;  z1 : z < 36028797018963968;  z2 : z % 8 = g;  z3 : zv z = w
  simp only [mem_image, mem_filter, mem_rng]; /-> ⊢ ∃ a_1, (a_1 < 36028797018963968 ∧ a_1 % 8 = g ∧ Near R a b a_1) ∧ pr (zv a_1) = pr w -/ exact ⟨z, ⟨z1, z2, j, hj, i, hi, by rwa [df, ← rot_mod, z2, z3, ew]⟩, congrArg _ z3⟩
def pw (h : ℕ) (R : ℕ → ℕ → ℕ) (a b X : ℕ) (t : ℝ) := hf a b / fng S[b] * ∑ z ∈ rng §55, if z % 8 < fng S[b] ∧ X ≤ zn z then uu h R a b z t else 0
def evw (R : ℕ → ℕ → ℕ) (a b y : ℕ) (t : ℝ) := hf a b / fng S[b] * sg (y + 1) * cf R a b (y / 2) t
def lw (R : ℕ → ℕ → ℕ) (a b : ℕ) (t : ℝ) := ∑ z ∈ rng §55, ∑ s ∈ range 2 with lst a b (2 * z + s), evw R a b (2 * z + s) t * DD k[a] t (MQ R a b z s)
lemma evt_ok (R) (hr : r < NL) (hi : i < evn r) (e : eva r i = a ∧ evb r i = b ∧ spZ (evs r i) = y) (ha : a < NL) :
    (b ≤ a ∧ k[a] = k[r] ∧ k[b] = k[r] ∧ y / 2 % 8 < fng S[b] ∧ y / 2 < §55 ∧ hfind a b y / §20 = r ∧ hfind a b y % §20 = i) ∧ ∀ k t, DD k t (MQ R a b (y / 2) (y % 2)) = DD k t (QQ R r) := by
  obtain ⟨-, -, -, -, n, h, -⟩ := lib_p hr
  --> n : evn r ≤ 1048576;  h : ∀ i < evn r, evok r i = 1
  have := of_ite ((evok_eq ..).symm.trans (h i hi)); simp only [e] at this
  --> this : NL ≤ a ∨ b ≤ a ∧ evs r i < NSP ∧ hand a = spA (evs r i) ∧ hand b = spB (evs r i) ∧ hand r = spC (evs r i) ∧ fk (LB a 21) = fk (LB r 21) ∧ fk (LB b 21) = fk (LB r 21) ∧ y / 2 % 8 < fng (LB b 21) ∧ hfind a b y = r * 1048576 + i
  obtain ⟨l, s, u, v, w, k⟩ := this.resolve_left om
  --> l : b ≤ a;  s : evs r i < NSP;  u : hand a = spA (evs r i);  v : hand b = spB (evs r i)
  --> w : hand r = spC (evs r i)
  --> k : fk (LB a 21) = fk (LB r 21) ∧ fk (LB b 21) = fk (LB r 21) ∧ y / 2 % 8 < fng (LB b 21) ∧ hfind a b y = r * 1048576 + i
  have c := Fx.splits _ s; rw [← u, ← v, ← w, e.2.2] at c
  --> c : cong (hand a) (hand b) y (hand r) (spY (evs r i)) = 1
  obtain ⟨c, d⟩ := cong_ok (R := R) (lib_ch ha) om hr c
  --> c : y / 2 < 36028797018963968
  --> d : QH (hand a) + sg (y % 2) • (τ (y / 2)) (QQ R b) + sg (spY (evs r i) % 2) • (τ (spY (evs r i) / 2)) (QQ R r) = 0
  rw [← QQ_lib (R := R) ha, add_eq_zero_iff_eq_neg] at d
  --> d : QQ R a + sg (y % 2) • (τ (y / 2)) (QQ R b) = -(sg (spY (evs r i) % 2) • (τ (spY (evs r i) / 2)) (QQ R r))
  rw [E_lib ha, E_lib hr, E_lib om, MQ, d]; refine ⟨om, fun k t => ?_⟩
  --> k : ℕ;  t : ℝ
  --> ⊢ DD k t (-(sg (spY (evs r i) % 2) • (τ (spY (evs r i) / 2)) (QQ R r))) = DD k t (QQ R r)
  rcases sg_cases (spY (evs r i) % 2) with h | h <;> simp [h.2, DD_neg, τ, DD_act]
def lst_ok (h : lst a b y) := of_ite ((listed_eq ..).symm.trans h.2)
lemma hf_bd (a b) : 0 < hf a b ∧ hf a b ≤ 1 := by unfold hf; /-> ⊢ (0 < if a = b then 1 / 2 ^ 2 else 1 / 2 ^ 1) ∧ (if a = b then 1 / 2 ^ 2 else 1 / 2 ^ 1) ≤ 1 -/ split_ifs <;> norm_num
lemma Pr.pp (p : Pr R a b) (ht : I01 t) : 4 * hf a b * qw R a b t ≤ pw 0 R a b 0 t + pw 1 R a b 0 t + lw R a b t + 1 / §150 := by
  let F (q) := WW R a t * WW R b t * (FF k[a] t (QQ R a - q) - FF k[a] t (QQ R a + q))
  let T (g) := ∑ x, BB (2 * k[a]) (QQ R a) (act g x (QQ R b)) * F (act g x (QQ R b))
  have hF (q) : |F q| ≤ 1 := by
    have u (q) : 0 ≤ FF k[a] t q := FF_DD .. ▸ add_nonneg (DD_nn ..) (bb_pos ..).le
    have v (q) : FF k[a] t q ≤ L 0 := by have := sub_nonneg.2 ht.2; have := ht.1; grw [FF_le (p.ha.k.trans om) ht.1 ht.2, ← ee_nn, ← ee_nn]; /-> this✝ : 0 ≤ 1 - t;  this : 0 ≤ t  ⊢ rexp (-((1 - t) * (↑(AL (fk (E R a 21))) / 1024 * 0) + t * (↑(AL (fk (E R a 21) + 1)) / 1024 * 0))) ≤ L 0 -/ simp
    have := p.ha.g.2.2.2.1; have := p.hb.g.2.2.2.1
    --> this✝ : E R a 17 / 2 ≤ 36028797018963968;  this : E R b 17 / 2 ≤ 36028797018963968
    exact L_zero ▸ (((WW_ub R a ht).mul (WW_ub R b ht)).mul ⟨abs_sub_le_of_nonneg_of_le (u _) (v _) (u _) (v _)⟩).mono.1
  have S (g) (h : g ∈ range 8) : T (g % fng S[b]) = T g := by
    rw [mem_range] at h; obtain ⟨x, s, e⟩ := p.hb.sym g h
    --> h : g < 8;  x : Γ;  s : ℕ;  e : (act (g % fng (E R b 21)) 0) (QQ R b) = sg s • (act g x) (QQ R b)
    have k {g} (h : g < 8) (x y q) : act 0 y (act g x q) = act g (x + y) q := (act_act 0 ⟨g, h⟩ ..).trans (by congr 2; simp [m8]; /-> h✝ : g✝ < 8;  e : (act (g✝ % fng (E R b 21)) 0) (QQ R b) = sg s • (act g✝ x✝) (QQ R b);  y : Γ;  q : Ch  ⊢ g % 2 + 2 * (g / 2 % 2) + 4 * (g / 4 % 2) = g -/ omega)
    refine Fintype.sum_equiv (.addLeft x) _ _ fun y => ?_
    --> y : Γ
    --> ⊢ ((BB (2 * fk (E R a 21))) (QQ R a)) ((act (g % fng (E R b 21)) y) (QQ R b)) * F ((act (g % fng (E R b 21)) y) (QQ R b)) = ((BB (2 * fk (E R a 21))) (QQ R a)) ((act g ((Equiv.addLeft x) y)) (QQ R b)) * F ((act g ((Equiv.addLeft x) y)) (QQ R b))
    replace e := congrArg (act 0 y) e
    --> e : (act 0 y) ((act (g % fng (E R b 21)) 0) (QQ R b)) = (act 0 y) (sg s • (act g x) (QQ R b))
    rw [map_smul, k h, k ((g.mod_le _).trans_lt h), zero_add] at e
    --> e : (act (g % fng (E R b 21)) y) (QQ R b) = sg s • (act g (x + y)) (QQ R b)
    rcases sg_cases s with h | h <;> simp [e, h.2, F, ← sub_eq_add_neg]; ring
  have n := p.hb.ngs; obtain ⟨h0, h1⟩ := hf_bd a b
  --> n : fng (E R b 21) = 1 ∨ fng (E R b 21) = 2 ∨ fng (E R b 21) = 4 ∨ fng (E R b 21) = 8
  --> h0 : 0 < hf a b;  h1 : hf a b ≤ 1
  trans hf a b / 8 * ∑ g ∈ range 8, T g
  --> ⊢ 4 * hf a b * qw R a b t ≤ hf a b / 8 * ∑ g ∈ range 8, T g
  · simp only [sum_range, qw, PP, orb, T, F, P1, mul_sum, sum_div]; sle g h; sle x h; /-> g : Fin 8;  h✝ : g ∈ univ;  x : Γ;  h : x ∈ univ  ⊢ (long) -/ linarith only
  --> ⊢ hf a b / 8 * ∑ g ∈ range 8, T g ≤ …
  trans hf a b / fng S[b] * ∑ g ∈ range (fng S[b]), T g
  --> ⊢ hf a b / 8 * ∑ g ∈ range 8, T g ≤ hf a b / ↑(fng (E R b 21)) * ∑ g ∈ range (fng (E R b 21)), T g
  · rw [← sum_congr rfl S]; clear_value T; /-> ⊢ hf a b / 8 * ∑ x ∈ range 8, T (x % fng (E R b 21)) ≤ … -/ rcases n with n | n | n | n <;> norm_num [n, sum_range_succ] <;> linarith only
  --> ⊢ hf a b / ↑(fng (E R b 21)) * ∑ g ∈ range (fng (E R b 21)), T g ≤ …
  grw [sum_le_sum fun g h => p.far ((mem_range.1 h).trans_le om) F hF, sum_add_distrib, mul_add, sum_comm]
  --> ⊢ (hf a b / ↑(fng (E R b 21)) * ∑ y ∈ rng 36028797018963968, ∑ x ∈ range (fng (E R b 21)), if y % 8 = x then JN R a b y * F ((τ y) (QQ R b)) else 0) + hf a b / ↑(fng (E R b 21)) * ∑ x ∈ range (fng (E R b 21)), … ≤ pw 0 R a b 0 t + pw 1 R a b 0 t + lw R a b t + 1 / 1427247692705959881058285969449495136382746624
  refine add_le_add ?_ (by have : 0 < fng S[b] := om; rw [sum_const, card_range, nsmul_eq_mul]; field_simp; /-> ⊢ hf a b ≤ 1 -/ exact h1)
  --> ⊢ (hf a b / ↑(fng (E R b 21)) * ∑ y ∈ rng 36028797018963968, ∑ x ∈ range (fng (E R b 21)), if y % 8 = x then JN R a b y * F ((τ y) (QQ R b)) else 0) ≤ pw 0 R a b 0 t + pw 1 R a b 0 t + lw R a b t
  simp only [sum_ite_eq, mem_range, pw, lw, mul_sum, ← sum_add_distrib, Nat.zero_le, and_true]; sle z hz
  --> z : ℕ;  hz : z ∈ rng 36028797018963968
  --> ⊢ (hf a b / ↑(fng (E R b 21)) * if z % 8 < fng (E R b 21) then JN R a b z * F ((τ z) (QQ R b)) else 0) ≤ ((hf a b / ↑(fng (E R b 21)) * if z % 8 < fng (E R b 21) then uu 0 R a b z t else 0) + hf a b / ↑(fng (E R b 21)) * if z % 8 < fng (E R b 21) then uu 1 R a b z t else 0) + ∑ s ∈ range 2 with lst a b (2 * z + s), evw R a b (2 * z + s) t * DD (fk (E R a 21)) t (MQ R a b z s)
  split_ifs with c; swap
  --> c : ¬z % 8 < fng (E R b 21)
  --> ⊢ hf a b / ↑(fng (E R b 21)) * 0 ≤ hf a b / ↑(fng (E R b 21)) * 0 + hf a b / ↑(fng (E R b 21)) * 0 + …
  · rw [sum_eq_zero fun s h => ?_]; /-> ⊢ hf a b / ↑(fng (E R b 21)) * 0 ≤ hf a b / ↑(fng (E R b 21)) * 0 + hf a b / ↑(fng (E R b 21)) * 0 + 0 -/ simp
    --> s : ℕ;  h : s ∈ {s ∈ range 2 | lst a b (2 * z + s)}
    --> ⊢ evw R a b (2 * z + s) t * DD (fk (E R a 21)) t (MQ R a b z s) = 0
    rw [mem_filter, mem_range] at h; obtain ⟨u, v, w⟩ := lst_ok h.2; have := (evt_ok R u v w h.2.1).1.2.2.2.1; omega
  --> c : z % 8 < fng (E R b 21)
  --> ⊢ hf a b / ↑(fng (E R b 21)) * (JN R a b z * F ((τ z) (QQ R b))) ≤ hf a b / ↑(fng (E R b 21)) * uu 0 R a b z t + hf a b / ↑(fng (E R b 21)) * uu 1 R a b z t + …
  simp only [sum_filter, sum_range_succ, sum_range_zero, uu, Phi, evw, Nat.mul_add_div two_pos, one_ne_zero, ↓reduceIte]
  split_ifs <;> simp [Numerics.cf, F, FF_DD, MQ, sg, pow_succ, ← sub_eq_add_neg] <;> linarith only
def evsum (R : ℕ → ℕ → ℕ) (r : ℕ) (t : ℝ) := ∑ i ∈ range (evn r) with eva r i < NL, evw R (eva r i) (evb r i) (spZ (evs r i)) t
lemma lw_sum (R t) : ∑ r ∈ range NL, evsum R r t * DD k[r] t (QQ R r) = ∑ a ∈ As R, ∑ b ∈ Bs R a, lw R a b t := by
  simp only [evsum, sum_mul, lw]; rw [sum_sigma', sum_sigma', sum_sigma', sum_sigma']
  refine sum_nbij' (fun ⟨r, i⟩ => ⟨⟨⟨eva r i, evb r i⟩, spZ (evs r i) / 2⟩, spZ (evs r i) % 2⟩) (fun ⟨⟨⟨a, b⟩, z⟩, s⟩ => ⟨hfind a b (2 * z + s) / §20, hfind a b (2 * z + s) % §20⟩) ?a ?b ?c ?d ?e <;>
    simp only [Sigma.forall, mem_sigma, As, Bs, mem_filter, mem_range, mem_rng, Nat.div_add_mod]
  case b | d => intro a b z s ⟨_, h, l⟩; simp [lst_ok l, l.1, Nat.mul_add_div, h]
  --> ⊢ ∀ (a b : ℕ), a < NL ∧ b < evn a ∧ eva a b < NL → (((eva a b < NL + NR ∧ fcl (E R (eva a b) 21) < 3) ∧ evb a b < eva a b + 1 ∧ fk (E R (evb a b) 21) = fk (E R (eva a b) 21) ∧ fcl (E R (evb a b) 21) < 3) ∧ spZ (evs a b) / 2 < 36028797018963968) ∧ spZ (evs a b) % 2 < 2 ∧ lst (eva a b) (evb a b) (spZ (evs a b))
  all_goals intro r i ⟨hr, hi, ha⟩; obtain ⟨e, d⟩ := evt_ok R hr hi ⟨rfl, rfl, rfl⟩ ha; simp [lst, listed_eq, e, d, hr, hi, ha, (lib_ok R ha).cl, (lib_ok R (e.1.trans_lt ha)).cl]
  --> r i : ℕ;  hr : r < NL;  hi : i < evn r;  ha : eva r i < NL
  --> e : evb r i ≤ eva r i ∧ fk (E R (eva r i) 21) = fk (E R r 21) ∧ fk (E R (evb r i) 21) = fk (E R r 21) ∧ spZ (evs r i) / 2 % 8 < fng (E R (evb r i) 21) ∧ spZ (evs r i) / 2 < 36028797018963968 ∧ hfind (eva r i) (evb r i) (spZ (evs r i)) / 1048576 = r ∧ hfind (eva r i) (evb r i) (spZ (evs r i)) % 1048576 = i
  --> d : ∀ (k : ℕ) (t : ℝ), DD k t (MQ R (eva r i) (evb r i) (spZ (evs r i) / 2) (spZ (evs r i) % 2)) = DD k t (QQ R r)
  --> ⊢ eva r i < NL + NR ∧ spZ (evs r i) % 2 ≤ 1
  omega
lemma uu_il (h R a b z) : IL (uu h R a b z) (RS (uu h R a b z)) := by
  suffices i : II _ from .of i (RS_ge i)
  --> ⊢ II (uu h R a b z)
  unfold uu cf Phi; simp only [mul_assoc]; refine ii_ww R a (ii_ww R b ?_); /-> ⊢ II fun t => JN R a b z * ((if h = 0 then if lst a b (2 * z + 1) then 0 else DD (fk (E R a 21)) t (MQ R a b z 1) else bb (fk (E R a 21)) t (MQ R a b z 1)) - if h = 0 then if lst a b (2 * z + 0) then 0 else DD (fk (E R a 21)) t (MQ R a b z 0) else bb (fk (E R a 21)) t (MQ R a b z 0)) -/ split_ifs <;> exact ii_cont
lemma hf_nn (a b) (n : ℕ) : 0 ≤ hf a b / n := div_nonneg (hf_bd ..).1.le pos
def tvw (h : ℕ) (R : ℕ → ℕ → ℕ) (a D : ℕ) (t : ℝ) := ∑ b ∈ Pset R a D, pw h R a b (dX D) t
lemma tv_il (h R a D) : IL (tvw h R a D) (TV h R a D) := .sum fun b _ => .mul (hf_nn ..) (.sum fun z _ => by split_ifs; /-> h✝ : z % 8 < fng (E R b 21) ∧ dX D ≤ zn z  ⊢ IL (fun x => uu h R a b z x) (RS (uu h R a b z)) -/ exacts [uu_il .., .const 0])
def cow (h : ℕ) (R : ℕ → ℕ → ℕ) (a b X : ℕ) (t : ℝ) := ∑ v ∈ range (area X * fng S[b]), hf a b / fng S[b] * uu h R a b (corez (fng S[b]) v) t
lemma As_sum (F : ℕ → ℝ) : ∑ a ∈ As R, F a = ∑ a ∈ range NL, F a + ∑ i ∈ range NR with fcl S[NL + i] < 3, F (NL + i) := by
  rw [As, sum_filter, sum_filter, sum_range_add, sum_congr rfl fun a h => if_pos (lib_ok R (mem_range.1 h)).cl]
lemma pw_sum (H : ∀ i < NR, RowOk R i) (h) (l : h < 2) (t) : ∑ a ∈ As R, ∑ b ∈ Bs R a, pw h R a b 0 t =
    ∑ i ∈ range (NSL (2 * h + 1)), (tvw h R (own (2 * h + 1) i) (TD h i) t + cow h R (own (2 * h + 1) i) (dlo (TD h i)) (dX (TD h i)) t) +
    ∑ i ∈ range NR with fcl S[NL + i] < 3, tvw h R (NL + i) (RD (k[NL + i] * 2 + h)) t := by
  have B {a} (o : Ok R a) (b) := And.intro (lib_step (a := b) R o.k) fun h => (lib_ok (a := b) R h).cl
  --> B : ∀ {a : ℕ}, Ok R a → ∀ (b : ℕ), (FIRST (fk (E R a 21)) ≤ b ∧ b < FIRST (fk (E R a 21) + 1) ↔ b < NL ∧ fk (E R b 21) = fk (E R a 21)) ∧ (b < NL → fcl (E R b 21) < 3)
  rw [As_sum]; refine congrArg₂ _ ?_ (sum_congr rfl fun i hi => ?_); swap
  --> i : ℕ;  hi : i ∈ {i ∈ range NR | fcl (E R (NL + i) 21) < 3}
  --> ⊢ ∑ b ∈ Bs R (NL + i), pw h R (NL + i) b 0 t = tvw h R (NL + i) (RD (fk (E R (NL + i) 21) * 2 + h)) t
  · rw [mem_filter, mem_range] at hi
    --> hi : i < NR ∧ fcl (E R (NL + i) 21) < 3
    have o := (As_up H om).ok le_rfl hi.2; have := Fx.tasks.2.2.2.1 _ o.k h l
    --> o : Ok R (NL + i)
    --> this : FIRST (fk (E R (NL + i) 21)) ≤ FIRST (fk (E R (NL + i) 21) + 1) ∧ dlo (RD (fk (E R (NL + i) 21) * 2 + h)) = FIRST (fk (E R (NL + i) 21)) ∧ dhi (RD (fk (E R (NL + i) 21) * 2 + h)) = FIRST (fk (E R (NL + i) 21) + 1) ∧ dX (RD (fk (E R (NL + i) 21) * 2 + h)) = 0 ∧ MAR (fk (E R (NL + i) 21) * 16 + dj (RD (fk (E R (NL + i) 21) * 2 + h))) = 0
    rw [tvw, this.2.2.2.1]; refine sum_congr (ext fun b => ?_) fun _ _ => rfl
    --> b : ℕ  ⊢ b ∈ Bs R (NL + i) ↔ b ∈ Pset R (NL + i) (RD (fk (E R (NL + i) 21) * 2 + h))
    have := B o b; simp only [Bs, Pset, mem_filter, mem_union, mem_Ico, mem_range]; /-> this : (FIRST (fk (E R (NL + i) 21)) ≤ b ∧ b < FIRST (fk (E R (NL + i) 21) + 1) ↔ b < NL ∧ fk (E R b 21) = fk (E R (NL + i) 21)) ∧ (b < NL → fcl (E R b 21) < 3)  ⊢ b < NL + i + 1 ∧ fk (E R b 21) = fk (E R (NL + i) 21) ∧ fcl (E R b 21) < 3 ↔ (dlo (RD (fk (E R (NL + i) 21) * 2 + h)) ≤ b ∧ b < dhi (RD (fk (E R (NL + i) 21) * 2 + h)) ∨ NL ≤ b ∧ b < NL + i + 1) ∧ fk (E R b 21) = fk (E R (NL + i) 21) ∧ fcl (E R b 21) < 3 -/ omega
  --> ⊢ ∑ a ∈ range NL, ∑ b ∈ Bs R a, pw h R a b 0 t = …
  symm; refine .trans ?_ ((slot_sum (2 * h + 1) fun a i => ∑ b ∈ Ico (dlo (TD h i)) (dhi (TD h i)), pw h R a b 0 t).trans ?_)
  --> ⊢ … = ∑ t_1 ∈ range (NSL (2 * h + 1)), ∑ b ∈ Ico (dlo (TD h t_1)) (dhi (TD h t_1)), pw h R (own (2 * h + 1) t_1) b 0 t
  · rcongr' i hi
    --> i : ℕ;  hi : i < NSL (2 * h + 1)
    --> ⊢ … + … = ∑ b ∈ Ico (dlo (TD h i)) (dhi (TD h i)), pw h R (own (2 * h + 1) i) b 0 t
    obtain ⟨u, v, -, e⟩ := lib_dk R h l hi rfl; have k := (task_ok l hi).2.2.2.2.2.1
    --> u : own (2 * h + 1) i < NL;  v : dlo (TD h i) ≤ own (2 * h + 1) i
    --> e : Pset R (own (2 * h + 1) i) (TD h i) = Ico (dlo (TD h i)) (dhi (TD h i))
    --> k : if dX (TD h i) = 0 then MAR (fk (LB (own (2 * h + 1) i) 21) * 16 + dj (TD h i)) = 0 else dhi (TD h i) = dlo (TD h i) + 1 ∧ MAR (fk (LB (own (2 * h + 1) i) 21) * 16 + dj (TD h i)) ≤ dX (TD h i) - (frb (LB (own (2 * h + 1) i) 21) + frb (LB (dlo (TD h i)) 21))
    rw [tvw, e, cow]; split_ifs at k with c; /-> c : dX (TD h i) = 0;  k : MAR (fk (LB (own (2 * h + 1) i) 21) * 16 + dj (TD h i)) = 0  ⊢ ∑ b ∈ Ico (dlo (TD h i)) (dhi (TD h i)), pw h R (own (2 * h + 1) i) b (dX (TD h i)) t + ∑ v ∈ range (area (dX (TD h i)) * fng (E R (dlo (TD h i)) 21)), hf (own (2 * h + 1) i) (dlo (TD h i)) / ↑(fng (E R (dlo (TD h i)) 21)) * uu h R (own (2 * h + 1) i) (dlo (TD h i)) (corez (fng (E R (dlo (TD h i)) 21)) v) t = … -/ simp [c, area]
    --> c : ¬dX (TD h i) = 0
    --> k : dhi (TD h i) = dlo (TD h i) + 1 ∧ MAR (fk (LB (own (2 * h + 1) i) 21) * 16 + dj (TD h i)) ≤ dX (TD h i) - (frb (LB (own (2 * h + 1) i) 21) + frb (LB (dlo (TD h i)) 21))
    --> ⊢ ∑ b ∈ Ico (dlo (TD h i)) (dhi (TD h i)), pw h R (own (2 * h + 1) i) b (dX (TD h i)) t + ∑ v ∈ range (area (dX (TD h i)) * fng (E R (dlo (TD h i)) 21)), hf (own (2 * h + 1) i) (dlo (TD h i)) / ↑(fng (E R (dlo (TD h i)) 21)) * uu h R (own (2 * h + 1) i) (dlo (TD h i)) (corez (fng (E R (dlo (TD h i)) 21)) v) t = …
    have := (lib_ok R (v.trans_lt u)).ngs
    --> this : fng (E R (dlo (TD h i)) 21) = 1 ∨ fng (E R (dlo (TD h i)) 21) = 2 ∨ fng (E R (dlo (TD h i)) 21) = 4 ∨ fng (E R (dlo (TD h i)) 21) = 8
    rw [k.1, Nat.Ico_succ_singleton, sum_singleton, sum_singleton, ← mul_sum, core_sum om om (uu h R _ _ · t), pw, pw, ← mul_add, ← sum_add_distrib]
    refine congrArg _ (sum_congr rfl fun z _ => ?_); clear * -; /-> z : ℕ  ⊢ ((if z % 8 < fng (E R (dlo (TD h i)) 21) ∧ dX (TD h i) ≤ zn z then uu h R (own (2 * h + 1) i) (dlo (TD h i)) z t else 0) + if z % 8 < fng (E R (dlo (TD h i)) 21) ∧ zn z < dX (TD h i) then uu h R (own (2 * h + 1) i) (dlo (TD h i)) z t else 0) = if z % 8 < fng (E R (dlo (TD h i)) 21) ∧ 0 ≤ zn z then uu h R (own (2 * h + 1) i) (dlo (TD h i)) z t else 0 -/ split_ifs <;> first | omega | simp
  --> ⊢ ∑ i ∈ range (nown (2 * h + 1)), ∑ j ∈ range (cnt (2 * h + 1) i), ∑ b ∈ Ico (dlo (TD h (off (2 * h + 1) i + j))) (dhi (TD h (off (2 * h + 1) i + j))), pw h R i b 0 t = …
  rw [nown_eq, if_neg om, if_neg om]; rcongr' a ha
  --> a : ℕ;  ha : a < NL
  --> ⊢ ∑ j ∈ range (cnt (2 * h + 1) a), ∑ b ∈ Ico (dlo (TD h (off (2 * h + 1) a + j))) (dhi (TD h (off (2 * h + 1) a + j))), pw h R a b 0 t = ∑ b ∈ Bs R a, pw h R a b 0 t
  obtain ⟨c, u, v⟩ := (lib_p ha).2.2.2.2.2.2.2 h l
  --> c : 0 < cnt (2 * h + 1) a;  u : dlo (TD h (off (2 * h + 1) a)) = FIRST (fk (LB a 21))
  --> v : dhi (TD h (off (2 * h + 1) (a + 1) - 1)) = a + 1
  have n : a < nown (2 * h + 1) := by rw [nown_eq]; /-> ⊢ a < if 2 * h + 1 = 2 ∨ 2 * h + 1 = 4 then NSL 1 else if 2 * h + 1 = 8 then NSL 3 else NL -/ omega
  have o := off_ok n
  --> o : off (2 * h + 1) (a + 1) = off (2 * h + 1) a + cnt (2 * h + 1) a ∧ off (2 * h + 1) (a + 1) ≤ NSL (2 * h + 1) ∧ NSL (2 * h + 1) < 134217728
  have K (j) (hj : j < cnt (2 * h + 1) a) : ∑ j ∈ range (j + 1), ∑ b ∈ Ico (dlo (TD h (off (2 * h + 1) a + j))) (dhi (TD h (off (2 * h + 1) a + j))), pw h R a b 0 t =
      ∑ b ∈ Ico (FIRST (fk (LB a 21))) (dhi (TD h (off (2 * h + 1) a + j))), pw h R a b 0 t := by
    induction j with
    --> hj : 0 < cnt (2 * h + 1) a
    --> ⊢ ∑ j ∈ range (0 + 1), … = ∑ b ∈ Ico (FIRST (fk (LB a 21))) (dhi (TD h (off (2 * h + 1) a + 0))), pw h R a b 0 t
    | zero => simp [u]
    | succ j ih =>
      --> ih : j < cnt (2 * h + 1) a → ∑ j ∈ range (j + 1), ∑ b ∈ Ico (dlo (TD h (off (2 * h + 1) a + j))) (dhi (TD h (off (2 * h + 1) a + j))), pw h R a b 0 t = ∑ b ∈ Ico (FIRST (fk (LB a 21))) (dhi (TD h (off (2 * h + 1) a + j))), pw h R a b 0 t
      --> hj : j + 1 < cnt (2 * h + 1) a
      --> ⊢ ∑ j ∈ range (j + 1 + 1), … = ∑ b ∈ Ico (FIRST (fk (LB a 21))) (dhi (TD h (off (2 * h + 1) a + (j + 1)))), pw h R a b 0 t
      obtain ⟨x, y, -, z, -⟩ := task_ok (i := off (2 * h + 1) a + (j + 1)) l om
      --> x : FIRST (fk (LB (own (2 * h + 1) (off (2 * h + 1) a + (j + 1))) 21)) ≤ dlo (TD h (off (2 * h + 1) a + (j + 1)))
      --> y : dlo (TD h (off (2 * h + 1) a + (j + 1))) < dhi (TD h (off (2 * h + 1) a + (j + 1)))
      --> z : off (2 * h + 1) a + (j + 1) = off (2 * h + 1) (own (2 * h + 1) (off (2 * h + 1) a + (j + 1))) ∨ dlo (TD h (off (2 * h + 1) a + (j + 1))) = dhi (TD h (off (2 * h + 1) a + (j + 1) - 1))
      rw [((slots _).2.2.2 a n).2 _ hj] at x z
      --> x : FIRST (fk (LB a 21)) ≤ dlo (TD h (off (2 * h + 1) a + (j + 1)))
      --> z : off (2 * h + 1) a + (j + 1) = off (2 * h + 1) a ∨ …
      rw [sum_range_succ, ih om, ← sum_Ico_consecutive _ x y.le, z.resolve_left om, ← add_assoc, Nat.add_sub_cancel]
  rw [← Nat.sub_add_cancel c, K _ om, ← Nat.add_sub_assoc c, ← o.1, v, ← E_lib (R := R) ha]; refine sum_congr (ext fun b => ?_) fun _ _ => rfl
  --> b : ℕ  ⊢ b ∈ Ico (FIRST (fk (E R a 21))) (a + 1) ↔ b ∈ Bs R a
  have := B (lib_ok R ha) b; have := (B (lib_ok R ha) a).1.2 ⟨ha, rfl⟩; simp only [Bs, mem_filter, mem_Ico, mem_range]; /-> this✝ : (FIRST (fk (E R a 21)) ≤ b ∧ b < FIRST (fk (E R a 21) + 1) ↔ b < NL ∧ fk (E R b 21) = fk (E R a 21)) ∧ (b < NL → fcl (E R b 21) < 3);  this : FIRST (fk (E R a 21)) ≤ a ∧ a < FIRST (fk (E R a 21) + 1)  ⊢ FIRST (fk (E R a 21)) ≤ b ∧ b < a + 1 ↔ b < a + 1 ∧ fk (E R b 21) = fk (E R a 21) ∧ fcl (E R b 21) < 3 -/ omega

end Numerics
end
end

section -- U.Resid

/-! The weights of the library nearly solve their equations; the constants of close pairs. -/
noncomputable section
open Real Finset
namespace Numerics
variable [Fx] [Sz] [Nm] {R : ℕ → ℕ → ℕ} {a b z r i y k P Q N : ℕ} {x t : ℝ}
def Pl (N : ℕ) (f : ℕ → ℕ) (x : ℝ) := ∑ j ∈ range N, sv (f j) * x ^ j
lemma sv_smul (a b) : sv (smul a b) = sg (a + b) * m56 (a / 2) (b / 2) := by rw [smul_eq]; /-> ⊢ sv (m56 (a / 2) (b / 2) * 2 + (a + b) % 2) = sg (a + b) * ↑(m56 (a / 2) (b / 2)) -/ exact sv_of _ _ om om
lemma smul_bd (hx : |x| ≤ 1) (a b n : ℕ) : |(sv (smul a b) - sv a * sv b / §56) * x ^ n| ≤ 2 := by
  have := m56_bd (a / 2) (b / 2)
  --> this : ↑(m56 (a / 2) (b / 2)) * 72057594037927936 ≤ ↑(a / 2) * ↑(b / 2) ∧ ↑(a / 2) * ↑(b / 2) ≤ (↑(m56 (a / 2) (b / 2)) + 2) * 72057594037927936
  grw [pow_unit hx, sv_smul, sv, sv, sg_add, abs_le]; /-> ⊢ -2 ≤ sg a * sg b * ↑(m56 (a / 2) (b / 2)) - sg a * ↑(a / 2) * (sg b * ↑(b / 2)) / 72057594037927936 ∧ sg a * sg b * ↑(m56 (a / 2) (b / 2)) - sg a * ↑(a / 2) * (sg b * ↑(b / 2)) / 72057594037927936 ≤ 2 -/ rcases sg_cases a with h | h <;> rcases sg_cases b with k | k <;> rw [h.2, k.2] <;> constructor <;> linarith
lemma smul_pl (hx : |x| ≤ 1) (c N f) : sv c * Pl N f x / §56 ≤ Pl N (smul c <| f ·) x + N * 2 := by
  have := neg_le_of_abs_le (sum_abs (n := N) fun j _ => smul_bd hx c (f j) j)
  --> this : -(↑N * 2) ≤ ∑ i ∈ range N, (sv (smul c (f i)) - sv c * sv (f i) / 72057594037927936) * x ^ i
  simp only [Pl, sub_mul, sum_sub_distrib, div_mul_eq_mul_div, ← sum_div, mul_assoc, ← mul_sum] at this ⊢; /-> this : -(↑N * 2) ≤ ∑ x_1 ∈ range N, sv (smul c (f x_1)) * x ^ x_1 - (sv c * ∑ i ∈ range N, sv (f i) * x ^ i) / 72057594037927936  ⊢ (sv c * ∑ j ∈ range N, sv (f j) * x ^ j) / 72057594037927936 ≤ ∑ x_1 ∈ range N, sv (smul c (f x_1)) * x ^ x_1 + ↑N * 2 -/ linarith
lemma pco_pl (h : pdeg P ≤ N) : Pl N (pco P) x = pv P x := by
  rw [Pl, ← Nat.add_sub_cancel' h, sum_range_add, sum_congr rfl fun _ h => by rw [pco_eq, if_pos (mem_range.1 h)]]; /-> ⊢ ∑ x_1 ∈ range (pdeg P), sv (PC (P / 8192 + x_1)) * x ^ x_1 + ∑ x_1 ∈ range (N - pdeg P), sv (pco P (pdeg P + x_1)) * x ^ (pdeg P + x_1) = pv P x -/ simp [pv, pco_eq, sv]
lemma pv_le (hx : |x| ≤ 1) (h : cterms P 0 ≤ §56) : |pv P x| ≤ §56 := by
  rify at h; grw [← h, cterms_eq, Nat.cast_sum]; /-> h : ↑(cterms P 0) ≤ 72057594037927936  ⊢ |pv P x| ≤ ∑ x ∈ range (pdeg P), ↑(PC (P / 8192 + x) / 2 * if 0 = 0 then 1 else x) -/ exact norm_sum_le_of_le (E := ℝ) _ fun i _ => (pow_unit hx ..).trans (by simp [sv_abs])
lemma conv_bd (hx : |x| ≤ 1) (hP : cterms P 0 ≤ §56) (hQ : cterms Q 0 ≤ §56) (hN : pdeg P + pdeg Q ≤ N + 1) : |Pl N (conv P Q) x - pv P x * pv Q x / §56| ≤ pdeg P * (pdeg Q * 2) := by
  refine le_trans (le_of_eq (congrArg _ ?_)) (sum_abs fun i _ => sum_abs fun j _ => smul_bd hx (PC (P / §13 + i)) (PC (Q / §13 + j)) (i + j))
  --> ⊢ … = ∑ i ∈ range (pdeg P), ∑ i_1 ∈ range (pdeg Q), (sv (smul (PC (P / 8192 + i)) (PC (Q / 8192 + i_1))) - sv (PC (P / 8192 + i)) * sv (PC (Q / 8192 + i_1)) / 72057594037927936) * x ^ (i + i_1)
  simp only [sub_mul, sum_sub_distrib, pv, sum_mul_sum, sum_div]; refine congrArg₂ _ ?_ (by scongr i h; scongr j h; /-> i : ℕ;  h✝ : i ∈ range (pdeg P);  j : ℕ;  h : j ∈ range (pdeg Q)  ⊢ sv (PC (P / 8192 + i)) * x ^ i * (sv (PC (Q / 8192 + j)) * x ^ j) / 72057594037927936 = sv (PC (P / 8192 + i)) * sv (PC (Q / 8192 + j)) / 72057594037927936 * x ^ (i + j) -/ ring)
  --> ⊢ Pl N (conv P Q) x = ∑ x_1 ∈ range (pdeg P), ∑ x_2 ∈ range (pdeg Q), sv (smul (PC (P / 8192 + x_1)) (PC (Q / 8192 + x_2))) * x ^ (x_1 + x_2)
  have B {P i} (h : cterms P 0 ≤ §56) (l : P / §13 ≤ i ∧ i - P / §13 < pdeg P) : PC i / 2 ≤ §56 := by rw [cterms_eq] at h; /-> h : (∑ i ∈ range (pdeg P), PC (P / 8192 + i) / 2 * if 0 = 0 then 1 else i) ≤ 72057594037927936 -/ simpa [l] using (le_sum l.2).trans h
  have c (n : ℕ) : n * §56 = ∑ i ∈ range n, §56 := sp
  simp only [Pl, mulo_eq, conv_eq, sv_sd, c, Nat.cast_sum, ← sum_sub_distrib, sum_mul]; rw [sum_sigma', sum_sigma']
  refine sum_nbij' (fun ⟨j, i⟩ => ⟨j + 1 - pdeg Q + i, j - (j + 1 - pdeg Q) - i⟩) (fun ⟨i, l⟩ => ⟨i + l, i - (i + l + 1 - pdeg Q)⟩) ?_ ?_ ?_ ?_ ?_ <;>
    simp only [Sigma.forall, mem_sigma, mem_range, Sigma.mk.injEq, heq_eq_eq] <;> intro j i h; /-> j i : ℕ;  h : j < N ∧ i < min (j + 1) (pdeg P) - (j + 1 - pdeg Q)  ⊢ j + 1 - pdeg Q + i < pdeg P ∧ j - (j + 1 - pdeg Q) - i < pdeg Q -/ iterate 4 omega
  --> j i : ℕ;  h : j < N ∧ i < min (j + 1) (pdeg P) - (j + 1 - pdeg Q)
  --> ⊢ (↑(offs 72057594037927936 (m56 (PC (P / 8192 + (j + 1 - pdeg Q) + i) / 2) (PC (Q / 8192 + (j - (j + 1 - pdeg Q)) - i) / 2)) (PC (P / 8192 + (j + 1 - pdeg Q) + i) + PC (Q / 8192 + (j - (j + 1 - pdeg Q)) - i))) - ↑72057594037927936) * x ^ j = sv (smul (PC (P / 8192 + (j + 1 - pdeg Q + i))) (PC (Q / 8192 + (j - (j + 1 - pdeg Q) - i)))) * x ^ (j + 1 - pdeg Q + i + (j - (j + 1 - pdeg Q) - i))
  rw [offs_val, sv_smul, Nat.add_sub_assoc om (Q / _), add_assoc (P / _), add_sub_cancel_left]; congr 2; /-> ⊢ j = j + 1 - pdeg Q + i + (j - (j + 1 - pdeg Q) - i) -/ omega
  --> ⊢ m56 … … ≤ 72057594037927936
  exact Nat.cast_le.1 (le_of_mul_le_mul_right ((m56_bd ..).1.trans (by grw [B hP om, B hQ om]; simp)) nn)
def cut (P n : ℕ) := pcut P (pdeg P - n)
lemma cut_ok (hx : |x| ≤ 1) (h : cterms P 0 ≤ §56) (n) : cterms (cut P n) 0 ≤ §56 ∧ |pv P x - pv (cut P n) x| ≤ tail P n := by
  rcases le_total (pdeg P) n with c | c; /-> c : pdeg P ≤ n -/ simp [cut, pcut_eq, c, h]
  --> c : n ≤ pdeg P
  obtain ⟨k, e⟩ := Nat.exists_eq_add_of_le c
  --> k : ℕ;  e : pdeg P = n + k
  have : cut P n / §13 = P / §13 ∧ pdeg (cut P n) = n := by rw [cut, pcut_eq]; unfold pdeg at *; /-> c : n ≤ P % 64;  e : P % 64 = n + k  ⊢ (P - min (P % 64 - n) (P % 64)) / 8192 = P / 8192 ∧ (P - min (P % 64 - n) (P % 64)) % 64 = n -/ omega
  simp only [cterms_eq, pv, tail_eq, this, e, sum_range_add, add_sub_cancel_left, Nat.add_sub_cancel_left, Nat.cast_sum] at h ⊢
  --> h : ((∑ x ∈ range n, PC (P / 8192 + x) / 2 * if True then 1 else x) + ∑ x ∈ range k, PC (P / 8192 + (n + x)) / 2 * if True then 1 else n + x) ≤ 72057594037927936
  --> ⊢ (∑ x ∈ range n, PC (P / 8192 + x) / 2 * if True then 1 else x) ≤ 72057594037927936 ∧ |∑ x_1 ∈ range k, sv (PC (P / 8192 + (n + x_1))) * x ^ (n + x_1)| ≤ ∑ x ∈ range k, ↑(PC (P / 8192 + (n + x)) / 2)
  exact ⟨om, norm_sum_le_of_le (E := ℝ) _ fun i _ => (pow_unit hx ..).trans (sv_abs _).le⟩
lemma conv_cut (hx : |x| ≤ 1) (hP : cterms P 0 ≤ §56) (hQ : cterms Q 0 ≤ §56) (hN : pdeg (cut P i) + pdeg (cut Q k) ≤ N + 1) :
    |Pl N (conv (cut P i) (cut Q k)) x - pv P x * pv Q x / §56| ≤ (2 * pdeg (cut P i) * pdeg (cut Q k) + (tail P i + tail Q k) : ℕ) := by
  obtain ⟨a, b⟩ := cut_ok hx hP i; obtain ⟨c, d⟩ := cut_ok hx hQ k
  --> a : cterms (cut P i) 0 ≤ 72057594037927936;  b : |pv P x - pv (cut P i) x| ≤ ↑(tail P i)
  --> c : cterms (cut Q k) 0 ≤ 72057594037927936;  d : |pv Q x - pv (cut Q k) x| ≤ ↑(tail Q k)
  refine le_trans (le_of_eq (congrArg abs rg)) ((norm_sub_le_of_le (E := ℝ) (conv_bd hx a c hN) (norm_mul_le_of_le (a₂ := (1 / §56 : ℝ)) (r₂ := 1 / §56)
    (norm_add_le_of_le (norm_mul_le_of_le b (pv_le hx hQ)) (norm_mul_le_of_le d (pv_le hx a))) nn)).trans (by push_cast; /-> ⊢ ↑(pdeg (cut P i)) * (↑(pdeg (cut Q k)) * 2) + (↑(tail P i) * 72057594037927936 + ↑(tail Q k) * 72057594037927936) * (1 / 72057594037927936) ≤ 2 * ↑(pdeg (cut P i)) * ↑(pdeg (cut Q k)) + (↑(tail P i) + ↑(tail Q k)) -/ linarith))
lemma shift_bd (x p q) : |shift x p q - x * 2 ^ p / (2 ^ q : ℝ)| ≤ 1 := by
  rw [shift_eq, Nat.div_div_eq_div_mul, ← pow_add, (om : min (q - p) 60 + (q - p - 60) = q - p), ← Nat.floor_div_eq_div (K := ℝ)]
  --> ⊢ |↑⌊↑(x * 2 ^ (p - q)) / ↑(2 ^ (q - p))⌋₊ - ↑x * 2 ^ p / 2 ^ q| ≤ 1
  refine (congrArg abs (sub_right_inj.2 ?_)).trans_le (Nat.abs_floor_sub_le pos)
  --> ⊢ ↑x * 2 ^ p / 2 ^ q = ↑(x * 2 ^ (p - q)) / ↑(2 ^ (q - p))
  push_cast; rw [div_eq_div_iff pos pos, mul_assoc, mul_assoc, ← pow_add, ← pow_add]; congr 2; /-> ⊢ p + (q - p) = p - q + q -/ omega
lemma Ok.hf (h : Ok R b) (a) : hf a b / fng S[b] = mult a b S[b] / 32 := by unfold Numerics.hf mult; /-> ⊢ (if a = b then 1 / 2 ^ 2 else 1 / 2 ^ 1) / ↑(fng (E R b 21)) = ↑(8 / fng (E R b 21) * if a = b then 1 else 2) / 32 -/ rcases h.ngs with h | h | h | h <;> rw [h] <;> split_ifs <;> norm_num
lemma crossL_val (R) (ha : a < NL) (hb : b < NL) (k z) : crossL a b k z = cross R a b S[a] S[b] k z := by simp only [crossL_eq, cross_lib ha hb R fun _ _ => 0, E_lib ha, E_lib hb]
lemma Pr.ev (p : Pr R a b) (ha : a < NL) (hb : b < NL) (hy : y / 2 < §60) (ht : I01 t) {C} {d : ℕ} (hN : |Pl N C (2 * t - 1) - pv (LB a 26) (2 * t - 1) * pv (LB b 26) (2 * t - 1) / §56| ≤ d) : evw R a b y t * 2 ^ (56 + psc (LB r 26)) ≤
    Pl N (smul (evword r a b y 2) <| C ·) (2 * t - 1) + N * 2 + (evword r a b y 3 + 3 + mul56 (evword r a b y 2 / 2) d : ℕ) := by
  have e (w) := evword_eq r a b y w
  --> e : ∀ (w : ℕ), evword r a b y w = have Sa := LB a 21; have Sb := LB b 21; have p := 5 + psc (LB r 26); have q := psc (LB a 26) + psc (LB b 26); have J := if w = 2 then crossL a b (2 * fk Sa) (y / 2) else 0; if w = 2 then shift (J / 2 * mult a b Sb) p q * 2 + (J + y + 1) % 2 else exU (lg (erJ Sa Sb * mult a b Sb) + LB a 17 / 2 + LB b 17 / 2 + p * 97551793252583 + 1048576 - 36028797018963968)
  simp only [crossL_val R ha hb, ← congrFun (E_lib (R := R) ha) 21, ← congrFun (E_lib (R := R) hb) 21] at e
  have e2 := e 2; have e3 := e 3; simp only [Nat.reduceEqDiff, ↓reduceIte] at e2 e3
  --> e2 : evword r a b y 2 = shift (cross R a b (E R a 21) (E R b 21) (2 * fk (E R a 21)) (y / 2) / 2 * mult a b (E R b 21)) (5 + psc (LB r 26)) (psc (LB a 26) + psc (LB b 26)) * 2 + (cross R a b (E R a 21) (E R b 21) (2 * fk (E R a 21)) (y / 2) + y + 1) % 2
  --> e3 : evword r a b y 3 = exU (lg (erJ (E R a 21) (E R b 21) * mult a b (E R b 21)) + LB a 17 / 2 + LB b 17 / 2 + (5 + psc (LB r 26)) * 97551793252583 + 1048576 - 36028797018963968)
  have hJ := JN_bd p.ha.sh p.hb.sh hy p.ha.k
  --> hJ : |70368744177664 * JN R a b (y / 2) - sv (cross R a b (E R a 21) (E R b 21) (2 * fk (E R a 21)) (y / 2))| ≤ ↑(erJ (E R a 21) (E R b 21))
  rw [evw, p.hb.hf, Numerics.cf, WW, WW, if_pos ha, if_pos hb]; clear e
  --> ⊢ ↑(mult a b (E R b 21)) / 32 * sg (y + 1) * (poly (LB a 26) t * poly (LB b 26) t * JN R a b (y / 2)) * 2 ^ (56 + psc (LB r 26)) ≤ …
  generalize cross _ _ _ _ _ _ _ = J, mult _ _ _ = m, evword r a b y 2 = c at *
  --> J m c : ℕ
  --> e2 : c = shift (J / 2 * m) (5 + psc (LB r 26)) (psc (LB a 26) + psc (LB b 26)) * 2 + (J + y + 1) % 2
  --> e3 : evword r a b y 3 = exU (lg (erJ (E R a 21) (E R b 21) * m) + LB a 17 / 2 + LB b 17 / 2 + … + 1048576 - 36028797018963968)
  --> hJ : |70368744177664 * JN R a b (y / 2) - sv J| ≤ ↑(erJ (E R a 21) (E R b 21))
  --> ⊢ ↑m / 32 * sg (y + 1) * … * 2 ^ (56 + psc (LB r 26)) ≤ Pl N (fun x => smul c (C x)) (2 * t - 1) + ↑N * 2 + ↑(evword r a b y 3 + 3 + mul56 (c / 2) d)
  have u : _ ≤ (evword r a b y 3 : ℝ) := e3 ▸ (((((lib_w ha).2.2 t ht).mul ((lib_w hb).2.2 t ht)).mul (ubOf (x := erJ S[a] S[b] * m) ((norm_mul_le_of_le (α := ℝ) hJ (norm_natCast m).le).trans sp))).mul ((ap2 (5 + psc (LB r 26))).ub.sg (y + 1))).exU
  --> u : poly (LB a 26) t * poly (LB b 26) t * ((70368744177664 * JN R a b (y / 2) - sv J) * ↑m) * (sg (y + 1) * 2 ^ (5 + psc (LB r 26))) ≤ ↑(evword r a b y 3)
  have v := le_of_abs_le (norm_mul_le_of_le (α := ℝ) (sv_abs c).le (abs_sub_comm (α := ℝ) .. ▸ hN))
  --> v : sv c * (pv (LB a 26) (2 * t - 1) * pv (LB b 26) (2 * t - 1) / 72057594037927936 - Pl N C (2 * t - 1)) ≤ ↑(c / 2) * ↑d
  have w := neg_le_of_abs_le (norm_mul_le_of_le (norm_mul_le_of_le (α := ℝ) (sg_abs (J + (y + 1))).le (shift_bd (J / 2 * m) (5 + psc (LB r 26)) (psc (LB a 26) + psc (LB b 26))))
    (norm_mul_le_of_le (α := ℝ) (pv_le ht.abs (lib_w ha).1) (pv_le ht.abs (lib_w hb).1)))
  --> w : -(1 * 1 * (72057594037927936 * 72057594037927936)) ≤ sg (J + (y + 1)) * (↑(shift (J / 2 * m) (5 + psc (LB r 26)) (psc (LB a 26) + psc (LB b 26))) - ↑(J / 2 * m) * 2 ^ (5 + psc (LB r 26)) / 2 ^ (psc (LB a 26) + psc (LB b 26))) * (pv (LB a 26) (2 * t - 1) * pv (LB b 26) (2 * t - 1))
  rw [mul_sub, ← sv_of (x := c) _ _ om om, sg_add] at w
  --> w : … ≤ (sv c - sg J * sg (y + 1) * (… / 2 ^ (psc (LB a 26) + psc (LB b 26)))) * …
  have := (m56_bd (c / 2) d).2
  --> this : ↑(c / 2) * ↑d ≤ (↑(m56 (c / 2) d) + 2) * 72057594037927936
  grw [← smul_pl ht.abs, mul56_eq]; simp only [poly, unit_eq, sv.eq_1 J] at u ⊢; push_cast at this w ⊢
  --> u : pv (LB a 26) (2 * t - 1) * (1 / 2 ^ (56 + psc (LB a 26))) * (pv (LB b 26) (2 * t - 1) * (1 / 2 ^ (56 + psc (LB b 26)))) * ((70368744177664 * JN R a b (y / 2) - sg J * ↑(J / 2)) * ↑m) * … ≤ ↑(evword r a b y 3)
  --> w : … ≤ (sv c - sg J * sg (y + 1) * (↑(J / 2) * ↑m * 2 ^ (5 + psc (LB r 26)) / 2 ^ (psc (LB a 26) + psc (LB b 26)))) * …
  --> ⊢ ↑m / 32 * sg (y + 1) * (pv (LB a 26) (2 * t - 1) * (1 / 2 ^ (56 + psc (LB a 26))) * (pv (LB b 26) (2 * t - 1) * (1 / 2 ^ (56 + psc (LB b 26)))) * JN R a b (y / 2)) * 2 ^ (56 + psc (LB r 26)) ≤ sv c * Pl N C (2 * t - 1) / 72057594037927936 + (↑(evword r a b y 3) + 3 + ↑(m56 (c / 2) d))
  simp only [pow_add] at u w ⊢; linear_combination u + (v + this) / §56 + w / §112
lemma res_bd (R) (h : r < NL) : ∃ g, Continuous g ∧ ∀ t, HasDerivAt (poly (LB r 26)) (g t) t ∧
    (I01 t → evsum R r t ≤ g t + ee k[r] (QQ R r) * poly (LB r 26) t + poly (LB r 28) t + RES r * unit (psc (LB r 26))) := by
  have e := (RES_eq r).trans (resid_eq r); extract_lets P Q n e' S hd ev mag at e
  --> P Q n e' S : ℕ;  hd ev mag : ℕ → ℕ
  --> e : RES r = if pdeg P ≤ pdeg Q ∧ ∀ i < n, pdeg (ev (i * 5)) + pdeg (ev (i * 5 + 1)) ≤ pdeg Q + 1 then ∑ j ∈ range (pdeg Q), mag j + exU (lg (er S) + LB r 17 / 2 + (10 + psc P) * 97551793252583 + 1048576) + ∑ i ∈ range n, (ev (i * 5 + 3) + 3 + mul56 (ev (i * 5 + 2) / 2) (2 * pdeg (ev (i * 5)) * pdeg (ev (i * 5 + 1)) + ev (i * 5 + 4))) else 4611686018427387904
  obtain ⟨ep, -, -, -, -, -, l, -⟩ := lib_p h
  --> ep : psc (LB r 28) = psc (LB r 26);  l : RES r < 4611686018427387904
  obtain ⟨⟨d1, d2⟩, w⟩ | ⟨-, w⟩ := ite_eq_iff.1 e.symm <;> clear e; swap; /-> w : 4611686018427387904 = RES r -/ omega
  --> w : ∑ j ∈ range (pdeg Q), mag j + exU (lg (er S) + LB r 17 / 2 + (10 + psc P) * 97551793252583 + 1048576) + ∑ i ∈ range n, (ev (i * 5 + 3) + 3 + mul56 (ev (i * 5 + 2) / 2) (2 * pdeg (ev (i * 5)) * pdeg (ev (i * 5 + 1)) + ev (i * 5 + 4))) = RES r
  --> d1 : pdeg P ≤ pdeg Q;  d2 : ∀ i < n, pdeg (ev (i * 5)) + pdeg (ev (i * 5 + 1)) ≤ pdeg Q + 1
  refine ⟨fun t => -Pl (pdeg Q) (rown P Q e' · 0) (2 * t - 1) * unit (psc P), by unfold Pl; fun_prop, fun t => ⟨.mul_const ?_ _, fun ht => ?_⟩⟩
  --> t : ℝ
  --> ⊢ HasDerivAt (fun y => pv (LB r 26) (2 * y - 1)) (-Pl (pdeg Q) (fun x => rown P Q e' x 0) (2 * t - 1)) t
  · simp only [← pco_pl (P := LB r 26) (d1.trans (Nat.le_add_right _ 1))]
    --> ⊢ HasDerivAt (fun y => Pl (pdeg Q + 1) (pco (LB r 26)) (2 * y - 1)) … t
    refine (HasDerivAt.fun_sum fun j _ => ((((hasDerivAt_id' t).const_mul 2).sub_const 1).fun_pow j).const_mul _).congr_deriv ?_
    --> ⊢ ∑ i ∈ range (pdeg Q + 1), sv (pco (LB r 26) i) * (↑i * (2 * t - 1) ^ (i - 1) * (2 * 1)) = -…
    rw [sum_range_succ', Pl, ← sum_neg_distrib]; simp only [Nat.cast_zero, zero_mul, mul_zero, add_zero, rown_eq, if_true]; scongr j h
    --> j : ℕ;  h : j ∈ range (pdeg Q)
    --> ⊢ sv (pco (LB r 26) (j + 1)) * (↑(j + 1) * (2 * t - 1) ^ (j + 1 - 1) * (2 * 1)) = -(sv (pco P (j + 1) / 2 * (2 * j + 2) * 2 + (pco P (j + 1) + 1) % 2) * (2 * t - 1) ^ j)
    generalize pco _ _ = c; rw [sv, sv_of (c / 2 * (2 * j + 2)) (c + 1) om om, sg_add]; simp; /-> c : ℕ  ⊢ sg c * ↑(c / 2) * ((↑j + 1) * (2 * t - 1) ^ j * 2) = sg c * (↑(c / 2) * (2 * ↑j + 2)) * (2 * t - 1) ^ j -/ ring
  --> t : ℝ;  ht : I01 t
  --> ⊢ evsum R r t ≤ (fun t => -Pl (pdeg Q) (fun x => rown P Q e' x 0) (2 * t - 1) * unit (psc P)) t + … + poly (LB r 28) t + ↑(RES r) * unit (psc (LB r 26))
  let X (i j) := if i < 3 then rown P Q e' j i else smul (ev ((i - 3) * 5 + 2)) (conv (ev ((i - 3) * 5)) (ev ((i - 3) * 5 + 1)) j)
  have M : ∑ i ∈ range (3 + n), (Pl (pdeg Q) (X i) (2 * t - 1) + pdeg Q * 2) ≤ ∑ j ∈ range (pdeg Q), (mag j : ℝ) := by
    trans ∑ j ∈ range (pdeg Q), ((∑ i ∈ range (3 + n), sv (X i j)) * (2 * t - 1) ^ j + (2 * (3 + n) : ℕ))
    --> ⊢ … ≤ ∑ j ∈ range (pdeg Q), ((∑ i ∈ range (3 + n), sv (X i j)) * (2 * t - 1) ^ j + ↑(2 * (3 + n)))
    · simp [sum_add_distrib, Pl, sum_mul, sum_comm (s := range (3 + n))]; /-> ⊢ (3 + ↑n) * (↑(pdeg Q) * 2) ≤ ↑(pdeg Q) * (2 * (3 + ↑n)) -/ linarith only
    --> ⊢ ∑ j ∈ range (pdeg Q), ((∑ i ∈ range (3 + n), sv (X i j)) * (2 * t - 1) ^ j + ↑(2 * (3 + n))) ≤ ∑ j ∈ range (pdeg Q), ↑(mag j)
    sle j h; grw [le_of_abs_le (pow_unit ht.abs ..), show mag j = dst (∑ i ∈ _, X i j / 2) (2 * ∑ i ∈ _, negp (X i j)) + _ from rfl, Nat.cast_add, dst_abs]
    --> j : ℕ;  h : j ∈ range (pdeg Q)
    --> ⊢ |∑ i ∈ range (3 + n), sv (X i j)| + ↑(2 * (3 + n)) ≤ |↑(∑ i ∈ range (3 + n), X i j / 2) - ↑(2 * ∑ i ∈ range (3 + n), negp (X i j))| + ↑(2 * (3 + n))
    simp only [sv_pn, ← pn_add, negp_eq, sum_add_distrib, sum_sub_distrib]; push_cast; ring_nf; /-> ⊢ 6 + |∑ x ∈ range (3 + n), ↑(spos (X x j)) - ∑ x ∈ range (3 + n), ↑(sneg (X x j))| + ↑n * 2 ≤ 6 + |∑ x ∈ range (3 + n), ↑(spos (X x j)) - ∑ x ∈ range (3 + n), ↑(sneg (X x j))| + ↑n * 2 -/ rfl
  have V : evsum R r t * 2 ^ (56 + psc P) ≤ ∑ i ∈ range n, (Pl (pdeg Q) (X (3 + i)) (2 * t - 1) + pdeg Q * 2 + (ev (i * 5 + 3) + 3 + mul56 (ev (i * 5 + 2) / 2) (2 * pdeg (ev (i * 5)) * pdeg (ev (i * 5 + 1)) + ev (i * 5 + 4)) : ℕ)) := by
    rw [evsum, sum_mul, sum_filter]; sle i hi; rw [mem_range] at hi
    --> i : ℕ;  hi : i < evn r
    --> ⊢ (if eva r i < NL then evw R (eva r i) (evb r i) (spZ (evs r i)) t * 2 ^ (56 + psc P) else 0) ≤ … + …
    have E (w) (h : w < 5) : ev (i * 5 + w) = if NL ≤ eva r i then 0 else evtab r i (eva r i) (evb r i) (hcut r i) w := by
      simp [ev, hd, (om : (i * 5 + w) / 5 = i ∧ w % 5 = w ∧ (i * 3 + 1) / 3 = i ∧ (i * 3 + 2) / 3 = i)]
    have E0 : ev (i * 5) = _ := E 0 om
    --> E0 : ev (i * 5) = if NL ≤ eva r i then 0 else evtab r i (eva r i) (evb r i) (hcut r i) 0
    specialize d2 i hi
    --> d2 : pdeg (ev (i * 5)) + pdeg (ev (i * 5 + 1)) ≤ pdeg Q + 1
    rcases lt_or_ge (eva r i) NL with c | c <;> [have c' := c.not_ge; have c' := c.not_gt] <;>
      simp only [X, E, E0, evtab_eq, Nat.add_sub_cancel_left, (Nat.le_add_right 3 i).not_gt, c, c', Nat.reduceLT, Nat.reduceEqDiff, ↓reduceIte] at d2 ⊢
    --> c : eva r i < NL;  c' : ¬NL ≤ eva r i
    --> d2 : pdeg (pcut (LB (eva r i) 26) (pdeg (LB (eva r i) 26) - hcut r i / 4294967296 % 64)) + pdeg (pcut (LB (evb r i) 26) (pdeg (LB (evb r i) 26) - hcut r i % 64)) ≤ pdeg Q + 1
    --> ⊢ (long)
    · have := (evt_ok R h hi ⟨rfl, rfl, rfl⟩ c).1
      --> this : evb r i ≤ eva r i ∧ fk (Numerics.E R (eva r i) 21) = fk (Numerics.E R r 21) ∧ fk (Numerics.E R (evb r i) 21) = fk (Numerics.E R r 21) ∧ spZ (evs r i) / 2 % 8 < fng (Numerics.E R (evb r i) 21) ∧ spZ (evs r i) / 2 < 36028797018963968 ∧ hfind (eva r i) (evb r i) (spZ (evs r i)) / 1048576 = r ∧ hfind (eva r i) (evb r i) (spZ (evs r i)) % 1048576 = i
      --> ⊢ (long)
      exact Pr.ev ⟨lib_ok R c, lib_ok R om, om⟩ c om om ht (conv_cut ht.abs (lib_w c).1 (lib_w om).1 d2)
    --> c : NL ≤ eva r i;  c' : ¬eva r i < NL;  d2 : pdeg 0 + pdeg 0 ≤ pdeg Q + 1
    --> ⊢ 0 ≤ Pl (pdeg Q) (fun j => smul 0 (conv 0 0 j)) (2 * t - 1) + ↑(pdeg Q) * 2 + ↑(0 + 3 + mul56 (0 / 2) (2 * pdeg 0 * pdeg 0 + 0))
    grw [← smul_pl ht.abs, ← Nat.zero_le (_ + mul56 ..)]; /-> ⊢ 0 ≤ sv 0 * Pl (pdeg Q) (conv 0 0) (2 * t - 1) / 72057594037927936 + ↑0 -/ simp [sv]
  have sc (a b) : smul (pco a b) = (smul · (pco a b)) := by ext; simp only [smul_eq, m56]; /-> ⊢ (pco a b / 2 / 268435456 * (x✝ / 2 / 268435456) + (pco a b / 2 % 268435456 * (x✝ / 2 / 268435456) + pco a b / 2 / 268435456 * (x✝ / 2 % 268435456)) / 268435456) * 2 + (pco a b + x✝) % 2 = (x✝ / 2 / 268435456 * (pco a b / 2 / 268435456) + (x✝ / 2 % 268435456 * (pco a b / 2 / 268435456) + x✝ / 2 / 268435456 * (pco a b / 2 % 268435456)) / 268435456) * 2 + (x✝ + pco a b) % 2 -/ ring_nf
  have x1 := smul_pl ht.abs (e' * 1024 + 1) (pdeg Q) (pco P); have x2 := smul_pl ht.abs 144115188075855873 (pdeg Q) (pco Q)
  --> x1 : sv (e' * 1024 + 1) * Pl (pdeg Q) (pco P) (2 * t - 1) / 72057594037927936 ≤ Pl (pdeg Q) (fun x => smul (e' * 1024 + 1) (pco P x)) (2 * t - 1) + ↑(pdeg Q) * 2
  --> x2 : sv 144115188075855873 * Pl (pdeg Q) (pco Q) (2 * t - 1) / 72057594037927936 ≤ Pl (pdeg Q) (fun x => smul 144115188075855873 (pco Q x)) (2 * t - 1) + ↑(pdeg Q) * 2
  rw [pco_pl om] at x1 x2; rw [sv_of (e' * 512) 1 om om] at x1; rw [sv_of §56 1 om om] at x2
  --> x1 : sg 1 * ↑(e' * 512) * pv P (2 * t - 1) / 72057594037927936 ≤ …
  --> x2 : sg 1 * ↑72057594037927936 * pv Q (2 * t - 1) / 72057594037927936 ≤ …
  obtain ⟨e0, e1, -⟩ := (lib_ok R h).dif
  --> e0 : ↑(E R r 18 - E R r 19 - 2 * er (E R r 21)) ≤ 140737488355328 * ee (fk (E R r 21)) (QQ R r)
  --> e1 : 140737488355328 * ee (fk (E R r 21)) (QQ R r) ≤ ↑(E R r 18 + 2 * er (E R r 21) - E R r 19)
  have U := (((ubOf (x := er S) (v := e' / 2 - §46 * ee k[r] (QQ R r)) (by
    --> ⊢ |↑e' / 2 - 70368744177664 * ee (fk (E R r 21)) (QQ R r)| ≤ ↑(er S)
    generalize ee _ _ = x at *; rw [E_lib h] at e0 e1
    --> x : ℝ;  e0 : ↑(LB r 18 - LB r 19 - 2 * er (LB r 21)) ≤ 140737488355328 * x
    --> e1 : 140737488355328 * x ≤ ↑(LB r 18 + 2 * er (LB r 21) - LB r 19)
    --> ⊢ |↑e' / 2 - 70368744177664 * x| ≤ ↑(er S)
    have : e' ≤ ((e' - 2 * er S : ℕ) + 2 * er S : ℝ) ∧ (LB r 18 + 2 * er S - LB r 19 : ℕ) ≤ (e' + 2 * er S : ℝ) := mod_cast om
    rw [abs_le]; constructor <;> linarith only [e0, e1, this.1, this.2])).mul ((lib_w h).2.2 t ht)).mul (ap2 (10 + psc P)).ub).exU (l := lg (er S) + LB r 17 / 2 + (10 + psc P) * 97551793252583 + §20)
  --> U : (↑e' / 2 - 70368744177664 * ee (fk (E R r 21)) (QQ R r)) * poly (LB r 26) t * 2 ^ (10 + psc P) ≤ ↑(exU (lg (er S) + LB r 17 / 2 + (10 + psc P) * 97551793252583 + 1048576))
  rw [sum_range_add] at M; rw [sum_add_distrib] at V
  --> M : ∑ x ∈ range 3, (Pl (pdeg Q) (X x) (2 * t - 1) + ↑(pdeg Q) * 2) + ∑ x ∈ range n, (Pl (pdeg Q) (X (3 + x)) (2 * t - 1) + ↑(pdeg Q) * 2) ≤ ∑ j ∈ range (pdeg Q), ↑(mag j)
  --> V : evsum R r t * 2 ^ (56 + psc P) ≤ ∑ x ∈ range n, (Pl (pdeg Q) (X (3 + x)) (2 * t - 1) + ↑(pdeg Q) * 2) + ∑ x ∈ range n, ↑(ev (x * 5 + 3) + 3 + mul56 (ev (x * 5 + 2) / 2) (2 * pdeg (ev (x * 5)) * pdeg (ev (x * 5 + 1)) + ev (x * 5 + 4)))
  simp only [sum_range_succ, sum_range_zero, show X 0 = (rown P Q e' · 0) ∧ X 1 = (smul (e' * 1024 + 1) <| pco P ·) ∧ X 2 = (smul 144115188075855873 <| pco Q ·) by simp [X, rown_eq, sc]] at M
  --> M : 0 + (Pl (pdeg Q) (fun x => rown P Q e' x 0) (2 * t - 1) + ↑(pdeg Q) * 2) + (Pl (pdeg Q) (fun x => smul (e' * 1024 + 1) (pco P x)) (2 * t - 1) + ↑(pdeg Q) * 2) + (Pl (pdeg Q) (fun x => smul 144115188075855873 (pco Q x)) (2 * t - 1) + ↑(pdeg Q) * 2) + … ≤ ∑ j ∈ range (pdeg Q), ↑(mag j)
  rw [← w]; simp only [poly, show psc Q = psc P from ep, unit_eq, show LB r 26 = P from rfl, show LB r 28 = Q from rfl] at U ⊢; push_cast [sg_one] at x1 x2 V ⊢
  --> U : … * (pv P (2 * t - 1) * (1 / 2 ^ (56 + psc P))) * 2 ^ (10 + psc P) ≤ …
  --> x1 : -1 * (↑e' * 512) * pv P (2 * t - 1) / 72057594037927936 ≤ …
  --> x2 : -1 * 72057594037927936 * pv Q (2 * t - 1) / 72057594037927936 ≤ …
  --> V : evsum R r t * 2 ^ (56 + psc P) ≤ … + ∑ x ∈ range n, (↑(ev (x * 5 + 3)) + 3 + ↑(mul56 (ev (x * 5 + 2) / 2) …))
  --> ⊢ (long)
  generalize 2 * t - 1 = x at *
  --> x : ℝ
  --> M : 0 + (Pl (pdeg Q) (fun x => rown P Q e' x 0) x + ↑(pdeg Q) * 2) + (Pl (pdeg Q) … x + ↑(pdeg Q) * 2) + (Pl (pdeg Q) … x + ↑(pdeg Q) * 2) + ∑ x_1 ∈ range n, (Pl (pdeg Q) (X (3 + x_1)) x + ↑(pdeg Q) * 2) ≤ ∑ j ∈ range (pdeg Q), ↑(mag j)
  --> U : … * (pv P x * (1 / 2 ^ (56 + psc P))) * 2 ^ (10 + psc P) ≤ …
  --> x1 : -1 * (↑e' * 512) * pv P x / 72057594037927936 ≤ Pl (pdeg Q) … x + ↑(pdeg Q) * 2
  --> x2 : -1 * 72057594037927936 * pv Q x / 72057594037927936 ≤ Pl (pdeg Q) … x + ↑(pdeg Q) * 2
  --> V : evsum R r t * 2 ^ (56 + psc P) ≤ ∑ x_1 ∈ range n, (Pl (pdeg Q) (X (3 + x_1)) x + ↑(pdeg Q) * 2) + …
  --> ⊢ (long)
  rw [(by intro a b; rw [pow_add, pow_add]; field_simp; ring : ∀ a b : ℝ, a * (b * (1 / 2 ^ (56 + psc P))) * 2 ^ (10 + psc P) = a * b / §46)] at U
  --> U : … * pv P x / 70368744177664 ≤ …  ⊢ (long)
  simp only [← mul_assoc, ← add_mul]; rw [mul_one_div, le_div_iff₀ pos]; clear_value X mag ev
  --> ⊢ evsum R r t * 2 ^ (56 + psc P) ≤ -Pl (pdeg Q) (fun x => rown P Q e' x 0) x + ee (fk (E R r 21)) (QQ R r) * pv P x + pv Q x + (∑ x ∈ range (pdeg Q), ↑(mag x) + ↑(exU (lg (er S) + LB r 17 / 2 + (10 + psc P) * 97551793252583 + 1048576)) + ∑ x ∈ range n, (↑(ev (x * 5 + 3)) + 3 + ↑(mul56 (ev (x * 5 + 2) / 2) (2 * pdeg (ev (x * 5)) * pdeg (ev (x * 5 + 1)) + ev (x * 5 + 4)))))
  linarith only [V, M, x1, x2, U, (pdeg Q).cast_nonneg (α := ℝ)]

lemma int_le {f : ℝ → ℝ} (h : ∀ t, I01 t → f t ≤ x) (c : Continuous f := by fun_prop) : ∫ t in 0..1, f t ≤ x := ((IL.const x).mono h le_rfl).le ii_cont
lemma int_abs {f : ℝ → ℝ} (h : ∀ t, I01 t → |f t| ≤ x) : |∫ t in 0..1, f t| ≤ x := by
  simpa using intervalIntegral.norm_integral_le_of_norm_le_const (a := 0) (b := 1) (f := f) fun t l => h t (by simp at l; /-> t : ℝ;  l : 0 < t ∧ t ≤ 1  ⊢ I01 t -/ grind)
lemma mom_bd (c j) : |(∫ t in 0..1, sv c * (2 * t - 1) ^ j) - (mterm (posp c) j - mterm (negp c) j)| ≤ 1 := by
  rw [intervalIntegral.integral_const_mul, intervalIntegral.integral_comp_mul_sub (· ^ j) two_ne_zero, integral_pow, sv_pn, posp_eq, negp_eq]
  --> ⊢ |(↑(spos c) - ↑(sneg c)) * 2⁻¹ • (((2 * 1 - 1) ^ (j + 1) - (2 * 0 - 1) ^ (j + 1)) / (↑j + 1)) - (↑(mterm (spos c) j) - ↑(mterm (sneg c) j))| ≤ 1
  have k (x : ℕ) := And.intro (Nat.floor_le (a := (x / (j + 1 : ℕ) : ℝ)) pos) (Nat.lt_floor_add_one (x / (j + 1 : ℕ) : ℝ))
  --> k : ∀ (x : ℕ), ↑⌊↑x / ↑(j + 1)⌋₊ ≤ ↑x / ↑(j + 1) ∧ ↑x / ↑(j + 1) < ↑⌊↑x / ↑(j + 1)⌋₊ + 1
  simp only [Nat.floor_div_eq_div] at k; push_cast at k
  --> k : ∀ (x : ℕ), ↑(x / (j + 1)) ≤ ↑x / (↑j + 1) ∧ ↑x / (↑j + 1) < ↑(x / (j + 1)) + 1
  rcases sg_cases j with h | h <;> rw [sg] at h <;> norm_num [mterm, pow_succ, h]
  --> h : j % 2 = 0 ∧ (-1) ^ j = 1
  --> ⊢ |(↑(spos c) - ↑(sneg c)) * (1 / 2 * (2 / (↑j + 1))) - (↑(spos c / (j + 1)) - ↑(sneg c / (j + 1)))| ≤ 1
  exact abs_le.2 ⟨by linear_combination (k (spos c)).1 + (k (sneg c)).2, by linear_combination (k (spos c)).2 + (k (sneg c)).1⟩
def Lo (O : ℕ → ℕ) (u i : ℕ) (p x : ℝ) := ∃ n, x * (u / §56) ^ i ≤ p * ∑ j ∈ range n, O (i + j) * ((u / §56 : ℝ) ^ (i + j) / (i + j).factorial)
lemma m56_le (x y) : (m56 x y : ℝ) ≤ x * y / §56 := (le_div_iff₀ nn).2 (m56_bd ..).1
lemma Lo.step {O u} {c x : ℕ} (k : c ≤ O i / FAC i) : Lo O u (i + 1) 1 x → Lo O u i 1 (hs3 c u x) := fun ⟨n, h⟩ => ⟨n + 1, by
  --> ⊢ ↑(hs3 c u x) * (↑u / 72057594037927936) ^ i ≤ 1 * ∑ j ∈ range (n + 1), ↑(O (i + j)) * ((↑u / 72057594037927936) ^ (i + j) / ↑(i + j).factorial)
  simp only [add_assoc, add_comm 1, one_mul, sum_range_succ', add_zero] at h ⊢
  --> h : … ≤ ∑ x ∈ range n, ↑(O (i + (x + 1))) * ((↑u / 72057594037927936) ^ (i + (x + 1)) / ↑(i + (x + 1)).factorial)
  --> ⊢ … ≤ ∑ k ∈ range n, ↑(O (i + (k + 1))) * ((↑u / 72057594037927936) ^ (i + (k + 1)) / ↑(i + (k + 1)).factorial) + ↑(O i) * ((↑u / 72057594037927936) ^ i / ↑i.factorial)
  grw [← h, hs3_eq, Nat.cast_add, m56_le, k, Nat.cast_div_le, FAC_eq, prod_range_add_one_eq_factorial]; /-> ⊢ (↑u * ↑x / 72057594037927936 + ↑(O i) / ↑i.factorial) * (↑u / 72057594037927936) ^ i ≤ ↑x * (↑u / 72057594037927936) ^ (i + 1) + … -/ exact le_of_eq rg⟩
lemma Lo.opt {O u p} {x : ℕ} (h : Lo O u i p x) {c} [Decidable c] : Lo O u i p (if c then 0 else x : ℕ) := by split_ifs; /-> h✝ : c  ⊢ Lo O u i p ↑0 -/ exacts [⟨0, sp⟩, h]
lemma lo_slow (O u) (p n : ℕ) : Lo O u 0 (p / §56) (∑ i ∈ range n, m56 (O i) (ccore.p u p i) : ℕ) := ⟨n, by
  --> ⊢ ↑(∑ i ∈ range n, m56 (O i) (ccore.p u p i)) * (↑u / 72057594037927936) ^ 0 ≤ ↑p / 72057594037927936 * ∑ j ∈ range n, ↑(O (0 + j)) * ((↑u / 72057594037927936) ^ (0 + j) / ↑(0 + j).factorial)
  have k (i) : (ccore.p u p i : ℝ) ≤ p * ((u / §56) ^ i / i.factorial) := by
    induction i with rw [ccore.p]
    --> ⊢ ↑(if 0 = 0 then p else mul56 (ccore.p u p (0 - 1)) u / 0) ≤ ↑p * ((↑u / 72057594037927936) ^ 0 / ↑(Nat.factorial 0))
    | zero => simp
    --> ih : ↑(ccore.p u p i) ≤ ↑p * ((↑u / 72057594037927936) ^ i / ↑i.factorial)
    --> ⊢ ↑(if i + 1 = 0 then p else mul56 (ccore.p u p (i + 1 - 1)) u / (i + 1)) ≤ ↑p * ((↑u / 72057594037927936) ^ (i + 1) / ↑(i + 1).factorial)
    | succ i ih => grw [if_neg om, Nat.cast_div_le, mul56_eq, m56_le, Nat.add_sub_cancel, ih, Nat.factorial_succ]; push_cast; apply le_of_eq; field_simp; /-> ⊢ ↑p * ↑u * (↑u / 72057594037927936) ^ i = ↑p * 72057594037927936 * (↑u / 72057594037927936) ^ (i + 1) -/ ring
  simp only [pow_zero, mul_one, zero_add, mul_sum, Nat.cast_sum]; sle i h; grw [m56_le, k]; /-> i : ℕ;  h : i ∈ range n  ⊢ ↑(O i) * (↑p * ((↑u / 72057594037927936) ^ i / ↑i.factorial)) / 72057594037927936 ≤ ↑p / 72057594037927936 * (↑(O i) * ((↑u / 72057594037927936) ^ i / ↑i.factorial)) -/ linarith⟩
lemma one_bd {G : ℝ → ℝ} {W d x e J eJ q Jr} {mo : ℕ → ℕ} (c : Continuous G) (hW : ∀ t, I01 t → |G t| ≤ (W : ℕ)) (hd : d ≤ W) (hm : ∀ i, |(∫ t in 0..1, G t * (2 * t - 1) ^ i) - sv (mo i)| ≤ d)
    (en : Ens k q x y z e) (hJ : |§46 * Jr - sv J| ≤ (eJ : ℕ)) (s) {p l : ℕ} (hp : p ≤ exL (41491697441108560 - ((x + y + 1) / 2 + e)))
    (hl : Lo (fun i => offs (W - d) (mo i / 2) (mo i + (J + s))) ((x - y - 2 * e) * 256) 0 (p / §56) l) :
    IL (fun t => sg (s + 1) * Jr / 16 * (G t * bb k t q)) <| sv <| sd (hs3 2 (hs3 2 W (if 5488762045857792 < y - e then 1 else exU (41491697441108672 - (y - e)))) ((J / 2 + eJ) * 64)) (hs3 0 l (J / 2 * 64)) := by
  obtain ⟨hk, e0, e1, -⟩ := en; have es := EE_split (hk.trans om) q; have n0 := ee_nn k q
  --> hk : k < 36;  e0 : E1 k q x e;  e1 : E1 (k + 1) q y e;  es : EE k q = ee k q + EE (k + 1) q
  --> n0 : 0 ≤ ee k q
  let P (i : ℕ) := exp (-En k (1 / 2) q) * ((ee k q / 2) ^ i / i.factorial)
  have P0 (i) : 0 ≤ P i := pos
  have S (t) : HasSum (fun i => P i * (2 * t - 1) ^ i) (bb k t q) := by
    rw [bb, (by unfold En; ring : -En k t q = -En k (1 / 2) q + ee k q / 2 * (2 * t - 1)), exp_add]
    --> ⊢ HasSum (fun i => P i * (2 * t - 1) ^ i) (rexp (-En k (1 / 2) q) * rexp (ee k q / 2 * (2 * t - 1)))
    simp only [P, mul_assoc, div_mul_eq_mul_div (_ ^ _), ← mul_pow]; /-> ⊢ HasSum (fun i => rexp (-En k (1 / 2) q) * ((ee k q / 2 * (2 * t - 1)) ^ i / ↑i.factorial)) … -/ exact .mul_left _ (exp_eq_exp_ℝ ▸ NormedSpace.expSeries_div_hasSum_exp _)
  obtain ⟨nt, hl⟩ := hl
  --> nt : ℕ
  --> hl : ↑l * (↑((x - y - 2 * e) * 256) / 72057594037927936) ^ 0 ≤ ↑p / 72057594037927936 * ∑ j ∈ range nt, ↑(… (0 + j)) * ((↑((x - y - 2 * e) * 256) / 72057594037927936) ^ (0 + j) / ↑(0 + j).factorial)
  have : (x + e : ℕ) + (y + e : ℕ) ≤ 2 * (((x + y + 1) / 2 + e : ℕ) : ℝ) := mod_cast om
  grw [pow_zero, mul_one, hp, bb_ge (y := En k (1 / 2) q) (by rw [En]; /-> hl : ↑l ≤ ↑(exL (41491697441108560 - ((x + y + 1) / 2 + e))) / 72057594037927936 * …  ⊢ 140737488355328 * (EE k q - 1 / 2 * ee k q) ≤ ↑((x + y + 1) / 2 + e) -/ linarith only [es, this, e0.bd.2, e1.bd.2]),
    (by push_cast; linarith only [(e0.dif e1 om).1] : ((x - y - 2 * e) * 256 : ℕ) / §56 ≤ ee k q / 2), mul_sum] at hl
  --> hl : ↑l ≤ ∑ i ∈ range nt, rexp (-En k (1 / 2) q) * 2 ^ 56 / 72057594037927936 * (↑(… (0 + i)) * ((ee k q / 2) ^ (0 + i) / ↑(0 + i).factorial))
  clear this; generalize eb : ite (_ < y - e) 1 (exU _) = b
  --> b : ℕ;  eb : (if 5488762045857792 < y - e then 1 else exU (41491697441108672 - (y - e))) = b
  --> ⊢ IL … (sv (sd (hs3 2 (hs3 2 W b) ((J / 2 + eJ) * 64)) (hs3 0 l (J / 2 * 64))))
  have B : exp (-EE (k + 1) q) * 2 ^ 56 ≤ b := by
    subst eb; split_ifs; swap; /-> h✝ : ¬5488762045857792 < y - e  ⊢ rexp (-EE (k + 1) q) * 2 ^ 56 ≤ ↑(exU (41491697441108672 - (y - e))) -/ exact bb_le e1.bd.1
    --> h✝ : 5488762045857792 < y - e  ⊢ rexp (-EE (k + 1) q) * 2 ^ 56 ≤ ↑1
    rw [Nat.cast_one]; /-> ⊢ rexp (-EE (k + 1) q) * 2 ^ 56 ≤ 1 -/ exact ((exp_ub (a := -(y - e : ℕ)) (by simpa using e1.bd.1)).mul (ap2 56).ub).one
  have I := int_abs fun t h => norm_mul_le_of_le (α := ℝ) (hW t h) ((abs_of_pos (bb_pos k t q)).trans_le (exp_le_exp.2 (neg_le_neg (En_bd om h q).1)))
  --> I : |∫ (t : ℝ) in 0..1, G t * bb k t q| ≤ ↑W * rexp (-EE (k + 1) q)
  have K := int_le (f := fun t => sg (J + s) * (∑ i ∈ range nt, P i * (G t * (2 * t - 1) ^ i) - G t * bb k t q)) (x := W * (bb k 1 q - ∑ i ∈ range nt, P i)) fun t h => by
    --> t : ℝ;  h : I01 t
    --> ⊢ sg (J + s) * (∑ i ∈ range nt, P i * (G t * (2 * t - 1) ^ i) - G t * bb k t q) ≤ ↑W * (bb k 1 q - ∑ i ∈ range nt, P i)
    have := sum_le_hasSum (range nt) (fun i _ => ?_) (((S 1).mul_left (W : ℝ)).add ((S t).mul_left (sg (J + s) * G t)))
    --> this : ∑ i ∈ range nt, (↑W * (P i * (2 * 1 - 1) ^ i) + sg (J + s) * G t * (P i * (2 * t - 1) ^ i)) ≤ ↑W * bb k 1 q + sg (J + s) * G t * bb k t q
    · norm_num [sum_add_distrib, ← mul_sum, mul_left_comm _ (G t)] at this ⊢; /-> this : ↑W * ∑ i ∈ range nt, P i + sg (J + s) * G t * ∑ i ∈ range nt, P i * (2 * t - 1) ^ i ≤ …  ⊢ sg (J + s) * (G t * ∑ i ∈ range nt, P i * (2 * t - 1) ^ i - G t * bb k t q) ≤ … -/ linarith only [this]
    --> i : ℕ;  x✝ : i ∉ range nt
    --> ⊢ 0 ≤ ↑W * (P i * (2 * 1 - 1) ^ i) + sg (J + s) * G t * (P i * (2 * t - 1) ^ i)
    have := neg_le_of_abs_le ((pow_unit h.abs (sg (J + s) * G t) i).trans (by simpa using hW t h : _ ≤ (W : ℝ)))
    --> this : -↑W ≤ sg (J + s) * G t * (2 * t - 1) ^ i
    norm_num; have _ := P0 i; /-> x✝ : 0 ≤ P i  ⊢ 0 ≤ ↑W * P i + sg (J + s) * G t * (P i * (2 * t - 1) ^ i) -/ linear_combination P i * this
  --> K : ∫ (t : ℝ) in 0..1, sg (J + s) * (∑ i ∈ range nt, P i * (G t * (2 * t - 1) ^ i) - G t * bb k t q) ≤ ↑W * (bb k 1 q - ∑ i ∈ range nt, P i)
  rw [intervalIntegral.integral_const_mul, intervalIntegral.integral_sub (ii_cont fp ..) (ii_cont fp ..), intervalIntegral.integral_finset_sum fun _ _ => ii_cont fp .., bb, En_eq om] at K
  --> K : sg (J + s) * ((∑ i ∈ range nt, ∫ (x : ℝ) in 0..1, P i * (G x * (2 * x - 1) ^ i)) - ∫ (x : ℝ) in 0..1, G x * bb k x q) ≤ ↑W * (rexp (-((1 - 1) * EE k q + 1 * EE (k + 1) q)) - ∑ i ∈ range nt, P i)
  refine .of ii_cont ?_
  --> ⊢ ∫ (t : ℝ) in 0..1, … ≤ sv …
  simp only [intervalIntegral.integral_const_mul, sv_sd, sub_self, zero_mul, zero_add, one_mul, hs3_eq, add_zero] at K ⊢
  --> K : sg (J + s) * ((∑ x ∈ range nt, P x * ∫ (x_1 : ℝ) in 0..1, G x_1 * (2 * x_1 - 1) ^ x) - ∫ (x : ℝ) in 0..1, G x * bb k x q) ≤ ↑W * (rexp (-EE (k + 1) q) - ∑ i ∈ range nt, P i)
  --> ⊢ sg (s + 1) * Jr / 16 * ∫ (x : ℝ) in 0..1, G x * bb k x q ≤ ↑(m56 (m56 W b + 2) ((J / 2 + eJ) * 64) + 2) - ↑(m56 l (J / 2 * 64))
  generalize ∫ t in 0..1, G t * bb k t q = Z at *
  --> Z : ℝ;  I : |Z| ≤ ↑W * rexp (-EE (k + 1) q);  K : sg (J + s) * (… - Z) ≤ …
  --> ⊢ sg (s + 1) * Jr / 16 * Z ≤ ↑(m56 (m56 W b + 2) ((J / 2 + eJ) * 64) + 2) - ↑(m56 l (J / 2 * 64))
  have T : l ≤ ∑ i ∈ range nt, (W * P i + sg (J + s) * (P i * ∫ t in 0..1, G t * (2 * t - 1) ^ i)) := by
    refine hl.trans ?_; sle i hi; have := P0 i
    --> i : ℕ;  hi : i ∈ range nt;  this : 0 ≤ P i
    --> ⊢ rexp (-En k (1 / 2) q) * 2 ^ 56 / 72057594037927936 * (↑((fun i => offs (W - d) (mo i / 2) (mo i + (J + s))) (0 + i)) * ((ee k q / 2) ^ (0 + i) / ↑(0 + i).factorial)) ≤ ↑W * P i + …
    have u := abs_le.1 (hm i); have v := abs_le.1 (int_abs fun t h => (pow_unit h.abs _ i).trans (hW t h))
    --> u : -↑d ≤ (∫ (t : ℝ) in 0..1, G t * (2 * t - 1) ^ i) - sv (mo i) ∧ (∫ (t : ℝ) in 0..1, G t * (2 * t - 1) ^ i) - sv (mo i) ≤ ↑d
    --> v : -↑W ≤ ∫ (t : ℝ) in 0..1, G t * (2 * t - 1) ^ i ∧ ∫ (t : ℝ) in 0..1, G t * (2 * t - 1) ^ i ≤ ↑W
    generalize ∫ t in 0..1, G t * (2 * t - 1) ^ i = m at *
    --> m : ℝ;  u : -↑d ≤ m - sv (mo i) ∧ m - sv (mo i) ≤ ↑d;  v : -↑W ≤ m ∧ m ≤ ↑W
    --> ⊢ … ≤ ↑W * P i + sg (J + s) * (P i * m)
    have : offs (W - d) (mo i / 2) (mo i + (J + s)) ≤ W + sg (J + s) * m := by
      rw [offs_max, sg_add, Nat.cast_sub hd]; rw [sv] at u; /-> u : -↑d ≤ m - sg (mo i) * ↑(mo i / 2) ∧ m - sg (mo i) * ↑(mo i / 2) ≤ ↑d  ⊢ max (↑W - ↑d + sg (mo i) * sg (J + s) * ↑(mo i / 2)) 0 ≤ ↑W + sg (J + s) * m -/ rcases sg_cases (J + s) with h | h <;> rw [h.2] <;> apply max_le <;> linarith only [u.1, u.2, v.1, v.2]
    grw [zero_add, this]; unfold P; /-> ⊢ … * ((↑W + sg (J + s) * m) * ((ee k q / 2) ^ i / ↑i.factorial)) ≤ ↑W * (rexp (-En k (1 / 2) q) * ((ee k q / 2) ^ i / ↑i.factorial)) + sg (J + s) * (rexp (-En k (1 / 2) q) * ((ee k q / 2) ^ i / ↑i.factorial) * m) -/ linarith only
  have H : W * exp (-EE (k + 1) q) ≤ (m56 W b + 2 : ℕ) := by push_cast; /-> ⊢ ↑W * rexp (-EE (k + 1) q) ≤ ↑(m56 W b) + 2 -/ linear_combination ((W : ℝ) * B + (m56_bd W b).2) / §56
  generalize m56 W b + 2 = h at *
  --> h : ℕ;  H : ↑W * rexp (-EE (k + 1) q) ≤ ↑h
  --> ⊢ sg (s + 1) * Jr / 16 * Z ≤ ↑(m56 h ((J / 2 + eJ) * 64) + 2) - ↑(m56 l (J / 2 * 64))
  have u := le_of_abs_le (norm_mul_le_of_le (norm_mul_le_of_le (α := ℝ) (sg_abs (s + 1)).le hJ) (I.trans H))
  --> u : sg (s + 1) * (70368744177664 * Jr - sv J) * Z ≤ 1 * ↑eJ * ↑h
  have v := (m56_bd h ((J / 2 + eJ) * 64)).2; have w := (m56_bd l (J / 2 * 64)).1
  --> v : ↑h * ↑((J / 2 + eJ) * 64) ≤ (↑(m56 h ((J / 2 + eJ) * 64)) + 2) * 72057594037927936
  --> w : ↑(m56 l (J / 2 * 64)) * 72057594037927936 ≤ ↑l * ↑(J / 2 * 64)
  rw [sum_add_distrib, ← mul_sum, ← mul_sum _ _ (sg _)] at T; push_cast [sg_add, sg_one, sv] at u v w T K ⊢
  --> u : sg s * -1 * (70368744177664 * Jr - sg J * ↑(J / 2)) * Z ≤ 1 * ↑eJ * ↑h
  --> v : ↑h * ((↑(J / 2) + ↑eJ) * 64) ≤ (↑(m56 h ((J / 2 + eJ) * 64)) + 2) * 72057594037927936
  --> w : ↑(m56 l (J / 2 * 64)) * 72057594037927936 ≤ ↑l * (↑(J / 2) * 64)
  --> T : ↑l ≤ ↑W * ∑ i ∈ range nt, P i + sg J * sg s * ∑ i ∈ range nt, P i * ∫ (t : ℝ) in 0..1, G t * (2 * t - 1) ^ i
  --> K : sg J * sg s * … ≤ …
  --> ⊢ sg s * -1 * Jr / 16 * Z ≤ ↑(m56 h ((J / 2 + eJ) * 64)) + 2 - ↑(m56 l (J / 2 * 64))
  linear_combination (u + ((J / 2 : ℕ) : ℝ) * (T + K + H)) / §50 + (v + w) / §56
lemma K2_val {n v w p s} (h : k < 12 ∧ w < 2 ∧ 0 < n ∧ n ≤ 8 ∧ v / n < area 128 ∧ opair (v % n) p s ≠ 0) : let z := corez n v
    K2 ((k * 2 + w) * §19 + DP (v / n) + opair (v % n) p s) = offs (TM (2 * k + 3 * w)) (tslow (2 * k + 3 * w) (dst (px p + §25) (rx z s + zx z)) (dst (py p + §25) (ry z s + zy z)) * (p / §49 * (s / §48 / 2))) (p / §48 + s / §48) := by
  obtain ⟨hk, hw, n0, n8, hv, h⟩ := h
  --> hk : k < 12;  hw : w < 2;  n0 : 0 < n;  n8 : n ≤ 8;  hv : v / n < area 128;  h : opair (v % n) p s ≠ 0
  replace hv : n1 _ < 128 := (dpos_bij om).1 hv; replace n8 := (v.mod_lt n0).trans_le n8
  --> hv : n1 ((fun x => ps (dpos x)) (v / n)) < 128;  n8 : v % n < 8
  intro z; have e : z = _ := corez_eq n v; simp only [DP_eq, n1, ps] at e hv ⊢; clear_value z
  --> hv : (↑(px (dpos (v / n))) - 8388608).natAbs + (↑(py (dpos (v / n))) - 8388608).natAbs < 128;  z : ℕ
  --> e : z = mkz (v % n) (px (dpos (v / n)) + 25165824) (py (dpos (v / n)) + 25165824)
  --> ⊢ K2 ((k * 2 + w) * 524288 + ((py (dpos (v / n)) + 128 - 8388608) * 512 + (px (dpos (v / n)) + 128 - 8388608)) + opair (v % n) p s) = …
  generalize dpos _ = c, v % n = g at *
  --> c g : ℕ;  h : opair g p s ≠ 0;  hv : (↑(px c) - 8388608).natAbs + (↑(py c) - 8388608).natAbs < 128
  --> n8 : g < 8;  e : z = mkz g (px c + 25165824) (py c + 25165824)
  --> ⊢ K2 ((k * 2 + w) * 524288 + ((py c + 128 - 8388608) * 512 + (px c + 128 - 8388608)) + opair g p s) = …
  replace hv : §23 < px c + 128 ∧ px c < §23 + 128 ∧ §23 < py c + 128 ∧ py c < §23 + 128 := om
  replace e : z % 8 = g ∧ zx z = px c + 25165824 ∧ zy z = py c + 25165824 := by rw [e, zx, zy, mkz]; /-> ⊢ (((py c + 25165824) * 67108864 + (px c + 25165824)) * 8 + g) % 8 = g ∧ (((py c + 25165824) * 67108864 + (px c + 25165824)) * 8 + g) / 8 % 67108864 = px c + 25165824 ∧ (((py c + 25165824) * 67108864 + (px c + 25165824)) * 8 + g) / 536870912 = py c + 25165824 -/ omega
  have r : rx z s = rx g s ∧ ry z s = ry g s := by simpa [(rot_ps ..).1, e] using (by rw [rot_mod] : rot z (ps s) = rot (z % 8) (ps s))
  simp only [r, e, opair_eq] at h ⊢; clear r e n8; split_ifs at h ⊢ with l; swap; /-> l : ¬(0 < rx g s + 128 - px p ∧ rx g s + 128 - px p < 256 ∧ 0 < ry g s + 128 - py p ∧ ry g s + 128 - py p < 256 ∧ p / 562949953421312 = 1 ∧ s / 562949953421312 = 1);  h : 0 ≠ 0  ⊢ K2 (… + 0) = offs (TM (2 * k + 3 * w)) (tslow (2 * k + 3 * w) (dst (px p + 33554432) (rx g s + (px c + 25165824))) (dst (py p + 33554432) (ry g s + (py c + 25165824))) * …) … -/ omega
  --> l : 0 < rx g s + 128 - px p ∧ rx g s + 128 - px p < 256 ∧ 0 < ry g s + 128 - py p ∧ ry g s + 128 - py p < 256 ∧ p / 562949953421312 = 1 ∧ s / 562949953421312 = 1
  --> h : ((p / 281474976710656 + s / 281474976710656) % 2 * 512 + (ry g s + 128 - py p)) * 512 + (rx g s + 128 - px p) ≠ 0
  --> ⊢ K2 (… + ((… % 2 * 512 + (ry g s + 128 - py p)) * 512 + (rx g s + 128 - px p))) = offs (TM (2 * k + 3 * w)) (tslow (2 * k + 3 * w) (dst (px p + 33554432) (rx g s + (px c + 25165824))) (dst (py p + 33554432) (ry g s + (py c + 25165824))) * (p / 562949953421312 * (s / 281474976710656 / 2))) (p / 281474976710656 + s / 281474976710656)
  clear h; generalize e : _ + _ + (_ * 512 + _) = i
  --> i : ℕ
  --> e : (k * 2 + w) * 524288 + ((py c + 128 - 8388608) * 512 + (px c + 128 - 8388608)) + (((p / 281474976710656 + s / 281474976710656) % 2 * 512 + (ry g s + 128 - py p)) * 512 + (rx g s + 128 - px p)) = i
  --> ⊢ K2 i = offs (TM (2 * k + 3 * w)) (tslow (2 * k + 3 * w) (dst (px p + 33554432) (rx g s + (px c + 25165824))) (dst (py p + 33554432) (ry g s + (py c + 25165824))) * (p / 562949953421312 * (s / 281474976710656 / 2))) (p / 281474976710656 + s / 281474976710656)
  obtain ⟨x, ex⟩ : ∃ x, x + px p + §23 = px c + rx g s + 256 ∧ x < 512 := ⟨px c + rx g s + 256 - (px p + §23), om⟩
  obtain ⟨y, ey⟩ : ∃ y, y + py p + §23 = py c + ry g s + 256 ∧ y < 512 := ⟨py c + ry g s + 256 - (py p + §23), om⟩
  replace e : i = (((k * 2 + w) * 2 + (p / §48 + s / §48) % 2) * 512 + y) * 512 + x := om
  rw [l.2.2.2.2.1, (om : s / §48 / 2 = 1), ← tab_eq om, (om : dst _ (rx g s + _) = dst x 256), (om : dst _ (ry g s + _) = dst y 256), if_pos om, offs]
  --> ⊢ K2 i = TM (2 * k + 3 * w) + TT (((2 * k + 3 * w) * 1200 + dst y 256) * 1800 + dst x 256) * (1 * 1) - 2 * (TT (((2 * k + 3 * w) * 1200 + dst y 256) * 1800 + dst x 256) * (1 * 1)) * (… % 2)
  have := (p / §48 + s / §48).mod_lt two_pos; replace ex := ex.2; replace ey := ey.2; generalize _ % 2 = b at *; clear l hv
  --> ex : x < 512;  ey : y < 512;  b : ℕ;  e : i = (((k * 2 + w) * 2 + b) * 512 + y) * 512 + x
  --> this : b < 2  ⊢ K2 i = … - … * b
  simp only [K2_eq, offs, dsf_eq, mul_one, (⟨om, om, om, om, om⟩ : i / §20 = k ∧ i / §19 % 2 = w ∧ i / §18 % 2 = b ∧ i / 512 % 512 = y ∧ i % 512 = x)]
lemma sum_dmN (m n) (F : ℕ → ℕ → ℕ) : ∑ v ∈ range (m * n), F (v / n) (v % n) = ∑ i ∈ range m, ∑ j ∈ range n, F i j := by exact_mod_cast sum_dm m n (F · ·)
lemma Pr.core (p : Pr R a b) (ha : a < NL) (hb : b < NL) (X) : IL (cow 1 R a b X) (ccore a b X) := by
  rw [ccore_eq]; generalize eP : LB a 26 = P', eQ : LB b 26 = Q'
  --> P' Q' : ℕ;  eP : LB a 26 = P';  eQ : LB b 26 = Q'  ⊢ (long)
  rw [← E_lib (R := R) ha, ← E_lib (R := R) hb]; extract_lets Sa Sb P Q n A0 A1 e eJ hp d cv W mo co slow fast low one np ng op ok cr crs val
  --> Sa Sb P Q n A0 A1 e eJ hp d : ℕ;  cv : ℕ → ℕ;  W : ℕ;  mo co : ℕ → ℕ
  --> slow fast low : ℕ → ℕ → ℕ → ℕ → ℕ;  one : ℕ → ℕ → ℕ → ℕ;  np ng : ℕ;  op : ℕ → ℕ;  ok : ℕ
  --> cr crs : ℕ → ℕ → ℕ;  val : ℕ → ℕ
  --> ⊢ IL (cow 1 R a b X) ((↑(∑ v ∈ range (area X * fng Sb), posp (val v)) - ↑(∑ v ∈ range (area X * fng Sb), negp (val v))) * ↑(mult a b Sb) * unit (psc P) * unit (psc Q) * 36028797018963968)
  let G (t) := pv P (2 * t - 1) * pv Q (2 * t - 1) / §56
  have C (t) (h : I01 t) : |G t - Pl n cv (2 * t - 1)| ≤ _ := abs_sub_comm (α := ℝ) .. ▸ conv_bd (P := P') (Q := Q') h.abs (eP ▸ (lib_w ha).1) (eQ ▸ (lib_w hb).1) n.le_succ
  --> C : ∀ (t : ℝ), I01 t → |G t - Pl n cv (2 * t - 1)| ≤ ↑(pdeg P') * (↑(pdeg Q') * 2)
  have hW (t) (h : I01 t) : |G t| ≤ W := by
    have : |Pl n cv (2 * t - 1)| ≤ _ := norm_sum_le_of_le (E := ℝ) _ fun i _ => (pow_unit h.abs ..).trans (sv_abs _).le
    --> this : |Pl n cv (2 * t - 1)| ≤ ∑ b ∈ range n, ↑(cv b / 2)
    unfold W d; push_cast; /-> ⊢ |G t| ≤ ∑ x ∈ range n, ↑(cv x / 2) + (2 * ↑(pdeg P) * ↑(pdeg Q) + ↑n) -/ linarith only [this, (abs_sub_abs_le_abs_sub ..).trans (C t h), n.cast_nonneg (α := ℝ)]
  have hm (i) : |(∫ t in 0..1, G t * (2 * t - 1) ^ i) - sv (mo i)| ≤ d := by
    have u := int_abs fun t h => (pow_unit h.abs _ i).trans (C t h)
    --> u : |∫ (t : ℝ) in 0..1, (G t - Pl n cv (2 * t - 1)) * (2 * t - 1) ^ i| ≤ ↑(pdeg P') * (↑(pdeg Q') * 2)
    have v := sum_abs (n := n) fun j _ => mom_bd (cv j) (i + j)
    --> v : |∑ i_1 ∈ range n, ((∫ (t : ℝ) in 0..1, sv (cv i_1) * (2 * t - 1) ^ (i + i_1)) - (↑(mterm (posp (cv i_1)) (i + i_1)) - ↑(mterm (negp (cv i_1)) (i + i_1))))| ≤ ↑n * 1
    simp only [sub_mul, Pl, sum_mul, mul_assoc (sv _), ← pow_add, add_comm _ i] at u
    --> u : |∫ (t : ℝ) in 0..1, G t * (2 * t - 1) ^ i - ∑ x ∈ range n, sv (cv x) * (2 * t - 1) ^ (i + x)| ≤ ↑(pdeg P') * (↑(pdeg Q') * 2)
    rw [intervalIntegral.integral_sub (ii_cont fp ..) (ii_cont fp ..), intervalIntegral.integral_finset_sum fun _ _ => ii_cont fp ..] at u
    --> u : |(∫ (x : ℝ) in 0..1, G x * (2 * x - 1) ^ i) - ∑ i_1 ∈ range n, ∫ (x : ℝ) in 0..1, sv (cv i_1) * (2 * x - 1) ^ (i + i_1)| ≤ ↑(pdeg P') * (↑(pdeg Q') * 2)
    simp only [mo, d, sv_sd, sum_sub_distrib] at v ⊢; push_cast; /-> v : |(∑ x ∈ range n, ∫ (t : ℝ) in 0..1, sv (cv x) * (2 * t - 1) ^ (i + x)) - (∑ x ∈ range n, ↑(mterm (posp (cv x)) (i + x)) - ∑ x ∈ range n, ↑(mterm (negp (cv x)) (i + x)))| ≤ ↑n * 1  ⊢ |… - (∑ x ∈ range n, ↑(mterm (posp (cv x)) (i + x)) - ∑ x ∈ range n, ↑(mterm (negp (cv x)) (i + x)))| ≤ 2 * ↑(pdeg P) * ↑(pdeg Q) + ↑n -/ exact (abs_sub_le ..).trans ((add_le_add u v).trans_eq rg)
  simp only [Nat.cast_sum, ← sum_sub_distrib, posp_eq, negp_eq, ← sv_pn, sum_mul]
  --> ⊢ IL (cow 1 R a b X) (∑ i ∈ range (area X * fng Sb), sv (val i) * ↑(mult a b Sb) * unit (psc P) * unit (psc Q) * 36028797018963968)
  refine .sum fun v hv => ?_
  --> v : ℕ;  hv : v ∈ range (area X * fng (E R b 21))
  --> ⊢ IL (fun x => hf a b / ↑(fng (E R b 21)) * uu 1 R a b (corez (fng (E R b 21)) v) x) (sv (val v) * ↑(mult a b Sb) * unit (psc P) * unit (psc Q) * 36028797018963968)
  have := p.hb.ngs; have hz := corez_lt (n := fng S[b]) om v
  --> this : fng (E R b 21) = 1 ∨ fng (E R b 21) = 2 ∨ fng (E R b 21) = 4 ∨ fng (E R b 21) = 8
  --> hz : corez (fng (E R b 21)) v < 1152921504606846976
  have C (w) (h : w < 2) : crs v w = cross R a b S[a] S[b] (2 * k[a] + 3 * w) (corez (fng S[b]) v) := by
    refine .trans (ite_eq_right_iff.2 fun o => ?_) (crossL_val R ha hb ..)
    --> o : ok = 1  ⊢ cr v w = crossL a b (2 * fk Sa + 3 * w) (corez ng v)
    obtain ⟨x, f : fq S[a] * fq S[b] = 1, k, o⟩ := of_ite o
    --> x : X ≤ 128;  f : fq (E R a 21) * fq (E R b 21) = 1;  k : fk Sa < 12
    --> o : (∑ i ∈ range (ng * np), if op i = 0 then 1 else 0) = 0
    have n0 : 0 < ng := by unfold ng Sb; /-> ⊢ 0 < fng (E R b 21) -/ omega
    have e (s t c) : dsf s t * c * 2 + (if s < t then 1 else 0) = sd s t / 2 * c * 2 + sd s t % 2 := by rw [dsf_eq, sd]; clear * -; /-> ⊢ (dst s t * c * 2 + if s < t then 1 else 0) = (2 * dst s t + if s < t then 1 else 0) / 2 * c * 2 + (2 * dst s t + if s < t then 1 else 0) % 2 -/ exact congr($(om) * _ * _ + $(om))
    simp only [cr, e, crossL_val R ha hb, cross_eq, f, mul_one]
    refine congrArg (fun x => x / 2 * _ * 2 + x % 2) (congrArg₂ sd ?_ (mul_assoc ..))
    --> ⊢ ∑ i ∈ range np, K2 ((fk Sa * 2 + w) * 524288 + DP (v / ng) + op (v % ng * np + i)) = ∑ x ∈ range (fn (E R b 21)), crow R a (fn (E R a 21)) (pto a) (2 * fk Sa + 3 * w) (TM (2 * fk Sa + 3 * w)) (corez ng v) (pt R b (pto b) x)
    simp only [crow_val (om : 2 * fk Sa + 3 * w < 76), pt_lib ha, pt_lib hb]; refine .trans (sum_congr rfl fun i hi => ?_) (sum_dmN ..); rw [mem_range] at hi
    --> i : ℕ;  hi : i < np  ⊢ (long)
    have e : op (v % ng * np + i) = opair (v % ng) (LP (LB a 25 + i % fn Sa)) (LP (LB b 25 + i / fn Sa)) := by
      simp only [op, Nat.mul_add_mod_of_lt hi, E_lib ha, E_lib hb, Nat.div_eq_of_lt_le (k := v % ng) (Nat.le_add_right _ i) (by linarith only [hi] : _ < _ * np)]
    have l := sum_eq_zero_iff.1 o (v % ng * np + i) (mem_range.2 (by nlinarith only [hi, v.mod_lt n0]))
    --> l : (if op (v % ng * np + i) = 0 then 1 else 0) = 0  ⊢ (long)
    rw [e] at l ⊢
    --> l : (if opair (v % ng) (LP (LB a 25 + i % fn Sa)) (LP (LB b 25 + i / fn Sa)) = 0 then 1 else 0) = 0
    --> ⊢ (long)
    exact K2_val ⟨k, h, n0, by unfold ng Sb; omega, ((Nat.div_lt_iff_lt_mul n0).2 (mem_range.1 hv)).trans_le (area_mono.monotone x), by simpa using l⟩
  simp only [val, C 0 om, C 1 om, sv_sadd, Nat.reduceMul, add_zero]; clear C; generalize corez _ v = z at *
  --> C : ∀ (t : ℝ), I01 t → |G t - Pl n cv (2 * t - 1)| ≤ ↑(pdeg P') * (↑(pdeg Q') * 2);  z : ℕ
  --> hz : z < 1152921504606846976
  --> ⊢ IL (fun x => hf a b / ↑(fng (E R b 21)) * uu 1 R a b z x) ((sv (one (cross R a b (E R a 21) (E R b 21) (2 * fk (E R a 21)) z) (cross R a b (E R a 21) (E R b 21) (2 * fk (E R a 21) + 3) z) 0) + sv (one (cross R a b (E R a 21) (E R b 21) (2 * fk (E R a 21)) z) (cross R a b (E R a 21) (E R b 21) (2 * fk (E R a 21) + 3) z) 1)) * ↑(mult a b Sb) * unit (psc P) * unit (psc Q) * 36028797018963968)
  have F (u p nt s) : Lo (fun i => offs (W - d) (mo i / 2) (mo i + s)) u 0 ((p : ℕ) / §56) (if nt ≤ 12 ∧ u < §57 then fast u p nt (s % 2) else slow u p nt s : ℕ) := by
    split_ifs; swap; simp only [slow, pterm_eq]; /-> h✝ : ¬(nt ≤ 12 ∧ u < 144115188075855872)  ⊢ Lo … u 0 (↑p / 72057594037927936) ↑(∑ x ∈ range nt, m56 (offs (W - d) (mo x / 2) (mo x + s)) (ccore.p u p x)) -/ apply lo_slow
    --> h✝ : nt ≤ 12 ∧ u < 144115188075855872
    --> ⊢ Lo (fun i => offs (W - d) (mo i / 2) (mo i + s)) u 0 (↑p / 72057594037927936) ↑(fast u p nt (s % 2))
    have K {i j} (h : j / 2 = i ∧ j % 2 = s % 2) : co j ≤ offs (W - d) (mo i / 2) (mo i + s) / FAC i := by
      simp only [co, h, offs]; split_ifs; /-> h✝ : i < hp % 128  ⊢ (W - d + mo i / 2 - 2 * (mo i / 2) * ((mo i + j) % 2)) / FAC i ≤ (W - d + mo i / 2 - 2 * (mo i / 2) * ((mo i + s) % 2)) / FAC i -/ exacts [by rw [Nat.add_mod, h.2, ← Nat.add_mod], Nat.zero_le _]
    have M {O} {x : ℕ} (h : Lo O u 0 1 x) : Lo O u 0 (p / §56) (hs3 0 p x) := h.imp fun n h => by grw [← h.trans (one_mul _).le, hs3_eq, add_zero, m56_le]; /-> C : ∀ (t : ℝ), I01 t → |G t - Pl n✝ cv (2 * t - 1)| ≤ ↑(pdeg P') * (↑(pdeg Q') * 2);  O : ℕ → ℕ;  x : ℕ;  h✝ : Lo O u 0 1 ↑x;  h : ↑x * (↑u / 72057594037927936) ^ 0 ≤ 1 * ∑ j ∈ range n, ↑(O (0 + j)) * ((↑u / 72057594037927936) ^ (0 + j) / ↑(0 + j).factorial)  ⊢ ↑p * ↑x / 72057594037927936 * (↑u / 72057594037927936) ^ 0 ≤ ↑p / 72057594037927936 * (↑x * (↑u / 72057594037927936) ^ 0) -/ linarith only
    refine M ?_; iterate 3 refine .step (K om) (.step (K om) (.step (K om) (.opt ?_)))
    --> ⊢ Lo … u (0 + 1 + 1 + 1 + 1 + 1 + 1 + 1 + 1 + 1) 1 ↑((fun i x => hs3 (co i) u (hs3 (co (i + 2)) u (hs3 (co (i + 4)) u x))) (s % 2 + 18) 0)
    exact .step (K om) (.step (K om) (.step (K om) ⟨0, sp⟩))
  have K (s) : IL (fun t => sg (s + 1) * JN R a b z / 16 * (G t * bb k[a] t (MQ R a b z s))) (sv (one CJ CR[3] s)) := by
    have e (c) [Decidable c] (x y) : (if c then 0 else hs3 0 x y) = hs3 0 (if c then 0 else x) y := by split_ifs <;> simp [hs3_eq, m56]
    simp only [one, low, e]
    exact one_bd fp hW (Nat.le_add_left ..) hm (p.ens hz s) (JN_bd p.ha.sh p.hb.sh hz p.ha.k) s ((ite_le_sup 0 _ _).trans (Nat.zero_max _).le) (F ..).opt
  have := (ap_unit P).1.gt; have := (ap_unit Q).1.gt
  --> this✝ : 0 < unit (psc P);  this : 0 < unit (psc Q)
  refine (((K 0).add (K 1)).mul (d := mult a b S[b] * unit (psc P) * unit (psc Q) * §55) pos).mono (fun t _ => ?_) (le_of_eq rg)
  --> t : ℝ;  x✝ : I01 t
  --> ⊢ hf a b / ↑(fng (E R b 21)) * uu 1 R a b z t ≤ ↑(mult a b (E R b 21)) * unit (psc P) * unit (psc Q) * 36028797018963968 * (sg (0 + 1) * JN R a b z / 16 * (G t * bb (fk (E R a 21)) t (MQ R a b z 0)) + sg (1 + 1) * JN R a b z / 16 * (G t * bb (fk (E R a 21)) t (MQ R a b z 1)))
  simp only [p.hb.hf, uu, Numerics.cf, WW, ha, hb, Phi, one_ne_zero, ↓reduceIte, poly, G, eP, eQ, P, Q, sg]; exact le_of_eq rg

end Numerics
end
end

section -- U.Sum

/-! Everything added up. -/
noncomputable section
open Real Finset
namespace Numerics
variable [Fx] [Sz] [Nm] {R : ℕ → ℕ → ℕ} {a b i n q : ℕ}
def hq (n : ℕ) : Ch := ((n + 1 : ℕ) : ℝ) • δ 0
def feed (R : ℕ → ℕ → ℕ) (p : ℕ) := if p < NL then wd R 0 p 1 else harm (p - NL) * DD 0 0 (hq (p - NL))
lemma lib_il (R) (h : a < NL) : IL (fun t => fw R a t + evsum R a t * DD k[a] t (QQ R a)) (wd R 0 a 1 - (if LB a 31 < NL + 16 then feed R (LB a 31) else 0) + RS (wd R 6 a) + recpay a) := by
  obtain ⟨g, c, H⟩ := res_bd R h
  --> g : ℝ → ℝ;  c : Continuous g
  --> H : ∀ (t : ℝ), HasDerivAt (poly (LB a 26)) (g t) t ∧ (I01 t → evsum R a t ≤ g t + ee (fk (E R a 21)) (QQ R a) * poly (LB a 26) t + poly (LB a 28) t + ↑(RES a) * unit (psc (LB a 26)))
  have e := recpay_eq a; extract_lets S P p Q w at e
  --> S P p Q : ℕ;  w : ℝ
  --> e : recpay a = (↑(RES a + pdeg P) * unit (psc P) + ↑(pdeg Q) * unit (psc Q) + |w - sreal (peval P 0) * unit (psc P)|) * rexp (↑(dbar (fk S) (LB a 18) (LB a 19) (LB a 20) (er S) 268435456) / 140737488355328 - 256)
  have B (t) (ht : I01 t) : DD k[a] t (QQ R a) ≤ exp (dbar (fk S) (LB a 18) (LB a 19) (LB a 20) (er S) §28 / §47 - 256) :=
    ((lib_ok R h).en.dbar (j := §28) ht om).le.trans (exp_ub_eq (by rw [E_lib h]; push_cast; /-> t : ℝ;  ht : I01 t  ⊢ ↑(dbar (fk (LB a 21)) (LB a 18) (LB a 19) (LB a 20) (er (LB a 21)) 268435456) - 36028797018963968 = 140737488355328 * (↑(dbar (fk S) (LB a 18) (LB a 19) (LB a 20) (er S) 268435456) / 140737488355328 - 256) -/ ring))
  generalize exp _ = d at *
  --> d : ℝ;  e : recpay a = … * d;  B : ∀ (t : ℝ), I01 t → DD (fk (E R a 21)) t (QQ R a) ≤ d
  have I : II (wd R 6 a) := by unfold wd; simp only [wv, if_true]; /-> ⊢ II fun u => poly (LB a 28) u * DD (fk (E R a 21)) u (QQ R a) -/ exact ii_cont
  have u0 (P) := (ap_unit P).1.gt.le; have := u0 P
  --> u0 : ∀ (P : ℕ), 0 ≤ unit (psc P);  this : 0 ≤ unit (psc P)
  refine (((IL.of ii_cont (parts (H · |>.1) c k[a] (QQ R a) 0).le).add (.of I (RS_ge I))).add (.const (RES a * unit (psc P) * d))).mono (fun t ht => ?_) ?_
  --> t : ℝ;  ht : I01 t
  --> ⊢ … ≤ poly (LB a 26) t * FP (fk (E R a 21)) t (QQ R a) + (g t + ee (fk (E R a 21)) (QQ R a) * poly (LB a 26) t) * DD (fk (E R a 21)) t (QQ R a) + wd R 6 a t + ↑(RES a) * unit (psc P) * d
  · have := DD_nn k[a] t (QQ R a)
    --> this : 0 ≤ DD (fk (E R a 21)) t (QQ R a)
    grw [(H t).2 ht, ← B t ht]; simp only [fw, wd, wv, WW, h, if_true, P]; /-> ⊢ … + (g t + … + poly (LB a 28) t + ↑(RES a) * unit (psc (LB a 26))) * DD (fk (E R a 21)) t (QQ R a) ≤ poly (LB a 26) t * FP (fk (E R a 21)) t (QQ R a) + (g t + ee (fk (E R a 21)) (QQ R a) * poly (LB a 26) t) * DD (fk (E R a 21)) t (QQ R a) + poly (LB a 28) t * DD (fk (E R a 21)) t (QQ R a) + ↑(RES a) * unit (psc (LB a 26)) * DD (fk (E R a 21)) t (QQ R a) -/ linarith only
  --> ⊢ poly (LB a 26) 1 * DD (fk (E R a 21)) 1 (QQ R a) - poly (LB a 26) 0 * DD (fk (E R a 21)) 0 (QQ R a) + RS (wd R 6 a) + ↑(RES a) * unit (psc P) * d ≤ … + recpay a
  have V {a} (h : a < NL) (j : ℕ) (t) (hj : j ≤ §28) (ht : I01 t) (e : t * §28 = j) : |poly (LB a 26) t - sreal (peval (LB a 26) j) * unit (psc (LB a 26))| ≤ pdeg (LB a 26) * unit (psc (LB a 26)) := by
    rw [poly, ← sub_mul, sreal_eq, ← sv_pn]; /-> ⊢ |(pv (LB a 26) (2 * t - 1) - sv (peval (LB a 26) j)) * unit (psc (LB a 26))| ≤ … -/ exact norm_mul_le_of_le (α := ℝ) ((peval_bd (h := 0) (lib_w h).1 hj ht (by simp [e])).trans sp) (norm_of_nonneg (u0 _)).le
  obtain ⟨x, u, v⟩ : ∃ x, (if p < NL + 16 then feed R p else 0) = x * DD k[a] 0 (QQ R a) ∧ x - w ≤ pdeg Q * unit (psc Q) := by
    have k := (lib_p h).2.1; rw [show LB a 31 = p from rfl] at k
    --> k : if p < NL then LB p 32 = a ∧ hand p = hand a ∧ fq (LB p 21) = fq (LB a 21) ∧ fk (LB p 21) + 1 = fk (LB a 21) else NL + 16 ≤ p ∨ HREC (p - NL) = a ∧ fk (LB a 21) = 0 ∧ fn (LB a 21) = p - NL + 1 ∧ ∀ i < fn (LB a 21), LP (LB a 25 + i) = 703687450165248
    unfold w Q feed; split_ifs at k with l <;> simp only [l, ↓reduceIte]
    --> l : p < NL
    --> k : LB p 32 = a ∧ hand p = hand a ∧ fq (LB p 21) = fq (LB a 21) ∧ fk (LB p 21) + 1 = fk (LB a 21)
    --> ⊢ ∃ x, (if p < NL + 16 then wd R 0 p 1 else 0) = x * DD (fk (E R a 21)) 0 (QQ R a) ∧ x - sreal (peval (LB p 26) 268435456) * unit (psc (LB p 26)) ≤ ↑(pdeg (LB p 26)) * unit (psc (LB p 26))
    · refine ⟨_, ?_, le_of_abs_le (V l §28 1 om in_last.i nn)⟩
      --> ⊢ (if p < NL + 16 then wd R 0 p 1 else 0) = poly (LB p 26) 1 * DD (fk (E R a 21)) 0 (QQ R a)
      have := (lib_ok R l).k; rw [E_lib l] at this
      --> this : fk (LB p 21) < 35
      simp [wd, wv, WW, l, l.trans, QQ_lib, h, E_lib, k.2.1, ← k.2.2.2, DD_succ (this.trans om)]
    --> l : ¬p < NL
    --> k : NL + 16 ≤ p ∨ HREC (p - NL) = a ∧ fk (LB a 21) = 0 ∧ fn (LB a 21) = p - NL + 1 ∧ ∀ i < fn (LB a 21), LP (LB a 25 + i) = 703687450165248
    --> ⊢ ∃ x, (if p < NL + 16 then harm (p - NL) * DD 0 0 (hq (p - NL)) else 0) = x * DD (fk (E R a 21)) 0 (QQ R a) ∧ (x - if p < NL + 16 then harm (p - NL) else 0) ≤ ↑(pdeg 0) * unit (psc 0)
    split_ifs; swap; /-> h✝ : ¬p < NL + 16  ⊢ ∃ x, 0 = x * DD (fk (E R a 21)) 0 (QQ R a) ∧ x - 0 ≤ ↑(pdeg 0) * unit (psc 0) -/ exact ⟨0, sp, by simp [pdeg]⟩
    --> h✝ : p < NL + 16
    --> ⊢ ∃ x, … = x * DD (fk (E R a 21)) 0 (QQ R a) ∧ x - harm (p - NL) ≤ ↑(pdeg 0) * unit (psc 0)
    obtain ⟨-, u, v, w⟩ := k.resolve_left om
    --> e : recpay a = (… + |w✝ - sreal (peval P 0) * unit (psc P)|) * d;  u : fk (LB a 21) = 0
    --> v : fn (LB a 21) = p - NL + 1;  w : ∀ i < fn (LB a 21), LP (LB a 25 + i) = 703687450165248
    refine ⟨harm (p - NL), ?_, by simp [pdeg]⟩
    --> ⊢ harm (p - NL) * DD 0 0 (hq (p - NL)) = harm (p - NL) * DD (fk (E R a 21)) 0 (QQ R a)
    rw [QQ, E_lib h, u, sum_congr rfl fun i hi => by rw [pt_lib h, w i (mem_range.1 hi)], v, sum_const, card_range, hq, Nat.cast_smul_eq_nsmul]; /-> ⊢ harm (p - NL) * DD 0 0 ((p - NL + 1) • δ 0) = harm (p - NL) * DD 0 0 ((p - NL + 1) • ch 703687450165248) -/ simp [ch, pc, ps, px, py, sv, sg, Prod.mk_zero_zero]
  have := u0 Q
  --> this : 0 ≤ unit (psc Q)
  have := mul_le_mul (b := pdeg P * unit (psc P) + pdeg Q * unit (psc Q) + |w - sreal (peval P 0) * unit (psc P)|) (a := x - poly P 0)
    (by grw [← le_abs_self]; linarith only [v, neg_le_of_abs_le (V h 0 0 om ⟨nn, nn⟩ nn)]) (B 0 ⟨nn, nn⟩) (DD_nn ..) pos
  --> this : (x - poly P 0) * DD (fk (E R a 21)) 0 (QQ R a) ≤ (↑(pdeg P) * unit (psc P) + ↑(pdeg Q) * unit (psc Q) + |w - sreal (peval P 0) * unit (psc P)|) * d
  rw [u, e]; simp [wd, wv, WW, h]; /-> ⊢ … ≤ poly (LB a 26) 1 * DD (fk (E R a 21)) 1 (QQ R a) - x * DD (fk (E R a 21)) 0 (QQ R a) + RS (wd R 6 a) + ((↑(RES a) + ↑(pdeg P)) * unit (psc P) + ↑(pdeg Q) * unit (psc Q) + |w - sreal (peval P 0) * unit (psc P)|) * d -/ linarith only [this]
lemma hpay_ge (n) : harm n * FF 0 0 (hq n) ≤ (if HREC n < NL then harm n * DD 0 0 (hq n) else 0) + hpay n := by
  have K (k) (h : k < 2) : |tslow k 0 0 * SH k - §46 * BB k (δ 0) (δ 0)| ≤ ER 0 := by
    have := tslow_bd (kk := k) om 0; simp only [Prod.fst_zero, Prod.snd_zero, Int.natAbs_zero, id] at this
    --> this : |↑(tslow k 0 0) * ↑(SH k) - 70368744177664 * KK k 0| ≤ ↑(SH k) + ↑TER - 1 / 1024
    rw [BB_δ _ (by simp [ninf]), sub_self]; refine this.trans ((sub_le_self _ nn).trans ?_)
    --> ⊢ ↑(SH k) + ↑TER ≤ ↑(ER 0)
    have u := Fx.kern.2.2.1 0 om 0 om; norm_cast; /-> u : SH (2 * 0) + TER ≤ EJ 0 ∧ SH (2 * (0 + 0) + 1) + TER + EJ 0 ≤ ER 0  ⊢ SH k + TER ≤ ER 0 -/ interval_cases k <;> simp at u <;> omega
  obtain ⟨a, b⟩ := abs_le.1 (K 1 om); have c := le_of_abs_le (K 0 om)
  --> a : -↑(ER 0) ≤ ↑(tslow 1 0 0) * ↑(SH 1) - 70368744177664 * ((BB 1) (δ 0)) (δ 0)
  --> b : ↑(tslow 1 0 0) * ↑(SH 1) - 70368744177664 * ((BB 1) (δ 0)) (δ 0) ≤ ↑(ER 0)
  --> c : ↑(tslow 0 0 0) * ↑(SH 0) - 70368744177664 * ((BB 0) (δ 0)) (δ 0) ≤ ↑(ER 0)
  have S (k) : BB k (hq n) (hq n) = (n + 1) ^ 2 * BB k (δ 0) (δ 0) := by simp [hq]; /-> ⊢ (↑n + 1) * ((↑n + 1) * ((BB k) (δ 0)) (δ 0)) = (↑n + 1) ^ 2 * ((BB k) (δ 0)) (δ 0) -/ ring
  rw [FF_DD, mul_add, hpay_eq]; push_cast; rw [add_left_comm, add_comm (_ * DD ..)]; refine add_le_add ?_ ?_
  --> ⊢ harm n * bb 0 0 (hq n) ≤ max (harm n * rexp (-((↑n + 1) ^ 2 * (↑(tslow 1 0 0) * ↑(SH 1) - ↑(ER 0)) / 140737488355328))) (harm n * rexp (-((↑n + 1) ^ 2 * (↑(tslow 1 0 0) * ↑(SH 1) + ↑(ER 0)) / 140737488355328)))
  · rcases le_total 0 (harm n) with h | h <;> [refine le_max_of_le_left (mul_le_mul_of_nonneg_left ?_ h); refine le_max_of_le_right (mul_le_mul_of_nonpos_left ?_ h)] <;> simp only [bb, En, EE, S, exp_le_exp]
    --> h : 0 ≤ harm n  ⊢ -((↑n + 1) ^ 2 * ((BB (2 * 0 + 1)) (δ 0)) (δ 0) / 2 - 0 * ee 0 (hq n)) ≤ -…
    linear_combination (n + 1 : ℝ) ^ 2 / §47 * b; /-> h : harm n ≤ 0  ⊢ -… ≤ -((↑n + 1) ^ 2 * ((BB (2 * 0 + 1)) (δ 0)) (δ 0) / 2 - 0 * ee 0 (hq n)) -/ linear_combination (n + 1 : ℝ) ^ 2 / §47 * a
  --> ⊢ harm n * DD 0 0 (hq n) ≤ … + if HREC n < NL then 0 else |harm n| * rexp (-((↑n + 1) ^ 2 * (↑(tslow 0 0 0) * ↑(SH 0) - ↑(ER 0)) / 140737488355328 * ↑(AL 0) / 1024))
  split_ifs; /-> h✝ : HREC n < NL  ⊢ harm n * DD 0 0 (hq n) ≤ harm n * DD 0 0 (hq n) + 0 -/ simp
  --> h✝ : ¬HREC n < NL  ⊢ harm n * DD 0 0 (hq n) ≤ 0 + …
  rw [zero_add]; refine mul_le_mul (le_abs_self _) ((sub_le_self _ (bb_pos ..).le).trans ((FF_le om le_rfl nn _).trans (exp_le_exp.2 ?_))) (DD_nn ..) pos
  --> ⊢ -((1 - 0) * (↑(AL 0) / 1024 * ee 0 (hq n)) + 0 * (↑(AL (0 + 1)) / 1024 * ee (0 + 1) (hq n))) ≤ -…
  simp only [ee, S]; /-> ⊢ -((1 - 0) * (↑(AL 0) / 1024 * ((↑n + 1) ^ 2 * ((BB (2 * 0)) (δ 0)) (δ 0) / 2)) + 0 * (↑(AL (0 + 1)) / 1024 * ((↑n + 1) ^ 2 * ((BB (2 * (0 + 1))) (δ 0)) (δ 0) / 2))) ≤ … -/ linear_combination (n + 1 : ℝ) ^ 2 * AL 0 / §57 * c
lemma V0_le (R) : V0 + ∑ a ∈ range NL, (wd R 0 a 1 - if LB a 31 < NL + 16 then feed R (LB a 31) else 0) ≤ DET0 - gauss 4000000 + ∑ a ∈ range NL, cnt 0 a / cnt 0 a * wd R 0 a 1 := by
  let nx (p) := if p < NL then LB p 32 else HREC (p - NL)
  have : ∑ a ∈ range NL, ∑ p ∈ range (NL + 16), (if LB a 31 = p then feed R p else 0) = ∑ p ∈ range (NL + 16), ∑ a ∈ range NL, if nx p = a then feed R p else 0 := by
    rw [sum_comm]; rcongr' p hp; rcongr' a ha
    --> p : ℕ;  hp : p < NL + 16;  a : ℕ;  ha : a < NL
    --> ⊢ (if LB a 31 = p then feed R p else 0) = if nx p = a then feed R p else 0
    have := (lib_p ha).2.1; have := fun h => (lib_p (a := p) h).2.2.1; have := Fx.recs.2 (p - NL) om
    --> this✝¹ : if LB a 31 < NL then LB (LB a 31) 32 = a ∧ hand (LB a 31) = hand a ∧ fq (LB (LB a 31) 21) = fq (LB a 21) ∧ fk (LB (LB a 31) 21) + 1 = fk (LB a 21) else NL + 16 ≤ LB a 31 ∨ HREC (LB a 31 - NL) = a ∧ fk (LB a 21) = 0 ∧ fn (LB a 21) = LB a 31 - NL + 1 ∧ ∀ i < fn (LB a 21), LP (LB a 25 + i) = 703687450165248
    --> this✝ : p < NL → if LB p 32 < NL then LB (LB p 32) 31 = p ∧ cnt 0 p = 0 else 0 < cnt 0 p
    --> this : NL ≤ HREC (p - NL) ∨ LB (HREC (p - NL)) 31 = NL + (p - NL)
    exact if_congr (by grind) rfl rfl
  simp only [sum_ite_eq, mem_range, sum_range_add] at this
  --> this : (∑ x ∈ range NL, if LB x 31 < NL + 16 then feed R (LB x 31) else 0) = (∑ x ∈ range NL, if nx x < NL then feed R x else 0) + ∑ x ∈ range 16, if nx (NL + x) < NL then feed R (NL + x) else 0
  grw [sum_sub_distrib, this, V0, sum_le_sum fun n _ => hq.eq_1 n ▸ hpay_ge n, DET0_eq, C0, sum_add_distrib, ← sub_sub, ← sum_sub_distrib, sum_congr (s₁ := range NL) (g := fun a => cnt 0 a / cnt 0 a * wd R 0 a 1) rfl fun a h => ?_]
  · simp only [nx, feed, hq, (Nat.le_add_right ..).not_gt, if_false, Nat.add_sub_cancel_left]; linarith only
  --> a : ℕ;  h : a ∈ range NL
  --> ⊢ (wd R 0 a 1 - if nx a < NL then feed R a else 0) = ↑(cnt 0 a) / ↑(cnt 0 a) * wd R 0 a 1
  rw [mem_range] at h; have := (lib_p h).2.2.1; split_ifs at this with c; simp [nx, feed, h, c, this]; /-> h : a < NL;  c : ¬LB a 32 < NL;  this : 0 < cnt 0 a -/ simp [nx, h, c, this.ne']
def LibV (R : ℕ → ℕ → ℕ) := ∑ a ∈ range NL, cnt 0 a / cnt 0 a * wd R 0 a 1 + ∑ i ∈ range (NSL 1), TV 0 R (own 1 i) (TD 0 i) + ∑ i ∈ range (NSL 1), ∑ v ∈ rng (4096 * cnt 4 i), cval R i v +
  ∑ a ∈ range NL, RS (wd R 6 a) + ∑ i ∈ range (NSL 3), TV 1 R (own 3 i) (TD 1 i)
lemma LibM_sum (R l) : ∑ m ∈ range NM, LibM R0 (l + m) = NM * lam * LibV R := by
  induction l with
  | succ l ih =>
    --> ih : ∑ m ∈ range NM, LibM R0 (l + m) = ↑NM * lam * LibV R
    --> ⊢ ∑ m ∈ range NM, LibM R0 (l + 1 + m) = ↑NM * lam * LibV R
    have := sum_range_sub (fun m => LibM R0 (l + m)) NM
    --> this : ∑ i ∈ range NM, (LibM R0 (l + (i + 1)) - LibM R0 (l + i)) = LibM R0 (l + NM) - LibM R0 (l + 0)
    simp only [sum_sub_distrib, ih, show LibM R0 (l + NM) = LibM R0 (l + 0) by simp only [LibM, nslots, Nat.add_mod_right, add_zero]] at this
    --> this : ∑ x ∈ range NM, LibM R0 (l + (x + 1)) - ↑NM * lam * LibV R = LibM R0 (l + 0) - LibM R0 (l + 0)
    simp only [add_assoc, add_comm 1]; /-> ⊢ ∑ x ∈ range NM, LibM R0 (l + (x + 1)) = ↑NM * lam * LibV R -/ linarith only [this]
  | zero => ?_
  --> ⊢ ∑ m ∈ range NM, LibM R0 (0 + m) = ↑NM * lam * LibV R
  simp only [LibM_same R]; unfold LibM nslots LibV; rw [sum_congr rfl fun m h => by rw [zero_add, Nat.mod_eq_of_lt (mem_range.1 h)], sum_comm]
  --> ⊢ ∑ y ∈ range 5, ∑ x ∈ range NM, ∑ i ∈ range ((NSL (2 * y) + NM - 1 - x) / NM), TU R (2 * y) (i * NM + x) = ↑NM * lam * (∑ a ∈ range NL, ↑(cnt 0 a) / ↑(cnt 0 a) * wd R 0 a 1 + ∑ i ∈ range (NSL 1), TV 0 R (own 1 i) (TD 0 i) + ∑ i ∈ range (NSL 1), ∑ v ∈ rng (4096 * cnt 4 i), cval R i v + ∑ a ∈ range NL, RS (wd R 6 a) + ∑ i ∈ range (NSL 3), TV 1 R (own 3 i) (TD 1 i))
  have K (q N) (G F : ℕ → ℝ) (hq : q < 9 ∧ q % 2 = 0 ∧ q ≠ 4) (e : nown q = N ∧ ∀ t, fcl S[owner q t] ≠ 3 → tvl R q t = G (own q t)) (f : ∀ i < N, cnt q i / cnt q i * G i = F i) :
      ∑ t ∈ range (NSL q), TU R q t = NM * lam * ∑ i ∈ range N, F i := by
    refine .trans ?_ (((own_wd q) fun i => NM * lam * G i / cnt q i).trans ?_)
    --> ⊢ ∑ t ∈ range (NSL q), TU R q t = ∑ u ∈ range (NSL q), ↑NM * lam * G (own q u) / ↑(cnt q (own q u))
    · rcongr' t h; rw [TU, US_unif om, e.2 t (lib_ok R ((Tk.own (n := 0) ⟨om, om, om⟩).2 om)).cl.ne, share, if_neg om]; push_cast; /-> t : ℕ;  h : t < NSL q  ⊢ 16777216 * (lam * (↑NM / ↑(cnt q (own q t))) * G (own q t) / 16777216) = ↑NM * lam * G (own q t) / ↑(cnt q (own q t)) -/ ring
    --> ⊢ ∑ b ∈ range (nown q), (fun x => ↑(cnt q x)) b * (↑NM * lam * G b / ↑(cnt q b)) = ↑NM * lam * ∑ i ∈ range N, F i
    rw [e.1, mul_sum]; rcongr' i h; rw [← f i h]; /-> i : ℕ;  h : i < N  ⊢ (fun x => ↑(cnt q x)) i * (↑NM * lam * G i / ↑(cnt q i)) = ↑NM * lam * (↑(cnt q i) / ↑(cnt q i) * G i) -/ ring
  have c {n : ℕ} {x : ℝ} (h : 0 < n) : n / n * x = x := by simp [h.ne']
  simp only [sum_stride Nm.gt, sum_range_succ, sum_range_zero, zero_add, mul_add, Nat.reduceMul]
  --> ⊢ ∑ x ∈ range (NSL 0), TU R 0 x + ∑ x ∈ range (NSL 2), TU R 2 x + ∑ x ∈ range (NSL 4), TU R 4 x + ∑ x ∈ range (NSL 6), TU R 6 x + ∑ x ∈ range (NSL 8), TU R 8 x = ↑NM * lam * … + ↑NM * lam * … + ↑NM * lam * … + ↑NM * lam * ∑ a ∈ range NL, RS (wd R 6 a) + ↑NM * lam * …
  rw [K 0 NL (wd R 0 · 1) _ om ?ga fun _ _ => rfl, K 2 (NSL 1) (fun i => TV 0 R (own 1 i) (TD 0 i)) _ om ?gb fun i h => c (task_ok (h := 0) om h).2.2.2.2.1,
    K 6 NL (RS <| wd R 6 ·) _ om ?gc fun i h => c (lib_p h).2.2.2.1, K 8 (NSL 3) (fun i => TV 1 R (own 3 i) (TD 1 i)) _ om ?gd fun i h => c (task_ok (h := 1) om h).2.2.2.2.1, add_left_inj, add_left_inj, add_right_inj]
  case ga | gb | gc | gd => exact ⟨by simp [nown_eq], fun t h => (if_neg h).trans (by simp [unv, owner_eq, desc_eq])⟩
  --> ⊢ ∑ x ∈ range (NSL 4), TU R 4 x = ↑NM * lam * ∑ i ∈ range (NSL 1), ∑ v ∈ rng (4096 * cnt 4 i), cval R i v
  simp only [TU, US, unitv, if_true, zero_add, ← mul_sum]
  --> ⊢ lam * ↑NM / 4096 * ∑ i ∈ range (NSL 4), ∑ i_1 ∈ rng 16777216, cval R (own 4 i) (i - off 4 (own 4 i) + cnt 4 (own 4 i) * (i_1 / 4096)) = …
  obtain ⟨M, m⟩ : ∃ M, M = 4096 := ⟨_, rfl⟩
  rw [slot_sum 4 fun i t => ∑ x ∈ _, cval R i (t - off 4 i + cnt 4 i * (x / 4096)), nown_eq, if_pos om, mul_sum, mul_sum, (by simp [m] : §24 = M * M), ← m]; scongr i h
  --> i : ℕ;  h : i ∈ range (NSL 1)
  --> ⊢ lam * ↑NM / 4096 * ∑ j ∈ range (cnt 4 i), ∑ x ∈ rng (M * M), cval R i (off 4 i + j - off 4 i + cnt 4 i * (x / M)) = ↑NM * lam * ∑ v ∈ rng (M * cnt 4 i), cval R i v
  simp only [rng_def, Nat.add_sub_cancel_left, fun j => sum_dm M M fun x _ => cval R i (j + cnt 4 i * x), sum_const, nsmul_eq_mul, card_range, ← mul_sum]
  --> ⊢ lam * ↑NM / 4096 * (↑M * ∑ i_1 ∈ range (cnt 4 i), ∑ i_2 ∈ range M, cval R i (i_1 + cnt 4 i * i_2)) = ↑NM * lam * ∑ x ∈ range (M * cnt 4 i), cval R i x
  rw [sum_comm, ← sum_dm]; simp only [Nat.mod_add_div]; rify at m; rw [m]; /-> m : ↑M = 4096  ⊢ lam * ↑NM / 4096 * (4096 * …) = ↑NM * lam * ∑ x ∈ range (M * cnt 4 i), cval R i x -/ ring
lemma master_all : Master (log ZZ / NV + gauss 4000000 - (DET0 + DET1 + DET2) - LibV R0 - 1 / §90) := fun R H => by
  --> ⊢ log ZZ / NV + gauss 4000000 - (DET0 + DET1 + DET2) - LibV R0 - 1 / 1237940039285380274899124224 ≤ ∑ i ∈ range NR, RowV R (NL + i)
  have := flow H (((((((IL.sum fun a h => lib_il R (mem_range.1 h)).add (.sum (s := {i ∈ range NR | fcl S[NL + i] < 3}) fun i _ =>
    ((row_parts (a := NL + i) R om).add (tv_il 0 R (NL + i) (RD (k[NL + i] * 2 + 0)))).add (tv_il 1 R (NL + i) (RD (k[NL + i] * 2 + 1))))).add
    (.sum (s := range (NSL 1)) fun i h => (tv_il 0 R (own 1 i) (TD 0 i)).add (?a : IL (cow 0 R (own 1 i) (dlo (TD 0 i)) (dX (TD 0 i))) (∑ v ∈ rng (4096 * cnt 4 i), cval R i v)))).add
    (.sum (s := range (NSL 3)) fun i h => (tv_il 1 R (own 3 i) (TD 1 i)).add (?b : IL (cow 1 R (own 3 i) (dlo (TD 1 i)) (dX (TD 1 i))) (tcore i)))).add (.const (1 / §90)))).mono (fun t ht => ?c) le_rfl)
  case a =>
    --> i : ℕ;  h : i ∈ range (NSL 1)
    --> ⊢ IL (cow 0 R (own 1 i) (dlo (TD 0 i)) (dX (TD 0 i))) (∑ v ∈ rng (4096 * cnt 4 i), cval R i v)
    rw [mem_range] at h; obtain ⟨u, v, -⟩ := lib_dk R 0 om h rfl; have := (task_ok (h := 0) om h).2.2.2.2.2.2
    --> h : i < NSL 1;  u : own (2 * 0 + 1) i < NL;  v : dlo (TD 0 i) ≤ own (2 * 0 + 1) i
    --> this : 0 = 1 ∨ area (dX (TD 0 i)) * fng (LB (dlo (TD 0 i)) 21) ≤ cnt 4 i * 4096
    rw [← E_lib (R := R) (v.trans_lt u)] at this
    --> this : 0 = 1 ∨ area (dX (TD 0 i)) * fng (E R (dlo (TD 0 i)) 21) ≤ cnt 4 i * 4096
    refine (IL.sum fun _ _ => (uu_il ..).mul (hf_nn ..)).mono (fun _ _ => le_rfl) ((sum_congr (ext fun v => ?_) fun _ _ => rfl).trans (sum_filter ..)).le
    --> v : ℕ
    --> ⊢ v ∈ range (area (dX (TD 0 i)) * fng (E R (dlo (TD 0 i)) 21)) ↔ v ∈ {a ∈ rng (4096 * cnt 4 i) | a < area (dX (TD 0 i)) * fng (E R (dlo (TD 0 i)) 21)}
    simp only [mem_filter, mem_rng, mem_range]; /-> ⊢ v < … ↔ v < 4096 * cnt 4 i ∧ v < area (dX (TD 0 i)) * fng (E R (dlo (TD 0 i)) 21) -/ omega
  case b =>
    --> i : ℕ;  h : i ∈ range (NSL 3)  ⊢ IL (cow 1 R (own 3 i) (dlo (TD 1 i)) (dX (TD 1 i))) (tcore i)
    rw [mem_range] at h; obtain ⟨u, v, k, e⟩ := lib_dk R 1 om h rfl
    --> h : i < NSL 3;  u : own (2 * 1 + 1) i < NL;  v : dlo (TD 1 i) ≤ own (2 * 1 + 1) i
    --> k : Dk R (own (2 * 1 + 1) i) (TD 1 i)
    --> e : Pset R (own (2 * 1 + 1) i) (TD 1 i) = Ico (dlo (TD 1 i)) (dhi (TD 1 i))
    simp only [tcore_eq]; split_ifs with c; /-> c : dX (TD 1 i) = 0  ⊢ IL (cow 1 R (own 3 i) (dlo (TD 1 i)) (dX (TD 1 i))) 0 -/ exact (IL.const 0).mono (by simp [cow, c, area]) le_rfl
    --> c : ¬dX (TD 1 i) = 0
    --> ⊢ IL (cow 1 R (own 3 i) (dlo (TD 1 i)) (dX (TD 1 i))) (ccore (own 3 i) (dlo (TD 1 i)) (dX (TD 1 i)))
    exact (k.pr (e ▸ left_mem_Ico.2 (task_ok (h := 1) om h).2.1)).1.core u om _
  case c =>
    --> t : ℝ;  ht : I01 t  ⊢ (long)
    have A {a} (h : a ∈ As R) : a < NL + NR ∧ fcl S[a] < 3 := by simpa [As] using h
    have : ∑ a ∈ As R, ∑ b ∈ Bs R a, (1 / §150 : ℝ) ≤ 1 / §90 := by
      have : NL + NR ≤ §30 := by have := Fx.slots.2.2.2; /-> this : NL < 16777216 ∧ 0 < NR ∧ NR < 4194304 ∧ ∀ q < 9, q = 5 ∨ q = 7 ∨ off q 0 = 0 ∧ off q (nown q) = NSL q ∧ NSL q < 58720256 ∧ ∀ i < nown q, off q i ≤ off q (i + 1) ∧ ∀ j < cnt q i, own q (off q i + j) = i -/ omega
      grw [sum_le_card_nsmul _ _ (§30 * (1 / §150)) fun a h => by grw [sum_const, nsmul_eq_mul, Bs, card_filter_le, card_range, Nat.add_one_le_of_lt (A h).1, this]; simp, nsmul_eq_mul, As, card_filter_le, card_range, this]; /-> ⊢ ↑1073741824 * (1073741824 * (1 / …)) ≤ 1 / 1237940039285380274899124224 -/ norm_num
    grw [← this, sum_add_distrib, sum_le_sum (s := As R) fun a h => sum_le_sum (s := Bs R a) fun b k => Pr.pp (R := R) (a := a) (b := b) ?_ ht]
    · simp only [sum_add_distrib, lw_sum, pw_sum H 0 om, pw_sum H 1 om, As_sum (fw R · t)]; linarith only
    --> a : ℕ;  h : a ∈ As R;  b : ℕ;  k : b ∈ Bs R a  ⊢ Pr R a b
    rw [Bs, mem_filter, mem_range] at k; have u := As_up H (A h).1
    --> k : b < a + 1 ∧ fk (E R b 21) = fk (E R a 21) ∧ fcl (E R b 21) < 3;  u : Upto R a
    exact ⟨u.ok le_rfl (A h).2, u.ok om om, om⟩
  rw [sum_filter, sum_congr (s₁ := range NR) (g := (RowV R <| NL + ·)) rfl fun i _ => by rw [RowV, ← ite_not]; exact if_congr om rfl rfl] at this
  --> this : log ZZ / NV ≤ V0 + (∑ i ∈ range NL, ((wd R 0 i 1 - if LB i 31 < NL + 16 then feed R (LB i 31) else 0) + RS (wd R 6 i) + recpay i) + ∑ x ∈ range NR, RowV R (NL + x) + ∑ i ∈ range (NSL 1), (TV 0 R (own 1 i) (TD 0 i) + ∑ v ∈ rng (4096 * cnt 4 i), cval R i v) + ∑ i ∈ range (NSL 3), (TV 1 R (own 3 i) (TD 1 i) + tcore i) + 1 / 1237940039285380274899124224)
  rw [mul_left_cancel₀ (mul_pos (mod_cast Nm.gt) ap_lam.gt).ne' ((LibM_sum R0 0).symm.trans (LibM_sum R 0)), LibV, DET1_eq, DET2_eq]
  --> ⊢ log ZZ / NV + gauss 4000000 - (DET0 + ∑ a ∈ range NL, recpay a + ∑ j ∈ range 4096, CS j) - (∑ a ∈ range NL, ↑(cnt 0 a) / ↑(cnt 0 a) * wd R 0 a 1 + ∑ i ∈ range (NSL 1), TV 0 R (own 1 i) (TD 0 i) + ∑ i ∈ range (NSL 1), ∑ v ∈ rng (4096 * cnt 4 i), cval R i v + ∑ a ∈ range NL, RS (wd R 6 a) + ∑ i ∈ range (NSL 3), TV 1 R (own 3 i) (TD 1 i)) - 1 / 1237940039285380274899124224 ≤ ∑ i ∈ range NR, RowV R (NL + i)
  have e (N) := sum_stride (M := 4096) (N := N) om tcore
  --> e : ∀ (N : ℕ), ∑ m ∈ range 4096, ∑ i ∈ range ((N + 4096 - 1 - m) / 4096), tcore (i * 4096 + m) = ∑ t ∈ range N, tcore t
  simp only [show ∀ N : ℕ, N + 4096 - 1 = N + 4095 by omega] at e
  --> e : ∀ (N : ℕ), ∑ x ∈ range 4096, ∑ x_1 ∈ range ((N + 4095 - x) / 4096), tcore (x_1 * 4096 + x) = ∑ t ∈ range N, tcore t
  simp only [sum_add_distrib, CS_eq] at this ⊢; rw [e]; /-> ⊢ log ZZ / NV + gauss 4000000 - (DET0 + ∑ a ∈ range NL, recpay a + ∑ t ∈ range (NSL 3), tcore t) - … - 1 / 1237940039285380274899124224 ≤ ∑ i ∈ range NR, RowV R (NL + i) -/ linarith only [this, V0_le R]
omit [Nm] [Sz] in
lemma upper_of (p : 1 / 10 ^ 9 < Chance.law.real {d | Pass d ∧ True}) : value ≤ BOUND / 10 ^ 15 := by
  refine (value_le (g := 4000000) om ?_).trans (add_sub_cancel ..).le
  --> ⊢ ∀ [inst : Sz], log ZZ / NV ≤ ↑BOUND / 10 ^ 15 - gauss 4000000
  intro _; by_contra! c
  --> c : ↑BOUND / 10 ^ 15 - gauss 4000000 < log ZZ / NV  ⊢ False
  have := ville (fun l w h => ?_) rfl 16 0 NM1 0 Fx.slots.1 _ .univ
  --> this : Chance.law.real (Set.univ ∩ {d | (fun x => total x 16 0 NM1 0 < 1152921504606846976) d}) ≤ rexp (↑0 * (8192 + lam * (↑BOUND / 10 ^ 15 - (DET0 + DET1 + DET2 + 1 / 10 ^ 19))) - 20.73 - ↑0 / 68719476736) * Chance.law.real Set.univ
  · simp only [Set.univ_inter, MeasureTheory.probReal_univ, mul_one, Nat.cast_zero, zero_mul, Pass, and_true] at this p; clear c
    --> this : Chance.law.real {d | total d 16 0 NM1 0 < 1152921504606846976} ≤ rexp (0 - 20.73 - 0 / 68719476736)
    --> p : 1 / 10 ^ 9 < Chance.law.real {d | total d 16 0 NM1 0 < 1152921504606846976}
    grw [this, (by linarith [log_two_lt_d9] : 0 - 20.73 - 0 / §36 ≤ -(30 * log 2 + -0.066)), exp_neg, exp_add, ← Nat.cast_ofNat (n := 30), exp_nat_mul, exp_log nn, ← add_one_le_exp] at p
    --> p : 1 / 10 ^ 9 < (2 ^ OfNat.ofNat 30 * (-66e-3 + 1))⁻¹
    norm_num at p
  --> l w : ℕ;  h : 0 < w
  --> ⊢ Sb (l * 18014398509481984) ((l + w) * 18014398509481984) (fun d => ∀ i < w, batch d (l + i) w < 1152921504606846976) (fun d => ∑ i ∈ range w, batch d (l + i) w) (rexp (-(↑w * (8192 + lam * (↑BOUND / 10 ^ 15 - (DET0 + DET1 + DET2 + 1 / 10 ^ 19))))))
  obtain ⟨I, rfl⟩ : ∃ I : Nm, NM = w := ⟨⟨w, h⟩, rfl⟩
  --> ⊢ Sb (l * 18014398509481984) ((l + NM) * 18014398509481984) (fun d => ∀ i < NM, batch d (l + i) NM < 1152921504606846976) (fun d => ∑ i ∈ range NM, batch d (l + i) NM) (rexp (-(↑NM * …)))
  refine (Sb.sum (i := l * §54) (s := §54) (n := NM) fun i _ => add_mul l i _ ▸ master_all.all (l + i)).map 0 0 (fun _ h => ⟨h, sp⟩) ?_
  --> ⊢ rexp ((↑0 - ↑0) / 68719476736) * rexp (-∑ p ∈ range NM, (8192 + lam * (log ZZ / NV + gauss 4000000 - (DET0 + DET1 + DET2) - LibV R0 - 1 / 1237940039285380274899124224) + LibM R0 (l + p))) ≤ rexp …
  rw [← exp_add, exp_le_exp, sum_add_distrib, LibM_sum R0, sum_const, card_range, nsmul_eq_mul]
  --> ⊢ (↑0 - ↑0) / 68719476736 + -(↑NM * (8192 + …) + ↑NM * lam * LibV R0) ≤ -…
  have := ap_lam.gt; /-> this : 0 < lam -/ linear_combination NM * lam * c.le + NM * lam * (nn : (1 / §90 : ℝ) ≤ 1 / 10 ^ 19)
omit [Nm] [Sz] [Fx] in
lemma upper (h : Facts) : value ≤ BOUND / 10 ^ 15 := by
  obtain ⟨a, b, c, d, e, f, g, h, i, j, p, -⟩ := Facts_eq ▸ h
  --> a : FArith;  b : FNodes;  c : FWindow;  d : FKern;  e : FFam;  f : FSlots;  g : FTasks;  h : FSplits
  --> i : FRecs;  j : FTheta;  p : 1 / 10 ^ 9 < Chance.law.real {d | Pass d ∧ True}
  exact @upper_of ⟨a, b, c, d, e, f, g, h, i, j⟩ p

end Numerics
end
end

section -- U.Main

theorem main : Facts → Upper (0.288741277988000) := fun h => (Numerics.upper h).trans (by rw [show Numerics.BOUND = 288741277988000 by kernel_rfl]; /-> ⊢ ↑288741277988000 / 10 ^ 15 ≤ 0.288741277988000 -/ norm_num)

end
```
